# Mean absolute eigenvalue of a sparse random graph: bounds proved in Lean

## Problem

A random graph has 2n vertices and 3n independent edges, each with two ends chosen independently and uniformly, so its mean degree is 3. The number is the expected sum of the absolute values of the eigenvalues of its adjacency matrix, divided by the number of vertices, as n goes to infinity.

## Result

The exact value is 1.397333592059941189636709050286181562931947673802432600662371048284865880637527… The proved lower and upper bounds agree to 301 decimal places. The gap is 4.9e-302 of its size.

## The claim in Lean 4

```lean
import Mathlib

namespace Problem

noncomputable section

open scoped BigOperators

abbrev Edges (n : ℕ) := Fin (3 * n) → Fin (2 * n) × Fin (2 * n)

/-- Counts the edges from `i` to `j`. The adjacency matrix is this plus its transpose. -/
def arrows {n : ℕ} (G : Edges n) : Matrix (Fin (2 * n)) (Fin (2 * n)) ℝ :=
  Matrix.of fun i j => ∑ e, if G e = (i, j) then 1 else 0

def traceNorm {n : ℕ} (G : Edges n) : ℝ :=
  ∑ k, |(Matrix.isHermitian_add_transpose_self (arrows G)).eigenvalues k|

def meanTraceNorm (n : ℕ) : ℝ := 𝔼 G : Edges n, traceNorm G

end

end Problem

noncomputable def value : ℝ :=
  Filter.limsup (fun n : ℕ => Problem.meanTraceNorm n / (2 * (n : ℝ))) Filter.atTop

def Lower (b : ℝ) : Prop := b ≤ value

def Upper (b : ℝ) : Prop := value ≤ b
```

## Numerical facts for the lower bound

The proof assumes some finite numerical facts, as the proposition `Facts`, with their definitions in the namespace `Numerics`. They were checked in ball arithmetic by a generated program, which isn't shown.

## Proof for the lower bound

Comments that start with `-->` or `/->` are Lean's own output: what is new in the first goal and its hypotheses before the next tactic, apart from very long entries. In them, … is a subterm that hasn't changed since that goal or hypothesis was last shown.

```lean
section -- ER.Quad.Trap


/-! The trapezoid rule for functions that are analytic in a strip. -/

namespace ER.Quad

open MeasureTheory Set Filter Topology Asymptotics
open Complex (I)
open scoped Real FourierTransform

/-- `ψ` is analytic, and decays exponentially, in the strip `|Im z| ≤ a`. -/
structure Strip (ψ : ℂ → ℂ) (a : ℝ) : Prop where
  diff : ∀ z : ℂ, |z.im| ≤ a → DifferentiableAt ℂ ψ z
  decay : ∃ C, ∃ c > 0, ∀ z : ℂ, |z.im| ≤ a → ‖ψ z‖ ≤ C * Real.exp (-(c * |z.re|))

theorem integrable_exp_neg_abs : Integrable fun x : ℝ => Real.exp (-|x|) := by
  rw [← integrableOn_univ, ← Iic_union_Ioi (a := (0 : ℝ)), integrableOn_union]
  --> ⊢ IntegrableOn (fun x => rexp (-|x|)) (Iic 0) volume ∧ IntegrableOn (fun x => rexp (-|x|)) (Ioi 0) volume
  constructor
  --> ⊢ IntegrableOn (fun x => rexp (-|x|)) (Iic 0) volume
  · exact (integrableOn_exp_Iic 0).congr_fun (fun x hx => by simp [abs_of_nonpos (mem_Iic.1 hx)])
      measurableSet_Iic
  --> ⊢ IntegrableOn (fun x => rexp (-|x|)) (Ioi 0) volume
  · exact (integrableOn_exp_neg_Ioi 0).congr_fun (fun x hx => by simp [abs_of_pos (mem_Ioi.1 hx)])
      measurableSet_Ioi

namespace Strip

variable {ψ : ℂ → ℂ} {a y M h : ℝ}

theorem continuous (H : Strip ψ a) (hy : |y| ≤ a) : Continuous fun x : ℝ => ψ (x + y * I) :=
  continuous_iff_continuousAt.2 fun x =>
    (H.diff (x + y * I) (by simpa using hy)).continuousAt.comp (f := fun x : ℝ => x + y * I) (by fun_prop)

theorem integrable (H : Strip ψ a) (hy : |y| ≤ a) : Integrable fun x : ℝ => ψ (x + y * I) := by
  obtain ⟨C, c, c0, hC⟩ := H.decay
  --> C c : ℝ;  c0 : c > 0;  hC : ∀ (z : ℂ), |z.im| ≤ a → ‖ψ z‖ ≤ C * rexp (-(c * |z.re|))
  refine ((integrable_exp_neg_abs.comp_mul_left' c0.ne').const_mul C).mono'
    (H.continuous hy).aestronglyMeasurable (.of_forall fun x => ?_)
  --> x : ℝ  ⊢ ‖ψ (↑x + ↑y * I)‖ ≤ C * rexp (-|c * x|)
  simpa [abs_of_pos c0] using hC (x + y * I) (by simpa using hy)

theorem shift (H : Strip ψ a) (hy : |y| ≤ a) : ∫ x : ℝ, ψ x = ∫ x : ℝ, ψ (x + y * I) := by
  obtain ⟨C, c, c0, hC⟩ := H.decay
  --> C c : ℝ;  c0 : c > 0;  hC : ∀ (z : ℂ), |z.im| ≤ a → ‖ψ z‖ ≤ C * rexp (-(c * |z.re|))
  have mem {s : ℝ} (hs : s ∈ uIcc 0 y) : |s| ≤ a := by
    simpa using (abs_sub_left_of_mem_uIcc hs).trans (by simpa using hy)
  have side (e : ℝ → ℝ) (he : ∀ T, |e T| = |T|) :
      Tendsto (fun T => ∫ s in (0 : ℝ)..y, ψ (e T + s * I)) atTop (𝓝 0) := by
    refine squeeze_zero_norm (fun T => intervalIntegral.norm_integral_le_of_norm_le_const
      (C := C * Real.exp (-(c * |T|))) fun s hs => ?_) ?_
    --> T s : ℝ;  hs : s ∈ uIoc 0 y  ⊢ ‖ψ (↑(e T) + ↑s * I)‖ ≤ C * rexp (-(c * |T|))
    · simpa [he] using hC (e T + s * I) (by simpa using mem (uIoc_subset_uIcc hs))
    --> ⊢ Tendsto (fun T => C * rexp (-(c * |T|)) * |y - 0|) atTop (𝓝 0)
    · simpa using ((Real.tendsto_exp_neg_atTop_nhds_zero.comp
        (tendsto_abs_atTop_atTop.const_mul_atTop c0)).const_mul C).mul_const |y|
  have line {s : ℝ} (hs : |s| ≤ a) :=
    intervalIntegral_tendsto_integral (H.integrable hs) tendsto_neg_atTop_atBot tendsto_id
  --> line : ∀ {s : ℝ}, |s| ≤ a → Tendsto (fun i => ∫ (x : ℝ) in -i..id i, ψ (↑x + ↑s * I)) atTop (𝓝 (∫ (x : ℝ), ψ (↑x + ↑s * I) ∂volume))
  have lim := ((((line (mem left_mem_uIcc)).sub (line hy)).add
    ((side id fun _ => rfl).const_smul I)).sub ((side (-·) abs_neg).const_smul I)).congr
    (f₂ := fun _ => 0) fun T => by
      --> T : ℝ
      --> ⊢ (((∫ (x : ℝ) in -T..id T, ψ (↑x + ↑0 * I)) - ∫ (x : ℝ) in -T..id T, ψ (↑x + ↑y * I)) + I • ∫ (s : ℝ) in 0..y, ψ (↑(id T) + ↑s * I)) - I • ∫ (s : ℝ) in 0..y, ψ (↑(-T) + ↑s * I) = 0
      simpa using Complex.integral_boundary_rect_eq_zero_of_differentiableOn ψ (-T) (T + y * I)
        fun z hz => (H.diff z (mem (by simpa using hz.2))).differentiableWithinAt
  --> lim : Tendsto (fun x => 0) atTop (𝓝 (∫ (x : ℝ), ψ (↑x + ↑0 * I) ∂volume - ∫ (x : ℝ), ψ (↑x + ↑y * I) ∂volume + I • 0 - I • 0))
  simpa [sub_eq_zero] using tendsto_nhds_unique lim tendsto_const_nhds

theorem fourier_le (H : Strip ψ a) (ha : 0 ≤ a) (hM : ∀ y : ℝ, |y| ≤ a → ∫ x : ℝ, ‖ψ (x + y * I)‖ ≤ M)
    (ξ : ℝ) : ‖∫ x : ℝ, Complex.exp (ξ * x * I) * ψ x‖ ≤ Real.exp (-(|ξ| * a)) * M := by
  obtain ⟨C, c, c0, hC⟩ := H.decay
  --> C c : ℝ;  c0 : c > 0;  hC : ∀ (z : ℂ), |z.im| ≤ a → ‖ψ z‖ ≤ C * rexp (-(c * |z.re|))
  have H' : Strip (fun z => Complex.exp (ξ * z * I) * ψ z) a := by
    refine ⟨fun z hz => .fun_mul (by fun_prop) (H.diff z hz), Real.exp (|ξ| * a) * C, c, c0, fun z hz => ?_⟩
    --> z : ℂ;  hz : |z.im| ≤ a
    --> ⊢ ‖Complex.exp (↑ξ * z * I) * ψ z‖ ≤ rexp (|ξ| * a) * C * rexp (-(c * |z.re|))
    rw [norm_mul, Complex.norm_exp, mul_assoc _ C]
    --> ⊢ rexp (↑ξ * z * I).re * ‖ψ z‖ ≤ rexp (|ξ| * a) * (C * rexp (-(c * |z.re|)))
    gcongr
    --> ⊢ (↑ξ * z * I).re ≤ |ξ| * a
    · have : |ξ * z.im| ≤ |ξ| * a := by rw [abs_mul]; /-> ⊢ |ξ| * |z.im| ≤ |ξ| * a -/ gcongr
      simpa using (neg_le_abs _).trans this
    --> ⊢ ‖ψ z‖ ≤ C * rexp (-(c * |z.re|))
    · exact hC z hz
  obtain ⟨y, hy, e⟩ : ∃ y, |y| ≤ a ∧ ξ * y = |ξ| * a := by
    rcases abs_choice ξ with e | e
    --> e : |ξ| = ξ
    · exact ⟨a, (abs_of_nonneg ha).le, by rw [e]⟩
    --> e : |ξ| = -ξ
    · exact ⟨-a, by rw [abs_neg, abs_of_nonneg ha], by rw [e]; /-> ⊢ ξ * -a = -ξ * a -/ ring⟩
  grw [H'.shift hy, norm_integral_le_integral_norm, ← hM y hy]
  --> ⊢ ∫ (a : ℝ), ‖Complex.exp (↑ξ * (↑a + ↑y * I) * I) * ψ (↑a + ↑y * I)‖ ≤ rexp (-(|ξ| * a)) * ∫ (x : ℝ), ‖ψ (↑x + ↑y * I)‖
  simp [Complex.norm_exp, e, integral_const_mul]

theorem poisson (H : Strip ψ a) (ha : 0 < a) (hM : ∀ y : ℝ, |y| ≤ a → ∫ x : ℝ, ‖ψ (x + y * I)‖ ≤ M)
    (hh : 0 < h) {r : ℝ} (hr : r = Real.exp (-(2 * π / h * a))) (x₀ : ℝ) :
    ∃ S, HasSum (fun n : ℤ => ψ (x₀ + n * h : ℝ)) S ∧ ‖h * S - ∫ x : ℝ, ψ x‖ ≤ 2 * r / (1 - r) * M := by
  obtain ⟨C, c, c0, hC⟩ := H.decay
  --> C c : ℝ;  c0 : c > 0;  hC : ∀ (z : ℂ), |z.im| ≤ a → ‖ψ z‖ ≤ C * rexp (-(c * |z.re|))
  have r0 : 0 ≤ r := hr ▸ Real.exp_nonneg _
  have r1 : r < 1 := by rw [hr, Real.exp_lt_one_iff, neg_lt_zero]; /-> ⊢ 0 < 2 * π / h * a -/ positivity
  set f : ℝ → ℂ := fun x => ψ (h * x : ℝ)
  have hc : Continuous f := by
    simpa [f, Function.comp_def] using (H.continuous (y := 0) (by simpa using ha.le)).comp (continuous_const_mul h)
  have hO : f =O[cocompact ℝ] fun x => |x| ^ (-2 : ℝ) := by
    refine IsBigO.trans (.of_bound C (.of_forall fun x => ?_))
      ((isLittleO_exp_neg_mul_rpow_atTop (mul_pos c0 hh) (-2)).isBigO.comp_tendsto
        (tendsto_norm_cocompact_atTop (E := ℝ)))
    --> x : ℝ  ⊢ ‖f x‖ ≤ C * ‖((fun x => rexp (-(c * h) * x)) ∘ abs) x‖
    simpa [f, abs_of_pos hh, mul_assoc] using hC (h * x) (by simpa using ha.le)
  have hF (n : ℝ) : h * 𝓕 f n = ∫ x : ℝ, Complex.exp ((-(2 * π / h * n) : ℝ) * x * I) * ψ x := by
    have := Measure.integral_comp_mul_left (fun x => Complex.exp ((-(2 * π / h * n) : ℝ) * x * I) * ψ x) h
    --> this : ∫ (x : ℝ), Complex.exp (↑(-(2 * π / h * n)) * ↑(h * x) * I) * ψ ↑(h * x) = |h⁻¹| • ∫ (y : ℝ), Complex.exp (↑(-(2 * π / h * n)) * ↑y * I) * ψ ↑y
    rw [abs_inv, abs_of_pos hh, eq_inv_smul_iff₀ hh.ne'] at this
    --> this : h • ∫ (x : ℝ), Complex.exp (↑(-(2 * π / h * n)) * ↑(h * x) * I) * ψ ↑(h * x) = ∫ (y : ℝ), Complex.exp (↑(-(2 * π / h * n)) * ↑y * I) * ψ ↑y
    rw [← this, Real.fourier_real_eq_integral_exp_smul, Complex.real_smul]
    --> ⊢ ↑h * ∫ (v : ℝ), Complex.exp (↑(-2 * π * v * n) * I) • f v = ↑h * ∫ (x : ℝ), Complex.exp (↑(-(2 * π / h * n)) * ↑(h * x) * I) * ψ ↑(h * x)
    congr 2 with x
    --> x : ℝ
    --> ⊢ Complex.exp (↑(-2 * π * x * n) * I) • f x = Complex.exp (↑(-(2 * π / h * n)) * ↑(h * x) * I) * ψ ↑(h * x)
    rw [smul_eq_mul, ← Complex.ofReal_mul]
    --> ⊢ Complex.exp (↑(-2 * π * x * n) * I) * f x = Complex.exp (↑(-(2 * π / h * n) * (h * x)) * I) * ψ ↑(h * x)
    congr 4
    --> ⊢ -2 * π * x * n = -(2 * π / h * n) * (h * x)
    field_simp
  have hb (n : ℤ) : ‖h * 𝓕 f n‖ ≤ r ^ n.natAbs * M := by
    grw [hF, H.fourier_le ha.le hM, hr, ← Real.exp_nat_mul, abs_neg, abs_mul,
      abs_of_pos (by positivity : 0 < 2 * π / h), Nat.cast_natAbs, Int.cast_abs]
    --> ⊢ rexp (-(2 * π / h * |↑n| * a)) * M ≤ rexp (|↑n| * -(2 * π / h * a)) * M
    exact le_of_eq (by ring_nf)
  have geo := (hasSum_geometric_of_lt_one r0 r1).mul_right M
  --> geo : HasSum (fun i => r ^ i * M) ((1 - r)⁻¹ * M)
  have hs := HasSum.of_nat_of_neg (f := fun n : ℤ => r ^ n.natAbs * M) (by simpa using geo) (by simpa using geo)
  --> hs : HasSum (fun n => r ^ n.natAbs * M) ((1 - r)⁻¹ * M + (1 - r)⁻¹ * M - r ^ Int.natAbs 0 * M)
  have hP := Real.tsum_eq_tsum_fourier_of_rpow_decay_of_summable hc one_lt_two hO
    ((summable_mul_left_iff (by simpa using hh.ne')).1 (hs.summable.of_norm_bounded hb)) (x₀ / h)
  --> hP : ∑' (n : ℤ), f (x₀ / h + ↑n) = ∑' (n : ℤ), 𝓕 f ↑n * (fourier n) ↑(x₀ / h)
  have hb' (n : ℤ) : ‖h * (𝓕 f n * fourier n ((x₀ / h : ℝ) : UnitAddCircle))‖ ≤ r ^ n.natAbs * M := by
    rw [← mul_assoc, norm_mul, fourier_apply, Circle.norm_coe, mul_one]
    --> ⊢ ‖↑h * 𝓕 f ↑n‖ ≤ r ^ n.natAbs * M
    exact hb n
  refine ⟨∑' n : ℤ, f (x₀ / h + n), ?_, ?_⟩
  --> ⊢ HasSum (fun n => ψ ↑(x₀ + ↑n * h)) (∑' (n : ℤ), f (x₀ / h + ↑n))
  · have := summable_of_isBigO (Real.summable_abs_int_rpow one_lt_two)
      ((isBigO_norm_restrict_cocompact ⟨_, hc⟩ two_pos hO ⟨{x₀ / h}, isCompact_singleton⟩).comp_tendsto
        Int.tendsto_coe_cofinite)
    --> this : Summable ((fun x => ‖ContinuousMap.restrict (↑{ carrier := {x₀ / h}, isCompact' := ⋯ }) ({ toFun := f, continuous_toFun := hc }.comp (ContinuousMap.addRight x))‖) ∘ Int.cast)
    have : Summable fun n : ℤ => f (x₀ / h + n) := this.of_norm_bounded fun n =>
      (((ContinuousMap.mk f hc).comp (.addRight (n : ℝ))).restrict {x₀ / h}).norm_coe_le_norm ⟨x₀ / h, rfl⟩
    convert! this.hasSum using 4
    --> x✝ : ℤ  ⊢ x₀ + ↑x✝ * h = h * (x₀ / h + ↑x✝)
    field_simp
  --> ⊢ ‖↑h * ∑' (n : ℤ), f (x₀ / h + ↑n) - ∫ (x : ℝ), ψ ↑x‖ ≤ 2 * r / (1 - r) * M
  · have := (hasSum_ite_sub_hasSum (hs.summable.of_norm_bounded hb').hasSum 0).norm_le_of_bounded
      (hasSum_ite_sub_hasSum hs 0) fun n => by split_ifs; /-> n : ℤ;  h✝ : n = 0  ⊢ ‖0‖ ≤ 0 -/ exacts [by simp, hb' n]
    --> this : ‖∑' (b : ℤ), ↑h * (𝓕 f ↑b * (fourier b) ↑(x₀ / h)) - ↑h * (𝓕 f ↑0 * (fourier 0) ↑(x₀ / h))‖ ≤ (1 - r)⁻¹ * M + (1 - r)⁻¹ * M - r ^ Int.natAbs 0 * M - r ^ Int.natAbs 0 * M
    convert this using 1
    --> ⊢ … = ‖∑' (b : ℤ), ↑h * (𝓕 f ↑b * (fourier b) ↑(x₀ / h)) - ↑h * (𝓕 f ↑0 * (fourier 0) ↑(x₀ / h))‖
    · rw [tsum_mul_left, hP, ← mul_assoc, hF]
      --> ⊢ ‖↑h * ∑' (n : ℤ), 𝓕 f ↑n * (fourier n) ↑(x₀ / h) - ∫ (x : ℝ), ψ ↑x‖ = ‖↑h * ∑' (x : ℤ), 𝓕 f ↑x * (fourier x) ↑(x₀ / h) - (∫ (x : ℝ), Complex.exp (↑(-(2 * π / h * ↑0)) * ↑x * I) * ψ ↑x) * (fourier 0) ↑(x₀ / h)‖
      simp
    --> ⊢ 2 * r / (1 - r) * M = (1 - r)⁻¹ * M + (1 - r)⁻¹ * M - r ^ Int.natAbs 0 * M - r ^ Int.natAbs 0 * M
    · have : 1 - r ≠ 0 := by linarith
      simp only [Int.natAbs_zero]
      --> ⊢ 2 * r / (1 - r) * M = (1 - r)⁻¹ * M + (1 - r)⁻¹ * M - r ^ 0 * M - r ^ 0 * M
      field_simp
      --> ⊢ 2 * r * M = M * (1 + 1 - (1 - r) - (1 - r))
      ring

end Strip

/-- The half-width of the strip that is used with the step `h`. -/
noncomputable def width (h : ℝ) : ℝ := π / 2 - h / (2 * π)

theorem width_pos {h : ℝ} (h1 : h ≤ 1) : 0 < width h := by
  rw [width, sub_pos, div_lt_iff₀ (by positivity)]
  --> ⊢ h < π / 2 * (2 * π)
  nlinarith [Real.pi_gt_three]

theorem le_cos {h y : ℝ} (h0 : 0 < h) (hy : |y| ≤ width h) : h / 10 ≤ Real.cos y := by
  grw [← Real.cos_abs, ← Real.one_sub_mul_le_cos (abs_nonneg y) (hy.trans (sub_le_self _ (by positivity))), hy,
    show 1 - 2 / π * width h = h / π ^ 2 by unfold width; field_simp; /-> ⊢ π ^ 2 - (π ^ 2 - h) = h -/ ring]
  --> ⊢ h / 10 ≤ h / π ^ 2
  gcongr
  --> ⊢ π ^ 2 ≤ 10
  nlinarith [Real.pi_gt_three, Real.pi_lt_d2]

theorem Strip.trap {ψ : ℂ → ℂ} {M h : ℝ} (H : Strip ψ (width h)) (h0 : 0 < h) (h1 : h ≤ 1)
    (hM : ∀ y : ℝ, |y| ≤ width h → ∫ x : ℝ, ‖ψ (x + y * I)‖ ≤ M) {φ : ℝ → ℝ} (hφ : ∀ x : ℝ, ψ x = φ x)
    (x₀ : ℝ) : ∃ S, HasSum (fun n : ℤ => φ (x₀ + n * h)) S ∧
      |h * S - ∫ x, φ x| ≤ 6 * Real.exp (-(π ^ 2 / h)) * M := by
  obtain ⟨S, hS, e⟩ := H.poisson (width_pos h1) hM h0 (r := Real.exp 1 * Real.exp (-(π ^ 2 / h)))
    (by rw [← Real.exp_add, width]; congr 1; field_simp; ring) x₀
  --> S : ℂ;  hS : HasSum (fun n => ψ ↑(x₀ + ↑n * h)) S
  --> e : ‖↑h * S - ∫ (x : ℝ), ψ ↑x‖ ≤ 2 * (rexp 1 * rexp (-(π ^ 2 / h))) / (1 - rexp 1 * rexp (-(π ^ 2 / h))) * M
  simp only [hφ, integral_complex_ofReal] at hS e
  --> hS : HasSum (fun n => ↑(φ (x₀ + ↑n * h))) S
  --> e : ‖↑h * S - ↑(∫ (x : ℝ), φ x)‖ ≤ 2 * (rexp 1 * rexp (-(π ^ 2 / h))) / (1 - rexp 1 * rexp (-(π ^ 2 / h))) * M
  refine ⟨S.re, Complex.hasSum_re hS, le_trans (by simpa using (Complex.abs_re_le_norm _).trans e) ?_⟩
  --> ⊢ 2 * (rexp 1 * rexp (-(π ^ 2 / h))) / (1 - rexp 1 * rexp (-(π ^ 2 / h))) * M ≤ 6 * rexp (-(π ^ 2 / h)) * M
  have M0 : 0 ≤ M := le_trans (by positivity) (hM 0 (by simpa using (width_pos h1).le))
  have small : Real.exp (-(π ^ 2 / h)) ≤ 50⁻¹ := by
    have : 9 ≤ π ^ 2 / h := by rw [le_div_iff₀ h0]; /-> ⊢ 9 * h ≤ π ^ 2 -/ nlinarith [Real.pi_gt_three]
    grw [← this, Real.exp_neg, ← Real.quadratic_le_exp_of_nonneg] <;> norm_num
  have := Real.exp_pos (-(π ^ 2 / h))
  --> this : 0 < rexp (-(π ^ 2 / h))
  have e1 : Real.exp 1 * Real.exp (-(π ^ 2 / h)) ≤ 2.8 * Real.exp (-(π ^ 2 / h)) := by
    gcongr
    --> ⊢ rexp 1 ≤ 2.8
    linarith [Real.exp_one_lt_d9]
  gcongr
  --> ⊢ 2 * (rexp 1 * rexp (-(π ^ 2 / h))) / (1 - rexp 1 * rexp (-(π ^ 2 / h))) ≤ 6 * rexp (-(π ^ 2 / h))
  rw [div_le_iff₀ (by linarith)]
  --> ⊢ 2 * (rexp 1 * rexp (-(π ^ 2 / h))) ≤ 6 * rexp (-(π ^ 2 / h)) * (1 - rexp 1 * rexp (-(π ^ 2 / h)))
  nlinarith

theorem integral_div_self (g : ℝ → ℝ) {ρ : ℝ} (hρ : 0 < ρ) :
    ∫ u in Ioi 0, g u / u = ∫ x, g (ρ * Real.exp x) := by
  have := integral_image_eq_integral_deriv_smul_of_monotoneOn .univ
    (fun x _ => (Real.hasDerivAt_exp x).hasDerivWithinAt) (Real.exp_monotone.monotoneOn _) fun u => g u / u
  --> this : ∫ (x : ℝ) in rexp '' univ, g x / x = ∫ (x : ℝ) in univ, rexp x • (g (rexp x) / rexp x)
  rw [image_univ, Real.range_exp, Measure.restrict_univ, ← integral_add_left_eq_self (μ := volume) _ ρ.log] at this
  --> this : ∫ (x : ℝ) in Ioi 0, g x / x = ∫ (x : ℝ), rexp (Real.log ρ + x) • (g (rexp (Real.log ρ + x)) / rexp (Real.log ρ + x))
  simpa [Real.exp_add, Real.exp_log hρ, mul_div_cancel₀, hρ.ne'] using this

end ER.Quad

end

section -- ER.Quad.Tail


/-! Finite rules that replace an infinite sum over a geometric sequence. -/

namespace ER.Quad

open Set Filter Topology Metric

/-- The weights `c j` at the points `z j`, `j < n`, stand for unit weights at all the points `s * q ^ i`. -/
structure Rule where
  n : ℕ
  c : ℕ → ℝ
  z : ℕ → ℝ
  s : ℝ
  q : ℝ

namespace Rule

variable (R : Rule)

noncomputable def defect (p : ℕ) : ℝ :=
  |∑ j ∈ Finset.range R.n, R.c j * R.z j ^ (p % 32) * R.z j ^ (32 * (p / 32)) - R.s ^ p / (1 - R.q ^ p)|

noncomputable def logDefect : ℝ :=
  |∑ j ∈ Finset.range R.n, R.c j * (R.z j * Real.log (R.z j)) -
    (R.s * Real.log R.s / (1 - R.q) + R.s * Real.log R.q * (R.q / (1 - R.q) ^ 2))|

noncomputable def size : ℝ := ∑ j ∈ Finset.range R.n, |R.c j| * √(R.z j) + √R.s / (1 - √R.q)

/-- All the points are in `(0, Z]`. -/
structure Below (Z : ℝ) : Prop where
  q : R.q ∈ Ioo 0 1
  s : R.s ∈ Ioc 0 Z
  z : ∀ j < R.n, R.z j ∈ Ioc 0 Z

/-- The error of the rule on `φ` is at most `ε`. -/
def Close (φ : ℝ → ℝ) (ε : ℝ) : Prop :=
  ∃ S, HasSum (fun i : ℕ => φ (R.s * R.q ^ i)) S ∧ |∑ j ∈ Finset.range R.n, R.c j * φ (R.z j) - S| ≤ ε

variable {R} {φ ψ : ℝ → ℝ} {ε δ η Z a A : ℝ}

theorem Close.add (h : R.Close φ ε) (h' : R.Close ψ δ) : R.Close (fun x => φ x + ψ x) (ε + δ) := by
  obtain ⟨S, hS, e⟩ := h
  --> S : ℝ;  hS : HasSum (fun i => φ (R.s * R.q ^ i)) S
  --> e : |∑ j ∈ Finset.range R.n, R.c j * φ (R.z j) - S| ≤ ε
  obtain ⟨T, hT, e'⟩ := h'
  --> T : ℝ;  hT : HasSum (fun i => ψ (R.s * R.q ^ i)) T
  --> e' : |∑ j ∈ Finset.range R.n, R.c j * ψ (R.z j) - T| ≤ δ
  refine ⟨_, hS.add hT, ?_⟩
  --> ⊢ |∑ j ∈ Finset.range R.n, R.c j * (fun x => φ x + ψ x) (R.z j) - (S + T)| ≤ ε + δ
  simp only [mul_add, Finset.sum_add_distrib]
  --> ⊢ |∑ x ∈ Finset.range R.n, R.c x * φ (R.z x) + ∑ x ∈ Finset.range R.n, R.c x * ψ (R.z x) - (S + T)| ≤ ε + δ
  grw [add_sub_add_comm, abs_add_le, e, e']

theorem Close.mul (h : R.Close φ ε) (ha : |a| ≤ A) : R.Close (fun x => a * φ x) (A * ε) := by
  obtain ⟨S, hS, e⟩ := h
  --> S : ℝ;  hS : HasSum (fun i => φ (R.s * R.q ^ i)) S
  --> e : |∑ j ∈ Finset.range R.n, R.c j * φ (R.z j) - S| ≤ ε
  refine ⟨_, hS.mul_left a, ?_⟩
  --> ⊢ |∑ j ∈ Finset.range R.n, R.c j * (fun x => a * φ x) (R.z j) - a * S| ≤ A * ε
  simp only [mul_left_comm _ a, ← Finset.mul_sum, ← mul_sub, abs_mul]
  --> ⊢ |a| * |∑ i ∈ Finset.range R.n, R.c i * φ (R.z i) - S| ≤ A * ε
  exact mul_le_mul ha e (abs_nonneg _) ((abs_nonneg _).trans ha)

theorem Close.sum {φ : ℕ → ℝ → ℝ} {ε : ℕ → ℝ} (K : ℕ) (h : ∀ k < K, R.Close (φ k) (ε k)) :
    R.Close (fun x => ∑ k ∈ Finset.range K, φ k x) (∑ k ∈ Finset.range K, ε k) := by
  induction K with
  --> h : ∀ k < 0, R.Close (φ k) (ε k)
  --> ⊢ R.Close (fun x => ∑ k ∈ Finset.range 0, φ k x) (∑ k ∈ Finset.range 0, ε k)
  | zero => exact ⟨0, by simp, by simp⟩
  | succ K ih =>
    --> ih : (∀ k < K, R.Close (φ k) (ε k)) → R.Close (fun x => ∑ k ∈ Finset.range K, φ k x) (∑ k ∈ Finset.range K, ε k)
    --> h : ∀ k < K + 1, R.Close (φ k) (ε k)
    --> ⊢ R.Close (fun x => ∑ k ∈ Finset.range (K + 1), φ k x) (∑ k ∈ Finset.range (K + 1), ε k)
    simp only [Finset.sum_range_succ]
    --> ⊢ R.Close (fun x => ∑ k ∈ Finset.range K, φ k x + φ K x) (∑ k ∈ Finset.range K, ε k + ε K)
    exact (ih fun k hk => h k (by omega)).add (h K (by omega))

theorem Below.pow (B : R.Below Z) {p : ℕ} (hp : p ≠ 0) : R.Close (· ^ p) (R.defect p) := by
  refine ⟨R.s ^ p / (1 - R.q ^ p), ?_, by simp only [defect, mul_assoc, ← pow_add, Nat.mod_add_div, le_refl]⟩
  --> ⊢ HasSum (fun i => (fun x => x ^ p) (R.s * R.q ^ i)) (R.s ^ p / (1 - R.q ^ p))
  simp only [mul_pow, pow_right_comm _ _ p]
  --> ⊢ HasSum (fun i => R.s ^ p * (R.q ^ p) ^ i) (R.s ^ p / (1 - R.q ^ p))
  exact (hasSum_geometric_of_lt_one (pow_pos B.q.1 p).le (pow_lt_one₀ B.q.1.le B.q.2 hp)).mul_left _

theorem Below.log (B : R.Below Z) : R.Close (fun x => x * Real.log x) R.logDefect := by
  have hq : ‖R.q‖ < 1 := by simpa [abs_of_pos B.q.1] using B.q.2
  refine ⟨_, ?_, le_rfl⟩
  --> ⊢ HasSum (fun i => (fun x => x * Real.log x) (R.s * R.q ^ i)) (R.s * Real.log R.s / (1 - R.q) + R.s * Real.log R.q * (R.q / (1 - R.q) ^ 2))
  refine (((hasSum_geometric_of_norm_lt_one hq).mul_left _).add
    ((hasSum_coe_mul_geometric_of_norm_lt_one hq).mul_left _)).congr_fun fun i => ?_
  --> i : ℕ
  --> ⊢ (fun x => x * Real.log x) (R.s * R.q ^ i) = R.s * Real.log R.s * R.q ^ i + R.s * Real.log R.q * (↑i * R.q ^ i)
  simp only [Real.log_mul B.s.1.ne' (pow_pos B.q.1 i).ne', Real.log_pow]
  --> ⊢ R.s * R.q ^ i * (Real.log R.s + ↑i * Real.log R.q) = …
  ring

theorem Below.approx (B : R.Below Z) (h : R.Close ψ ε) (e : ∀ x ∈ Ioc 0 Z, |φ x - ψ x| ≤ η * √x) :
    R.Close φ (ε + η * R.size) := by
  suffices R.Close (fun x => φ x - ψ x) (η * R.size) by simpa using h.add this
  obtain ⟨⟨q0, q1⟩, ⟨s0, s1⟩, hz⟩ := B
  --> hz : ∀ j < R.n, R.z j ∈ Ioc 0 Z;  q0 : 0 < R.q;  q1 : R.q < 1;  s0 : 0 < R.s;  s1 : R.s ≤ Z
  have geo := ((hasSum_geometric_of_lt_one (Real.sqrt_nonneg R.q)
    (by simpa using Real.sqrt_lt_sqrt q0.le q1)).mul_left √R.s).mul_left η
  --> geo : HasSum (fun i => η * (√R.s * √R.q ^ i)) (η * (√R.s * (1 - √R.q)⁻¹))
  have le (i : ℕ) : ‖φ (R.s * R.q ^ i) - ψ (R.s * R.q ^ i)‖ ≤ η * (√R.s * √R.q ^ i) := by
    have : √(R.q ^ i) = √R.q ^ i := by induction i <;> simp [pow_succ, Real.sqrt_mul' _ q0.le, *]
    rw [← this, ← Real.sqrt_mul s0.le]
    --> ⊢ ‖φ (R.s * R.q ^ i) - ψ (R.s * R.q ^ i)‖ ≤ η * √(R.s * R.q ^ i)
    exact e _ ⟨by positivity, by grw [q1]; /-> ⊢ R.s * 1 ^ i ≤ Z -/ simpa⟩
  have hs := (geo.summable.of_norm_bounded le).hasSum
  --> hs : HasSum (fun i => φ (R.s * R.q ^ i) - ψ (R.s * R.q ^ i)) (∑' (b : ℕ), (φ (R.s * R.q ^ b) - ψ (R.s * R.q ^ b)))
  refine ⟨_, hs, (abs_sub _ _).trans ?_⟩
  --> ⊢ |∑ j ∈ Finset.range R.n, R.c j * (fun x => φ x - ψ x) (R.z j)| + |∑' (b : ℕ), (φ (R.s * R.q ^ b) - ψ (R.s * R.q ^ b))| ≤ η * R.size
  grw [size, mul_add, Finset.mul_sum, Finset.abs_sum_le_sum_abs]
  --> ⊢ ∑ i ∈ Finset.range R.n, |R.c i * (fun x => φ x - ψ x) (R.z i)| + … ≤ ∑ i ∈ Finset.range R.n, η * (|R.c i| * √(R.z i)) + η * (√R.s / (1 - √R.q))
  gcongr with j hj
  --> j : ℕ;  hj : j ∈ Finset.range R.n
  --> ⊢ |R.c j * (fun x => φ x - ψ x) (R.z j)| ≤ η * (|R.c j| * √(R.z j))
  · grw [abs_mul, e _ (hz j (Finset.mem_range.1 hj)), mul_left_comm]
  --> ⊢ |∑' (b : ℕ), (φ (R.s * R.q ^ b) - ψ (R.s * R.q ^ b))| ≤ η * (√R.s / (1 - √R.q))
  · exact hs.norm_le_of_bounded geo le

end Rule

noncomputable def coef (A : ℂ → ℂ) (k : ℕ) : ℝ := (iteratedDeriv k A 0).re / k.factorial

theorem coef_le {A : ℂ → ℂ} {r C : ℝ} (hr : 0 < r) (hA : DifferentiableOn ℂ A (ball 0 r))
    (hC : ∀ z ∈ ball 0 r, ‖A z‖ ≤ C) (k : ℕ) : |coef A k| ≤ C / r ^ k := by
  have : ContinuousAt (fun r => C / r ^ k) r := by fun_prop (disch := positivity)
  refine ge_of_tendsto (this.continuousWithinAt (s := Iio r)) ?_
  --> ⊢ ∀ᶠ (c : ℝ) in 𝓝[<] r, |coef A k| ≤ C / c ^ k
  filter_upwards [Ioo_mem_nhdsLT hr] with s hs
  --> s : ℝ;  hs : s ∈ Ioo 0 r  ⊢ |coef A k| ≤ C / s ^ k
  grw [coef, abs_div, Complex.abs_re_le_norm, Nat.abs_cast,
    Complex.norm_iteratedDeriv_le_of_forall_mem_sphere_norm_le k hs.1
      (hA.diffContOnCl_ball (closedBall_subset_ball hs.2)) fun z hz => hC z (sphere_subset_ball hs.2 hz)]
  --> ⊢ ↑k.factorial * C / s ^ k / ↑k.factorial ≤ C / s ^ k
  exact le_of_eq (by field_simp)

theorem taylor_le {A : ℂ → ℂ} {C x : ℝ} (hA : DifferentiableOn ℂ A (ball 0 1))
    (hC : ∀ z ∈ ball 0 1, ‖A z‖ ≤ C) (x0 : 0 ≤ x) (x1 : x ≤ 1 / 2) (K : ℕ) :
    |(A x).re - ∑ k ∈ Finset.range K, coef A k * x ^ k| ≤ 2 * C * x ^ K := by
  have hs : HasSum (fun k => coef A k * x ^ k) (A x).re := by
    refine (Complex.hasSum_re (Complex.hasSum_taylorSeries_on_ball hA (z := x) ?_)).congr_fun fun k => ?_
    --> ⊢ ↑x ∈ ball 0 1
    · simpa [abs_of_nonneg x0] using (by linarith : x < 1)
    --> k : ℕ  ⊢ coef A k * x ^ k = ((↑k.factorial)⁻¹ • (↑x - 0) ^ k • iteratedDeriv k A 0).re
    · rw [sub_zero, smul_eq_mul, smul_eq_mul, inv_mul_eq_div, Complex.div_natCast_re, ← Complex.ofReal_pow,
        Complex.re_ofReal_mul, coef]
      --> ⊢ (iteratedDeriv k A 0).re / ↑k.factorial * x ^ k = x ^ k * (iteratedDeriv k A 0).re / ↑k.factorial
      ring
  rw [mul_assoc]
  --> ⊢ |(A ↑x).re - ∑ k ∈ Finset.range K, coef A k * x ^ k| ≤ 2 * (C * x ^ K)
  refine ((hasSum_nat_add_iff' K).2 hs).norm_le_of_bounded (hasSum_geometric_two.mul_right _) fun k => ?_
  --> k : ℕ  ⊢ ‖coef A (k + K) * x ^ (k + K)‖ ≤ (1 / 2) ^ k * (C * x ^ K)
  have : |coef A (k + K)| ≤ C := by simpa using coef_le one_pos hA hC (k + K)
  rw [Real.norm_eq_abs, abs_mul, abs_pow, abs_of_nonneg x0, pow_add, mul_left_comm]
  --> ⊢ x ^ k * (|coef A (k + K)| * x ^ K) ≤ (1 / 2) ^ k * (C * x ^ K)
  gcongr

/-- A function that is close to an analytic one is close to a polynomial. -/
theorem near_taylor {A : ℂ → ℂ} {C x y η : ℝ} (hA : DifferentiableOn ℂ A (ball 0 1))
    (hC : ∀ z ∈ ball 0 1, ‖A z‖ ≤ C) (x0 : 0 ≤ x) (x1 : x ≤ 1 / 2) (h : ‖A x - y‖ ≤ η) (K : ℕ) :
    |y - ∑ k ∈ Finset.range K, coef A k * x ^ k| ≤ η + 2 * C / 2 ^ K := by
  have C0 : 0 ≤ C := (norm_nonneg _).trans (hC 0 (by simp))
  refine (abs_sub_le _ (A x).re _).trans (add_le_add ?_ ?_)
  --> ⊢ |y - (A ↑x).re| ≤ η
  · simpa [abs_sub_comm] using (Complex.abs_re_le_norm _).trans h
  --> ⊢ |(A ↑x).re - ∑ k ∈ Finset.range K, coef A k * x ^ k| ≤ 2 * C / 2 ^ K
  · grw [taylor_le hA hC x0 x1, x1, one_div_pow, mul_one_div]

end ER.Quad

end

section -- ER.Quad.Entire



/-! A finite rule for `∫ H(u) du / u`, where `H` is entire and decays in the right half-plane. -/

namespace ER.Quad

open MeasureTheory Set Filter Topology Metric
open Complex (I)
open scoped Real

theorem integral_le_three {f : ℝ → ℝ} {C D L : ℝ} (hf : Integrable f) (hL : 0 ≤ L)
    (h1 : ∀ x < 0, f x ≤ D * Real.exp x) (h2 : ∀ x, f x ≤ C)
    (h3 : ∀ x, f x ≤ C * Real.exp L * Real.exp (-x)) : ∫ x, f x ≤ D + (L * C + C) := by
  rw [← intervalIntegral.integral_Iic_add_Ioi (b := 0) hf.integrableOn hf.integrableOn,
    ← intervalIntegral.integral_interval_add_Ioi (b := L) hf.integrableOn hf.integrableOn,
    integral_Iic_eq_integral_Iio]
  --> ⊢ ∫ (t : ℝ) in Iio 0, f t ∂volume + ((∫ (x : ℝ) in 0..L, f x) + ∫ (x : ℝ) in Ioi L, f x ∂volume) ≤ D + (L * C + C)
  gcongr
  --> ⊢ ∫ (t : ℝ) in Iio 0, f t ∂volume ≤ D
  · grw [setIntegral_mono_on hf.integrableOn
      (((integrableOn_exp_Iic 0).mono_set Iio_subset_Iic_self).const_mul D) measurableSet_Iio h1,
      integral_const_mul, ← integral_Iic_eq_integral_Iio, integral_exp_Iic_zero, mul_one]
  --> ⊢ ∫ (x : ℝ) in 0..L, f x ≤ L * C
  · simpa using intervalIntegral.integral_mono hL hf.intervalIntegrable intervalIntegrable_const h2
  --> ⊢ ∫ (x : ℝ) in Ioi L, f x ∂volume ≤ C
  · grw [setIntegral_mono hf.integrableOn ((integrableOn_exp_neg_Ioi L).const_mul _) h3,
      integral_const_mul, integral_exp_neg_Ioi, Real.exp_neg, mul_inv_cancel_right₀ (Real.exp_ne_zero L)]

theorem pi_sq_div_le {h x : ℝ} (h0 : 0 < h) (hx : 10 ≤ h * x) : π ^ 2 / h ≤ x := by
  rw [div_le_iff₀ h0]
  --> ⊢ π ^ 2 ≤ x * h
  nlinarith [Real.pi_gt_three, Real.pi_lt_d2]

variable {H : ℂ → ℂ} {φ Φ : ℝ → ℝ} {h u₀ κ C D ε : ℝ} {n K nu : ℕ} {c r : ℕ → ℝ}

theorem entire_trap (h0 : 0 < h) (h1 : h ≤ 1) (u0 : 0 < u₀) (hH : Differentiable ℂ H) (H0 : H 0 = 0)
    (hφ : ∀ x : ℝ, H x = φ x) (hD : ∀ z, ‖z‖ ≤ u₀ → ‖H z‖ ≤ D)
    (hC : ∀ z, 0 ≤ z.re → ‖H z‖ ≤ C * Real.exp (-(κ * z.re))) {L : ℝ} (hL : 0 ≤ L)
    (far : 10 ≤ h * κ * (u₀ * Real.exp L)) :
    ∃ S, HasSum (fun i : ℤ => φ (u₀ * Real.exp (i * h))) S ∧
      |h * S - ∫ u in Ioi 0, φ u / u| ≤ 6 * Real.exp (-(π ^ 2 / h)) * (D + (L * C + C)) := by
  have C0 : 0 ≤ C := by simpa [H0] using hC 0 le_rfl
  have κ0 : 0 < κ := pos_of_mul_pos_right (pos_of_mul_pos_left (lt_of_lt_of_le (by norm_num) far) (by positivity)) h0.le
  have b0 {z : ℂ} (hz : |z.im| ≤ width h) : ‖H (u₀ * z.exp)‖ ≤ C / (Real.exp z.re / Real.exp L + 1) := by
    have : Real.exp z.re / Real.exp L ≤ κ * (u₀ * z.exp).re := by
      grw [Complex.re_ofReal_mul, Complex.exp_re, ← le_cos h0 hz, div_le_iff₀ (Real.exp_pos L)]
      --> ⊢ rexp z.re ≤ κ * (u₀ * (rexp z.re * (h / 10))) * rexp L
      linear_combination Real.exp z.re / 10 * far
    grw [hC _ (nonneg_of_mul_nonneg_right (le_trans (by positivity) this) κ0), ← this, Real.exp_neg,
      ← div_eq_mul_inv]
    --> ⊢ C / rexp (rexp z.re / rexp L) ≤ C / (rexp z.re / rexp L + 1)
    gcongr
    --> ⊢ rexp z.re / rexp L + 1 ≤ rexp (rexp z.re / rexp L)
    exact Real.add_one_le_exp _
  have b1 {z : ℂ} (hz : z.re < 0) : ‖H (u₀ * z.exp)‖ ≤ D * Real.exp z.re := by
    simpa [H0, abs_of_pos u0, Complex.norm_exp, ← mul_assoc, u0.ne'] using
      Complex.dist_le_div_mul_dist_of_mapsTo_ball (c := 0) (R₁ := u₀) (R₂ := D) (z := u₀ * z.exp)
        hH.differentiableOn (fun z hz => by simpa [H0] using hD z (mem_ball_zero_iff.1 hz).le)
        (by simpa [abs_of_pos u0, Complex.norm_exp, u0] using hz)
  have b3 {z : ℂ} (hz : |z.im| ≤ width h) : ‖H (u₀ * z.exp)‖ ≤ C * Real.exp L * Real.exp (-z.re) := by
    grw [b0 hz, Real.exp_neg, ← div_eq_mul_inv, ← div_div_eq_mul_div]
    --> ⊢ C / (rexp z.re / rexp L + 1) ≤ C / (rexp z.re / rexp L)
    gcongr
    --> ⊢ rexp z.re / rexp L ≤ rexp z.re / rexp L + 1
    simp
  have strip : Strip (fun z => H (u₀ * z.exp)) (width h) := by
    refine ⟨fun z _ => by fun_prop, max D (C * Real.exp L), 1, one_pos, fun z hz => ?_⟩
    --> z : ℂ;  hz : |z.im| ≤ width h
    --> ⊢ ‖H (↑u₀ * Complex.exp z)‖ ≤ max D (C * rexp L) * rexp (-(1 * |z.re|))
    rw [one_mul]
    --> ⊢ ‖H (↑u₀ * Complex.exp z)‖ ≤ max D (C * rexp L) * rexp (-|z.re|)
    rcases lt_or_ge z.re 0 with s | s
    --> s : z.re < 0
    · grw [b1 s, abs_of_neg s, neg_neg, ← le_max_left]
    --> s : 0 ≤ z.re
    · grw [b3 hz, abs_of_nonneg s, ← le_max_right]
  have := strip.trap h0 h1 (fun y hy => integral_le_three (C := C) (D := D) (strip.integrable hy).norm hL
    (fun x hx => by simpa using b1 (z := x + y * I) (by simpa))
    (fun x => (b0 (by simpa)).trans (div_le_self C0 (le_add_of_nonneg_left (by positivity))))
    (fun x => by simpa using b3 (z := x + y * I) (by simpa)))
    (φ := fun x => φ (u₀ * Real.exp x)) (fun x => by simp [← hφ]) 0
  --> this : ∃ S, HasSum (fun n => φ (u₀ * rexp (0 + ↑n * h))) S ∧ |h * S - ∫ (x : ℝ), φ (u₀ * rexp x)| ≤ 6 * rexp (-(π ^ 2 / h)) * (D + (L * C + C))
  simpa only [zero_add, integral_div_self φ u0] using this

theorem entire_right (h0 : 0 < h) (h1 : h ≤ 1) (u0 : 0 < u₀) (hH : Differentiable ℂ H) (H0 : H 0 = 0)
    (hφ : ∀ x : ℝ, H x = φ x) (hD : ∀ z, ‖z‖ ≤ u₀ → ‖H z‖ ≤ D)
    (hC : ∀ z, 0 ≤ z.re → ‖H z‖ ≤ C * Real.exp (-(κ * z.re))) (far : 10 ≤ h * κ * (u₀ * Real.exp (nu * h)))
    {S : ℝ} (hS : HasSum (fun i : ℕ => φ (u₀ * Real.exp (-h) * Real.exp (-h) ^ i)) S) :
    |h * (S + ∑ i ∈ Finset.range nu, φ (u₀ * Real.exp (i * h))) - ∫ u in Ioi 0, φ u / u| ≤
      6 * Real.exp (-(π ^ 2 / h)) * (D + (nu * h + 2) * C) := by
  have C0 : 0 ≤ C := by simpa [H0] using hC 0 le_rfl
  obtain ⟨T, hT, e⟩ := entire_trap h0 h1 u0 hH H0 hφ hD hC (by positivity) far
  --> T : ℝ;  hT : HasSum (fun i => φ (u₀ * rexp (↑i * h))) T
  --> e : |h * T - ∫ (u : ℝ) in Ioi 0, φ u / u| ≤ 6 * rexp (-(π ^ 2 / h)) * (D + (↑nu * h * C + C))
  have geo := hasSum_geometric_two.mul_left (C * Real.exp (-(π ^ 2 / h)))
  --> geo : HasSum (fun i => C * rexp (-(π ^ 2 / h)) * (1 / 2) ^ i) (C * rexp (-(π ^ 2 / h)) * 2)
  have le (i : ℕ) : ‖φ (u₀ * Real.exp ((i + nu : ℕ) * h))‖ ≤ C * Real.exp (-(π ^ 2 / h)) * (1 / 2) ^ i := by
    have big := pi_sq_div_le h0 (far.trans_eq (mul_assoc ..))
    --> big : π ^ 2 / h ≤ κ * (u₀ * rexp (↑nu * h))
    have pos : 0 ≤ κ * (u₀ * Real.exp (nu * h)) := le_trans (by positivity) big
    have : -(κ * (u₀ * Real.exp ((i + nu : ℕ) * h))) ≤ -(π ^ 2 / h) + i * -1 := by
      rw [Nat.cast_add, add_mul, Real.exp_add]
      --> ⊢ -(κ * (u₀ * (rexp (↑i * h) * rexp (↑nu * h)))) ≤ -(π ^ 2 / h) + ↑i * -1
      nlinarith [Real.add_one_le_exp (i * h), i.cast_nonneg (α := ℝ)]
    grw [← Complex.norm_real, ← hφ, hC _ (by rw [Complex.ofReal_re]; positivity), Complex.ofReal_re, this,
      Real.exp_add, Real.exp_nat_mul, Real.exp_neg_one_lt_half, mul_assoc]
  have hR := (geo.summable.of_norm_bounded le).hasSum
  --> hR : HasSum (fun i => φ (u₀ * rexp (↑(i + nu) * h))) (∑' (b : ℕ), φ (u₀ * rexp (↑(b + nu) * h)))
  have eR := hR.norm_le_of_bounded geo le
  --> eR : ‖∑' (b : ℕ), φ (u₀ * rexp (↑(b + nu) * h))‖ ≤ C * rexp (-(π ^ 2 / h)) * 2
  generalize ∑' i : ℕ, φ (u₀ * Real.exp ((i + nu : ℕ) * h)) = R at hR eR
  --> R : ℝ;  hR : HasSum (fun i => φ (u₀ * rexp (↑(i + nu) * h))) R
  --> eR : ‖R‖ ≤ C * rexp (-(π ^ 2 / h)) * 2
  obtain rfl := hT.unique (.of_nat_of_neg_add_one ((hasSum_nat_add_iff nu).1 hR) (hS.congr_fun fun i => by
    --> i : ℕ  ⊢ φ (u₀ * rexp (↑(-(↑i + 1)) * h)) = φ (u₀ * rexp (-h) * rexp (-h) ^ i)
    rw [← Real.exp_nat_mul, mul_assoc, ← Real.exp_add]; push_cast; /-> ⊢ φ (u₀ * rexp (-(↑i + 1) * h)) = φ (u₀ * rexp (-h + ↑i * -h)) -/ ring_nf))
  --> hT : HasSum (fun i => φ (u₀ * rexp (↑i * h))) (R + ∑ i ∈ Finset.range nu, φ (u₀ * rexp (↑↑i * h)) + S)
  --> e : |h * (R + ∑ i ∈ Finset.range nu, φ (u₀ * rexp (↑↑i * h)) + S) - ∫ (u : ℝ) in Ioi 0, φ u / u| ≤ …
  have : |h * R| ≤ C * Real.exp (-(π ^ 2 / h)) * 2 :=
    le_trans (by grw [abs_mul, abs_of_pos h0, h1]; simp) eR
  simp only [Int.cast_natCast, abs_le] at e this ⊢
  --> e : -(6 * rexp (-(π ^ 2 / h)) * (D + (↑nu * h * C + C))) ≤ h * (R + ∑ x ∈ Finset.range nu, φ (u₀ * rexp (↑x * h)) + S) - ∫ (u : ℝ) in Ioi 0, φ u / u ∧ h * (R + ∑ x ∈ Finset.range nu, φ (u₀ * rexp (↑x * h)) + S) - ∫ (u : ℝ) in Ioi 0, φ u / u ≤ …
  --> this : -(C * rexp (-(π ^ 2 / h)) * 2) ≤ h * R ∧ h * R ≤ C * rexp (-(π ^ 2 / h)) * 2
  --> ⊢ -(6 * rexp (-(π ^ 2 / h)) * (D + (↑nu * h + 2) * C)) ≤ … ∧ h * (S + ∑ i ∈ Finset.range nu, φ (u₀ * rexp (↑i * h))) - ∫ (u : ℝ) in Ioi 0, φ u / u ≤ …
  constructor <;> linarith [e.1, e.2, this.1, this.2]

noncomputable def leftError (R : Rule) (Φ : ℝ → ℝ) (K : ℕ) (r : ℕ → ℝ) : ℝ :=
  ∑ k ∈ Finset.range K, Φ (r k) / r k ^ (k + 1) * R.defect (k + 1) + 2 * Φ 1 / 2 ^ K * R.size

theorem entire_left {R : Rule} (B : R.Below (1 / 2)) (hr : ∀ k < K, 0 < r k) (hH : Differentiable ℂ H)
    (H0 : H 0 = 0) (hΦ : ∀ z s, ‖z‖ ≤ s → ‖H z‖ ≤ Φ s) :
    R.Close (fun x => (H x).re) (leftError R Φ K r) := by
  have hb (s : ℝ) (z : ℂ) (hz : z ∈ ball 0 s) := hΦ z s (mem_ball_zero_iff.1 hz).le
  --> hb : ∀ (s : ℝ), ∀ z ∈ ball 0 s, ‖H z‖ ≤ Φ s
  refine B.approx (.sum K fun k hk => (B.pow k.succ_ne_zero).mul
    (coef_le (hr k hk) hH.differentiableOn (hb _) _)) fun x ⟨x0, x1⟩ => ?_
  --> x : ℝ;  x✝ : x ∈ Ioc 0 (1 / 2);  x0 : 0 < x;  x1 : x ≤ 1 / 2
  --> ⊢ |(H ↑x).re - ∑ k ∈ Finset.range K, coef H (k + 1) * x ^ k.succ| ≤ 2 * Φ 1 / 2 ^ K * √x
  have Φ0 : 0 ≤ Φ 1 := (norm_nonneg _).trans (hΦ 0 1 (by simp))
  have := taylor_le hH.differentiableOn (hb 1) x0.le x1 (K + 1)
  --> this : |(H ↑x).re - ∑ k ∈ Finset.range (K + 1), coef H k * x ^ k| ≤ 2 * Φ 1 * x ^ (K + 1)
  rw [Finset.sum_range_succ', show coef H 0 = 0 by simp [coef, H0], zero_mul, add_zero] at this
  --> this : |(H ↑x).re - ∑ k ∈ Finset.range K, coef H (k + 1) * x ^ (k + 1)| ≤ 2 * Φ 1 * x ^ (K + 1)
  refine this.trans ?_
  --> ⊢ 2 * Φ 1 * x ^ (K + 1) ≤ 2 * Φ 1 / 2 ^ K * √x
  rw [pow_succ, ← mul_assoc, div_eq_mul_one_div, ← one_div_pow]
  --> ⊢ 2 * Φ 1 * x ^ K * x ≤ 2 * Φ 1 * (1 / 2) ^ K * √x
  gcongr
  --> ⊢ x ≤ √x
  exact Real.le_sqrt_of_sq_le (by nlinarith)

noncomputable def leftZ (h : ℝ) (n j : ℕ) : ℝ := Real.exp ((j - n) * h) / 2

noncomputable def leftRule (h : ℝ) (n : ℕ) (c : ℕ → ℝ) : Rule :=
  ⟨n, c, leftZ h n, leftZ h n 0 * Real.exp (-h), Real.exp (-h)⟩

theorem leftZ_pos (h : ℝ) (n j : ℕ) : 0 < leftZ h n j := by unfold leftZ; /-> ⊢ 0 < rexp ((↑j - ↑n) * h) / 2 -/ positivity

theorem leftZ_eq (h : ℝ) (n j : ℕ) : leftZ h n 0 * Real.exp (j * h) = leftZ h n j := by
  rw [leftZ, leftZ, div_mul_eq_mul_div, ← Real.exp_add]
  --> ⊢ rexp ((↑0 - ↑n) * h + ↑j * h) / 2 = rexp ((↑j - ↑n) * h) / 2
  push_cast
  --> ⊢ rexp ((0 - ↑n) * h + ↑j * h) / 2 = rexp ((↑j - ↑n) * h) / 2
  ring_nf

theorem leftZ_lt (h0 : 0 < h) {j : ℕ} (hj : j < n) : leftZ h n j < 1 / 2 := by
  unfold leftZ
  --> ⊢ rexp ((↑j - ↑n) * h) / 2 < 1 / 2
  gcongr
  --> ⊢ rexp ((↑j - ↑n) * h) < 1
  exact Real.exp_lt_one_iff.2 (mul_neg_of_neg_of_pos (by simpa) h0)

theorem leftRule_below (h0 : 0 < h) : (leftRule h n c).Below (1 / 2) := by
  refine ⟨⟨Real.exp_pos _, by simpa [leftRule]⟩, ⟨mul_pos (leftZ_pos ..) (Real.exp_pos _), ?_⟩,
    fun j hj => ⟨leftZ_pos .., (leftZ_lt h0 hj).le⟩⟩
  --> ⊢ (leftRule h n c).s ≤ 1 / 2
  refine le_of_eq_of_le ?_ (leftZ_lt h0 n.succ_pos).le
  --> ⊢ (leftRule h n c).s = leftZ h n.succ 0
  simp only [leftRule, leftZ, div_mul_eq_mul_div, ← Real.exp_add]
  --> ⊢ rexp ((↑0 - ↑n) * h + -h) / 2 = rexp ((↑0 - ↑n.succ) * h) / 2
  push_cast
  --> ⊢ rexp ((0 - ↑n) * h + -h) / 2 = rexp ((0 - (↑n + 1)) * h) / 2
  ring_nf

theorem entire_rule (h0 : 0 < h) (h1 : h ≤ 1) (hr : ∀ k < K, 0 < r k)
    (hε : h * leftError (leftRule h n c) Φ K r ≤ ε) {ρ : ℝ} (ρ0 : 0 < ρ) {u : ℕ → ℝ}
    (hu : ∀ i, ρ * leftZ h n i = u i) (hn : n ≤ nu) (far : 10 ≤ h * κ * u nu)
    (H : ℂ → ℂ) (φ : ℝ → ℝ) (ψ : ℕ → ℝ) (hH : Differentiable ℂ H) (H0 : H 0 = 0) (hφ : ∀ x : ℝ, H x = φ x)
    (hΦ : ∀ z s, ‖z‖ ≤ ρ * s → ‖H z‖ ≤ Φ s) (hC : ∀ z, 0 ≤ z.re → ‖H z‖ ≤ C * Real.exp (-(κ * z.re)))
    (hψ : ∀ i < nu, |φ (u i) - ψ i| ≤ C * if i < n then 0 else Real.exp (-(π ^ 2 / h))) :
    |(∫ u in Ioi 0, φ u / u) - h * ∑ i ∈ Finset.range nu, (if i < n then 1 + c i else 1) * ψ i| ≤
      ε + 7 * Real.exp (-(π ^ 2 / h)) * (Φ (leftZ h n 0) + (nu * h + 2) * C) := by
  have C0 : 0 ≤ C := by simpa [H0] using hC 0 le_rfl
  have u0 := mul_pos ρ0 (leftZ_pos h n 0)
  --> u0 : 0 < ρ * leftZ h n 0
  have hu' (i : ℕ) : ρ * leftZ h n 0 * Real.exp (i * h) = u i := by rw [mul_assoc, leftZ_eq, hu]
  obtain ⟨S, hS, e1⟩ := entire_left (H := fun z => H (ρ * z)) (leftRule_below (n := n) (c := c) h0) hr
    (by fun_prop) (by simpa) fun z s hz => hΦ _ s (by simpa [abs_of_pos ρ0, ρ0])
  --> S : ℝ
  --> hS : HasSum (fun i => (fun x => (H (↑ρ * ↑x)).re) ((leftRule h n c).s * (leftRule h n c).q ^ i)) S
  --> e1 : |∑ j ∈ Finset.range (leftRule h n c).n, (leftRule h n c).c j * (fun x => (H (↑ρ * ↑x)).re) ((leftRule h n c).z j) - S| ≤ leftError (leftRule h n c) Φ K r
  generalize leftError (leftRule h n c) Φ K r = δ at hε e1
  --> δ : ℝ;  hε : h * δ ≤ ε
  --> e1 : |∑ j ∈ Finset.range (leftRule h n c).n, (leftRule h n c).c j * (fun x => (H (↑ρ * ↑x)).re) ((leftRule h n c).z j) - S| ≤ δ
  simp only [← Complex.ofReal_mul, hφ, Complex.ofReal_re, leftRule, ← mul_assoc] at hS e1
  --> hS : HasSum (fun i => φ (ρ * leftZ h n 0 * rexp (-h) * rexp (-h) ^ i)) S
  --> e1 : |∑ j ∈ Finset.range n, c j * φ (ρ * leftZ h n j) - S| ≤ δ
  have e2 := entire_right (nu := nu) h0 h1 u0 hH H0 hφ (hΦ · _) hC (by rwa [hu']) hS
  --> e2 : |h * (S + ∑ i ∈ Finset.range nu, φ (ρ * leftZ h n 0 * rexp (↑i * h))) - ∫ (u : ℝ) in Ioi 0, φ u / u| ≤ 6 * rexp (-(π ^ 2 / h)) * (Φ (leftZ h n 0) + (↑nu * h + 2) * C)
  simp only [hu'] at e2
  --> e2 : |h * (S + ∑ x ∈ Finset.range nu, φ (u x)) - ∫ (u : ℝ) in Ioi 0, φ u / u| ≤ …
  simp only [hu] at e1
  --> e1 : |∑ x ∈ Finset.range n, c x * φ (u x) - S| ≤ δ
  have e3 : |∑ i ∈ Finset.range nu, (φ (u i) - ψ i)| ≤ nu * (C * Real.exp (-(π ^ 2 / h))) := by
    grw [Finset.abs_sum_le_sum_abs, Finset.sum_le_card_nsmul _ _ (C * Real.exp (-(π ^ 2 / h))) fun i hi => ?_]
    --> ⊢ (Finset.range nu).card • (C * rexp (-(π ^ 2 / h))) ≤ ↑nu * (C * rexp (-(π ^ 2 / h)))
    · simp
    --> i : ℕ;  hi : i ∈ Finset.range nu  ⊢ |φ (u i) - ψ i| ≤ C * rexp (-(π ^ 2 / h))
    · grw [hψ i (Finset.mem_range.1 hi)]
      --> ⊢ (C * if i < n then 0 else rexp (-(π ^ 2 / h))) ≤ C * rexp (-(π ^ 2 / h))
      gcongr
      --> ⊢ (if i < n then 0 else rexp (-(π ^ 2 / h))) ≤ rexp (-(π ^ 2 / h))
      split_ifs <;> simp [Real.exp_nonneg]
  have e4 : ∑ i ∈ Finset.range nu, (if i < n then 1 + c i else 1) * ψ i =
      ∑ i ∈ Finset.range nu, ψ i + ∑ i ∈ Finset.range n, c i * φ (u i) := by
    rw [show Finset.range n = {i ∈ Finset.range nu | i < n} by grind, Finset.sum_filter, ← Finset.sum_add_distrib]
    --> ⊢ … = ∑ x ∈ Finset.range nu, (ψ x + if x < n then c x * φ (u x) else 0)
    refine Finset.sum_congr rfl fun i hi => ?_
    --> i : ℕ;  hi : i ∈ Finset.range nu
    --> ⊢ (if i < n then 1 + c i else 1) * ψ i = ψ i + if i < n then c i * φ (u i) else 0
    have := hψ i (Finset.mem_range.1 hi)
    --> this : |φ (u i) - ψ i| ≤ C * if i < n then 0 else rexp (-(π ^ 2 / h))
    split_ifs at this ⊢
    --> h✝ : i < n;  this : |φ (u i) - ψ i| ≤ C * 0  ⊢ (1 + c i) * ψ i = ψ i + c i * φ (u i)
    · rw [show φ (u i) = ψ i by simpa [sub_eq_zero] using this]
      --> ⊢ (1 + c i) * ψ i = ψ i + c i * ψ i
      ring
    --> h✝ : ¬i < n;  this : |φ (u i) - ψ i| ≤ C * rexp (-(π ^ 2 / h))  ⊢ 1 * ψ i = ψ i + 0
    · ring
  have Φ0 := (norm_nonneg _).trans (hΦ 0 _ (norm_zero.trans_le u0.le))
  --> Φ0 : 0 ≤ Φ (leftZ h n 0)
  have : 0 ≤ Real.exp (-(π ^ 2 / h)) * (Φ (leftZ h n 0) + 2 * C) := by positivity
  rw [Finset.sum_sub_distrib] at e3
  --> e3 : |∑ x ∈ Finset.range nu, φ (u x) - ∑ x ∈ Finset.range nu, ψ x| ≤ ↑nu * (C * rexp (-(π ^ 2 / h)))
  rw [abs_le] at e1 e2 e3 ⊢
  --> e2 : -(6 * rexp (-(π ^ 2 / h)) * …) ≤ h * (S + ∑ x ∈ Finset.range nu, φ (u x)) - ∫ (u : ℝ) in Ioi 0, φ u / u ∧ h * (S + ∑ x ∈ Finset.range nu, φ (u x)) - ∫ (u : ℝ) in Ioi 0, φ u / u ≤ 6 * rexp (-(π ^ 2 / h)) * (Φ (leftZ h n 0) + (↑nu * h + 2) * C)
  --> e1 : -δ ≤ ∑ x ∈ Finset.range n, c x * φ (u x) - S ∧ ∑ x ∈ Finset.range n, c x * φ (u x) - S ≤ δ
  --> e3 : -(↑nu * (C * rexp (-(π ^ 2 / h)))) ≤ … ∧ ∑ x ∈ Finset.range nu, φ (u x) - ∑ x ∈ Finset.range nu, ψ x ≤ ↑nu * (C * rexp (-(π ^ 2 / h)))
  --> ⊢ -(ε + …) ≤ (∫ (u : ℝ) in Ioi 0, φ u / u) - h * ∑ i ∈ Finset.range nu, (if i < n then 1 + c i else 1) * ψ i ∧ (∫ (u : ℝ) in Ioi 0, φ u / u) - h * ∑ i ∈ Finset.range nu, (if i < n then 1 + c i else 1) * ψ i ≤ ε + 7 * rexp (-(π ^ 2 / h)) * (Φ (leftZ h n 0) + (↑nu * h + 2) * C)
  rw [e4]
  --> ⊢ … ≤ (∫ (u : ℝ) in Ioi 0, φ u / u) - h * (∑ i ∈ Finset.range nu, ψ i + ∑ i ∈ Finset.range n, c i * φ (u i)) ∧ (∫ (u : ℝ) in Ioi 0, φ u / u) - h * (∑ i ∈ Finset.range nu, ψ i + ∑ i ∈ Finset.range n, c i * φ (u i)) ≤ …
  constructor
  --> ⊢ -(ε + 7 * rexp (-(π ^ 2 / h)) * (Φ (leftZ h n 0) + (↑nu * h + 2) * C)) ≤ (∫ (u : ℝ) in Ioi 0, φ u / u) - h * (∑ i ∈ Finset.range nu, ψ i + ∑ i ∈ Finset.range n, c i * φ (u i))
  · linear_combination h * e1.2 + e2.2 + h * e3.1 + hε + this
  --> ⊢ (∫ (u : ℝ) in Ioi 0, φ u / u) - h * (∑ i ∈ Finset.range nu, ψ i + ∑ i ∈ Finset.range n, c i * φ (u i)) ≤ ε + 7 * rexp (-(π ^ 2 / h)) * (Φ (leftZ h n 0) + (↑nu * h + 2) * C)
  · linear_combination h * e1.1 + e2.1 + h * e3.2 + hε + this

end ER.Quad

end

section -- ER.Defs


/-! Shared definitions. Frozen: ask lead before changing. See ./DESIGN.md. -/

namespace ER

open MeasureTheory ProbabilityTheory Set
open scoped BigOperators

noncomputable section

/-- Ordered rooted trees: `ω l` is the number of children of the vertex with address `l`. -/
abbrev Ω := List ℕ → ℕ

/-- The Poisson(3) Galton-Watson law. -/
def P : Measure Ω := Measure.infinitePi fun _ => poissonMeasure 3

instance isProbabilityMeasure_P : IsProbabilityMeasure P := by unfold P; /-> ⊢ IsProbabilityMeasure (Measure.infinitePi fun x => Po(3)) -/ infer_instance

def deg (ω : Ω) : ℕ := ω []

def child (ω : Ω) (i : ℕ) : Ω := fun l => ω (i :: l)

/-- The cavity recursion, truncated at depth `k`. -/
def Yk {𝕜 : Type*} [Field 𝕜] (t : 𝕜) : ℕ → Ω → 𝕜
  | 0, _ => 0
  | k + 1, ω => (t + ∑ i ∈ Finset.range (deg ω), Yk t k (child ω i))⁻¹

/-- The solution of `Y = 1 / (t + ∑ Yᵢ)`, for `0 < t`. -/
def Y (t : ℝ) (ω : Ω) : ℝ := ⨆ k, Yk t (2 * k) ω

def lapF (t u : ℝ) : ℝ := ∫ ω, (1 - Real.exp (-(u * Y t ω))) ∂P

def lapG (t u : ℝ) : ℝ := ∫ ω, Real.exp (-(u / Y t ω)) ∂P

/-- This is `∫ t² / (t² + x²) dμ(x)` for the limiting spectral measure `μ`. -/
def mass (t : ℝ) : ℝ := t * ∫ ω, Y t ω ∂P

/-- The free energy, `∫ log (1 + x² / t²) dμ(x)`. -/
def F (t : ℝ) : ℝ := ∫ τ in Ioi t, 2 * (1 - mass τ) / τ

def eig {n : ℕ} (G : Problem.Edges n) (k : Fin (2 * n)) : ℝ :=
  (Matrix.isHermitian_add_transpose_self (Problem.arrows G)).eigenvalues k

/-- The mean of `φ` over the spectrum of the finite random graph. -/
def specMean (n : ℕ) (φ : ℝ → ℝ) : ℝ :=
  (𝔼 G : Problem.Edges n, ∑ k, φ (eig G k)) / (2 * (n : ℝ))

/-- `lapF` for the signed trial law with weight `w j` at `Y = 1 / ζ j`. -/
def trialF (n : ℕ) (w ζ : ℕ → ℝ) (u : ℝ) : ℝ :=
  ∑ j ∈ Finset.range n, w j * (1 - Real.exp (-(u / ζ j)))

/-- `lapG` for the signed trial law with weight `w j` at `Y = 1 / ζ j`. -/
def trialG (n : ℕ) (w ζ : ℕ → ℝ) (u : ℝ) : ℝ :=
  ∑ j ∈ Finset.range n, w j * Real.exp (-(u * ζ j))

/-- The Bethe functional. -/
def bethe (t : ℝ) (f g : ℝ → ℝ) : ℝ :=
  ∫ u in Ioi 0, (2 * Real.exp (-(t * u)) - 2 * Real.exp (-(t * u) - 3 * f u) - 3 * g u * f u) / u

/-- The squared `L²(du/u)` norm of the residual of the cavity equation. -/
def resid (t : ℝ) (f g : ℝ → ℝ) : ℝ :=
  ∫ u in Ioi 0, (g u - Real.exp (-(t * u) - 3 * f u)) ^ 2 / u

/-- The one-sided operator inequality `-K ≤ θ / m` on `L²(du/u)`, on a dense subspace.
`K` is the Hankel involution, which sends `trialG` to `trialF`. -/
structure Gap (θ : ℝ) (m : ℝ → ℝ) : Prop where
  meas : Measurable m
  lower : ∀ u, 0 < u → 1 / 1000 ≤ m u
  upper : ∀ u, 0 < u → m u ≤ 4
  ineq : ∀ (n : ℕ) (w ζ : ℕ → ℝ), (∀ j, 0 < ζ j) → ∑ j ∈ Finset.range n, w j = 0 →
    -(∫ u in Ioi 0, trialG n w ζ u * trialF n w ζ u / u) ≤
      θ * ∫ u in Ioi 0, trialG n w ζ u ^ 2 / m u / u

/-- Karp-Sipser type "small" (`Y` of order `t`), certified within depth `2k`:
some child has only small children. -/
def IsS : ℕ → Ω → Prop
  | 0, _ => False
  | k + 1, ω => ∃ i < deg ω, ∀ j < deg (child ω i), IsS k (child (child ω i) j)

def typeS : Set Ω := {ω | ∃ k, IsS k ω}

/-- Type "large" (`Y` of order `1/t`): all children are small. -/
def typeL : Set Ω := {ω | ∀ i < deg ω, child ω i ∈ typeS}

/-- Type "middle" (`Y` of order 1): no large child, and some middle child. -/
def typeM : Set Ω := (typeL ∪ typeS)ᶜ

/-- `0.13611988...` -/
def pa : ℝ := P.real typeL

/-- `0.66473976...` -/
def pb : ℝ := 1 - P.real typeS

def fL (t u : ℝ) : ℝ := ∫ ω in typeL, (1 - Real.exp (-(u * (t * Y t ω)))) ∂P
def fM (t u : ℝ) : ℝ := ∫ ω in typeM, (1 - Real.exp (-(u * Y t ω))) ∂P
def fS (t u : ℝ) : ℝ := ∫ ω in typeS, (1 - Real.exp (-(u * (Y t ω / t)))) ∂P
def gL (t u : ℝ) : ℝ := ∫ ω in typeL, Real.exp (-(u / (t * Y t ω))) ∂P
def gM (t u : ℝ) : ℝ := ∫ ω in typeM, Real.exp (-(u / Y t ω)) ∂P
def gS (t u : ℝ) : ℝ := ∫ ω in typeS, Real.exp (-(u / (Y t ω / t))) ∂P

end

end ER

end

section -- ER.Quad.InnerDef


/-! API, owner helper3: what the inner quadrature rule provides. -/

namespace ER

/-- The weights `ω i` at the points `u i = u 0 * exp (i * h)`, `i < nu`, give `bethe` and `resid`
to within `err nu V`, for every trial law in `[a, b]` of total variation at most `V ≤ V₀`.
The exponentials `E` and `G` may be replaced by `0` where they are negligible. -/
def InnerRule (h V₀ α β : ℝ) (ω : ℕ → ℝ) (err : ℕ → ℝ → ℝ) : Prop :=
  ∀ (t a b V : ℝ) (nz nu : ℕ) (w ζ u E G : ℕ → ℝ),
    0 < a → a ≤ t → t ≤ b → (∀ j < nz, a ≤ ζ j ∧ ζ j ≤ b) →
    ∑ j ∈ Finset.range nz, w j = 1 → ∑ j ∈ Finset.range nz, |w j| ≤ V → V ≤ V₀ →
    0 < u 0 → (∀ i, u i = u 0 * Real.exp (i * h)) →
    u 0 ≤ α * a → u 0 * b ≤ β → 10 ≤ h * a * u nu →
    (∀ i < nu, E i = Real.exp (-(t * u i)) ∨ E i = 0 ∧ 10 ≤ h * t * u i) →
    (∀ i < nu, G i = Real.exp (-(t * u i) - 3 * trialF nz w ζ (u i)) ∨ G i = 0 ∧ 10 ≤ h * t * u i) →
    |bethe t (trialF nz w ζ) (trialG nz w ζ) - h * ∑ i ∈ Finset.range nu,
        ω i * (2 * E i - 2 * G i - 3 * trialG nz w ζ (u i) * trialF nz w ζ (u i))| ≤ err nu V ∧
      resid t (trialF nz w ζ) (trialG nz w ζ) ≤
        h * ∑ i ∈ Finset.range nu, ω i * (trialG nz w ζ (u i) - G i) ^ 2 + err nu V

end ER

end

section -- ER.Quad.Inner



/-! The quadrature rule for `bethe` and `resid`. -/

namespace ER.Quad

open scoped Real

noncomputable def cF (n : ℕ) (w ζ : ℕ → ℝ) (z : ℂ) : ℂ :=
  ∑ j ∈ Finset.range n, w j * (1 - Complex.exp (-(z / ζ j)))

noncomputable def cG (n : ℕ) (w ζ : ℕ → ℝ) (z : ℂ) : ℂ :=
  ∑ j ∈ Finset.range n, w j * Complex.exp (-(z * ζ j))

theorem cF_real (n : ℕ) (w ζ : ℕ → ℝ) (x : ℝ) : cF n w ζ x = trialF n w ζ x := by simp [cF, trialF]

theorem cG_real (n : ℕ) (w ζ : ℕ → ℝ) (x : ℝ) : cG n w ζ x = trialG n w ζ x := by simp [cG, trialG]

noncomputable def cBethe (t : ℝ) (n : ℕ) (w ζ : ℕ → ℝ) (z : ℂ) : ℂ :=
  2 * Complex.exp (-(t * z)) - 2 * Complex.exp (-(t * z) - 3 * cF n w ζ z) - 3 * cG n w ζ z * cF n w ζ z

noncomputable def cResid (t : ℝ) (n : ℕ) (w ζ : ℕ → ℝ) (z : ℂ) : ℂ :=
  (cG n w ζ z - Complex.exp (-(t * z) - 3 * cF n w ζ z)) ^ 2

noncomputable def growth (V₀ α β r : ℝ) : ℝ :=
  (V₀ + 2) ^ 2 * Real.exp (2 * (β * r) + 6 * V₀ * (Real.exp (α * r) - 1))

structure Trial (t a b V : ℝ) (n : ℕ) (w ζ : ℕ → ℝ) : Prop where
  a0 : 0 < a
  ta : a ≤ t
  tb : t ≤ b
  mem : ∀ j < n, a ≤ ζ j ∧ ζ j ≤ b
  sum : ∑ j ∈ Finset.range n, w j = 1
  var : ∑ j ∈ Finset.range n, |w j| ≤ V

namespace Trial

variable {t a b V : ℝ} {n : ℕ} {w ζ : ℕ → ℝ} (T : Trial t a b V n w ζ) {z : ℂ}
include T

theorem one_le : 1 ≤ V := by
  grw [← T.var, ← Finset.abs_sum_le_sum_abs, T.sum, abs_one]

theorem le_exp : V ≤ Real.exp (3 * (V - 1)) := by
  linarith [T.one_le, Real.add_one_le_exp (3 * (V - 1))]

theorem csum : ∑ j ∈ Finset.range n, (w j : ℂ) = 1 := mod_cast T.sum

theorem norm_sum {f : ℕ → ℂ} {M : ℝ} (M0 : 0 ≤ M) (hf : ∀ j, 0 < ζ j → a ≤ ζ j → ζ j ≤ b → ‖f j‖ ≤ M) :
    ‖∑ j ∈ Finset.range n, w j * f j‖ ≤ V * M := by
  grw [← T.var, Finset.sum_mul]
  --> ⊢ ‖∑ j ∈ Finset.range n, ↑(w j) * f j‖ ≤ ∑ i ∈ Finset.range n, |w i| * M
  refine norm_sum_le_of_le _ fun j hj => ?_
  --> j : ℕ;  hj : j ∈ Finset.range n  ⊢ ‖↑(w j) * f j‖ ≤ |w j| * M
  obtain ⟨l, r⟩ := T.mem j (Finset.mem_range.1 hj)
  --> l : a ≤ ζ j;  r : ζ j ≤ b
  grw [norm_mul, hf j (T.a0.trans_le l) l r]
  --> ⊢ ‖↑(w j)‖ * M ≤ |w j| * M
  simp

theorem half (hz : 0 ≤ z.re) :
    ‖cG n w ζ z‖ ≤ Real.exp (3 * (V - 1)) * Real.exp (-(a * z.re)) ∧ ‖cF n w ζ z‖ ≤ 2 * Real.exp (3 * (V - 1)) ∧
      ‖Complex.exp (-(t * z) - 3 * cF n w ζ z)‖ ≤ Real.exp (3 * (V - 1)) * Real.exp (-(t * z.re)) := by
  have hF : ‖1 - cF n w ζ z‖ ≤ V * 1 := by
    simp only [cF, mul_one_sub, Finset.sum_sub_distrib, T.csum, sub_sub_cancel]
    --> ⊢ ‖∑ x ∈ Finset.range n, ↑(w x) * Complex.exp (-(z / ↑(ζ x)))‖ ≤ V * 1
    exact T.norm_sum zero_le_one fun j p _ _ => by simpa [Complex.norm_exp] using div_nonneg hz p.le
  refine ⟨?_, ?_, ?_⟩
  --> ⊢ ‖cG n w ζ z‖ ≤ rexp (3 * (V - 1)) * rexp (-(a * z.re))
  · grw [← T.le_exp]
    --> ⊢ ‖cG n w ζ z‖ ≤ V * rexp (-(a * z.re))
    refine T.norm_sum (by positivity) fun j _ l _ => ?_
    --> j : ℕ;  x✝¹ : 0 < ζ j;  l : a ≤ ζ j;  x✝ : ζ j ≤ b
    --> ⊢ ‖Complex.exp (-(z * ↑(ζ j)))‖ ≤ rexp (-(a * z.re))
    grw [Complex.norm_exp, Complex.neg_re, Complex.re_mul_ofReal, mul_comm, l]
  --> ⊢ ‖cF n w ζ z‖ ≤ 2 * rexp (3 * (V - 1))
  · linarith [norm_le_norm_add_norm_sub 1 (cF n w ζ z), norm_one (α := ℂ), T.one_le, T.le_exp]
  --> ⊢ ‖Complex.exp (-(↑t * z) - 3 * cF n w ζ z)‖ ≤ rexp (3 * (V - 1)) * rexp (-(t * z.re))
  · have : 1 - (cF n w ζ z).re ≤ V := by simpa using (Complex.re_le_norm _).trans hF
    rw [Complex.norm_exp, ← Real.exp_add, Real.exp_le_exp]
    --> ⊢ (-(↑t * z) - 3 * cF n w ζ z).re ≤ 3 * (V - 1) + -(t * z.re)
    norm_num
    --> ⊢ -(t * z.re) - 3 * (cF n w ζ z).re + t * z.re ≤ 3 * (V - 1)
    linarith

theorem half_le (hz : 0 ≤ z.re) :
    ‖cBethe t n w ζ z‖ ≤ 10 * Real.exp (3 * (V - 1)) ^ 2 * Real.exp (-(a * z.re)) ∧
      ‖cResid t n w ζ z‖ ≤ 10 * Real.exp (3 * (V - 1)) ^ 2 * Real.exp (-(a * z.re)) := by
  obtain ⟨hG, hF, hE⟩ := T.half hz
  --> hG : ‖cG n w ζ z‖ ≤ rexp (3 * (V - 1)) * rexp (-(a * z.re))
  --> hF : ‖cF n w ζ z‖ ≤ 2 * rexp (3 * (V - 1))
  --> hE : ‖Complex.exp (-(↑t * z) - 3 * cF n w ζ z)‖ ≤ rexp (3 * (V - 1)) * rexp (-(t * z.re))
  grw [← T.ta] at hE
  --> hE : ‖Complex.exp (-(↑t * z) - 3 * cF n w ζ z)‖ ≤ rexp (3 * (V - 1)) * rexp (-(a * z.re))
  have he : ‖Complex.exp (-(t * z))‖ ≤ Real.exp (-(a * z.re)) := by
    grw [Complex.norm_exp, Complex.neg_re, Complex.re_ofReal_mul, T.ta]
  have e0 := Real.exp_pos (-(a * z.re))
  --> e0 : 0 < rexp (-(a * z.re))
  have e1 : Real.exp (-(a * z.re)) ≤ 1 := by simpa using mul_nonneg T.a0.le hz
  have X1 := T.one_le.trans T.le_exp
  --> X1 : 1 ≤ rexp (3 * (V - 1))
  generalize Real.exp (3 * (V - 1)) = X, Real.exp (-(a * z.re)) = e at *
  --> X e : ℝ;  hG : ‖cG n w ζ z‖ ≤ X * e;  hF : ‖cF n w ζ z‖ ≤ 2 * X
  --> hE : ‖Complex.exp (-(↑t * z) - 3 * cF n w ζ z)‖ ≤ X * e;  he : ‖Complex.exp (-(↑t * z))‖ ≤ e
  --> e0 : 0 < e;  e1 : e ≤ 1;  X1 : 1 ≤ X
  --> ⊢ ‖cBethe t n w ζ z‖ ≤ 10 * X ^ 2 * e ∧ ‖cResid t n w ζ z‖ ≤ 10 * X ^ 2 * e
  constructor
  --> ⊢ ‖cBethe t n w ζ z‖ ≤ 10 * X ^ 2 * e
  · grw [cBethe, norm_sub_le, norm_sub_le]
    --> ⊢ ‖2 * Complex.exp (-(↑t * z))‖ + ‖2 * Complex.exp (-(↑t * z) - 3 * cF n w ζ z)‖ + ‖3 * cG n w ζ z * cF n w ζ z‖ ≤ 10 * X ^ 2 * e
    simp only [norm_mul, Complex.norm_ofNat]
    --> ⊢ 2 * ‖Complex.exp (-(↑t * z))‖ + 2 * ‖…‖ + 3 * ‖cG n w ζ z‖ * ‖cF n w ζ z‖ ≤ 10 * X ^ 2 * e
    grw [hG, hF, hE, he]
    --> ⊢ 2 * e + 2 * (X * e) + 3 * (X * e) * (2 * X) ≤ 10 * X ^ 2 * e
    linear_combination (2 + 4 * X) * e * X1
  --> ⊢ ‖cResid t n w ζ z‖ ≤ 10 * X ^ 2 * e
  · grw [cResid, norm_pow, norm_sub_le, hG, hE]
    --> ⊢ (X * e + X * e) ^ 2 ≤ 10 * X ^ 2 * e
    linear_combination 4 * X ^ 2 * e * e1 + 6 * X ^ 2 * e0

theorem disc_le {α β r : ℝ} (hα : ‖z‖ ≤ α * r * a) (hβ : ‖z‖ * b ≤ β * r) :
    ‖cBethe t n w ζ z‖ ≤ growth V α β r ∧ ‖cResid t n w ζ z‖ ≤ growth V α β r := by
  have V1 := T.one_le
  --> V1 : 1 ≤ V
  have t0 := T.a0.trans_le T.ta
  --> t0 : 0 < t
  have α0 : 0 ≤ Real.exp (α * r) - 1 := by simpa using nonneg_of_mul_nonneg_left ((norm_nonneg z).trans hα) T.a0
  have P1 := Real.one_le_exp ((mul_nonneg (norm_nonneg z) (t0.le.trans T.tb)).trans hβ)
  --> P1 : 1 ≤ rexp (β * r)
  have Q1 := Real.one_le_exp (by positivity : 0 ≤ 3 * (V * (Real.exp (α * r) - 1)))
  --> Q1 : 1 ≤ rexp (3 * (V * (rexp (α * r) - 1)))
  have ex {x : ℝ} (x0 : 0 < x) (xb : x ≤ b) : ‖Complex.exp (-(z * x))‖ ≤ Real.exp (β * r) := by
    grw [Complex.norm_exp_le_exp_norm, norm_neg, norm_mul, Complex.norm_of_nonneg x0.le, xb, hβ]
  have he := ex t0 T.tb
  --> he : ‖Complex.exp (-(z * ↑t))‖ ≤ rexp (β * r)
  rw [mul_comm] at he
  --> he : ‖Complex.exp (-(↑t * z))‖ ≤ rexp (β * r)
  have hG : ‖cG n w ζ z‖ ≤ V * Real.exp (β * r) := T.norm_sum (by positivity) fun j p _ r => ex p r
  have hF : ‖cF n w ζ z‖ ≤ V * (Real.exp (α * r) - 1) := T.norm_sum α0 fun j p l _ => by
    --> j : ℕ;  p : 0 < ζ j;  l : a ≤ ζ j;  x✝ : ζ j ≤ b
    --> ⊢ ‖1 - Complex.exp (-(z / ↑(ζ j)))‖ ≤ rexp (α * r) - 1
    have a0 := T.a0
    --> a0 : 0 < a
    grw [← (div_le_iff₀ a0).2 hα, l, norm_sub_rev]
    --> ⊢ ‖Complex.exp (-(z / ↑(ζ j))) - 1‖ ≤ rexp (‖z‖ / ζ j) - 1
    simpa [abs_of_pos p] using Complex.norm_exp_sub_sum_le_exp_norm_sub_sum (-(z / ζ j)) 1
  have hE : ‖Complex.exp (-(t * z) - 3 * cF n w ζ z)‖ ≤
      Real.exp (β * r) * Real.exp (3 * (V * (Real.exp (α * r) - 1))) := by
    grw [sub_eq_add_neg, Complex.exp_add, norm_mul, he, Complex.norm_exp_le_exp_norm, ← hF]
    --> ⊢ rexp (β * r) * rexp ‖-(3 * cF n w ζ z)‖ ≤ rexp (β * r) * rexp (3 * ‖cF n w ζ z‖)
    simp
  have hF' : ‖cF n w ζ z‖ ≤ Real.exp (3 * (V * (Real.exp (α * r) - 1))) / 3 := by
    linarith [Real.add_one_le_exp (3 * (V * (Real.exp (α * r) - 1)))]
  have : growth V α β r = ((V + 2) * (Real.exp (β * r) * Real.exp (3 * (V * (Real.exp (α * r) - 1))))) ^ 2 := by
    rw [growth, mul_pow, ← Real.exp_add, ← Real.exp_nat_mul]
    --> ⊢ (V + 2) ^ 2 * rexp (2 * (β * r) + 6 * V * (rexp (α * r) - 1)) = (V + 2) ^ 2 * rexp (↑2 * (β * r + 3 * (V * (rexp (α * r) - 1))))
    congr 2
    --> ⊢ 2 * (β * r) + 6 * V * (rexp (α * r) - 1) = ↑2 * (β * r + 3 * (V * (rexp (α * r) - 1)))
    ring
  rw [this]
  --> ⊢ ‖cBethe t n w ζ z‖ ≤ ((V + 2) * (rexp (β * r) * rexp (3 * (V * (rexp (α * r) - 1))))) ^ 2 ∧ ‖cResid t n w ζ z‖ ≤ ((V + 2) * (rexp (β * r) * rexp (3 * (V * (rexp (α * r) - 1))))) ^ 2
  generalize Real.exp (3 * (V * (Real.exp (α * r) - 1))) = Q, Real.exp (β * r) = p at *
  --> Q p : ℝ;  P1 : 1 ≤ p;  Q1 : 1 ≤ Q;  ex : ∀ {x : ℝ}, 0 < x → x ≤ b → ‖Complex.exp (-(z * ↑x))‖ ≤ p
  --> he : ‖Complex.exp (-(↑t * z))‖ ≤ p;  hG : ‖cG n w ζ z‖ ≤ V * p
  --> hE : ‖Complex.exp (-(↑t * z) - 3 * cF n w ζ z)‖ ≤ p * Q;  hF' : ‖cF n w ζ z‖ ≤ Q / 3
  --> this : growth V α β r = ((V + 2) * (p * Q)) ^ 2
  --> ⊢ ‖cBethe t n w ζ z‖ ≤ ((V + 2) * (p * Q)) ^ 2 ∧ ‖cResid t n w ζ z‖ ≤ ((V + 2) * (p * Q)) ^ 2
  constructor
  --> ⊢ ‖cBethe t n w ζ z‖ ≤ ((V + 2) * (p * Q)) ^ 2
  · grw [cBethe, norm_sub_le, norm_sub_le]
    --> ⊢ ‖2 * Complex.exp (-(↑t * z))‖ + ‖2 * Complex.exp (-(↑t * z) - 3 * cF n w ζ z)‖ + ‖3 * cG n w ζ z * cF n w ζ z‖ ≤ ((V + 2) * (p * Q)) ^ 2
    simp only [norm_mul, Complex.norm_ofNat]
    --> ⊢ 2 * ‖Complex.exp (-(↑t * z))‖ + 2 * ‖…‖ + 3 * ‖cG n w ζ z‖ * ‖cF n w ζ z‖ ≤ ((V + 2) * (p * Q)) ^ 2
    grw [hG, hF', hE, he]
    --> ⊢ 2 * p + 2 * (p * Q) + 3 * (V * p) * (Q / 3) ≤ ((V + 2) * (p * Q)) ^ 2
    have : 0 ≤ (V ^ 2 + 3 * V) * p * Q := by positivity
    linear_combination 2 * p * Q1 + (V + 2) ^ 2 * p * Q * (P1 + p * Q1) + this
  --> ⊢ ‖cResid t n w ζ z‖ ≤ ((V + 2) * (p * Q)) ^ 2
  · grw [cResid, norm_pow, norm_sub_le, hG, hE]
    --> ⊢ (V * p + p * Q) ^ 2 ≤ ((V + 2) * (p * Q)) ^ 2
    gcongr
    --> ⊢ V * p + p * Q ≤ (V + 2) * (p * Q)
    have : 0 ≤ p * Q := by positivity
    linear_combination V * p * Q1 + this

/-- The effect of replacing negligible exponentials by zero. -/
theorem skip {x δ E G : ℝ} {far : Prop} (x0 : 0 ≤ x) (δ0 : 0 ≤ δ) (hδ : far → Real.exp (-(t * x)) ≤ δ)
    (hE : E = Real.exp (-(t * x)) ∨ E = 0 ∧ far)
    (hG : G = Real.exp (-(t * x) - 3 * trialF n w ζ x) ∨ G = 0 ∧ far) :
    |2 * Real.exp (-(t * x)) - 2 * Real.exp (-(t * x) - 3 * trialF n w ζ x) - (2 * E - 2 * G)| ≤
        10 * Real.exp (3 * (V - 1)) ^ 2 * δ ∧
      |(trialG n w ζ x - Real.exp (-(t * x) - 3 * trialF n w ζ x)) ^ 2 - (trialG n w ζ x - G) ^ 2| ≤
        10 * Real.exp (3 * (V - 1)) ^ 2 * δ := by
  obtain ⟨hg, -, he⟩ := T.half (z := x) x0
  --> hg : ‖cG n w ζ ↑x‖ ≤ rexp (3 * (V - 1)) * rexp (-(a * (↑x).re))
  --> he : ‖Complex.exp (-(↑t * ↑x) - 3 * cF n w ζ ↑x)‖ ≤ rexp (3 * (V - 1)) * rexp (-(t * (↑x).re))
  rw [cF_real] at he
  --> he : ‖Complex.exp (-(↑t * ↑x) - 3 * ↑(trialF n w ζ x))‖ ≤ rexp (3 * (V - 1)) * rexp (-(t * (↑x).re))
  replace he : |Real.exp (-(t * x) - 3 * trialF n w ζ x)| ≤ Real.exp (3 * (V - 1)) * Real.exp (-(t * x)) := by
    simpa [Complex.norm_exp] using he
  grw [cG_real, Complex.norm_real, Real.norm_eq_abs, Complex.ofReal_re,
    show Real.exp (-(a * x)) ≤ 1 by simpa using mul_nonneg T.a0.le x0] at hg
  --> hg : |trialG n w ζ x| ≤ rexp (3 * (V - 1)) * 1
  replace hE : |Real.exp (-(t * x)) - E| ≤ δ := by
    obtain rfl | ⟨rfl, f⟩ := hE
    --> ⊢ |rexp (-(t * x)) - rexp (-(t * x))| ≤ δ
    exacts [by simpa, by simpa using hδ f]
  have e1 : Real.exp (-(t * x)) ≤ 1 := by simpa using mul_nonneg (T.a0.le.trans T.ta) x0
  have X1 := T.one_le.trans T.le_exp
  --> X1 : 1 ≤ rexp (3 * (V - 1))
  generalize Real.exp (3 * (V - 1)) = X, Real.exp (-(t * x) - 3 * trialF n w ζ x) = G' at *
  --> X G' : ℝ;  hG : G = G' ∨ G = 0 ∧ far;  hg : |trialG n w ζ x| ≤ X * 1;  he : |G'| ≤ X * rexp (-(t * x))
  --> X1 : 1 ≤ X
  --> ⊢ |2 * rexp (-(t * x)) - 2 * G' - (2 * E - 2 * G)| ≤ 10 * X ^ 2 * δ ∧ |(trialG n w ζ x - G') ^ 2 - (trialG n w ζ x - G) ^ 2| ≤ 10 * X ^ 2 * δ
  have he' : |G'| ≤ X := by grw [he, e1, mul_one]
  obtain ⟨d, hG'⟩ : |G' - G| ≤ X * δ ∧ |G| ≤ X := by
    obtain rfl | ⟨rfl, f⟩ := hG
    --> he : |G| ≤ X * rexp (-(t * x));  he' : |G| ≤ X  ⊢ |G - G| ≤ X * δ ∧ |G| ≤ X
    · exact ⟨by rw [sub_self, abs_zero]; positivity, he'⟩
    --> f : far  ⊢ |G' - 0| ≤ X * δ ∧ |0| ≤ X
    · exact ⟨by grw [sub_zero, he, hδ f], by rw [abs_zero]; /-> ⊢ 0 ≤ X -/ positivity⟩
  constructor
  --> ⊢ |2 * rexp (-(t * x)) - 2 * G' - (2 * E - 2 * G)| ≤ 10 * X ^ 2 * δ
  · grw [sub_sub_sub_comm, ← mul_sub, ← mul_sub, abs_sub, abs_mul, abs_mul, abs_two, hE, d]
    --> ⊢ 2 * δ + 2 * (X * δ) ≤ 10 * X ^ 2 * δ
    linear_combination (2 + 4 * X) * δ * X1 + 6 * X ^ 2 * δ0
  --> ⊢ |(trialG n w ζ x - G') ^ 2 - (trialG n w ζ x - G) ^ 2| ≤ 10 * X ^ 2 * δ
  · grw [sq_sub_sq, abs_mul, sub_sub_sub_cancel_left, abs_sub_comm, d, abs_add_le, abs_sub, abs_sub, hg, he', hG']
    --> ⊢ (X * 1 + X + (X * 1 + X)) * (X * δ) ≤ 10 * X ^ 2 * δ
    linear_combination 6 * X ^ 2 * δ0

end Trial

theorem innerRule_of_check {h V₀ α β ε : ℝ} {n K : ℕ} {c r : ℕ → ℝ}
    (check : 0 < h ∧ h ≤ 1 ∧ β * h ≤ 20 ∧ (∀ k < K, 0 < r k) ∧
      h * leftError (leftRule h n c) (growth V₀ α β) K r ≤ ε) :
    InnerRule h V₀ (leftZ h n 0 * α) (leftZ h n 0 * β) (fun i => if i < n then 1 + c i else 1)
      fun nu V => ε + 7 * Real.exp (-(π ^ 2 / h)) *
        (growth V₀ α β (leftZ h n 0) + (nu * h + 2) * (10 * Real.exp (3 * (V - 1)) ^ 2)) := by
  obtain ⟨h0, h1, β1, hr, hε⟩ := check
  --> h0 : 0 < h;  h1 : h ≤ 1;  β1 : β * h ≤ 20;  hr : ∀ k < K, 0 < r k
  --> hε : h * leftError (leftRule h n c) (growth V₀ α β) K r ≤ ε
  intro t a b V nz nu w ζ u E G a0 ta tb mem sum var hV u0 hu hα hβ far hE hG
  --> t a b V : ℝ;  nz nu : ℕ;  w ζ u E G : ℕ → ℝ;  a0 : 0 < a;  ta : a ≤ t;  tb : t ≤ b
  --> mem : ∀ j < nz, a ≤ ζ j ∧ ζ j ≤ b;  sum : ∑ j ∈ Finset.range nz, w j = 1
  --> var : ∑ j ∈ Finset.range nz, |w j| ≤ V;  hV : V ≤ V₀;  u0 : 0 < u 0
  --> hu : ∀ (i : ℕ), u i = u 0 * rexp (↑i * h);  hα : u 0 ≤ leftZ h n 0 * α * a
  --> hβ : u 0 * b ≤ leftZ h n 0 * β;  far : 10 ≤ h * a * u nu
  --> hE : ∀ i < nu, E i = rexp (-(t * u i)) ∨ E i = 0 ∧ 10 ≤ h * t * u i
  --> hG : ∀ i < nu, G i = rexp (-(t * u i) - 3 * trialF nz w ζ (u i)) ∨ G i = 0 ∧ 10 ≤ h * t * u i
  --> ⊢ (long)
  have T : Trial t a b V nz w ζ := ⟨a0, ta, tb, mem, sum, var⟩
  have T₀ : Trial t a b V₀ nz w ζ := ⟨a0, ta, tb, mem, sum, var.trans hV⟩
  have t0 := a0.trans_le ta
  --> t0 : 0 < t  ⊢ (long)
  have b0 := t0.trans_le tb
  --> b0 : 0 < b  ⊢ (long)
  have z0 := leftZ_pos h n
  --> z0 : ∀ (j : ℕ), 0 < leftZ h n j  ⊢ (long)
  obtain ⟨ρ, ρ0, hρ⟩ : ∃ ρ, 0 < ρ ∧ ∀ i, ρ * leftZ h n i = u i :=
    ⟨_, div_pos u0 (z0 0), fun i => by rw [hu i, ← leftZ_eq h n i, ← mul_assoc, div_mul_cancel₀ _ (z0 0).ne']⟩
  rw [← hρ, mul_comm ρ] at hα hβ
  --> hβ : leftZ h n 0 * ρ * b ≤ leftZ h n 0 * β;  hα : leftZ h n 0 * ρ ≤ leftZ h n 0 * α * a  ⊢ (long)
  rw [mul_assoc, mul_le_mul_iff_right₀ (z0 0)] at hα hβ
  --> hβ : ρ * b ≤ β;  hα : ρ ≤ α * a  ⊢ (long)
  have late {i : ℕ} (hi : 10 ≤ h * t * u i) : ¬i < n := fun lt => by
    --> i : ℕ;  hi : 10 ≤ h * t * u i;  lt : i < n  ⊢ False
    have := leftZ_lt h0 lt
    --> this : leftZ h n i < 1 / 2
    rw [← hρ] at hi
    --> hi : 10 ≤ h * t * (ρ * leftZ h n i)
    apply lt_irrefl (0 : ℝ)
    --> ⊢ 0 < 0
    linear_combination hi + h * t * ρ * this + h * ρ / 2 * tb + h / 2 * hβ + β1 / 2
  have up (i : ℕ) : 0 ≤ u i := hρ i ▸ (mul_pos ρ0 (z0 i)).le
  have disc (z : ℂ) (s : ℝ) (hz : ‖z‖ ≤ ρ * s) :=
    have s0 := nonneg_of_mul_nonneg_right ((norm_nonneg z).trans hz) ρ0
    T₀.disc_le (z := z) (α := α) (β := β) (r := s) (by linear_combination hz + s * hα)
      (by linear_combination b * hz + s * hβ)
  --> disc : ∀ (z : ℂ) (s : ℝ), ‖z‖ ≤ ρ * s → ‖cBethe t nz w ζ z‖ ≤ growth V₀ α β s ∧ ‖cResid t nz w ζ z‖ ≤ growth V₀ α β s
  --> ⊢ (long)
  have skip (i : ℕ) (hi : i < nu) := T.skip (δ := if i < n then 0 else Real.exp (-(π ^ 2 / h))) (up i)
    (by positivity) (fun f => by grw [if_neg (late f), pi_sq_div_le h0 (f.trans_eq (mul_assoc ..))])
    (hE i hi) (hG i hi)
  --> skip : ∀ i < nu, (|2 * rexp (-(t * u i)) - 2 * rexp (-(t * u i) - 3 * trialF nz w ζ (u i)) - (2 * E i - 2 * G i)| ≤ 10 * rexp (3 * (V - 1)) ^ 2 * if i < n then 0 else rexp (-(π ^ 2 / h))) ∧ |(trialG nz w ζ (u i) - rexp (-(t * u i) - 3 * trialF nz w ζ (u i))) ^ 2 - (trialG nz w ζ (u i) - G i) ^ 2| ≤ 10 * rexp (3 * (V - 1)) ^ 2 * if i < n then 0 else rexp (-(π ^ 2 / h))
  --> ⊢ (long)
  have rule := entire_rule (C := 10 * Real.exp (3 * (V - 1)) ^ 2) h0 h1 hr hε ρ0 hρ
    (not_lt.1 (late (far.trans (by gcongr; exact up nu)))) far
  constructor
  --> ⊢ |bethe t (trialF nz w ζ) (trialG nz w ζ) - h * ∑ i ∈ Finset.range nu, … i * (2 * E i - 2 * G i - 3 * trialG nz w ζ (u i) * trialF nz w ζ (u i))| ≤ (fun nu V => …) nu V
  · refine rule (cBethe t nz w ζ) _ _ (by unfold cBethe cF cG; fun_prop) (by simp [cBethe, cF])
      (by simp [cBethe, cF_real, cG_real]) (fun z s hz => (disc z s hz).1) (fun z hz => (T.half_le hz).1)
      fun i hi => ?_
    --> i : ℕ;  hi : i < nu
    --> ⊢ |2 * rexp (-(t * u i)) - 2 * rexp (-(t * u i) - 3 * trialF nz w ζ (u i)) - … - (2 * E i - 2 * G i - 3 * trialG nz w ζ (u i) * trialF nz w ζ (u i))| ≤ 10 * rexp (3 * (V - 1)) ^ 2 * if i < n then 0 else rexp (-(π ^ 2 / h))
    rw [sub_sub_sub_cancel_right]
    --> ⊢ |… - (2 * E i - 2 * G i)| ≤ …
    exact (skip i hi).1
  --> ⊢ resid t (trialF nz w ζ) (trialG nz w ζ) ≤ h * ∑ i ∈ Finset.range nu, … i * (trialG nz w ζ (u i) - G i) ^ 2 + (fun nu V => …) nu V
  · exact sub_le_iff_le_add'.1 <| le_of_abs_le <| rule (cResid t nz w ζ) _ _ (by unfold cResid cF cG; /-> ⊢ Differentiable ℂ fun z => (∑ j ∈ Finset.range nz, ↑(w j) * Complex.exp (-(z * ↑(ζ j))) - Complex.exp (-(↑t * z) - 3 * ∑ j ∈ Finset.range nz, ↑(w j) * (1 - Complex.exp (-(z / ↑(ζ j)))))) ^ 2 -/ fun_prop)
      (by simp [cResid, cF, cG, T.csum]) (by simp [cResid, cF_real, cG_real]) (fun z s hz => (disc z s hz).2)
      (fun z hz => (T.half_le hz).2) fun i hi => (skip i hi).2

end ER.Quad

end

section -- ER.Graph.Mob


/-! Scalar estimates for the Möbius test functions `x ↦ x / (1 + a * x)`. -/

namespace ER.Graph

noncomputable section

/-- Where the diagonal resolvent entries live, for `10 ≤ t`. -/
def Sm (x : ℂ) : Prop := 0 ≤ x.re ∧ ‖x‖ ≤ 1 / 10

/-- The parameters of the test functions. -/
def Dom (a : ℂ) : Prop := 0 ≤ a.re ∧ |a.im| ≤ 1

def mob (a x : ℂ) : ℂ := x / (1 + a * x)

def ker (a x y : ℂ) : ℂ := mob a x * mob (mob a x) y

variable {a x x' y y' : ℂ}

theorem dom_zero : Dom 0 := by simp [Dom]

theorem den_ge (ha : Dom a) (hx : Sm x) : 9 / 10 ≤ ‖1 + a * x‖ := by
  refine le_trans ?_ (Complex.re_le_norm _)
  --> ⊢ 9 / 10 ≤ (1 + a * x).re
  have h1 : |a.im * x.im| ≤ 1 * (1 / 10) := by
    rw [abs_mul]
    --> ⊢ |a.im| * |x.im| ≤ 1 * (1 / 10)
    exact mul_le_mul ha.2 ((Complex.abs_im_le_norm x).trans hx.2) (abs_nonneg _) zero_le_one
  simp only [Complex.add_re, Complex.one_re, Complex.mul_re]
  --> ⊢ 9 / 10 ≤ 1 + (a.re * x.re - a.im * x.im)
  linarith [mul_nonneg ha.1 hx.1, le_abs_self (a.im * x.im)]

theorem den_ne (ha : Dom a) (hx : Sm x) : 1 + a * x ≠ 0 :=
  norm_pos_iff.1 (lt_of_lt_of_le (by norm_num) (den_ge ha hx))

theorem shift_ge {t : ℝ} (ht : 10 ≤ t) (ha : Dom a) : 10 ≤ ‖a + t‖ := by
  refine le_trans ?_ (Complex.re_le_norm _)
  --> ⊢ 10 ≤ (a + ↑t).re
  simp only [Complex.add_re, Complex.ofReal_re]
  --> ⊢ 10 ≤ a.re + t
  linarith [ha.1]

theorem shift_ne {t : ℝ} (ht : 10 ≤ t) (ha : Dom a) : a + t ≠ 0 :=
  norm_pos_iff.1 (lt_of_lt_of_le (by norm_num) (shift_ge ht ha))

theorem norm_mob_le (ha : Dom a) (hx : Sm x) : ‖mob a x‖ ≤ 1 / 9 := by
  rw [mob, norm_div]
  --> ⊢ ‖x‖ / ‖1 + a * x‖ ≤ 1 / 9
  exact (div_le_div₀ (by norm_num) hx.2 (by norm_num) (den_ge ha hx)).trans (by norm_num)

theorem dom_mob (ha : Dom a) (hx : Sm x) : Dom (mob a x) := by
  refine ⟨?_, (Complex.abs_im_le_norm _).trans ((norm_mob_le ha hx).trans (by norm_num))⟩
  --> ⊢ 0 ≤ (mob a x).re
  rw [mob, Complex.div_re, ← add_div]
  --> ⊢ 0 ≤ (x.re * (1 + a * x).re + x.im * (1 + a * x).im) / Complex.normSq (1 + a * x)
  refine div_nonneg ?_ (Complex.normSq_nonneg _)
  --> ⊢ 0 ≤ x.re * (1 + a * x).re + x.im * (1 + a * x).im
  simp only [Complex.add_re, Complex.one_re, Complex.mul_re, Complex.add_im, Complex.one_im,
    Complex.mul_im]
  --> ⊢ 0 ≤ x.re * (1 + (a.re * x.re - a.im * x.im)) + x.im * (0 + (a.re * x.im + a.im * x.re))
  linarith [hx.1, mul_nonneg ha.1 (sq_nonneg x.re), mul_nonneg ha.1 (sq_nonneg x.im)]

theorem mob_lip (ha : Dom a) (hx : Sm x) (hx' : Sm x') :
    ‖mob a x' - mob a x‖ ≤ 2 * ‖x' - x‖ := by
  have e : mob a x' - mob a x = (x' - x) / ((1 + a * x') * (1 + a * x)) := by
    rw [mob, mob, div_sub_div _ _ (den_ne ha hx') (den_ne ha hx)]
    --> ⊢ (x' * (1 + a * x) - (1 + a * x') * x) / ((1 + a * x') * (1 + a * x)) = (x' - x) / ((1 + a * x') * (1 + a * x))
    ring
  have h1 := den_ge ha hx
  --> h1 : 9 / 10 ≤ ‖1 + a * x‖
  have h2 := den_ge ha hx'
  --> h2 : 9 / 10 ≤ ‖1 + a * x'‖
  rw [e, norm_div, norm_mul]
  --> ⊢ ‖x' - x‖ / (‖1 + a * x'‖ * ‖1 + a * x‖) ≤ 2 * ‖x' - x‖
  calc _ ≤ ‖x' - x‖ / (9 / 10 * (9 / 10)) := by gcongr
    _ ≤ _ := by rw [div_le_iff₀ (by norm_num)]; /-> ⊢ ‖x' - x‖ ≤ 2 * ‖x' - x‖ * (9 / 10 * (9 / 10)) -/ linarith [norm_nonneg (x' - x)]

theorem ker_eq (ha : Dom a) (hx : Sm x) (y : ℂ) : ker a x y = y * mob (a + y) x := by
  have h := den_ne ha hx
  --> h : 1 + a * x ≠ 0
  rw [ker, mob, mob, mob, div_mul_div_comm, mul_add, ← mul_assoc, mul_div_cancel₀ _ h]
  --> ⊢ x * y / ((1 + a * x) * 1 + x * y) = y * (x / (1 + (a + y) * x))
  ring

theorem ker_eq' (ha : Dom a) (hx : Sm x) (hy : Sm y) :
    ker a x y = 1 - (1 + mob a x * y)⁻¹ := by
  have h := den_ne (dom_mob ha hx) hy
  --> h : 1 + mob a x * y ≠ 0
  rw [ker]
  --> ⊢ mob a x * mob (mob a x) y = 1 - (1 + mob a x * y)⁻¹
  generalize mob a x = z at h
  --> z : ℂ;  h : 1 + z * y ≠ 0  ⊢ z * mob z y = 1 - (1 + z * y)⁻¹
  rw [mob]
  --> ⊢ z * (y / (1 + z * y)) = 1 - (1 + z * y)⁻¹
  field_simp
  --> ⊢ z * y = 1 + z * y - 1
  ring

theorem ker_mixed (ha : Dom a) (hx : Sm x) (hx' : Sm x') (hy : Sm y) (hy' : Sm y') :
    ‖ker a x' y' - ker a x' y - (ker a x y' - ker a x y)‖ ≤ 4 * (‖x' - x‖ * ‖y' - y‖) := by
  rw [ker_eq' ha hx hy, ker_eq' ha hx' hy, ker_eq' ha hx hy', ker_eq' ha hx' hy']
  --> ⊢ ‖1 - (1 + mob a x' * y')⁻¹ - (1 - (1 + mob a x' * y)⁻¹) - (1 - (1 + mob a x * y')⁻¹ - (1 - (1 + mob a x * y)⁻¹))‖ ≤ 4 * (‖x' - x‖ * ‖y' - y‖)
  have hz := dom_mob ha hx
  --> hz : Dom (mob a x)
  have hz' := dom_mob ha hx'
  --> hz' : Dom (mob a x')
  have b := norm_mob_le ha hx
  --> b : ‖mob a x‖ ≤ 1 / 9
  have b' := norm_mob_le ha hx'
  --> b' : ‖mob a x'‖ ≤ 1 / 9
  have l := mob_lip ha hx hx'
  --> l : ‖mob a x' - mob a x‖ ≤ 2 * ‖x' - x‖
  generalize mob a x = z at *
  --> z : ℂ;  hz : Dom z;  b : ‖z‖ ≤ 1 / 9;  l : ‖mob a x' - z‖ ≤ 2 * ‖x' - x‖
  --> ⊢ ‖… - (1 - (1 + z * y')⁻¹ - (1 - (1 + z * y)⁻¹))‖ ≤ 4 * (‖x' - x‖ * ‖y' - y‖)
  generalize mob a x' = z' at *
  --> z' : ℂ;  hz' : Dom z';  b' : ‖z'‖ ≤ 1 / 9;  l : ‖z' - z‖ ≤ 2 * ‖x' - x‖
  --> ⊢ ‖1 - (1 + z' * y')⁻¹ - (1 - (1 + z' * y)⁻¹) - …‖ ≤ 4 * (‖x' - x‖ * ‖y' - y‖)
  have n1 := den_ne hz hy
  --> n1 : 1 + z * y ≠ 0
  have n2 := den_ne hz' hy
  --> n2 : 1 + z' * y ≠ 0
  have n3 := den_ne hz hy'
  --> n3 : 1 + z * y' ≠ 0
  have n4 := den_ne hz' hy'
  --> n4 : 1 + z' * y' ≠ 0
  have e : 1 - (1 + z' * y')⁻¹ - (1 - (1 + z' * y)⁻¹) - (1 - (1 + z * y')⁻¹ - (1 - (1 + z * y)⁻¹)) =
      (z' - z) * (y' - y) * (1 - z * z' * y * y') /
        ((1 + z * y) * (1 + z' * y) * (1 + z * y') * (1 + z' * y')) := by
    rw [sub_sub_sub_cancel_left, sub_sub_sub_cancel_left, inv_sub_inv n2 n4, inv_sub_inv n1 n3,
      div_sub_div _ _ (mul_ne_zero n2 n4) (mul_ne_zero n1 n3)]
    --> ⊢ ((1 + z' * y' - (1 + z' * y)) * ((1 + z * y) * (1 + z * y')) - (1 + z' * y) * (1 + z' * y') * (1 + z * y' - (1 + z * y))) / ((1 + z' * y) * (1 + z' * y') * ((1 + z * y) * (1 + z * y'))) = …
    congr 1 <;> ring
  have g1 := den_ge hz hy
  --> g1 : 9 / 10 ≤ ‖1 + z * y‖
  have g2 := den_ge hz' hy
  --> g2 : 9 / 10 ≤ ‖1 + z' * y‖
  have g3 := den_ge hz hy'
  --> g3 : 9 / 10 ≤ ‖1 + z * y'‖
  have g4 := den_ge hz' hy'
  --> g4 : 9 / 10 ≤ ‖1 + z' * y'‖
  have u : ‖1 - z * z' * y * y'‖ ≤ 1 + 1 / 9 * (1 / 9) * (1 / 10) * (1 / 10) :=
    norm_sub_le_of_le norm_one.le
      (norm_mul_le_of_le (norm_mul_le_of_le (norm_mul_le_of_le b b') hy.2) hy'.2)
  simp only [e, norm_div, norm_mul]
  --> ⊢ ‖z' - z‖ * ‖y' - y‖ * ‖1 - z * z' * y * y'‖ / (‖1 + z * y‖ * ‖1 + z' * y‖ * ‖1 + z * y'‖ * ‖1 + z' * y'‖) ≤ 4 * (‖x' - x‖ * ‖y' - y‖)
  calc _ ≤ 2 * ‖x' - x‖ * ‖y' - y‖ * (1 + 1 / 9 * (1 / 9) * (1 / 10) * (1 / 10)) /
        (9 / 10 * (9 / 10) * (9 / 10) * (9 / 10)) := by gcongr
    _ ≤ _ := by rw [div_le_iff₀ (by norm_num)]; /-> ⊢ … ≤ 4 * (‖x' - x‖ * ‖y' - y‖) * … -/ linarith [mul_nonneg (norm_nonneg (x' - x)) (norm_nonneg (y' - y))]

/-- Adding an edge between two nearly uncoupled vertices. -/
theorem edge_est {X Z η : ℂ} (ha : Dom a) (hx : Sm x) (hy : Sm y) (hX : Sm X)
    (hZ : ‖Z‖ ≤ 1 / 10) (h1 : X = x - x * Z - η * X) (h2 : Z = η - η * Z + y * X) :
    ‖Z / (1 + a * X) - ker a x y‖ ≤ 2 * ‖η‖ := by
  have n1 := den_ne ha hx
  --> n1 : 1 + a * x ≠ 0
  have n2 := den_ne ha hX
  --> n2 : 1 + a * X ≠ 0
  have n3 := den_ne (dom_mob ha hx) hy
  --> n3 : 1 + mob a x * y ≠ 0
  have e : Z / (1 + a * X) - ker a x y =
      η * (1 - Z - y * X / (1 + a * x)) / ((1 + a * X) * (1 + mob a x * y)) := by
    rw [ker, mob.eq_1 (mob a x), ← mul_div_assoc, div_sub_div _ _ n2 n3]
    --> ⊢ (Z * (1 + mob a x * y) - (1 + a * X) * (mob a x * y)) / ((1 + a * X) * (1 + mob a x * y)) = …
    congr 1
    --> ⊢ Z * (1 + mob a x * y) - (1 + a * X) * (mob a x * y) = η * (1 - Z - y * X / (1 + a * x))
    rw [mob]
    --> ⊢ Z * (1 + x / (1 + a * x) * y) - (1 + a * X) * (x / (1 + a * x) * y) = η * (1 - Z - y * X / (1 + a * x))
    apply mul_right_cancel₀ n1
    --> ⊢ (Z * (1 + x / (1 + a * x) * y) - (1 + a * X) * (x / (1 + a * x) * y)) * (1 + a * x) = η * (1 - Z - y * X / (1 + a * x)) * (1 + a * x)
    have h3 := inv_mul_cancel₀ n1
    --> h3 : (1 + a * x)⁻¹ * (1 + a * x) = 1
    linear_combination y * h1 + (1 + a * x) * h2 + (Z * x * y - (1 + a * X) * x * y + η * y * X) * h3
  have g2 := den_ge ha hX
  --> g2 : 9 / 10 ≤ ‖1 + a * X‖
  have g3 := den_ge (dom_mob ha hx) hy
  --> g3 : 9 / 10 ≤ ‖1 + mob a x * y‖
  have u : ‖1 - Z - y * X / (1 + a * x)‖ ≤ 1 + 1 / 10 + 1 / 10 * (1 / 10) / (9 / 10) := by
    refine norm_sub_le_of_le (norm_sub_le_of_le norm_one.le hZ) ?_
    --> ⊢ ‖y * X / (1 + a * x)‖ ≤ 1 / 10 * (1 / 10) / (9 / 10)
    rw [norm_div]
    --> ⊢ ‖y * X‖ / ‖1 + a * x‖ ≤ 1 / 10 * (1 / 10) / (9 / 10)
    exact div_le_div₀ (by norm_num) (norm_mul_le_of_le hy.2 hX.2) (by norm_num) (den_ge ha hx)
  simp only [e, norm_div, norm_mul]
  --> ⊢ ‖η‖ * ‖1 - Z - y * X / (1 + a * x)‖ / (‖1 + a * X‖ * ‖1 + mob a x * y‖) ≤ 2 * ‖η‖
  calc _ ≤ ‖η‖ * (1 + 1 / 10 + 1 / 10 * (1 / 10) / (9 / 10)) / (9 / 10 * (9 / 10)) := by gcongr
    _ ≤ _ := by rw [div_le_iff₀ (by norm_num)]; /-> ⊢ ‖η‖ * (1 + 1 / 10 + 1 / 10 * (1 / 10) / (9 / 10)) ≤ 2 * ‖η‖ * (9 / 10 * (9 / 10)) -/ linarith [norm_nonneg η]

end

end ER.Graph

end

section -- ER.Graph.Res


/-! The resolvent `(t + i (B + Bᵀ))⁻¹` of a real matrix. -/

namespace ER.Graph

open Matrix Complex

noncomputable section

variable {V : Type} [Fintype V] [DecidableEq V] (B : Matrix V V ℝ)

def lam (k : V) : ℝ := (isHermitian_add_transpose_self B).eigenvalues k

def evec : Matrix V V ℝ := (isHermitian_add_transpose_self B).eigenvectorUnitary

def sym : Matrix V V ℂ := of fun v w => B v w + B w v

/-- Functional calculus for `B + Bᵀ`. -/
def fc (f : ℝ → ℂ) : Matrix V V ℂ := of fun v w => ∑ k, (evec B v k * evec B w k : ℝ) * f (lam B k)

theorem evec_rows (v w : V) : ∑ k, evec B v k * evec B w k = if v = w then 1 else 0 :=
  congrFun₂ (isHermitian_add_transpose_self B).eigenvectorUnitary.2.2 v w

theorem evec_cols (k l : V) : ∑ v, evec B v k * evec B v l = if k = l then 1 else 0 :=
  congrFun₂ (isHermitian_add_transpose_self B).eigenvectorUnitary.2.1 k l

theorem fc_id : fc B (fun x => x) = sym B := by
  ext v w
  --> v w : V  ⊢ fc B (fun x => ↑x) v w = sym B v w
  have h := congrFun₂ (isHermitian_add_transpose_self B).spectral_theorem v w
  --> h : (B + Bᴴ) v w = ((Unitary.conjStarAlgAut ℝ (Matrix V V ℝ)) ⋯.eigenvectorUnitary) (diagonal (RCLike.ofReal ∘ ⋯.eigenvalues)) v w
  rw [Unitary.conjStarAlgAut_apply, mul_apply] at h
  --> h : (B + Bᴴ) v w = ∑ j, (↑⋯.eigenvectorUnitary * diagonal (RCLike.ofReal ∘ ⋯.eigenvalues)) v j * star (↑⋯.eigenvectorUnitary) j w
  simp only [mul_diagonal] at h
  --> h : (B + Bᴴ) v w = ∑ x, ↑⋯.eigenvectorUnitary v x * (RCLike.ofReal ∘ ⋯.eigenvalues) x * star (↑⋯.eigenvectorUnitary) x w
  change B v w + B w v = ∑ k, evec B v k * lam B k * evec B w k at h
  simp only [fc, sym, of_apply, ← ofReal_mul, ← ofReal_add, ← ofReal_sum, h, mul_right_comm]

theorem fc_one : fc B (fun _ => 1) = 1 := by
  ext v w
  --> v w : V  ⊢ fc B (fun x => 1) v w = 1 v w
  simp only [fc, of_apply, mul_one, ← ofReal_sum, evec_rows, one_apply, apply_ite ofReal,
    ofReal_one, ofReal_zero]

theorem fc_affine (a b : ℂ) : fc B (fun x => a + b * x) = a • 1 + b • sym B := by
  rw [← fc_id, ← fc_one B]
  --> ⊢ (fc B fun x => a + b * ↑x) = (a • fc B fun x => 1) + b • fc B fun x => ↑x
  ext v w
  --> v w : V  ⊢ fc B (fun x => a + b * ↑x) v w = ((a • fc B fun x => 1) + b • fc B fun x => ↑x) v w
  simp only [fc, of_apply, Matrix.add_apply, Matrix.smul_apply, smul_eq_mul, Finset.mul_sum,
    ← Finset.sum_add_distrib]
  --> ⊢ ∑ x, ↑(evec B v x * evec B w x) * (a + b * ↑(lam B x)) = ∑ x, (a * (↑(evec B v x * evec B w x) * 1) + b * (↑(evec B v x * evec B w x) * ↑(lam B x)))
  exact Finset.sum_congr rfl fun k _ => by ring

theorem fc_mul (f g : ℝ → ℂ) : fc B f * fc B g = fc B fun x => f x * g x := by
  have e (f : ℝ → ℂ) : fc B f =
      (evec B).map ofReal * diagonal (fun k => f (lam B k)) * ((evec B).map ofReal)ᵀ := by
    ext v w
    --> v w : V
    --> ⊢ fc B f v w = (((evec B).map ofReal * diagonal fun k => f (lam B k)) * ((evec B).map ofReal)ᵀ) v w
    rw [mul_apply]
    --> ⊢ fc B f v w = ∑ j, ((evec B).map ofReal * diagonal fun k => f (lam B k)) v j * ((evec B).map ofReal)ᵀ j w
    simp only [fc, of_apply, mul_diagonal, map_apply, transpose_apply, ofReal_mul, mul_right_comm]
  have o : ((evec B).map ofReal)ᵀ * (evec B).map ofReal = 1 := by
    ext k l
    --> k l : V  ⊢ (((evec B).map ofReal)ᵀ * (evec B).map ofReal) k l = 1 k l
    simp only [mul_apply, map_apply, transpose_apply, ← ofReal_mul, ← ofReal_sum, evec_cols,
      one_apply, apply_ite ofReal, ofReal_one, ofReal_zero]
  simp only [e, ← diagonal_mul_diagonal, mul_assoc]
  --> ⊢ (evec B).map ofReal * ((diagonal fun k => f (lam B k)) * (((evec B).map ofReal)ᵀ * ((evec B).map ofReal * ((diagonal fun k => g (lam B k)) * ((evec B).map ofReal)ᵀ)))) = (evec B).map ofReal * ((diagonal fun k => f (lam B k)) * ((diagonal fun k => g (lam B k)) * ((evec B).map ofReal)ᵀ))
  rw [← mul_assoc _ᵀ, o, one_mul]

theorem fc_symm (f : ℝ → ℂ) (v w : V) : fc B f v w = fc B f w v := by
  simp only [fc, of_apply, mul_comm]

theorem fc_trace (f : ℝ → ℂ) : ∑ v, fc B f v v = ∑ k, f (lam B k) := by
  simp only [fc, of_apply]
  --> ⊢ ∑ v, ∑ k, ↑(evec B v k * evec B v k) * f (lam B k) = ∑ k, f (lam B k)
  rw [Finset.sum_comm]
  --> ⊢ ∑ y, ∑ x, ↑(evec B x y * evec B x y) * f (lam B y) = ∑ k, f (lam B k)
  simp only [← Finset.sum_mul, ← ofReal_sum, evec_cols, if_true, ofReal_one, one_mul]

theorem fc_ward {f : ℝ → ℂ} {c : ℝ} (hf : ∀ x, ‖f x‖ ≤ c) (v : V) :
    ∑ w, ‖fc B f v w‖ ^ 2 ≤ c ^ 2 := by
  have e (w : V) : fc B (fun x => starRingEnd ℂ (f x)) w v = starRingEnd ℂ (fc B f v w) := by
    rw [fc_symm]
    --> ⊢ fc B (fun x => (starRingEnd ℂ) (f x)) v w = (starRingEnd ℂ) (fc B f v w)
    simp only [fc, of_apply, map_sum, map_mul, conj_ofReal]
  have h := congrFun₂ (fc_mul B f fun x => starRingEnd ℂ (f x)) v v
  --> h : (fc B f * fc B fun x => (starRingEnd ℂ) (f x)) v v = fc B (fun x => f x * (starRingEnd ℂ) (f x)) v v
  simp only [mul_apply, e, mul_conj'] at h
  --> h : ∑ x, ↑‖fc B f v x‖ ^ 2 = fc B (fun x => ↑‖f x‖ ^ 2) v v
  change _ = ∑ k, _ at h
  --> h : ∑ x, ↑‖fc B f v x‖ ^ 2 = ∑ k, ↑(evec B v k * evec B v k) * (fun x => ↑‖f x‖ ^ 2) (lam B k)
  beta_reduce at h
  --> h : ∑ x, ↑‖fc B f v x‖ ^ 2 = ∑ k, ↑(evec B v k * evec B v k) * ↑‖f (lam B k)‖ ^ 2
  norm_cast at h
  --> h : ∑ i, ‖fc B f v i‖ ^ 2 = ∑ i, evec B v i * evec B v i * ‖f (lam B i)‖ ^ 2
  rw [h]
  --> ⊢ ∑ i, evec B v i * evec B v i * ‖f (lam B i)‖ ^ 2 ≤ c ^ 2
  calc _ ≤ ∑ k, evec B v k * evec B v k * c ^ 2 := Finset.sum_le_sum fun k _ =>
        mul_le_mul_of_nonneg_left (pow_le_pow_left₀ (norm_nonneg _) (hf _) 2) (mul_self_nonneg _)
    _ = _ := by rw [← Finset.sum_mul, evec_rows, if_pos rfl, one_mul]

theorem sum_lam_sq : ∑ k, lam B k ^ 2 = ∑ v, ∑ w, (B v w + B w v) ^ 2 := by
  have h := fc_trace B fun x => x * x
  --> h : ∑ v, fc B (fun x => ↑x * ↑x) v v = ∑ k, ↑(lam B k) * ↑(lam B k)
  rw [← fc_mul B (fun x => x) (fun x => x), fc_id] at h
  --> h : ∑ v, (sym B * sym B) v v = ∑ k, ↑(lam B k) * ↑(lam B k)
  simp only [mul_apply, sym, of_apply] at h
  --> h : ∑ v, ∑ j, (↑(B v j) + ↑(B j v)) * (↑(B j v) + ↑(B v j)) = ∑ k, ↑(lam B k) * ↑(lam B k)
  norm_cast at h
  --> h : ∑ i, ∑ i_1, (B i i_1 + B i_1 i) * (B i_1 i + B i i_1) = ∑ i, lam B i * lam B i
  simp only [sq, ← h, add_comm]

def res (t : ℝ) (B : Matrix V V ℝ) : Matrix V V ℂ := fc B fun x => (t + I * x)⁻¹

variable {t : ℝ}

theorem norm_inv_shift_le {z : ℂ} {c : ℝ} (hc : 0 < c) (hz : c ≤ z.re) (x : ℝ) :
    z + I * x ≠ 0 ∧ ‖(z + I * x)⁻¹‖ ≤ c⁻¹ := by
  have h : c ≤ ‖z + I * x‖ := le_trans (by simpa using hz) (re_le_norm _)
  exact ⟨norm_pos_iff.1 (hc.trans_le h), by rw [norm_inv]; /-> ⊢ ‖z + I * ↑x‖⁻¹ ≤ c⁻¹ -/ exact inv_anti₀ hc h⟩

theorem res_ward (ht : 10 ≤ t) (v : V) : ∑ w, ‖res t B v w‖ ^ 2 ≤ 10⁻¹ ^ 2 :=
  fc_ward B (fun x => (norm_inv_shift_le (z := t) (by norm_num) ht x).2) v

theorem res_symm (v w : V) : res t B v w = res t B w v := fc_symm ..

theorem norm_res_le (ht : 10 ≤ t) (v w : V) : ‖res t B v w‖ ≤ 1 / 10 := by
  have h := (Finset.single_le_sum (fun w _ => sq_nonneg ‖res t B v w‖) (Finset.mem_univ w)).trans
    (res_ward B ht v)
  --> h : ‖res t B v w‖ ^ 2 ≤ 10⁻¹ ^ 2
  rw [one_div]
  --> ⊢ ‖res t B v w‖ ≤ 10⁻¹
  exact le_of_sq_le_sq h (by norm_num)

theorem sm_res (ht : 10 ≤ t) (v : V) : Sm (res t B v v) := by
  refine ⟨?_, norm_res_le B ht v v⟩
  --> ⊢ 0 ≤ (res t B v v).re
  simp only [res, fc, of_apply, re_sum, re_ofReal_mul, inv_re]
  --> ⊢ 0 ≤ ∑ x, evec B v x * evec B v x * ((↑t + I * ↑(lam B x)).re / normSq (↑t + I * ↑(lam B x)))
  refine Finset.sum_nonneg fun k _ => mul_nonneg (mul_self_nonneg _) (div_nonneg ?_ (normSq_nonneg _))
  --> k : V;  x✝ : k ∈ Finset.univ  ⊢ 0 ≤ (↑t + I * ↑(lam B k)).re
  simpa using (by linarith : 0 ≤ t)

theorem res_mul (ht : 10 ≤ t) : res t B * ((t : ℂ) • 1 + I • sym B) = 1 := by
  simp only [← fc_affine, res, fc_mul, fc_one,
    inv_mul_cancel₀ (norm_inv_shift_le (z := t) (by norm_num) ht _).1]

theorem mul_res (ht : 10 ≤ t) : ((t : ℂ) • 1 + I • sym B) * res t B = 1 :=
  mul_eq_one_comm.1 (res_mul B ht)

theorem res_row (ht : 10 ≤ t) (v : V) :
    1 - t * res t B v v = ∑ w, sym B v w * (I * res t B w v) := by
  have h := congrFun₂ (mul_res B ht) v v
  --> h : ((↑t • 1 + I • sym B) * res t B) v v = 1 v v
  simp only [add_mul, smul_mul_assoc, one_mul, Matrix.add_apply, Matrix.smul_apply, one_apply_eq,
    smul_eq_mul] at h
  --> h : ↑t * res t B v v + I * (sym B * res t B) v v = 1
  rw [← h, mul_apply]
  --> ⊢ ↑t * res t B v v + I * ∑ j, sym B v j * res t B j v - ↑t * res t B v v = ∑ w, sym B v w * (I * res t B w v)
  simp only [add_sub_cancel_left, Finset.mul_sum, mul_left_comm]

variable {B} {C : Matrix V V ℝ} {p q : V}

theorem res_update (ht : 10 ≤ t) (h : sym C = sym B + (single p q 1 + single q p 1)) (v w : V) :
    res t C v w = res t B v w - I * (res t B v p * res t C q w + res t B v q * res t C p w) := by
  have h1 : res t B * (((t : ℂ) • 1 + I • sym C) * res t C) = res t B := by
    rw [mul_res C ht, mul_one]
  rw [h, smul_add, ← add_assoc, ← mul_assoc, mul_add, res_mul B ht, add_mul, one_mul,
    mul_smul_comm, smul_mul_assoc, mul_add, add_mul] at h1
  --> h1 : res t C + I • (res t B * single p q 1 * res t C + res t B * single q p 1 * res t C) = res t B
  have e (p q : V) : (res t B * single p q (1 : ℂ) * res t C) v w = res t B v p * res t C q w := by
    simp [mul_apply, single_apply, ite_and]
  have h2 := congrFun₂ h1 v w
  --> h2 : (res t C + I • (res t B * single p q 1 * res t C + res t B * single q p 1 * res t C)) v w = res t B v w
  simp only [Matrix.add_apply, Matrix.smul_apply, e, smul_eq_mul] at h2
  --> h2 : res t C v w + I * (res t B v p * res t C q w + res t B v q * res t C p w) = res t B v w
  linear_combination h2

theorem res_diag_diff (ht : 10 ≤ t) (h : sym C = sym B + (single p q 1 + single q p 1)) :
    ∑ v, ‖res t C v v - res t B v v‖ ≤ 1 := by
  calc _ ≤ ∑ v, (‖res t B p v‖ ^ 2 + ‖res t C q v‖ ^ 2 + (‖res t B q v‖ ^ 2 + ‖res t C p v‖ ^ 2)) := by
        refine Finset.sum_le_sum fun v _ => ?_
        --> v : V;  x✝ : v ∈ Finset.univ
        --> ⊢ ‖res t C v v - res t B v v‖ ≤ ‖res t B p v‖ ^ 2 + ‖res t C q v‖ ^ 2 + (‖res t B q v‖ ^ 2 + ‖res t C p v‖ ^ 2)
        have e (x y : ℂ) : ‖x * y‖ ≤ ‖x‖ ^ 2 + ‖y‖ ^ 2 := by
          rw [norm_mul]
          --> ⊢ ‖x‖ * ‖y‖ ≤ ‖x‖ ^ 2 + ‖y‖ ^ 2
          linarith [sq_nonneg (‖x‖ - ‖y‖), sq_nonneg ‖x‖, sq_nonneg ‖y‖]
        rw [res_update ht h v v, sub_sub_cancel_left, norm_neg, norm_mul, norm_I, one_mul,
          res_symm B v p, res_symm B v q]
        --> ⊢ ‖res t B p v * res t C q v + res t B q v * res t C p v‖ ≤ …
        exact norm_add_le_of_le (e _ _) (e _ _)
    _ ≤ 1 := by
        simp only [Finset.sum_add_distrib]
        --> ⊢ ∑ x, ‖res t B p x‖ ^ 2 + ∑ x, ‖res t C q x‖ ^ 2 + (∑ x, ‖res t B q x‖ ^ 2 + ∑ x, ‖res t C p x‖ ^ 2) ≤ 1
        linarith [res_ward B ht p, res_ward B ht q, res_ward C ht p, res_ward C ht q]

/-- The contribution of the directed edge `(p, q)` to the Stein identity. -/
def flux (t : ℝ) (a : ℂ) (C : Matrix V V ℝ) (p q : V) : ℂ := I * res t C q p / (1 + a * res t C p p)

theorem flux_est {a : ℂ} (ht : 10 ≤ t) (ha : Dom a)
    (h : sym C = sym B + (single p q 1 + single q p 1)) :
    ‖flux t a C p q - ker a (res t B p p) (res t B q q)‖ ≤ 2 * ‖res t B p q‖ := by
  have h1 := res_update ht h p p
  --> h1 : res t C p p = res t B p p - I * (res t B p p * res t C q p + res t B p q * res t C p p)
  have h2 := res_update ht h q p
  --> h2 : res t C q p = res t B q p - I * (res t B q p * res t C q p + res t B q q * res t C p p)
  rw [res_symm B q p] at h2
  --> h2 : res t C q p = res t B p q - I * (res t B p q * res t C q p + res t B q q * res t C p p)
  have := edge_est (Z := I * res t C q p) (η := I * res t B p q) ha (sm_res B ht p) (sm_res B ht q)
    (sm_res C ht p) (by rw [norm_mul, norm_I, one_mul]; /-> ⊢ ‖res t C q p‖ ≤ 1 / 10 -/ exact norm_res_le C ht q p)
    (by linear_combination h1)
    (by linear_combination I * h2 - res t B q q * res t C p p * I_sq)
  --> this : ‖I * res t C q p / (1 + a * res t C p p) - ker a (res t B p p) (res t B q q)‖ ≤ 2 * ‖I * res t B p q‖
  rwa [norm_mul, norm_I, one_mul] at this

end

end ER.Graph

end

section -- ER.Graph.Avg


/-! Averages of functions of a sum of independent uniform terms. -/

namespace ER.Graph

open Finset
open scoped BigOperators

noncomputable section

variable {α M K : Type} [Fintype α] [AddCommMonoid M] [AddCommMonoid K] [Module ℚ≥0 K] (E : α → M)

theorem norm_expect_sub_le {f g : α → ℂ} {c : α → ℝ} (h : ∀ a, ‖f a - g a‖ ≤ c a) :
    ‖𝔼 a, f a - 𝔼 a, g a‖ ≤ 𝔼 a, c a := by
  rw [← expect_sub_distrib]
  --> ⊢ ‖𝔼 i, (f i - g i)‖ ≤ 𝔼 a, c a
  exact (RCLike.norm_expect_le (K := ℂ)).trans (expect_le_expect fun a _ => h a)

theorem norm_expect_sub_le' [Nonempty α] {f g : α → ℂ} {c : ℝ} (h : ∀ a, ‖f a - g a‖ ≤ c) :
    ‖𝔼 a, f a - 𝔼 a, g a‖ ≤ c :=
  (norm_expect_sub_le h).trans (Fintype.expect_const c).le

theorem norm_expect_sub_const_le [Nonempty α] {f : α → ℂ} {z : ℂ} {c : ℝ}
    (h : ∀ a, ‖f a - z‖ ≤ c) : ‖𝔼 a, f a - z‖ ≤ c := by
  simpa only [Fintype.expect_const] using norm_expect_sub_le' h

theorem expect_pair {β : Type} [Fintype β] (f : α × β → K) : 𝔼 e, f e = 𝔼 a, 𝔼 b, f (a, b) :=
  expect_product univ univ f

theorem expect_remove {m : ℕ} (i : Fin (m + 1)) (f : α → M → K) :
    𝔼 G : Fin (m + 1) → α, f (G i) (∑ j, E (G j)) =
      𝔼 G : Fin m → α, 𝔼 a, f a (∑ j, E (G j) + E a) := by
  rw [expect_comm, ← expect_product', univ_product_univ]
  --> ⊢ 𝔼 G, f (G i) (∑ j, E (G j)) = 𝔼 i, f i.1 (∑ j, E (i.2 j) + E i.1)
  refine (Fintype.expect_equiv (Fin.insertNthEquiv (fun _ => α) i) _ _ fun e => ?_).symm
  --> e : α × (Fin m → α)
  --> ⊢ f e.1 (∑ j, E (e.2 j) + E e.1) = f ((Fin.insertNthEquiv (fun x => α) i) e i) (∑ j, E ((Fin.insertNthEquiv (fun x => α) i) e j))
  rw [Fin.sum_univ_succAbove _ i]
  --> ⊢ f e.1 (∑ j, E (e.2 j) + E e.1) = f … (E ((Fin.insertNthEquiv (fun x => α) i) e i) + ∑ i_1, E ((Fin.insertNthEquiv (fun x => α) i) e (i.succAbove i_1)))
  simp only [Fin.insertNthEquiv_apply, Fin.insertNth_apply_same, Fin.insertNth_apply_succAbove,
    add_comm]

theorem expect_succ (m : ℕ) (f : M → K) :
    𝔼 G : Fin (m + 1) → α, f (∑ j, E (G j)) = 𝔼 G : Fin m → α, 𝔼 a, f (∑ j, E (G j) + E a) :=
  expect_remove E 0 fun _ => f

/-- A covariance form of the Efron-Stein inequality. -/
theorem decouple [Nonempty α] {c : ℝ} (m : ℕ) (Φ : M → M → ℂ)
    (h : ∀ A B a b, ‖Φ (A + E a) (B + E b) - Φ (A + E a) B - (Φ A (B + E b) - Φ A B)‖ ≤ c) :
    ‖𝔼 G : Fin m → α, Φ (∑ j, E (G j)) (∑ j, E (G j)) -
      𝔼 G : Fin m → α, 𝔼 H : Fin m → α, Φ (∑ j, E (G j)) (∑ j, E (H j))‖ ≤ m * (c + c) := by
  induction m generalizing Φ with
  --> ⊢ ‖𝔼 G, Φ (∑ j, E (G j)) (∑ j, E (G j)) - 𝔼 G, 𝔼 H, Φ (∑ j, E (G j)) (∑ j, E (H j))‖ ≤ ↑0 * (c + c)
  | zero => simp
  | succ m ih =>
    --> ih : ∀ (Φ : M → M → ℂ), (∀ (A B : M) (a b : α), ‖Φ (A + E a) (B + E b) - Φ (A + E a) B - (Φ A (B + E b) - Φ A B)‖ ≤ c) → ‖𝔼 G, Φ (∑ j, E (G j)) (∑ j, E (G j)) - 𝔼 G, 𝔼 H, Φ (∑ j, E (G j)) (∑ j, E (H j))‖ ≤ ↑m * (c + c)
    --> ⊢ ‖𝔼 G, Φ (∑ j, E (G j)) (∑ j, E (G j)) - 𝔼 G, 𝔼 H, Φ (∑ j, E (G j)) (∑ j, E (H j))‖ ≤ ↑(m + 1) * (c + c)
    rw [expect_succ E m fun A => Φ A A, expect_succ E m fun A => 𝔼 H : Fin _ → α, Φ A (∑ j, E (H j)),
      Nat.cast_succ, add_one_mul]
    --> ⊢ ‖𝔼 G, 𝔼 a, Φ (∑ j, E (G j) + E a) (∑ j, E (G j) + E a) - 𝔼 G, 𝔼 a, 𝔼 H, Φ (∑ j, E (G j) + E a) (∑ j, E (H j))‖ ≤ ↑m * (c + c) + (c + c)
    refine (norm_sub_le_norm_sub_add_norm_sub _
      (𝔼 a, 𝔼 G : Fin m → α, 𝔼 H : Fin m → α, Φ (∑ j, E (G j) + E a) (∑ j, E (H j) + E a)) _).trans
      (add_le_add ?_ ?_)
    --> ⊢ ‖… - 𝔼 a, 𝔼 G, 𝔼 H, Φ (∑ j, E (G j) + E a) (∑ j, E (H j) + E a)‖ ≤ ↑m * (c + c)
    · rw [expect_comm]
      --> ⊢ ‖𝔼 j, 𝔼 i, Φ (∑ j, E (i j) + E j) (∑ j, E (i j) + E j) - …‖ ≤ ↑m * (c + c)
      refine norm_expect_sub_le' fun e => ih (fun A B => Φ (A + E e) (B + E e)) fun A B a b => ?_
      --> e : α;  A B : M;  a b : α
      --> ⊢ ‖Φ (A + E a + E e) (B + E b + E e) - Φ (A + E a + E e) (B + E e) - (Φ (A + E e) (B + E b + E e) - Φ (A + E e) (B + E e))‖ ≤ c
      simpa only [add_right_comm] using h (A + E e) (B + E e) a b
    --> ⊢ ‖𝔼 a, 𝔼 G, 𝔼 H, Φ (∑ j, E (G j) + E a) (∑ j, E (H j) + E a) - …‖ ≤ c + c
    · rw [expect_comm]
      --> ⊢ ‖𝔼 j, 𝔼 i, 𝔼 H, Φ (∑ j_1, E (j j_1) + E i) (∑ j, E (H j) + E i) - …‖ ≤ c + c
      refine norm_expect_sub_le' fun G => ?_
      --> G : Fin m → α  ⊢ ‖𝔼 i, 𝔼 H, Φ (∑ j, E (G j) + E i) (∑ j, E (H j) + E i) - …‖ ≤ c + c
      simp only [expect_succ E m (Φ _)]
      --> ⊢ ‖… - 𝔼 i, 𝔼 G_1, 𝔼 a, Φ (∑ j, E (G j) + E i) (∑ j, E (G_1 j) + E a)‖ ≤ c + c
      rw [expect_comm, expect_comm (ι := α)]
      --> ⊢ ‖𝔼 j, 𝔼 i, Φ (∑ j, E (G j) + E i) (∑ j_1, E (j j_1) + E i) - 𝔼 j, 𝔼 i, 𝔼 a, Φ (∑ j, E (G j) + E i) (∑ j_1, E (j j_1) + E a)‖ ≤ c + c
      refine norm_expect_sub_le' fun H => ?_
      --> H : Fin m → α
      --> ⊢ ‖𝔼 i, Φ (∑ j, E (G j) + E i) (∑ j, E (H j) + E i) - 𝔼 i, 𝔼 a, Φ (∑ j, E (G j) + E i) (∑ j, E (H j) + E a)‖ ≤ c + c
      generalize ∑ j, E (G j) = A
      --> A : M  ⊢ ‖𝔼 i, Φ (A + E i) (∑ j, E (H j) + E i) - 𝔼 i, 𝔼 a, Φ (A + E i) (∑ j, E (H j) + E a)‖ ≤ c + c
      generalize ∑ j, E (H j) = B
      --> B : M  ⊢ ‖𝔼 i, Φ (A + E i) (B + E i) - 𝔼 i, 𝔼 a, Φ (A + E i) (B + E a)‖ ≤ c + c
      have := norm_expect_sub_le' fun a => norm_expect_sub_le' fun b =>
        norm_sub_le_of_le (h A B a a) (h A B a b)
      --> this : ‖𝔼 a, 𝔼 a_1, (Φ (A + E a) (B + E a) - Φ (A + E a) B - (Φ A (B + E a) - Φ A B)) - 𝔼 a, 𝔼 a_1, (Φ (A + E a) (B + E a_1) - Φ (A + E a) B - (Φ A (B + E a_1) - Φ A B))‖ ≤ c + c
      simp only [expect_sub_distrib, Fintype.expect_const] at this
      --> this : ‖𝔼 i, Φ (A + E i) (B + E i) - 𝔼 i, Φ (A + E i) B - (𝔼 i, Φ A (B + E i) - Φ A B) - (𝔼 i, 𝔼 i_1, Φ (A + E i) (B + E i_1) - 𝔼 i, Φ (A + E i) B - (𝔼 i, Φ A (B + E i) - Φ A B))‖ ≤ c + c
      rwa [sub_sub_sub_cancel_right, sub_sub_sub_cancel_right] at this

end

end ER.Graph

end

section -- ER.Graph.Stein



/-! The law of a diagonal resolvent entry nearly satisfies the Stein equation of the cavity fixed point. -/

namespace ER.Graph

open Finset Complex
open scoped BigOperators

noncomputable section

variable {V : Type} [DecidableEq V]

def edge (e : V × V) : Matrix V V ℝ := Matrix.of fun v w => if e = (v, w) then 1 else 0

theorem sym_add_edge (B : Matrix V V ℝ) (p q : V) :
    sym (B + edge (p, q)) = sym B + (Matrix.single p q 1 + Matrix.single q p 1) := by
  ext v w
  --> v w : V  ⊢ sym (B + edge (p, q)) v w = (sym B + (Matrix.single p q 1 + Matrix.single q p 1)) v w
  simp only [sym, edge, Matrix.of_apply, Matrix.add_apply, Matrix.single_apply, Prod.mk.injEq,
    ofReal_add, apply_ite ofReal, ofReal_one, ofReal_zero, and_comm]
  --> ⊢ (↑(B v w) + if p = v ∧ q = w then 1 else 0) + (↑(B w v) + if p = w ∧ q = v then 1 else 0) = ↑(B v w) + ↑(B w v) + ((if p = v ∧ q = w then 1 else 0) + if p = w ∧ q = v then 1 else 0)
  ring

variable [Fintype V] {t : ℝ} {a : ℂ} {m : ℕ}

theorem sum_sym_mul (G : Fin m → V × V) (h : V → V → ℂ) :
    ∑ v, ∑ w, sym (∑ j, edge (G j)) v w * h v w = ∑ j, (h (G j).1 (G j).2 + h (G j).2 (G j).1) := by
  induction (univ : Finset (Fin m)) using Finset.induction_on with
  --> ⊢ ∑ v, ∑ w, sym (∑ j ∈ ∅, edge (G j)) v w * h v w = ∑ j ∈ ∅, (h (G j).1 (G j).2 + h (G j).2 (G j).1)
  | empty => simp [sym]
  | insert j s hj ih =>
    --> j : Fin m;  s : Finset (Fin m);  hj : j ∉ s
    --> ih : ∑ v, ∑ w, sym (∑ j ∈ s, edge (G j)) v w * h v w = ∑ j ∈ s, (h (G j).1 (G j).2 + h (G j).2 (G j).1)
    --> ⊢ ∑ v, ∑ w, sym (∑ j ∈ insert j s, edge (G j)) v w * h v w = ∑ j ∈ insert j s, …
    rw [sum_insert hj, sum_insert hj, add_comm, sym_add_edge, ← ih]
    --> ⊢ ∑ v, ∑ w, (sym (∑ x ∈ s, edge (G x)) + (Matrix.single (G j).1 (G j).2 1 + Matrix.single (G j).2 (G j).1 1)) v w * h v w = h (G j).1 (G j).2 + h (G j).2 (G j).1 + ∑ v, ∑ w, sym (∑ j ∈ s, edge (G j)) v w * h v w
    simp [add_mul, sum_add_distrib, Matrix.single_apply, ite_and, add_comm]

def emp (t : ℝ) (a : ℂ) (B : Matrix V V ℝ) : ℂ := 𝔼 v, mob a (res t B v v)

def emp2 (t : ℝ) (a : ℂ) (B C : Matrix V V ℝ) : ℂ := 𝔼 v, 𝔼 w, ker a (res t B v v) (res t C w w)

def flux2 (t : ℝ) (a : ℂ) (e : V × V) (C : Matrix V V ℝ) : ℂ := flux t a C e.1 e.2 + flux t a C e.2 e.1

theorem expect_norm_res_le (ht : 10 ≤ t) (B : Matrix V V ℝ) (p : V) :
    𝔼 q, ‖res t B p q‖ ≤ √(1 / Fintype.card V) := by
  have : Nonempty V := ⟨p⟩
  have h := expect_mul_sq_le_sq_mul_sq univ (fun q => ‖res t B p q‖) fun _ => 1
  --> h : (𝔼 i, ‖res t B p i‖ * 1) ^ 2 ≤ (𝔼 i, ‖res t B p i‖ ^ 2) * 𝔼 i, 1 ^ 2
  simp only [mul_one, one_pow, Fintype.expect_const] at h
  --> h : (𝔼 i, ‖res t B p i‖) ^ 2 ≤ 𝔼 i, ‖res t B p i‖ ^ 2
  refine Real.le_sqrt_of_sq_le (h.trans ?_)
  --> ⊢ 𝔼 i, ‖res t B p i‖ ^ 2 ≤ 1 / ↑(Fintype.card V)
  rw [Fintype.expect_eq_sum_div_card]
  --> ⊢ (∑ i, ‖res t B p i‖ ^ 2) / ↑(Fintype.card V) ≤ 1 / ↑(Fintype.card V)
  gcongr
  --> ⊢ ∑ i, ‖res t B p i‖ ^ 2 ≤ 1
  exact (res_ward B ht p).trans (by norm_num)

theorem expect_diag_diff (ht : 10 ≤ t) (B : Matrix V V ℝ) (e : V × V) :
    𝔼 v, ‖res t (B + edge e) v v - res t B v v‖ ≤ 1 / Fintype.card V := by
  rw [Fintype.expect_eq_sum_div_card]
  --> ⊢ (∑ i, ‖res t (B + edge e) i i - res t B i i‖) / ↑(Fintype.card V) ≤ 1 / ↑(Fintype.card V)
  gcongr
  --> ⊢ ∑ i, ‖res t (B + edge e) i i - res t B i i‖ ≤ 1
  exact res_diag_diff ht (sym_add_edge B e.1 e.2)

theorem emp_diff (ht : 10 ≤ t) (ha : Dom a) (B : Matrix V V ℝ) (e : V × V) :
    ‖emp t a (B + edge e) - emp t a B‖ ≤ 2 * (1 / Fintype.card V) := by
  refine (norm_expect_sub_le fun v => mob_lip ha (sm_res _ ht v) (sm_res _ ht v)).trans ?_
  --> ⊢ 𝔼 a, 2 * ‖res t (B + edge e) a a - res t B a a‖ ≤ 2 * (1 / ↑(Fintype.card V))
  rw [← mul_expect]
  --> ⊢ 2 * 𝔼 i, ‖res t (B + edge e) i i - res t B i i‖ ≤ 2 * (1 / ↑(Fintype.card V))
  linarith [expect_diag_diff ht B e]

theorem emp2_mixed (ht : 10 ≤ t) (ha : Dom a) (B C : Matrix V V ℝ) (e f : V × V) :
    ‖emp2 t a (B + edge e) (C + edge f) - emp2 t a (B + edge e) C -
      (emp2 t a B (C + edge f) - emp2 t a B C)‖ ≤ 4 * (1 / Fintype.card V * (1 / Fintype.card V)) := by
  have h := norm_expect_sub_le fun v => norm_expect_sub_le fun w =>
    ker_mixed ha (sm_res B ht v) (sm_res (B + edge e) ht v) (sm_res C ht w) (sm_res (C + edge f) ht w)
  --> h : ‖𝔼 a_1, 𝔼 a_2, (ker a (res t (B + edge e) a_1 a_1) (res t (C + edge f) a_2 a_2) - ker a (res t (B + edge e) a_1 a_1) (res t C a_2 a_2)) - 𝔼 a_1, 𝔼 a_2, (ker a (res t B a_1 a_1) (res t (C + edge f) a_2 a_2) - ker a (res t B a_1 a_1) (res t C a_2 a_2))‖ ≤ 𝔼 a, 𝔼 a_1, 4 * (‖res t (B + edge e) a a - res t B a a‖ * ‖res t (C + edge f) a_1 a_1 - res t C a_1 a_1‖)
  simp only [expect_sub_distrib, ← mul_expect, ← expect_mul] at h
  --> h : ‖𝔼 i, 𝔼 i_1, ker a (res t (B + edge e) i i) (res t (C + edge f) i_1 i_1) - 𝔼 i, 𝔼 i_1, ker a (res t (B + edge e) i i) (res t C i_1 i_1) - (𝔼 i, 𝔼 i_1, ker a (res t B i i) (res t (C + edge f) i_1 i_1) - 𝔼 i, 𝔼 i_1, ker a (res t B i i) (res t C i_1 i_1))‖ ≤ 4 * ((𝔼 i, ‖res t (B + edge e) i i - res t B i i‖) * 𝔼 i, ‖res t (C + edge f) i i - res t C i i‖)
  refine h.trans ?_
  --> ⊢ 4 * ((𝔼 i, ‖res t (B + edge e) i i - res t B i i‖) * 𝔼 i, ‖res t (C + edge f) i i - res t C i i‖) ≤ …
  gcongr 4 * ?_
  --> ⊢ … * … ≤ 1 / ↑(Fintype.card V) * (1 / ↑(Fintype.card V))
  exact mul_le_mul (expect_diag_diff ht B e) (expect_diag_diff ht C f)
    (expect_nonneg fun _ _ => norm_nonneg _) (by positivity)

variable [Nonempty V]

theorem row_sum (ht : 10 ≤ t) (ha : Dom a) (G : Fin m → V × V) :
    1 - (a + t) * emp t a (∑ j, edge (G j)) =
      (∑ i, flux2 t a (G i) (∑ j, edge (G j))) / Fintype.card V := by
  unfold flux2
  --> ⊢ … = (∑ i, (flux t a (∑ j, edge (G j)) (G i).1 (G i).2 + flux t a (∑ j, edge (G j)) (G i).2 (G i).1)) / ↑(Fintype.card V)
  rw [← sum_sym_mul G (flux t a _), ← Fintype.expect_eq_sum_div_card, emp, mul_expect,
    ← Fintype.expect_const (ι := V) (1 : ℂ), ← expect_sub_distrib]
  --> ⊢ 𝔼 i, (1 - (a + ↑t) * mob a (res t (∑ j, edge (G j)) i i)) = 𝔼 i, ∑ w, sym (∑ j, edge (G j)) i w * flux t a (∑ j, edge (G j)) i w
  refine expect_congr rfl fun v _ => ?_
  --> v : V;  x✝ : v ∈ univ
  --> ⊢ 1 - (a + ↑t) * mob a (res t (∑ j, edge (G j)) v v) = ∑ w, sym (∑ j, edge (G j)) v w * flux t a (∑ j, edge (G j)) v w
  generalize ∑ j, edge (G j) = C
  --> C : Matrix V V ℝ  ⊢ 1 - (a + ↑t) * mob a (res t C v v) = ∑ w, sym C v w * flux t a C v w
  simp only [flux, mob, ← mul_div_assoc]
  --> ⊢ 1 - (a + ↑t) * res t C v v / (1 + a * res t C v v) = ∑ w, sym C v w * (I * res t C w v) / (1 + a * res t C v v)
  rw [← sum_div, ← res_row C ht, one_sub_div (den_ne ha (sm_res C ht v))]
  --> ⊢ (1 + a * res t C v v - (a + ↑t) * res t C v v) / (1 + a * res t C v v) = (1 - ↑t * res t C v v) / (1 + a * res t C v v)
  ring

theorem expect_flux2 (ht : 10 ≤ t) (ha : Dom a) (B : Matrix V V ℝ) :
    ‖𝔼 e, flux2 t a e (B + edge e) - 2 * emp2 t a B B‖ ≤ 4 * √(1 / Fintype.card V) := by
  have key (C : V → V → Matrix V V ℝ)
      (h : ∀ p q, sym (C p q) = sym B + (Matrix.single p q 1 + Matrix.single q p 1)) :
      ‖𝔼 p, 𝔼 q, flux t a (C p q) p q - emp2 t a B B‖ ≤ 2 * √(1 / Fintype.card V) := by
    refine norm_expect_sub_le' fun p => (norm_expect_sub_le fun q => flux_est ht ha (h p q)).trans ?_
    --> p : V  ⊢ 𝔼 a, 2 * ‖res t B p a‖ ≤ 2 * √(1 / ↑(Fintype.card V))
    rw [← mul_expect]
    --> ⊢ 2 * 𝔼 i, ‖res t B p i‖ ≤ 2 * √(1 / ↑(Fintype.card V))
    linarith [expect_norm_res_le ht B p]
  have h1 := key _ (sym_add_edge B)
  --> h1 : ‖𝔼 p, 𝔼 q, flux t a (B + edge (p, q)) p q - emp2 t a B B‖ ≤ 2 * √(1 / ↑(Fintype.card V))
  have h2 := key (fun p q => B + edge (q, p)) fun p q => by rw [sym_add_edge]; /-> p q : V  ⊢ sym B + (Matrix.single q p 1 + Matrix.single p q 1) = sym B + (Matrix.single p q 1 + Matrix.single q p 1) -/ abel
  --> h2 : ‖𝔼 p, 𝔼 q, flux t a (B + edge (q, p)) p q - emp2 t a B B‖ ≤ 2 * √(1 / ↑(Fintype.card V))
  rw [expect_comm] at h2
  --> h2 : ‖𝔼 j, 𝔼 i, flux t a (B + edge (j, i)) i j - emp2 t a B B‖ ≤ 2 * √(1 / ↑(Fintype.card V))
  simp only [expect_pair, flux2, expect_add_distrib]
  --> ⊢ ‖𝔼 i, 𝔼 i_1, flux t a (B + edge (i, i_1)) i i_1 + 𝔼 i, 𝔼 i_1, flux t a (B + edge (i, i_1)) i_1 i - 2 * emp2 t a B B‖ ≤ 4 * √(1 / ↑(Fintype.card V))
  rw [two_mul, add_sub_add_comm]
  --> ⊢ ‖… - emp2 t a B B + (… - emp2 t a B B)‖ ≤ 4 * √(1 / ↑(Fintype.card V))
  linarith [norm_add_le_of_le h1 h2]

/-- The error in the Stein equation, as a function of the inverse number of vertices. -/
def steinErr (x : ℝ) : ℝ := 2 * x + (6 * √x + 36 * x) / 10

theorem graph_stein (ht : 10 ≤ t) (ha : Dom a) (hm : 2 * (m + 1) = 3 * Fintype.card V) :
    ‖𝔼 G : Fin m → V × V, emp t a (∑ j, edge (G j)) -
      (1 - 3 * 𝔼 G : Fin m → V × V, 𝔼 H : Fin m → V × V,
        emp2 t a (∑ j, edge (G j)) (∑ j, edge (H j))) / (a + t)‖ ≤ steinErr (1 / Fintype.card V) := by
  have h1 : 1 - (a + t) * 𝔼 G : Fin (m + 1) → V × V, emp t a (∑ j, edge (G j)) =
      3 / 2 * 𝔼 G : Fin m → V × V, 𝔼 e, flux2 t a e (∑ j, edge (G j) + edge e) := by
    have h := expect_congr (s := univ) rfl fun (G : Fin (m + 1) → V × V) _ => row_sum ht ha G
    --> h : 𝔼 i, (1 - (a + ↑t) * emp t a (∑ j, edge (i j))) = 𝔼 i, (∑ i_1, flux2 t a (i i_1) (∑ j, edge (i j))) / ↑(Fintype.card V)
    rw [expect_sub_distrib, Fintype.expect_const, ← mul_expect, ← expect_div, expect_sum_comm] at h
    --> h : 1 - (a + ↑t) * 𝔼 i, emp t a (∑ j, edge (i j)) = (∑ j, 𝔼 i, flux2 t a (i j) (∑ j, edge (i j))) / ↑(Fintype.card V)
    simp only [expect_remove edge _ (flux2 t a), sum_const, card_fin, nsmul_eq_mul] at h
    --> h : … = (↑(m + 1) * 𝔼 G, 𝔼 a_1, flux2 t a a_1 (∑ j, edge (G j) + edge a_1)) / ↑(Fintype.card V)
    rw [h, mul_div_right_comm]
    --> ⊢ ↑(m + 1) / ↑(Fintype.card V) * 𝔼 G, 𝔼 a_1, flux2 t a a_1 (∑ j, edge (G j) + edge a_1) = …
    congr 1
    --> ⊢ ↑(m + 1) / ↑(Fintype.card V) = 3 / 2
    rw [div_eq_div_iff (by simp) two_ne_zero, mul_comm]
    --> ⊢ 2 * ↑(m + 1) = 3 * ↑(Fintype.card V)
    exact_mod_cast hm
  rw [expect_succ edge m (emp t a)] at h1
  --> h1 : 1 - (a + ↑t) * 𝔼 G, 𝔼 a_1, emp t a (∑ j, edge (G j) + edge a_1) = …
  have h2 := norm_expect_sub_le' fun G : Fin m → V × V => expect_flux2 ht ha (∑ j, edge (G j))
  --> h2 : ‖𝔼 a_1, 𝔼 e, flux2 t a e (∑ j, edge (a_1 j) + edge e) - 𝔼 a_1, 2 * emp2 t a (∑ j, edge (a_1 j)) (∑ j, edge (a_1 j))‖ ≤ 4 * √(1 / ↑(Fintype.card V))
  rw [← mul_expect] at h2
  --> h2 : ‖… - 2 * 𝔼 i, emp2 t a (∑ j, edge (i j)) (∑ j, edge (i j))‖ ≤ 4 * √(1 / ↑(Fintype.card V))
  have h3 := decouple (edge (V := V)) m (emp2 t a) (emp2_mixed ht ha)
  --> h3 : ‖𝔼 G, emp2 t a (∑ j, edge (G j)) (∑ j, edge (G j)) - 𝔼 G, 𝔼 H, emp2 t a (∑ j, edge (G j)) (∑ j, edge (H j))‖ ≤ ↑m * (4 * (1 / ↑(Fintype.card V) * (1 / ↑(Fintype.card V))) + 4 * (1 / ↑(Fintype.card V) * (1 / ↑(Fintype.card V))))
  have h4 := norm_expect_sub_le' fun G : Fin m → V × V =>
    norm_expect_sub_const_le (emp_diff ht ha (∑ j, edge (G j)))
  --> h4 : ‖𝔼 a_1, 𝔼 a_2, emp t a (∑ j, edge (a_1 j) + edge a_2) - 𝔼 a_1, emp t a (∑ j, edge (a_1 j))‖ ≤ 2 * (1 / ↑(Fintype.card V))
  rw [norm_sub_rev] at h4
  --> h4 : ‖𝔼 a_1, emp t a (∑ j, edge (a_1 j)) - …‖ ≤ 2 * (1 / ↑(Fintype.card V))
  refine (norm_sub_le_norm_sub_add_norm_sub _ _ _).trans (add_le_add h4 ?_)
  --> ⊢ ‖𝔼 a_1, 𝔼 a_2, emp t a (∑ j, edge (a_1 j) + edge a_2) - …‖ ≤ (6 * √(1 / ↑(Fintype.card V)) + 36 * (1 / ↑(Fintype.card V))) / 10
  rw [norm_sub_rev, div_sub' (shift_ne ht ha), norm_div]
  --> ⊢ ‖1 - … - (a + ↑t) * 𝔼 a_1, 𝔼 a_2, emp t a (∑ j, edge (a_1 j) + edge a_2)‖ / ‖a + ↑t‖ ≤ …
  refine div_le_div₀ (by positivity) ?_ (by norm_num) (shift_ge ht ha)
  --> ⊢ … ≤ 6 * √(1 / ↑(Fintype.card V)) + 36 * (1 / ↑(Fintype.card V))
  have h5 := norm_add_le_of_le (norm_mul_le_of_le (by simp : ‖(3 / 2 : ℂ)‖ ≤ 3 / 2) h2)
    (norm_mul_le_of_le (by simp : ‖(3 : ℂ)‖ ≤ 3) h3)
  --> h5 : ‖3 / 2 * (𝔼 a_1, 𝔼 e, flux2 t a e (∑ j, edge (a_1 j) + edge e) - 2 * 𝔼 i, emp2 t a (∑ j, edge (i j)) (∑ j, edge (i j))) + 3 * (𝔼 G, emp2 t a (∑ j, edge (G j)) (∑ j, edge (G j)) - 𝔼 G, 𝔼 H, emp2 t a (∑ j, edge (G j)) (∑ j, edge (H j)))‖ ≤ 3 / 2 * (4 * √(1 / ↑(Fintype.card V))) + 3 * (↑m * (4 * (1 / ↑(Fintype.card V) * (1 / ↑(Fintype.card V))) + 4 * (1 / ↑(Fintype.card V) * (1 / ↑(Fintype.card V)))))
  have h6 : (m : ℝ) * (1 / Fintype.card V) ≤ 3 / 2 := by
    rw [mul_one_div, div_le_div_iff₀ (by positivity) two_pos]
    --> ⊢ ↑m * 2 ≤ 3 * ↑(Fintype.card V)
    norm_cast
    --> ⊢ m * 2 ≤ 3 * Fintype.card V
    omega
  refine le_trans (le_of_eq (congrArg _ ?_)) (h5.trans ?_)
  --> ⊢ … = 3 / 2 * (𝔼 a_1, 𝔼 e, flux2 t a e (∑ j, edge (a_1 j) + edge e) - 2 * 𝔼 i, emp2 t a (∑ j, edge (i j)) (∑ j, edge (i j))) + 3 * (𝔼 G, emp2 t a (∑ j, edge (G j)) (∑ j, edge (G j)) - 𝔼 G, 𝔼 H, emp2 t a (∑ j, edge (G j)) (∑ j, edge (H j)))
  · linear_combination h1
  --> ⊢ 3 / 2 * (4 * √(1 / ↑(Fintype.card V))) + 3 * (↑m * (4 * (1 / ↑(Fintype.card V) * (1 / ↑(Fintype.card V))) + 4 * (1 / ↑(Fintype.card V) * (1 / ↑(Fintype.card V))))) ≤ …
  · linarith [mul_le_mul_of_nonneg_right h6 (by positivity : (0 : ℝ) ≤ 1 / Fintype.card V)]

theorem entry_moments (v w : V) (m : ℕ) :
    𝔼 G : Fin m → V × V, (∑ j, edge (G j)) v w = m * (1 / Fintype.card (V × V)) ∧
      𝔼 G : Fin m → V × V, (∑ j, edge (G j)) v w ^ 2 ≤
        m * (1 / Fintype.card (V × V)) + (m * (1 / Fintype.card (V × V))) ^ 2 := by
  induction m with
  --> ⊢ 𝔼 G, (∑ j, edge (G j)) v w = ↑0 * (1 / ↑(Fintype.card (V × V))) ∧ 𝔼 G, (∑ j, edge (G j)) v w ^ 2 ≤ ↑0 * (1 / ↑(Fintype.card (V × V))) + (↑0 * (1 / ↑(Fintype.card (V × V)))) ^ 2
  | zero => simp
  | succ m ih =>
    --> ih : 𝔼 G, (∑ j, edge (G j)) v w = ↑m * (1 / ↑(Fintype.card (V × V))) ∧ 𝔼 G, (∑ j, edge (G j)) v w ^ 2 ≤ ↑m * (1 / ↑(Fintype.card (V × V))) + (↑m * (1 / ↑(Fintype.card (V × V)))) ^ 2
    --> ⊢ 𝔼 G, (∑ j, edge (G j)) v w = ↑(m + 1) * (1 / ↑(Fintype.card (V × V))) ∧ 𝔼 G, (∑ j, edge (G j)) v w ^ 2 ≤ ↑(m + 1) * (1 / ↑(Fintype.card (V × V))) + (↑(m + 1) * (1 / ↑(Fintype.card (V × V)))) ^ 2
    have e1 : 𝔼 e, edge e v w = 1 / Fintype.card (V × V) := by
      simp only [Fintype.expect_eq_sum_div_card, edge, Matrix.of_apply, Fintype.sum_ite_eq']
    have e2 (e) : edge e v w ^ 2 = edge e v w := by simp [edge]
    rw [expect_succ edge m fun B => B v w, expect_succ edge m fun B => B v w ^ 2]
    --> ⊢ 𝔼 G, 𝔼 a, (∑ j, edge (G j) + edge a) v w = … ∧ 𝔼 G, 𝔼 a, (∑ j, edge (G j) + edge a) v w ^ 2 ≤ …
    simp only [Matrix.add_apply, add_sq, expect_add_distrib, Fintype.expect_const, ← mul_expect,
      ← expect_mul, e1, e2, ih.1, Nat.cast_succ]
    --> ⊢ ↑m * (1 / ↑(Fintype.card (V × V))) + 1 / ↑(Fintype.card (V × V)) = (↑m + 1) * (1 / ↑(Fintype.card (V × V))) ∧ 𝔼 i, (∑ j, edge (i j)) v w ^ 2 + 2 * (↑m * (1 / ↑(Fintype.card (V × V)))) * (1 / ↑(Fintype.card (V × V))) + 1 / ↑(Fintype.card (V × V)) ≤ (↑m + 1) * (1 / ↑(Fintype.card (V × V))) + ((↑m + 1) * (1 / ↑(Fintype.card (V × V)))) ^ 2
    exact ⟨by ring, by linarith [ih.2, sq_nonneg (1 / Fintype.card (V × V) : ℝ)]⟩

theorem expect_sum_lam_sq (m : ℕ) :
    𝔼 G : Fin m → V × V, ∑ k, lam (∑ j, edge (G j)) k ^ 2 ≤ 4 * (m + (m / Fintype.card V) ^ 2) := by
  simp only [sum_lam_sq, expect_sum_comm]
  --> ⊢ ∑ x, ∑ j, 𝔼 i, ((∑ j, edge (i j)) x j + (∑ j, edge (i j)) j x) ^ 2 ≤ 4 * (↑m + (↑m / ↑(Fintype.card V)) ^ 2)
  calc _ ≤ ∑ v : V, ∑ w : V,
        4 * (m * (1 / Fintype.card (V × V)) + (m * (1 / Fintype.card (V × V))) ^ 2 : ℝ) := by
        gcongr with v _ w
        --> v : V;  a✝¹ : v ∈ univ;  w : V;  a✝ : w ∈ univ
        --> ⊢ 𝔼 i, ((∑ j, edge (i j)) v w + (∑ j, edge (i j)) w v) ^ 2 ≤ …
        refine (expect_le_expect fun G _ => add_sq_le).trans ?_
        --> ⊢ 𝔼 i, 2 * ((∑ j, edge (i j)) v w ^ 2 + (∑ j, edge (i j)) w v ^ 2) ≤ …
        rw [← mul_expect, expect_add_distrib]
        --> ⊢ 2 * (𝔼 i, (∑ j, edge (i j)) v w ^ 2 + 𝔼 i, (∑ j, edge (i j)) w v ^ 2) ≤ …
        linarith [(entry_moments v w m).2, (entry_moments w v m).2]
    _ = _ := by
        simp only [sum_const, card_univ, nsmul_eq_mul, Fintype.card_prod, Nat.cast_mul]
        --> ⊢ ↑(Fintype.card V) * (↑(Fintype.card V) * (4 * (↑m * (1 / (↑(Fintype.card V) * ↑(Fintype.card V))) + (↑m * (1 / (↑(Fintype.card V) * ↑(Fintype.card V)))) ^ 2))) = …
        field_simp

end

end ER.Graph

end

section -- ER.Tree.Law


/-! The branching property of the Galton-Watson law. -/

namespace ER.Tree

open MeasureTheory ProbabilityTheory Set Filter Topology

theorem meas_deg : Measurable deg := measurable_pi_apply _

theorem meas_child (i : ℕ) : Measurable (child · i) := by unfold child; /-> ⊢ Measurable fun x l => x (i :: l) -/ fun_prop

theorem meas_children : Measurable child := measurable_pi_lambda _ meas_child

theorem indep_deg_child : IndepFun deg child P := by
  have h : iIndepFun (fun (l : List ℕ) (ω : Ω) => ω l) P :=
    iIndepFun_infinitePi (X := fun _ n => n) fun _ => measurable_id
  have h2 := indep_iSup_of_disjoint (fun l => (measurable_pi_apply l).comap_le) h.iIndep
    (disjoint_compl_right (a := ({[]} : Set (List ℕ))))
  --> h2 : Indep (⨆ i ∈ {[]}, MeasurableSpace.comap (fun f => f i) Nat.instMeasurableSpace) (⨆ i ∈ {[]}ᶜ, MeasurableSpace.comap (fun f => f i) Nat.instMeasurableSpace) P
  refine indep_of_indep_of_le_right (indep_of_indep_of_le_left h2 ?_) (Measurable.comap_le ?_)
  --> ⊢ MeasurableSpace.comap deg Nat.instMeasurableSpace ≤ ⨆ i ∈ {[]}, MeasurableSpace.comap (fun f => f i) Nat.instMeasurableSpace
  · exact le_iSup₂_of_le [] rfl le_rfl
  --> ⊢ Measurable child
  · refine @measurable_pi_lambda _ _ _ (_) _ _ fun i => @measurable_pi_lambda _ _ _ (_) _ _ fun l => ?_
    --> i : ℕ;  l : List ℕ  ⊢ Measurable fun c => child c i l
    exact Measurable.of_comap_le (le_iSup₂_of_le (i :: l) (by simp) le_rfl)

theorem map_children : P.map child = Measure.infinitePi fun _ : ℕ => P := by
  have h := … (left out)
    (f := … (left out)
  --> h : Measure.map (fun ω i => ω (i.1 :: i.2)) (Measure.infinitePi fun x => Po(3)) = Measure.infinitePi fun i => Po(3)
  unfold P
  --> ⊢ Measure.map child (Measure.infinitePi fun x => Po(3)) = Measure.infinitePi fun x => Measure.infinitePi fun x => Po(3)
  … (left out)
  --> ⊢ … = Measure.map (⇑(MeasurableEquiv.curry ℕ (List ℕ) ℕ) ∘ fun ω i => ω (i.1 :: i.2)) (Measure.infinitePi fun x => Po(3))
  rfl

theorem split : MeasurePreserving (fun ω => (deg ω, child ω)) P
    ((poissonMeasure 3).prod (Measure.infinitePi fun _ : ℕ => P)) := by
  refine ⟨meas_deg.prodMk meas_children, ?_⟩
  --> ⊢ Measure.map (fun ω => (deg ω, child ω)) P = Po(3).prod (Measure.infinitePi fun x => P)
  rw [indep_deg_child.map_prod_eq_prod_map_map meas_deg.aemeasurable meas_children.aemeasurable,
    map_children]
  --> ⊢ (Measure.map deg P).prod (Measure.infinitePi fun x => P) = Po(3).prod (Measure.infinitePi fun x => P)
  congr 1
  --> ⊢ Measure.map deg P = Po(3)
  exact Measure.infinitePi_map_eval _ _

theorem meas_deg_child {β : Type*} [MeasurableSpace β] {Φ : ℕ → (ℕ → Ω) → β}
    (hm : ∀ n, Measurable (Φ n)) : Measurable fun ω => Φ (deg ω) (child ω) :=
  (measurable_from_prod_countable_right (f := fun p : ℕ × (ℕ → Ω) => Φ p.1 p.2) hm).comp
    split.measurable

theorem meas_sum {φ : Ω → ℝ} (hm : Measurable φ) :
    Measurable fun ω => ∑ i ∈ Finset.range (deg ω), φ (child ω i) :=
  meas_deg_child (Φ := fun n x => ∑ i ∈ Finset.range n, φ (x i)) fun _ => by fun_prop

theorem integral_deg_child {Φ : ℕ → (ℕ → Ω) → ℝ} (hm : ∀ n, Measurable (Φ n))
    (hi : ∀ n, Integrable (Φ n) (Measure.infinitePi fun _ : ℕ => P))
    (hs : Integrable (fun n => ∫ x, ‖Φ n x‖ ∂Measure.infinitePi fun _ : ℕ => P) (poissonMeasure 3)) :
    Integrable (fun ω => Φ (deg ω) (child ω)) P ∧ ∫ ω, Φ (deg ω) (child ω) ∂P =
      ∫ n, ∫ x, Φ n x ∂(Measure.infinitePi fun _ : ℕ => P) ∂poissonMeasure 3 := by
  have m := measurable_from_prod_countable_right (f := fun p : ℕ × (ℕ → Ω) => Φ p.1 p.2) hm
  --> m : Measurable fun p => Φ p.1 p.2
  have h := (integrable_prod_iff m.aestronglyMeasurable).2 ⟨.of_forall hi, hs⟩
  --> h : Integrable (fun p => Φ p.1 p.2) (Po(3).prod (Measure.infinitePi fun x => P))
  refine ⟨split.integrable_comp_of_integrable h, ?_⟩
  --> ⊢ ∫ (ω : Ω), Φ (deg ω) (child ω) ∂P = ∫ (n : ℕ), ∫ (x : ℕ → Ω), Φ n x ∂Measure.infinitePi fun x => P ∂Po(3)
  rw [← integral_prod _ h, ← split.map_eq,
    integral_map split.measurable.aemeasurable m.aestronglyMeasurable]

theorem poisson_pow (z : ℝ) : Integrable (fun n => z ^ n) (poissonMeasure 3) ∧
    ∫ n, z ^ n ∂poissonMeasure 3 = Real.exp (3 * (z - 1)) := by
  have h (z : ℝ) : HasSum (fun n : ℕ => Real.exp (-3) * 3 ^ n / n.factorial * z ^ n)
      (Real.exp (3 * (z - 1))) := by
    have h := (NormedSpace.expSeries_div_hasSum_exp (3 * z)).mul_left (Real.exp (-3))
    --> h : HasSum (fun i => Real.exp (-3) * ((3 * z) ^ i / ↑i.factorial)) (Real.exp (-3) * NormedSpace.exp (3 * z))
    rw [← Real.exp_eq_exp_ℝ, ← Real.exp_add, show -3 + 3 * z = 3 * (z - 1) by ring] at h
    --> h : HasSum (fun i => Real.exp (-3) * ((3 * z) ^ i / ↑i.factorial)) (Real.exp (3 * (z - 1)))
    exact h.congr_fun fun n => by ring
  rw [integrable_poissonMeasure_iff, integral_poissonMeasure]
  --> ⊢ (Summable fun n => Real.exp (-↑3) * ↑3 ^ n / ↑n.factorial * ‖z ^ n‖) ∧ ∑' (n : ℕ), (Real.exp (-↑3) * ↑3 ^ n / ↑n.factorial) • z ^ n = Real.exp (3 * (z - 1))
  exact ⟨by simpa using (h |z|).summable, (h z).tsum_eq⟩

theorem poisson_mean : Integrable (fun n : ℕ => (n : ℝ)) (poissonMeasure 3) ∧
    ∫ n : ℕ, (n : ℝ) ∂poissonMeasure 3 = 3 := by
  have h : HasSum (fun n : ℕ => Real.exp (-3) * 3 ^ n / n.factorial * n) 3 := by
    have h := (hasSum_one_poissonMeasure 3).mul_left 3
    --> h : HasSum (fun i => 3 * (Real.exp (-↑3) * ↑3 ^ i / ↑i.factorial)) (3 * 1)
    rw [← hasSum_nat_add_iff' 1]
    --> ⊢ HasSum (fun n => Real.exp (-3) * 3 ^ (n + 1) / ↑(n + 1).factorial * ↑(n + 1)) (3 - ∑ i ∈ Finset.range 1, Real.exp (-3) * 3 ^ i / ↑i.factorial * ↑i)
    simp only [Finset.sum_range_one, Nat.cast_zero, mul_zero, sub_zero, mul_one] at h ⊢
    --> h : HasSum (fun i => 3 * (Real.exp (-↑3) * ↑3 ^ i / ↑i.factorial)) 3
    --> ⊢ HasSum (fun n => Real.exp (-3) * 3 ^ (n + 1) / ↑(n + 1).factorial * ↑(n + 1)) 3
    refine h.congr_fun fun n => ?_
    --> n : ℕ
    --> ⊢ Real.exp (-3) * 3 ^ (n + 1) / ↑(n + 1).factorial * ↑(n + 1) = 3 * (Real.exp (-↑3) * ↑3 ^ n / ↑n.factorial)
    push_cast [Nat.factorial_succ]
    --> ⊢ Real.exp (-3) * 3 ^ (n + 1) / ((↑n + 1) * ↑n.factorial) * (↑n + 1) = 3 * (Real.exp (-3) * 3 ^ n / ↑n.factorial)
    field_simp
    --> ⊢ 3 ^ (n + 1) = 3 * 3 ^ n
    ring
  rw [integrable_poissonMeasure_iff, integral_poissonMeasure]
  --> ⊢ (Summable fun n => Real.exp (-↑3) * ↑3 ^ n / ↑n.factorial * ‖↑n‖) ∧ ∑' (n : ℕ), (Real.exp (-↑3) * ↑3 ^ n / ↑n.factorial) • ↑n = 3
  exact ⟨by simpa using h.summable, h.tsum_eq⟩

theorem iid_prod {φ : Ω → ℝ} (hi : Integrable φ P) (n : ℕ) :
    Integrable (fun x => ∏ i ∈ Finset.range n, φ (x i)) (Measure.infinitePi fun _ : ℕ => P) ∧
      ∫ x, ∏ i ∈ Finset.range n, φ (x i) ∂(Measure.infinitePi fun _ : ℕ => P) = (∫ ω, φ ω ∂P) ^ n := by
  have h : Integrable (fun x => ∏ i : Finset.range n, φ (x i)) (Measure.pi fun _ => P) :=
    Integrable.fintype_prod (f := fun _ => φ) fun _ => hi
  --> h : Integrable (fun x => ∏ i, φ (x i)) (Measure.pi fun x => P)
  have p : MeasurePreserving (Finset.range n).restrict (Measure.infinitePi fun _ : ℕ => P)
      (Measure.pi fun _ => P) := ⟨by fun_prop, Measure.infinitePi_map_restrict _⟩
  --> p : MeasurePreserving (Finset.range n).restrict (Measure.infinitePi fun x => P) (Measure.pi fun x => P)
  simp_rw [← Finset.prod_coe_sort (Finset.range n)]
  --> ⊢ Integrable (fun x => ∏ i, φ (x ↑i)) (Measure.infinitePi fun x => P) ∧ (∫ (x : ℕ → Ω), ∏ i, φ (x ↑i) ∂Measure.infinitePi fun x => P) = (∫ (ω : Ω), φ ω ∂P) ^ n
  refine ⟨p.integrable_comp_of_integrable h,
    (integral_restrict_infinitePi (fun _ : ℕ => P) h.aestronglyMeasurable).trans ?_⟩
  --> ⊢ (∫ (y : ↥(Finset.range n) → Ω), ∏ i, φ (y i) ∂Measure.pi fun i => P) = (∫ (ω : Ω), φ ω ∂P) ^ n
  rw [integral_fintype_prod_eq_pow]
  --> ⊢ (∫ (x : Ω), φ x ∂P) ^ Fintype.card ↥(Finset.range n) = (∫ (ω : Ω), φ ω ∂P) ^ n
  simp

theorem prod_child {φ : Ω → ℝ} (hm : Measurable φ) (hi : Integrable φ P) :
    Integrable (fun ω => ∏ i ∈ Finset.range (deg ω), φ (child ω i)) P ∧
      ∫ ω, ∏ i ∈ Finset.range (deg ω), φ (child ω i) ∂P = Real.exp (3 * (∫ ω, φ ω ∂P - 1)) := by
  have h := integral_deg_child (Φ := fun n x => ∏ i ∈ Finset.range n, φ (x i)) (fun _ => by fun_prop)
    (fun n => (iid_prod hi n).1) (by simp_rw [norm_prod, (iid_prod hi.norm _).2, (poisson_pow _).1])
  --> h : Integrable (fun ω => ∏ i ∈ Finset.range (deg ω), φ (child ω i)) P ∧ ∫ (ω : Ω), ∏ i ∈ Finset.range (deg ω), φ (child ω i) ∂P = ∫ (n : ℕ), ∫ (x : ℕ → Ω), ∏ i ∈ Finset.range n, φ (x i) ∂Measure.infinitePi fun x => P ∂Po(3)
  simpa only [(iid_prod hi _).2, (poisson_pow _).2] using h

theorem iid_sum {φ : Ω → ℝ} (hm : Measurable φ) (hi : Integrable φ P) (n : ℕ) :
    Integrable (fun x => ∑ i ∈ Finset.range n, φ (x i)) (Measure.infinitePi fun _ : ℕ => P) ∧
      ∫ x, ∑ i ∈ Finset.range n, φ (x i) ∂(Measure.infinitePi fun _ : ℕ => P) = n * ∫ ω, φ ω ∂P := by
  have p := measurePreserving_eval_infinitePi fun _ : ℕ => P
  --> p : ∀ (i : ℕ), MeasurePreserving (Function.eval i) (Measure.infinitePi fun x => P) P
  have h (i : ℕ) : Integrable (fun x => φ (x i)) (Measure.infinitePi fun _ : ℕ => P) :=
    (p i).integrable_comp_of_integrable hi
  --> h : ∀ (i : ℕ), Integrable (fun x => φ (x i)) (Measure.infinitePi fun x => P)
  have e (i : ℕ) : ∫ x, φ (x i) ∂(Measure.infinitePi fun _ : ℕ => P) = ∫ ω, φ ω ∂P := by
    conv_rhs => rw [← (p i).map_eq]
    --> ⊢ … = ∫ (ω : Ω), φ ω ∂Measure.map (Function.eval i) (Measure.infinitePi fun x => P)
    rw [integral_map (p i).measurable.aemeasurable hm.aestronglyMeasurable]
  --> e : ∀ (i : ℕ), (∫ (x : ℕ → Ω), φ (x i) ∂Measure.infinitePi fun x => P) = ∫ (ω : Ω), φ ω ∂P
  refine ⟨integrable_finsetSum _ fun i _ => h i, ?_⟩
  --> ⊢ (∫ (x : ℕ → Ω), ∑ i ∈ Finset.range n, φ (x i) ∂Measure.infinitePi fun x => P) = ↑n * ∫ (ω : Ω), φ ω ∂P
  simp [integral_finsetSum _ fun i _ => h i, e]

theorem sum_child {φ : Ω → ℝ} (hm : Measurable φ) (hi : Integrable φ P) {c : ℕ → ℝ}
    (hc : ∀ n, ‖c n‖ ≤ 1) :
    Integrable (fun ω => c (deg ω) * ∑ i ∈ Finset.range (deg ω), φ (child ω i)) P ∧
      ∫ ω, c (deg ω) * ∑ i ∈ Finset.range (deg ω), φ (child ω i) ∂P =
        (∫ n, c n * n ∂poissonMeasure 3) * ∫ ω, φ ω ∂P := by
  have h := integral_deg_child (Φ := fun n x => c n * ∑ i ∈ Finset.range n, φ (x i))
    (fun _ => by fun_prop) (fun n => (iid_sum hm hi n).1.const_mul _)
    ((poisson_mean.1.mul_const (∫ ω, ‖φ ω‖ ∂P)).mono' .of_discrete (.of_forall fun n => ?_))
  --> h : Integrable (fun ω => c (deg ω) * ∑ i ∈ Finset.range (deg ω), φ (child ω i)) P ∧ ∫ (ω : Ω), c (deg ω) * ∑ i ∈ Finset.range (deg ω), φ (child ω i) ∂P = ∫ (n : ℕ), ∫ (x : ℕ → Ω), c n * ∑ i ∈ Finset.range n, φ (x i) ∂Measure.infinitePi fun x => P ∂Po(3)
  · simpa only [integral_const_mul, (iid_sum hm hi _).2, ← mul_assoc, integral_mul_const] using h
  --> n : ℕ
  --> ⊢ ‖∫ (x : ℕ → Ω), ‖c n * ∑ i ∈ Finset.range n, φ (x i)‖ ∂Measure.infinitePi fun x => P‖ ≤ ↑n * ∫ (ω : Ω), ‖φ ω‖ ∂P
  · rw [← (iid_sum hm.norm hi.norm n).2]
    --> ⊢ … ≤ ∫ (x : ℕ → Ω), ∑ i ∈ Finset.range n, ‖φ (x i)‖ ∂Measure.infinitePi fun x => P
    refine norm_integral_le_of_norm_le (iid_sum hm.norm hi.norm n).1 (.of_forall fun x => ?_)
    --> x : ℕ → Ω  ⊢ ‖‖c n * ∑ i ∈ Finset.range n, φ (x i)‖‖ ≤ ∑ i ∈ Finset.range n, ‖φ (x i)‖
    rw [norm_norm, norm_mul]
    --> ⊢ ‖c n‖ * ‖∑ i ∈ Finset.range n, φ (x i)‖ ≤ ∑ i ∈ Finset.range n, ‖φ (x i)‖
    exact (mul_le_of_le_one_left (norm_nonneg _) (hc n)).trans (norm_sum_le _ _)

end ER.Tree

end

section -- ER.Tree.Rec


/-! The even and odd truncations of the cavity recursion converge, and their limits agree a.e. -/

namespace ER.Tree

open MeasureTheory ProbabilityTheory Set Filter Topology

/-- One step of the cavity recursion. -/
noncomputable def step (t : ℝ) (y : Ω → ℝ) (ω : Ω) : ℝ :=
  (t + ∑ i ∈ Finset.range (deg ω), y (child ω i))⁻¹

variable {t : ℝ} {y z : Ω → ℝ}

theorem meas_step (hm : Measurable y) : Measurable (step t y) := ((meas_sum hm).const_add t).inv

theorem sum_nonneg (hy : ∀ ω, 0 ≤ y ω) (ω : Ω) : 0 ≤ ∑ i ∈ Finset.range (deg ω), y (child ω i) :=
  Finset.sum_nonneg fun _ _ => hy _

theorem sum_le (hy : ∀ ω, y ω ≤ t⁻¹) (ω : Ω) :
    ∑ i ∈ Finset.range (deg ω), y (child ω i) ≤ deg ω / t :=
  (Finset.sum_le_sum fun _ _ => hy _).trans_eq (by simp [div_eq_mul_inv])

theorem step_pos (ht : 0 < t) (hy : ∀ ω, 0 ≤ y ω) (ω : Ω) : 0 < step t y ω :=
  inv_pos.2 (add_pos_of_pos_of_nonneg ht (sum_nonneg hy ω))

theorem step_le (ht : 0 < t) (hy : ∀ ω, 0 ≤ y ω) (ω : Ω) : step t y ω ≤ t⁻¹ :=
  inv_anti₀ ht (le_add_of_nonneg_right (sum_nonneg hy ω))

theorem step_anti (ht : 0 < t) (hy : ∀ ω, 0 ≤ y ω) (h : ∀ ω, y ω ≤ z ω) (ω : Ω) :
    step t z ω ≤ step t y ω := by
  have := sum_nonneg hy ω
  --> this : 0 ≤ ∑ i ∈ Finset.range (deg ω), y (child ω i)
  unfold step
  --> ⊢ (t + ∑ i ∈ Finset.range (deg ω), z (child ω i))⁻¹ ≤ (t + ∑ i ∈ Finset.range (deg ω), y (child ω i))⁻¹
  gcongr
  --> i : ℕ;  a✝ : i ∈ Finset.range (deg ω)  ⊢ y (child ω i) ≤ z (child ω i)
  exact h _

theorem tendsto_step (ht : 0 < t) (hy : ∀ ω, 0 ≤ y ω) {x : ℕ → Ω → ℝ}
    (h : ∀ ω, Tendsto (x · ω) atTop (𝓝 (y ω))) (ω : Ω) :
    Tendsto (fun k => step t (x k) ω) atTop (𝓝 (step t y ω)) :=
  ((tendsto_finsetSum _ fun _ _ => h _).const_add t).inv₀
    (add_pos_of_pos_of_nonneg ht (sum_nonneg hy ω)).ne'

theorem meas_Yk (t : ℝ) : ∀ k, Measurable (Yk t k)
  | 0 => measurable_const
  | k + 1 => meas_step (meas_Yk t k)

theorem meas_Y (t : ℝ) : Measurable (Y t) := .iSup fun _ => meas_Yk t _

theorem Yk_nonneg (ht : 0 < t) : ∀ k ω, 0 ≤ Yk t k ω
  | 0, _ => le_rfl
  | k + 1, ω => (step_pos ht (Yk_nonneg ht k) ω).le

theorem Yk_le (ht : 0 < t) : ∀ k ω, Yk t k ω ≤ t⁻¹
  | 0, _ => (inv_pos.2 ht).le
  | k + 1, ω => step_le ht (Yk_nonneg ht k) ω

theorem Yk_even_le (ht : 0 < t) : ∀ k ω, Yk t (2 * k) ω ≤ Yk t (2 * (k + 1)) ω
  | 0 => Yk_nonneg ht _
  | k + 1 => step_anti ht (Yk_nonneg ht (2 * k + 3)) (step_anti ht (Yk_nonneg ht _) (Yk_even_le ht k))

theorem tendsto_even (ht : 0 < t) (ω : Ω) : Tendsto (fun k => Yk t (2 * k) ω) atTop (𝓝 (Y t ω)) :=
  tendsto_atTop_ciSup (monotone_nat_of_le_succ fun k => Yk_even_le ht k ω)
    ⟨t⁻¹, forall_mem_range.2 fun _ => Yk_le ht _ _⟩

theorem Y_nonneg (ht : 0 < t) (ω : Ω) : 0 ≤ Y t ω :=
  ge_of_tendsto' (tendsto_even ht ω) fun _ => Yk_nonneg ht _ _

theorem tendsto_odd (ht : 0 < t) (ω : Ω) :
    Tendsto (fun k => Yk t (2 * k + 1) ω) atTop (𝓝 (step t (Y t) ω)) :=
  tendsto_step ht (Y_nonneg ht) (tendsto_even ht) ω

theorem step_Y_nonneg (ht : 0 < t) (ω : Ω) : 0 ≤ step t (Y t) ω := (step_pos ht (Y_nonneg ht) ω).le

theorem Y_eq_step_step (ht : 0 < t) (ω : Ω) : Y t ω = step t (step t (Y t)) ω :=
  tendsto_nhds_unique ((tendsto_even ht ω).comp (tendsto_add_atTop_nat 1))
    (tendsto_step ht (step_Y_nonneg ht) (tendsto_odd ht) ω)

theorem Yk_even_le_odd (ht : 0 < t) : ∀ k ω, Yk t (2 * k) ω ≤ Yk t (2 * k + 1) ω
  | 0 => Yk_nonneg ht _
  | k + 1 =>
    step_anti ht (Yk_nonneg ht (2 * k + 2)) (step_anti ht (Yk_nonneg ht _) (Yk_even_le_odd ht k))

theorem Y_le_step (ht : 0 < t) (ω : Ω) : Y t ω ≤ step t (Y t) ω :=
  le_of_tendsto_of_tendsto' (tendsto_even ht ω) (tendsto_odd ht ω) fun k => Yk_even_le_odd ht k ω

/-- A bounded function that loses a factor `c (deg ω) < 1` at each generation vanishes. -/
theorem ae_eq_zero_of_contract {δ : Ω → ℝ} (hm : Measurable δ) (h0 : ∀ ω, 0 ≤ δ ω)
    (h1 : ∀ ω, δ ω ≤ 1) {c : ℕ → ℝ} (c0 : ∀ n, 0 ≤ c n) (c1 : ∀ n, c n < 1)
    (h : ∀ ω D, 0 ≤ D → (∀ i < deg ω, δ (child ω i) ≤ D) → δ ω ≤ c (deg ω) * D) :
    ∀ᵐ ω ∂P, δ ω = 0 := by
  have hp {x : ℝ} (x0 : 0 ≤ x) (x1 : x ≤ 1) (m : ℕ) : ‖x ^ m‖ ≤ 1 := by
    rw [Real.norm_of_nonneg (by positivity)]
    --> ⊢ x ^ m ≤ 1
    exact pow_le_one₀ x0 x1
  have hl : Tendsto (fun m : ℕ => ∫ n, c n ^ m * n ∂poissonMeasure 3) atTop
      (𝓝 (∫ n : ℕ, 0 * (n : ℝ) ∂poissonMeasure 3)) := by
    refine tendsto_integral_of_dominated_convergence _ (fun _ => .of_discrete) poisson_mean.1.norm
      (fun m => .of_forall fun n => ?_)
      (.of_forall fun n => (tendsto_pow_atTop_nhds_zero_of_lt_one (c0 n) (c1 n)).mul_const _)
    --> m n : ℕ  ⊢ ‖c n ^ m * ↑n‖ ≤ ‖↑n‖
    rw [norm_mul]
    --> ⊢ ‖c n ^ m‖ * ‖↑n‖ ≤ ‖↑n‖
    exact mul_le_of_le_one_left (norm_nonneg _) (hp (c0 n) (c1 n).le m)
  obtain ⟨m, hlt, m0⟩ := ((hl.eventually_lt_const (u := 1) (by simp)).and (eventually_ne_atTop 0)).exists
  --> m : ℕ;  hlt : ∫ (n : ℕ), c n ^ m * ↑n ∂Po(3) < 1;  m0 : m ≠ 0
  have hi : Integrable (fun ω => δ ω ^ m) P :=
    .of_bound (hm.pow_const m).aestronglyMeasurable 1 (.of_forall fun ω => hp (h0 ω) (h1 ω) m)
  have p0 (ω : Ω) : 0 ≤ δ ω ^ m := pow_nonneg (h0 ω) m
  obtain ⟨hj, e⟩ := sum_child (hm.pow_const m) hi fun n => hp (c0 n) (c1 n).le m
  --> hj : Integrable (fun ω => c (deg ω) ^ m * ∑ i ∈ Finset.range (deg ω), δ (child ω i) ^ m) P
  --> e : ∫ (ω : Ω), c (deg ω) ^ m * ∑ i ∈ Finset.range (deg ω), δ (child ω i) ^ m ∂P = (∫ (n : ℕ), c n ^ m * ↑n ∂Po(3)) * ∫ (ω : Ω), δ ω ^ m ∂P
  have hle := integral_mono hi hj fun ω => by
    --> ω : Ω  ⊢ δ ω ^ m ≤ c (deg ω) ^ m * ∑ i ∈ Finset.range (deg ω), δ (child ω i) ^ m
    have s0 := sum_nonneg p0 ω
    --> s0 : 0 ≤ ∑ i ∈ Finset.range (deg ω), δ (child ω i) ^ m
    have e := Real.rpow_inv_natCast_pow s0 m0
    --> e : ((∑ i ∈ Finset.range (deg ω), δ (child ω i) ^ m) ^ (↑m)⁻¹) ^ m = ∑ i ∈ Finset.range (deg ω), δ (child ω i) ^ m
    have D0 := Real.rpow_nonneg s0 (m : ℝ)⁻¹
    --> D0 : 0 ≤ (∑ i ∈ Finset.range (deg ω), δ (child ω i) ^ m) ^ (↑m)⁻¹
    refine (pow_le_pow_left₀ (h0 ω) (h ω _ D0 fun i hi => ?_) m).trans_eq (by rw [mul_pow, e])
    --> i : ℕ;  hi : i < deg ω  ⊢ δ (child ω i) ≤ (∑ i ∈ Finset.range (deg ω), δ (child ω i) ^ m) ^ (↑m)⁻¹
    refine le_of_pow_le_pow_left₀ m0 D0 (le_trans ?_ e.ge)
    --> ⊢ δ (child ω i) ^ m ≤ ∑ i ∈ Finset.range (deg ω), δ (child ω i) ^ m
    exact Finset.single_le_sum (f := fun i => δ (child ω i) ^ m) (fun _ _ => p0 _) (Finset.mem_range.2 hi)
  --> hle : ∫ (x : Ω), δ x ^ m ∂P ≤ ∫ (x : Ω), c (deg x) ^ m * ∑ i ∈ Finset.range (deg x), δ (child x i) ^ m ∂P
  have i0 : 0 ≤ ∫ ω, δ ω ^ m ∂P := integral_nonneg p0
  filter_upwards [(integral_eq_zero_iff_of_nonneg p0 hi).1 (by nlinarith)] with ω hω
  --> ω : Ω;  hω : δ ω ^ m = 0 ω
  exact (pow_eq_zero_iff m0).1 hω

theorem ae_eq_of_two_cycle (ht : 0 < t) (hm : Measurable y) (hy : ∀ ω, 0 ≤ y ω) (hz : z = step t y)
    (h : ∀ ω, y ω = step t z ω) (hle : ∀ ω, y ω ≤ z ω) : ∀ᵐ ω ∂P, y ω = z ω := by
  have z0 : ∀ ω, 0 < z ω := hz ▸ step_pos ht hy
  have z1 : ∀ ω, z ω ≤ t⁻¹ := hz ▸ step_le ht hy
  have zm : Measurable z := hz ▸ meas_step hm
  refine (ae_eq_zero_of_contract (δ := fun ω => 1 - y ω / z ω) (c := fun n => n / t / (t + n / t))
    (by fun_prop) (fun ω => sub_nonneg.2 (div_le_one_of_le₀ (hle ω) (z0 ω).le))
    (fun ω => sub_le_self _ (div_nonneg (hy ω) (z0 ω).le)) (fun n => by positivity)
    (fun n => (div_lt_one (by positivity)).2 (by linarith)) fun ω D D0 hD => ?_).mono
    fun ω hω => eq_of_div_eq_one (by linarith)
  --> ω : Ω;  D : ℝ;  D0 : 0 ≤ D;  hD : ∀ i < deg ω, 1 - y (child ω i) / z (child ω i) ≤ D
  --> ⊢ 1 - y ω / z ω ≤ ↑(deg ω) / t / (t + ↑(deg ω) / t) * D
  have s0 := sum_nonneg (fun ω => (z0 ω).le) ω
  --> s0 : 0 ≤ ∑ i ∈ Finset.range (deg ω), z (child ω i)
  have s1 := sum_le z1 ω
  --> s1 : ∑ i ∈ Finset.range (deg ω), z (child ω i) ≤ ↑(deg ω) / t
  have s2 : (1 - D) * ∑ i ∈ Finset.range (deg ω), z (child ω i) ≤
      ∑ i ∈ Finset.range (deg ω), y (child ω i) := by
    rw [Finset.mul_sum]
    --> ⊢ ∑ i ∈ Finset.range (deg ω), (1 - D) * z (child ω i) ≤ ∑ i ∈ Finset.range (deg ω), y (child ω i)
    refine Finset.sum_le_sum fun i hi => (le_div_iff₀ (z0 _)).1 ?_
    --> i : ℕ;  hi : i ∈ Finset.range (deg ω)  ⊢ 1 - D ≤ y (child ω i) / z (child ω i)
    linarith [hD i (Finset.mem_range.1 hi)]
  rw [h ω, congrFun hz ω, step, step, inv_div_inv]
  --> ⊢ 1 - (t + ∑ i ∈ Finset.range (deg ω), y (child ω i)) / (t + ∑ i ∈ Finset.range (deg ω), z (child ω i)) ≤ …
  generalize ∑ i ∈ Finset.range (deg ω), z (child ω i) = b at *
  --> b : ℝ;  s0 : 0 ≤ b;  s1 : b ≤ ↑(deg ω) / t
  --> s2 : (1 - D) * b ≤ ∑ i ∈ Finset.range (deg ω), y (child ω i)
  --> ⊢ 1 - (t + ∑ i ∈ Finset.range (deg ω), y (child ω i)) / (t + b) ≤ ↑(deg ω) / t / (t + ↑(deg ω) / t) * D
  generalize (deg ω : ℝ) / t = n at *
  --> n : ℝ;  s1 : b ≤ n  ⊢ 1 - (t + ∑ i ∈ Finset.range (deg ω), y (child ω i)) / (t + b) ≤ n / (t + n) * D
  calc _ ≤ b / (t + b) * D := by
        rw [one_sub_div (by positivity), div_mul_eq_mul_div]
        --> ⊢ (t + b - (t + ∑ i ∈ Finset.range (deg ω), y (child ω i))) / (t + b) ≤ b * D / (t + b)
        gcongr
        --> ⊢ t + b - (t + ∑ i ∈ Finset.range (deg ω), y (child ω i)) ≤ b * D
        linarith
    _ ≤ _ := by
        refine mul_le_mul_of_nonneg_right ((div_le_div_iff₀ (by linarith) (by linarith)).2 ?_) D0
        --> ⊢ b * (t + n) ≤ n * (t + b)
        nlinarith

theorem ae_Y_eq_step (ht : 0 < t) : ∀ᵐ ω ∂P, Y t ω = step t (Y t) ω :=
  ae_eq_of_two_cycle ht (meas_Y t) (Y_nonneg ht) rfl (Y_eq_step_step ht) (Y_le_step ht)

theorem Yk_compare {t' : ℝ} (ht : 0 < t) (h : t ≤ t') (k : ℕ) (ω : Ω) :
    t * Yk t k ω ≤ t' * Yk t' k ω ∧ t * Yk t' k ω ≤ t' * Yk t k ω := by
  induction k generalizing ω with
  --> ⊢ t * Yk t 0 ω ≤ t' * Yk t' 0 ω ∧ t * Yk t' 0 ω ≤ t' * Yk t 0 ω
  | zero => simp [Yk]
  | succ k ih =>
    --> ih : ∀ (ω : Ω), t * Yk t k ω ≤ t' * Yk t' k ω ∧ t * Yk t' k ω ≤ t' * Yk t k ω
    --> ⊢ t * Yk t (k + 1) ω ≤ t' * Yk t' (k + 1) ω ∧ t * Yk t' (k + 1) ω ≤ t' * Yk t (k + 1) ω
    have ht' := ht.trans_le h
    --> ht' : 0 < t'
    have h1 := Finset.sum_le_sum (s := Finset.range (deg ω)) fun i _ => (ih (child ω i)).1
    --> h1 : ∑ i ∈ Finset.range (deg ω), t * Yk t k (child ω i) ≤ ∑ i ∈ Finset.range (deg ω), t' * Yk t' k (child ω i)
    have h2 := Finset.sum_le_sum (s := Finset.range (deg ω)) fun i _ => (ih (child ω i)).2
    --> h2 : ∑ i ∈ Finset.range (deg ω), t * Yk t' k (child ω i) ≤ ∑ i ∈ Finset.range (deg ω), t' * Yk t k (child ω i)
    have s1 := add_pos_of_pos_of_nonneg ht (sum_nonneg (Yk_nonneg ht k) ω)
    --> s1 : 0 < t + ∑ i ∈ Finset.range (deg ω), Yk t k (child ω i)
    have s2 := add_pos_of_pos_of_nonneg ht' (sum_nonneg (Yk_nonneg ht' k) ω)
    --> s2 : 0 < t' + ∑ i ∈ Finset.range (deg ω), Yk t' k (child ω i)
    simp only [← Finset.mul_sum] at h1 h2
    --> h1 : t * ∑ i ∈ Finset.range (deg ω), Yk t k (child ω i) ≤ t' * ∑ i ∈ Finset.range (deg ω), Yk t' k (child ω i)
    --> h2 : t * ∑ i ∈ Finset.range (deg ω), Yk t' k (child ω i) ≤ t' * ∑ i ∈ Finset.range (deg ω), Yk t k (child ω i)
    simp only [Yk, ← div_eq_mul_inv, div_le_div_iff₀ s1 s2, div_le_div_iff₀ s2 s1]
    --> ⊢ t * (t' + ∑ i ∈ Finset.range (deg ω), Yk t' k (child ω i)) ≤ t' * (t + ∑ i ∈ Finset.range (deg ω), Yk t k (child ω i)) ∧ t * (t + ∑ i ∈ Finset.range (deg ω), Yk t k (child ω i)) ≤ t' * (t' + ∑ i ∈ Finset.range (deg ω), Yk t' k (child ω i))
    constructor <;> nlinarith

end ER.Tree

end

section -- ER.Tree.Lap


/-! The Laplace transform of `1 / Y` on the event that all children lie in a given set. -/

namespace ER.Tree

open MeasureTheory ProbabilityTheory Set Filter Topology

/-- A positive random variable which, like its inverse, has all exponential moments. -/
structure Nice (V : Ω → ℝ) : Prop where
  meas : Measurable V
  pos : ∀ ω, 0 < V ω
  exp_mul : ∀ u, Integrable (fun ω => Real.exp (-(u * V ω))) P
  exp_div : ∀ u, Integrable (fun ω => Real.exp (-(u / V ω))) P

variable {t : ℝ} {V : Ω → ℝ} {A : Set Ω}

theorem Nice.inv (h : Nice V) : Nice fun ω => (V ω)⁻¹ :=
  ⟨h.meas.inv, fun ω => inv_pos.2 (h.pos ω), h.exp_div, by simpa using h.exp_mul⟩

theorem Nice.integrable (h : Nice V) : Integrable V P := by
  simpa using integrable_pow_of_integrable_exp_mul (X := V) (μ := P) one_ne_zero
    (by simpa using h.exp_mul (-1)) (by simpa using h.exp_mul 1) 1

def allChild (A : Set Ω) : Set Ω := {ω | ∀ i < deg ω, child ω i ∈ A}

theorem allChild_univ : allChild univ = univ := by simp [allChild]

theorem meas_allChild (hA : MeasurableSet A) : MeasurableSet (allChild A) :=
  measurableSet_setOfPred.2 <| meas_deg_child (Φ := fun n x => ∀ i < n, x i ∈ A) fun _ =>
    .forall fun i => .imp measurable_const (hA.mem.comp (measurable_pi_apply i))

theorem Y_mem (ht : 0 < t) (ω : Ω) : 0 < Y t ω ∧ Y t ω ≤ t⁻¹ := by
  rw [Y_eq_step_step ht]
  --> ⊢ 0 < step t (step t (Y t)) ω ∧ step t (step t (Y t)) ω ≤ t⁻¹
  exact ⟨step_pos ht (step_Y_nonneg ht) ω, step_le ht (step_Y_nonneg ht) ω⟩

theorem integrable_exp_Y (ht : 0 < t) (u : ℝ) : Integrable (fun ω => Real.exp (-(u * Y t ω))) P := by
  simpa using integrable_exp_mul_of_mem_Icc (t := -u) (μ := P) (meas_Y t).aemeasurable
    (.of_forall fun ω => ⟨Y_nonneg ht ω, (Y_mem ht ω).2⟩)

theorem lap_allChild (ht : 0 < t) (hA : MeasurableSet A) (u : ℝ) :
    IntegrableOn (fun ω => Real.exp (-(u / Y t ω))) (allChild A) P ∧
      ∫ ω in allChild A, Real.exp (-(u / Y t ω)) ∂P = Real.exp (-(3 * (1 - P.real A))) *
        Real.exp (-(t * u) - 3 * ∫ ω in A, (1 - Real.exp (-(u * Y t ω))) ∂P) := by
  have m := meas_Y t
  --> m : Measurable (Y t)
  obtain ⟨hi, e⟩ := prod_child (Measurable.indicator (by fun_prop) hA)
    ((integrable_exp_Y ht u).indicator hA)
  --> hi : Integrable (fun ω => ∏ i ∈ Finset.range (deg ω), A.indicator (fun ω => Real.exp (-(u * Y t ω))) (child ω i)) P
  --> e : ∫ (ω : Ω), ∏ i ∈ Finset.range (deg ω), A.indicator (fun ω => Real.exp (-(u * Y t ω))) (child ω i) ∂P = Real.exp (3 * (∫ (ω : Ω), A.indicator (fun ω => Real.exp (-(u * Y t ω))) ω ∂P - 1))
  have h : (allChild A).indicator (fun ω => Real.exp (-(u / Y t ω))) =ᵐ[P] fun ω =>
      Real.exp (-(t * u)) * ∏ i ∈ Finset.range (deg ω),
        A.indicator (fun ω => Real.exp (-(u * Y t ω))) (child ω i) := by
    filter_upwards [ae_Y_eq_step ht] with ω hω
    --> ω : Ω;  hω : Y t ω = step t (Y t) ω
    --> ⊢ (allChild A).indicator (fun ω => Real.exp (-(u / Y t ω))) ω = …
    by_cases h : ω ∈ allChild A
    --> h : ω ∈ allChild A
    · rw [indicator_of_mem h, Finset.prod_congr rfl fun i hi =>
        indicator_of_mem (h i (Finset.mem_range.1 hi)) _, ← Real.exp_sum, ← Real.exp_add, hω, step,
        div_inv_eq_mul, Finset.sum_neg_distrib, ← Finset.mul_sum]
      --> ⊢ Real.exp (-(u * (t + ∑ i ∈ Finset.range (deg ω), Y t (child ω i)))) = Real.exp (-(t * u) + -(u * ∑ i ∈ Finset.range (deg ω), Y t (child ω i)))
      congr 1
      --> ⊢ -… = -(t * u) + …
      ring
    --> h : ω ∉ allChild A
    · obtain ⟨i, hi, hn⟩ : ∃ i < deg ω, child ω i ∉ A := by simpa [allChild] using h
      rw [indicator_of_notMem h, Finset.prod_eq_zero (Finset.mem_range.2 hi)
        (indicator_of_notMem hn _), mul_zero]
  rw [← integrable_indicator_iff (meas_allChild hA), ← integral_indicator (meas_allChild hA)]
  --> ⊢ Integrable ((allChild A).indicator fun ω => Real.exp (-(u / Y t ω))) P ∧ ∫ (x : Ω), (allChild A).indicator (fun ω => Real.exp (-(u / Y t ω))) x ∂P = …
  refine ⟨(hi.const_mul _).congr h.symm, ?_⟩
  --> ⊢ ∫ (x : Ω), (allChild A).indicator (fun ω => Real.exp (-(u / Y t ω))) x ∂P = Real.exp (-(3 * (1 - P.real A))) * Real.exp (-(t * u) - 3 * ∫ (ω : Ω) in A, 1 - Real.exp (-(u * Y t ω)) ∂P)
  rw [integral_congr_ae h, integral_const_mul, e, integral_indicator hA,
    integral_sub (integrable_const _) (integrable_exp_Y ht u).integrableOn, setIntegral_const,
    ← Real.exp_add, ← Real.exp_add, smul_eq_mul]
  --> ⊢ Real.exp (-(t * u) + 3 * (∫ (x : Ω) in A, Real.exp (-(u * Y t x)) ∂P - 1)) = Real.exp (-(3 * (1 - P.real A)) + (-(t * u) - 3 * (P.real A * 1 - ∫ (a : Ω) in A, Real.exp (-(u * Y t a)) ∂P)))
  congr 1
  --> ⊢ -(t * u) + … = -(3 * (1 - P.real A)) + …
  ring

theorem nice_Y (ht : 0 < t) : Nice (Y t) :=
  ⟨meas_Y t, fun ω => (Y_mem ht ω).1, integrable_exp_Y ht,
    fun u => by simpa [allChild_univ] using (lap_allChild ht .univ u).1⟩

end ER.Tree

end

section -- ER.Tree


/-! API, owner helper2: basic facts about the tree recursion. -/

namespace ER

open MeasureTheory ProbabilityTheory Set Filter Topology

theorem law_split : MeasurePreserving (fun ω => (deg ω, child ω)) P
    ((poissonMeasure 3).prod (Measure.infinitePi fun _ : ℕ => P)) := Tree.split

theorem integral_sum_child {φ : Ω → ℝ} (hm : Measurable φ) (hi : Integrable φ P) :
    Integrable (fun ω => ∑ i ∈ Finset.range (deg ω), φ (child ω i)) P ∧
      ∫ ω, ∑ i ∈ Finset.range (deg ω), φ (child ω i) ∂P = 3 * ∫ ω, φ ω ∂P := by
  simpa only [one_mul, Tree.poisson_mean.2] using Tree.sum_child hm hi (c := fun _ => 1) (by simp)

theorem measurable_Yk (t : ℝ) (k : ℕ) : Measurable (Yk t k) := Tree.meas_Yk t k

theorem measurable_Y (t : ℝ) : Measurable (Y t) := Tree.meas_Y t

theorem Y_pos {t : ℝ} (ht : 0 < t) (ω : Ω) : 0 < Y t ω := (Tree.Y_mem ht ω).1

theorem Y_le {t : ℝ} (ht : 0 < t) (ω : Ω) : Y t ω ≤ t⁻¹ := (Tree.Y_mem ht ω).2

theorem integrable_Y {t : ℝ} (ht : 0 < t) : Integrable (Y t) P := (Tree.nice_Y ht).integrable

theorem integrable_inv_Y {t : ℝ} (ht : 0 < t) : Integrable (fun ω => (Y t ω)⁻¹) P :=
  (Tree.nice_Y ht).inv.integrable

theorem Y_compare {t t' : ℝ} (ht : 0 < t) (h : t ≤ t') (ω : Ω) :
    t * Y t ω ≤ t' * Y t' ω ∧ t * Y t' ω ≤ t' * Y t ω := by
  have a := Tree.tendsto_even ht ω
  --> a : Tendsto (fun k => Yk t (2 * k) ω) atTop (𝓝 (Y t ω))
  have b := Tree.tendsto_even (ht.trans_le h) ω
  --> b : Tendsto (fun k => Yk t' (2 * k) ω) atTop (𝓝 (Y t' ω))
  exact ⟨le_of_tendsto_of_tendsto' (a.const_mul t) (b.const_mul t') fun k => (Tree.Yk_compare ht h _ ω).1,
    le_of_tendsto_of_tendsto' (b.const_mul t) (a.const_mul t') fun k => (Tree.Yk_compare ht h _ ω).2⟩

theorem ae_Y_rec {t : ℝ} (ht : 0 < t) :
    ∀ᵐ ω ∂P, Y t ω = (t + ∑ i ∈ Finset.range (deg ω), Y t (child ω i))⁻¹ := Tree.ae_Y_eq_step ht

theorem ae_tendsto_Yk {t : ℝ} (ht : 0 < t) :
    ∀ᵐ ω ∂P, Tendsto (fun k => Yk t k ω) atTop (𝓝 (Y t ω)) := by
  filter_upwards [Tree.ae_Y_eq_step ht] with ω hω s hs
  --> ω : Ω;  hω : Y t ω = Tree.step t (Y t) ω;  s : Set ℝ;  hs : s ∈ 𝓝 (Y t ω)
  --> ⊢ s ∈ map (fun k => Yk t k ω) atTop
  obtain ⟨N, h⟩ := eventually_atTop.1 (((Tree.tendsto_even ht ω).eventually_mem hs).and
    ((Tree.tendsto_odd ht ω).eventually_mem (hω ▸ hs)))
  --> N : ℕ;  h : ∀ (b : ℕ), N ≤ b → Yk t (2 * b) ω ∈ s ∧ Yk t (2 * b + 1) ω ∈ s
  refine mem_atTop_sets.2 ⟨2 * N, fun n hn => ?_⟩
  --> n : ℕ;  hn : 2 * N ≤ n  ⊢ n ∈ (fun k => Yk t k ω) ⁻¹' s
  obtain ⟨k, rfl | rfl⟩ := n.even_or_odd'
  --> k : ℕ;  hn : 2 * N ≤ 2 * k  ⊢ 2 * k ∈ (fun k => Yk t k ω) ⁻¹' s
  exacts [(h k (by omega)).1, (h k (by omega)).2]

theorem tendsto_integral_Yk {t : ℝ} (ht : 0 < t) :
    Tendsto (fun k => ∫ ω, Yk t k ω ∂P) atTop (𝓝 (∫ ω, Y t ω ∂P)) :=
  tendsto_integral_of_dominated_convergence _ (fun k => (measurable_Yk t k).aestronglyMeasurable)
    (integrable_const t⁻¹) (fun k => .of_forall fun ω =>
      (Real.norm_of_nonneg (Tree.Yk_nonneg ht k ω)).trans_le (Tree.Yk_le ht k ω)) (ae_tendsto_Yk ht)

theorem lapG_eq {t u : ℝ} (ht : 0 < t) (hu : 0 ≤ u) :
    lapG t u = Real.exp (-(t * u) - 3 * lapF t u) := by
  simpa [Tree.allChild_univ, lapG, lapF] using (Tree.lap_allChild ht .univ u).2

theorem lapG_le_exp {t u : ℝ} (ht : 0 < t) (hu : 0 ≤ u) : lapG t u ≤ Real.exp (-(t * u)) := by
  have : 0 ≤ lapF t u := integral_nonneg fun ω => by simpa using mul_nonneg hu (Y_pos ht ω).le
  rw [lapG_eq ht hu, Real.exp_le_exp]
  --> ⊢ -(t * u) - 3 * lapF t u ≤ -(t * u)
  linarith

theorem lapG_compare {t t' u : ℝ} (ht' : 0 < t') (h : t' ≤ t) (hu : 0 ≤ u) :
    lapG t' u ≤ lapG t (u * t' / t) := by
  have ht := ht'.trans_le h
  --> ht : 0 < t
  refine integral_mono ((Tree.nice_Y ht').exp_div _) ((Tree.nice_Y ht).exp_div _) fun ω => ?_
  --> ω : Ω  ⊢ Real.exp (-(u / Y t' ω)) ≤ Real.exp (-(u * t' / t / Y t ω))
  simp only [Real.exp_le_exp, neg_le_neg_iff]
  --> ⊢ u * t' / t / Y t ω ≤ u / Y t' ω
  rw [div_div, div_le_div_iff₀ (mul_pos ht (Y_pos ht ω)) (Y_pos ht' ω), mul_assoc]
  --> ⊢ u * (t' * Y t' ω) ≤ u * (t * Y t ω)
  exact mul_le_mul_of_nonneg_left (Y_compare ht' h ω).1 hu

theorem mass_mem {t : ℝ} (ht : 0 < t) : 0 ≤ mass t ∧ mass t ≤ 1 ∧ 1 - mass t ≤ 3 / t ^ 2 := by
  have hi := integrable_Y ht
  --> hi : Integrable (Y t) P
  have h1 : ∫ ω, Y t ω ∂P ≤ t⁻¹ := by simpa using integral_mono hi (integrable_const _) (Y_le ht)
  obtain ⟨hs, e⟩ := integral_sum_child (measurable_Y t) hi
  --> hs : Integrable (fun ω => ∑ i ∈ Finset.range (deg ω), Y t (child ω i)) P
  --> e : ∫ (ω : Ω), ∑ i ∈ Finset.range (deg ω), Y t (child ω i) ∂P = 3 * ∫ (ω : Ω), Y t ω ∂P
  refine ⟨mul_nonneg ht.le (integral_nonneg (Tree.Y_nonneg ht)),
    (mul_le_mul_of_nonneg_left h1 ht.le).trans mul_inv_le_one, ?_⟩
  --> ⊢ 1 - mass t ≤ 3 / t ^ 2
  calc 1 - mass t = ∫ ω, 1 - t * Y t ω ∂P := by
        simp [integral_sub (integrable_const _) (hi.const_mul t), integral_const_mul, mass]
    _ ≤ ∫ ω, (∑ i ∈ Finset.range (deg ω), Y t (child ω i)) / t ∂P := by
        refine integral_mono_ae ((integrable_const _).sub (hi.const_mul t)) (hs.div_const t) ?_
        --> ⊢ (fun ω => 1 - t * Y t ω) ≤ᵐ[P] fun ω => (∑ i ∈ Finset.range (deg ω), Y t (child ω i)) / t
        filter_upwards [ae_Y_rec ht] with ω hω
        --> ω : Ω;  hω : Y t ω = (t + ∑ i ∈ Finset.range (deg ω), Y t (child ω i))⁻¹
        --> ⊢ 1 - t * Y t ω ≤ (∑ i ∈ Finset.range (deg ω), Y t (child ω i)) / t
        have s0 := Tree.sum_nonneg (Tree.Y_nonneg ht) ω
        --> s0 : 0 ≤ ∑ i ∈ Finset.range (deg ω), Y t (child ω i)
        rw [hω, ← div_eq_mul_inv, one_sub_div (by positivity), add_sub_cancel_left]
        --> ⊢ … / (t + ∑ i ∈ Finset.range (deg ω), Y t (child ω i)) ≤ (∑ i ∈ Finset.range (deg ω), Y t (child ω i)) / t
        exact div_le_div_of_nonneg_left s0 ht (by linarith)
    _ ≤ 3 * t⁻¹ / t := by rw [integral_div, e]; /-> ⊢ (3 * ∫ (ω : Ω), Y t ω ∂P) / t ≤ 3 * t⁻¹ / t -/ gcongr
    _ = _ := by ring

theorem Tree.mass_compare {t t' : ℝ} (ht : 0 < t) (h : t ≤ t') :
    mass t ≤ mass t' ∧ t ^ 2 * mass t' ≤ t' ^ 2 * mass t := by
  have ht' := ht.trans_le h
  --> ht' : 0 < t'
  have a := integral_mono ((integrable_Y ht).const_mul t) ((integrable_Y ht').const_mul t')
    fun ω => (Y_compare ht h ω).1
  --> a : ∫ (x : Ω), t * Y t x ∂P ≤ ∫ (x : Ω), t' * Y t' x ∂P
  have b := integral_mono ((integrable_Y ht').const_mul t) ((integrable_Y ht).const_mul t')
    fun ω => (Y_compare ht h ω).2
  --> b : ∫ (x : Ω), t * Y t' x ∂P ≤ ∫ (x : Ω), t' * Y t x ∂P
  simp only [integral_const_mul] at a b
  --> a : t * ∫ (a : Ω), Y t a ∂P ≤ t' * ∫ (a : Ω), Y t' a ∂P
  --> b : t * ∫ (a : Ω), Y t' a ∂P ≤ t' * ∫ (a : Ω), Y t a ∂P
  exact ⟨a, by unfold mass; /-> ⊢ t ^ 2 * (t' * ∫ (ω : Ω), Y t' ω ∂P) ≤ t' ^ 2 * (t * ∫ (ω : Ω), Y t ω ∂P) -/ linarith [mul_le_mul_of_nonneg_left b (mul_pos ht ht').le]⟩

theorem continuousOn_mass : ContinuousOn mass (Ioi 0) := by
  intro t (ht : 0 < t)
  --> t : ℝ;  ht : 0 < t  ⊢ ContinuousWithinAt mass (Ioi 0) t
  have h : ContinuousWithinAt (fun s => |s ^ 2 * mass t / t ^ 2 - mass t|) (Ioi 0) t := by fun_prop
  refine tendsto_iff_norm_sub_tendsto_zero.2 (squeeze_zero' (.of_forall fun _ => norm_nonneg _)
    (eventually_nhdsWithin_of_forall fun s (hs : 0 < s) => ?_) (h.tendsto.trans (by simp [ht.ne'])))
  --> s : ℝ;  hs : 0 < s  ⊢ ‖mass s - mass t‖ ≤ |s ^ 2 * mass t / t ^ 2 - mass t|
  rcases le_total t s with h | h
  --> h : t ≤ s
  · obtain ⟨a, b⟩ := Tree.mass_compare ht h
    --> a : mass t ≤ mass s;  b : t ^ 2 * mass s ≤ s ^ 2 * mass t
    rw [← le_div_iff₀' (by positivity)] at b
    --> b : mass s ≤ s ^ 2 * mass t / t ^ 2
    exact abs_le_abs_of_nonneg (by linarith) (by linarith)
  --> h : s ≤ t
  · obtain ⟨a, b⟩ := Tree.mass_compare hs h
    --> a : mass s ≤ mass t;  b : s ^ 2 * mass t ≤ t ^ 2 * mass s
    rw [← div_le_iff₀' (by positivity)] at b
    --> b : s ^ 2 * mass t / t ^ 2 ≤ mass s
    exact abs_le_abs_of_nonpos (by linarith) (by linarith)

theorem Tree.F_integrable {t : ℝ} (ht : 0 < t) :
    IntegrableOn (fun τ => 2 * (1 - mass τ) / τ) (Ioi t) ∧ 0 ≤ F t ∧ F t ≤ 3 / t ^ 2 := by
  have hd (τ : ℝ) (hτ : τ ∈ Ici t) : HasDerivAt (fun τ : ℝ => -3 / τ ^ 2) (2 * (3 / τ ^ 2) / τ) τ := by
    have := ht.trans_le hτ
    --> this : 0 < τ
    refine ((hasDerivAt_const τ (-3)).fun_div (hasDerivAt_pow 2 τ) (by positivity)).congr_deriv ?_
    --> ⊢ (0 * τ ^ 2 - -3 * (↑2 * τ ^ (2 - 1))) / (τ ^ 2) ^ 2 = 2 * (3 / τ ^ 2) / τ
    field_simp
    --> ⊢ 0 * τ ^ 2 - -(3 * ↑2 * τ ^ (2 - 1)) = τ * 3 * 2
    ring
  have hb (τ : ℝ) (hτ : τ ∈ Ioi t) :
      0 ≤ 2 * (1 - mass τ) / τ ∧ 2 * (1 - mass τ) / τ ≤ 2 * (3 / τ ^ 2) / τ := by
    have := ht.trans hτ
    --> this : 0 < τ
    obtain ⟨-, a, b⟩ := mass_mem this
    --> a : mass τ ≤ 1;  b : 1 - mass τ ≤ 3 / τ ^ 2
    exact ⟨div_nonneg (by linarith) this.le, by gcongr⟩
  have h0 (τ : ℝ) (hτ : τ ∈ Ioi t) := (hb τ hτ).1.trans (hb τ hτ).2
  --> h0 : ∀ τ ∈ Ioi t, 0 ≤ 2 * (3 / τ ^ 2) / τ
  have hl : Tendsto (fun τ : ℝ => -3 / τ ^ 2) atTop (𝓝 0) :=
    tendsto_const_nhds.div_atTop (tendsto_pow_atTop two_ne_zero)
  have hi := integrableOn_Ioi_deriv_of_nonneg' hd h0 hl
  --> hi : IntegrableOn (fun x => 2 * (3 / x ^ 2) / x) (Ioi t) ℙ
  have hj : IntegrableOn (fun τ => 2 * (1 - mass τ) / τ) (Ioi t) := by
    refine hi.mono' (ContinuousOn.aestronglyMeasurable ?_ measurableSet_Ioi)
      (ae_restrict_of_forall_mem measurableSet_Ioi fun τ hτ =>
        (Real.norm_of_nonneg (hb τ hτ).1).trans_le (hb τ hτ).2)
    --> ⊢ ContinuousOn (fun τ => 2 * (1 - mass τ) / τ) (Ioi t)
    have := continuousOn_mass.mono (Ioi_subset_Ioi ht.le)
    --> this : ContinuousOn mass (Ioi t)
    exact .div (by fun_prop) continuousOn_id fun τ hτ => (ht.trans hτ).ne'
  refine ⟨hj, setIntegral_nonneg measurableSet_Ioi fun τ hτ => (hb τ hτ).1,
    (setIntegral_mono_on hj hi measurableSet_Ioi fun τ hτ => (hb τ hτ).2).trans_eq ?_⟩
  --> ⊢ ∫ (x : ℝ) in Ioi t, 2 * (3 / x ^ 2) / x = 3 / t ^ 2
  rw [integral_Ioi_of_hasDerivAt_of_nonneg' hd h0 hl]
  --> ⊢ 0 - -3 / t ^ 2 = 3 / t ^ 2
  ring

theorem hasDerivAt_F {t : ℝ} (ht : 0 < t) : HasDerivAt F (-(2 * (1 - mass t) / t)) t := by
  have hc : ContinuousOn (fun τ => 2 * (1 - mass τ) / τ) (Ioi 0) := by
    have := continuousOn_mass
    --> this : ContinuousOn mass (Ioi 0)
    exact .div (by fun_prop) continuousOn_id fun τ hτ => ne_of_gt hτ
  refine ((intervalIntegral.integral_hasDerivAt_right (a := t) .refl
    (hc.stronglyMeasurableAtFilter isOpen_Ioi t ht)
    (hc.continuousAt (Ioi_mem_nhds ht))).const_sub (F t)).congr_of_eventuallyEq ?_
  --> ⊢ F =ᶠ[𝓝 t] fun x => F t - ∫ (x : ℝ) in t..x, 2 * (1 - mass x) / x
  filter_upwards [Ioi_mem_nhds ht] with s hs
  --> s : ℝ;  hs : s ∈ Ioi 0  ⊢ F s = F t - ∫ (x : ℝ) in t..s, 2 * (1 - mass x) / x
  rw [← intervalIntegral.integral_Ioi_sub_Ioi' (Tree.F_integrable ht).1 (Tree.F_integrable hs).1]
  --> ⊢ F s = F t - (∫ (x : ℝ) in Ioi t, 2 * (1 - mass x) / x ∂ℙ - ∫ (x : ℝ) in Ioi s, 2 * (1 - mass x) / x ∂ℙ)
  exact (sub_sub_cancel _ _).symm

theorem F_mem {t : ℝ} (ht : 0 < t) : 0 ≤ F t ∧ F t ≤ 3 / t ^ 2 := (Tree.F_integrable ht).2

end ER

end

section -- ER.Graph.Contract





/-! The tree satisfies the Stein equation, which is a contraction for `10 ≤ t`. -/

namespace ER.Graph

open Finset MeasureTheory ProbabilityTheory
open scoped BigOperators

noncomputable section

theorem integral_fin_child (Φ : (n : ℕ) → (Fin n → Ω) → ℂ) (hm : ∀ n, Measurable (Φ n))
    (hb : ∀ n x, ‖Φ n x‖ ≤ n + 1) : ∫ ω, Φ (deg ω) (fun i => child ω i) ∂P =
      ∫ n, ∫ x, Φ n x ∂(Measure.pi fun _ => P) ∂poissonMeasure 3 := by
  have m : Measurable fun p : ℕ × (ℕ → Ω) => Φ p.1 fun i => p.2 i :=
    measurable_from_prod_countable_right fun n => (hm n).comp (by fun_prop)
  have h := integral_map (μ := P) law_split.measurable.aemeasurable m.aestronglyMeasurable
  --> h : ∫ (y : ℕ × (ℕ → Ω)), Φ y.1 fun i => y.2 ↑i ∂Measure.map (fun ω => (deg ω, child ω)) P = ∫ (x : Ω), Φ (deg x, child x).1 fun i => (deg x, child x).2 ↑i ∂P
  rw [law_split.map_eq, integral_prod _ (((Tree.poisson_mean.1.add (integrable_const 1)).comp_fst _).mono'
    m.aestronglyMeasurable (.of_forall fun p => hb _ _))] at h
  --> h : ∫ (x : ℕ), ∫ (y : ℕ → Ω), Φ (x, y).1 fun i => (x, y).2 ↑i ∂Measure.infinitePi fun x => P ∂Po(3) = …
  refine h.symm.trans (integral_congr_ae (.of_forall fun n => ?_))
  --> n : ℕ
  --> ⊢ (fun x => ∫ (y : ℕ → Ω), Φ (x, y).1 fun i => (x, y).2 ↑i ∂Measure.infinitePi fun x => P) n = (fun n => …) n
  dsimp only
  --> ⊢ (∫ (y : ℕ → Ω), Φ n fun i => y ↑i ∂Measure.infinitePi fun x => P) = …
  rw [← Measure.infinitePi_eq_pi,
    ← Measure.map_infinitePi_infinitePi_of_inj (P := fun _ : ℕ => P) Fin.val_injective,
    integral_map (Measurable.aemeasurable (by fun_prop)) (hm n).aestronglyMeasurable]

theorem poisson_shift {f g : ℕ → ℂ} (h0 : f 0 = 0) (h : ∀ n : ℕ, f (n + 1) = (n + 1) * g n) :
    ∫ n, f n ∂poissonMeasure 3 = 3 * ∫ n, g n ∂poissonMeasure 3 := by
  rw [integral_poissonMeasure, integral_poissonMeasure, ← tsum_mul_left, ← Nat.succ_injective.tsum_eq]
  --> ⊢ ∑' (c : ℕ), (Real.exp (-↑3) * ↑3 ^ c.succ / ↑c.succ.factorial) • f c.succ = ∑' (x : ℕ), 3 * (Real.exp (-↑3) * ↑3 ^ x / ↑x.factorial) • g x
  · refine tsum_congr fun n => ?_
    --> n : ℕ
    --> ⊢ (Real.exp (-↑3) * ↑3 ^ n.succ / ↑n.succ.factorial) • f n.succ = 3 * (Real.exp (-↑3) * ↑3 ^ n / ↑n.factorial) • g n
    simp only [Nat.succ_eq_add_one, h, Complex.real_smul]
    --> ⊢ ↑(Real.exp (-↑3) * ↑3 ^ (n + 1) / ↑(n + 1).factorial) * ((↑n + 1) * g n) = 3 * (↑… * g n)
    push_cast [Nat.factorial_succ]
    --> ⊢ Complex.exp (-3) * 3 ^ (n + 1) / ((↑n + 1) * ↑n.factorial) * ((↑n + 1) * g n) = 3 * (Complex.exp (-3) * 3 ^ n / ↑n.factorial * g n)
    field_simp
    --> ⊢ 3 ^ (n + 1) * g n / ↑n.factorial = 3 * g n * 3 ^ n / ↑n.factorial
    ring
  --> ⊢ (Function.support fun n => (Real.exp (-↑3) * ↑3 ^ n / ↑n.factorial) • f n) ⊆ Set.range Nat.succ
  · rintro (_ | n) hn
    --> hn : 0 ∈ Function.support fun n => (Real.exp (-↑3) * ↑3 ^ n / ↑n.factorial) • f n
    --> ⊢ 0 ∈ Set.range Nat.succ
    · simp [h0] at hn
    --> n : ℕ;  hn : n + 1 ∈ Function.support fun n => (Real.exp (-↑3) * ↑3 ^ n / ↑n.factorial) • f n
    --> ⊢ n + 1 ∈ Set.range Nat.succ
    · exact ⟨n, rfl⟩

theorem mecke {y : Ω → ℝ} {h : ℝ → ℂ} (my : Measurable y) (mh : Measurable h) (y0 : ∀ ω, 0 ≤ y ω)
    (y1 : ∀ ω, ‖(y ω : ℂ)‖ ≤ 1) (h1 : ∀ s, 0 ≤ s → ‖h s‖ ≤ 1) :
    ∫ ω, ∑ i : Fin (deg ω), y (child ω i) * h (∑ j : Fin (deg ω), y (child ω j)) ∂P =
      3 * ∫ η, y η * ∫ ω, h (y η + ∑ j : Fin (deg ω), y (child ω j)) ∂P ∂P := by
  have s0 {n : ℕ} (x : Fin n → Ω) : 0 ≤ ∑ j, y (x j) := sum_nonneg fun _ _ => y0 _
  have b (η) {s} (hs : 0 ≤ s) : ‖y η * h s‖ ≤ 1 := (norm_mul_le_of_le (y1 η) (h1 s hs)).trans (by simp)
  have b' (η) {n : ℕ} (x : Fin n → Ω) := b η (add_nonneg (y0 η) (s0 x))
  --> b' : ∀ (η : Ω) {n : ℕ} (x : Fin n → Ω), ‖↑(y η) * h (y η + ∑ j, y (x j))‖ ≤ 1
  have ms := Tree.meas_sum my
  --> ms : Measurable fun ω => ∑ i ∈ range (deg ω), y (child ω i)
  simp only [sum_range] at ms
  --> ms : Measurable fun ω => ∑ i, y (child ω ↑i)
  simp only [← integral_const_mul (y _ : ℂ)]
  --> ⊢ … = 3 * ∫ (η : Ω), ∫ (a : Ω), ↑(y η) * h (y η + ∑ j, y (child a ↑j)) ∂P ∂P
  rw [integral_integral_swap (.of_bound (Measurable.aestronglyMeasurable
      ((by fun_prop : Measurable fun p : Ω × Ω => (y p.1 : ℂ)).mul
        (mh.comp ((my.comp measurable_fst).add (ms.comp measurable_snd))))) 1
      (.of_forall fun p => b' _ _)),
    integral_fin_child (fun n x => ∑ i, y (x i) * h (∑ j, y (x j))) fun n => by fun_prop,
    integral_fin_child fun n x => ∫ η, y η * h (y η + ∑ j, y (x j)) ∂P]
  --> ⊢ ∫ (n : ℕ), ∫ (x : Fin n → Ω), ∑ i, ↑(y (x i)) * h (∑ j, y (x j)) ∂Measure.pi fun x => P ∂Po(3) = 3 * ∫ (n : ℕ), ∫ (x : Fin n → Ω), ∫ (η : Ω), ↑(y η) * h (y η + ∑ j, y (x j)) ∂P ∂Measure.pi fun x => P ∂Po(3)
  · refine poisson_shift (by simp) fun n => ?_
    --> n : ℕ
    --> ⊢ (∫ (x : Fin (n + 1) → Ω), ∑ i, ↑(y (x i)) * h (∑ j, y (x j)) ∂Measure.pi fun x => P) = (↑n + 1) * …
    have e (i : Fin (n + 1)) : ∫ x, y (x i) * h (∑ j, y (x j)) ∂(Measure.pi fun _ => P) =
        ∫ x : Fin n → Ω, ∫ η, y η * h (y η + ∑ j, y (x j)) ∂P ∂(Measure.pi fun _ => P) := by
      rw [← integral_prod_symm (fun p : Ω × (Fin n → Ω) => y p.1 * h (y p.1 + ∑ j, y (p.2 j)))
        (.of_bound (Measurable.aestronglyMeasurable (by fun_prop)) 1 (.of_forall fun p => b' _ _)),
        ← (measurePreserving_piFinSuccAbove (fun _ => P) i).integral_comp']
      --> ⊢ … = ∫ (x : Fin (n + 1) → Ω), ↑(y ((MeasurableEquiv.piFinSuccAbove (fun x => Ω) i) x).1) * h (y ((MeasurableEquiv.piFinSuccAbove (fun x => Ω) i) x).1 + ∑ j, y (((MeasurableEquiv.piFinSuccAbove (fun x => Ω) i) x).2 j)) ∂Measure.pi fun x => P
      simp only [Fin.sum_univ_succAbove _ i]
      --> ⊢ (∫ (x : Fin (n + 1) → Ω), ↑(y (x i)) * h (y (x i) + ∑ i_1, y (x (i.succAbove i_1))) ∂Measure.pi fun x => P) = …
      rfl
    --> e : ∀ (i : Fin (n + 1)), (∫ (x : Fin (n + 1) → Ω), ↑(y (x i)) * h (∑ j, y (x j)) ∂Measure.pi fun x => P) = ∫ (x : Fin n → Ω), ∫ (η : Ω), ↑(y η) * h (y η + ∑ j, y (x j)) ∂P ∂Measure.pi fun x => P
    rw [integral_finsetSum _ fun i _ =>
      .of_bound (Measurable.aestronglyMeasurable (by fun_prop)) 1 (.of_forall fun x => b _ (s0 x))]
    --> ⊢ (∑ i, ∫ (a : Fin (n + 1) → Ω), ↑(y (a i)) * h (∑ j, y (a j)) ∂Measure.pi fun x => P) = …
    simp only [e, sum_const, card_fin, nsmul_eq_mul, Nat.cast_succ]
  --> ⊢ ∀ (n : ℕ), Measurable fun x => ∫ (η : Ω), ↑(y η) * h (y η + ∑ j, y (x j)) ∂P
  · exact fun n => (StronglyMeasurable.integral_prod_right
      (Measurable.stronglyMeasurable (by fun_prop))).measurable
  --> ⊢ ∀ (n : ℕ) (x : Fin n → Ω), ‖∫ (η : Ω), ↑(y η) * h (y η + ∑ j, y (x j)) ∂P‖ ≤ ↑n + 1
  · exact fun n x => (norm_integral_le_of_norm_le_const (.of_forall fun η => b' η x)).trans (by simp)
  --> ⊢ ∀ (n : ℕ) (x : Fin n → Ω), ‖∑ i, ↑(y (x i)) * h (∑ j, y (x j))‖ ≤ ↑n + 1
  · exact fun n x => (norm_sum_le_of_le _ fun i _ => b _ (s0 x)).trans (by simp)

def treeMob (t : ℝ) (a : ℂ) : ℂ := ∫ ω, mob a (Y t ω) ∂P

variable {t : ℝ} {a : ℂ}

theorem sm_Y (ht : 10 ≤ t) (ω : Ω) : Sm (Y t ω) := by
  have t0 : 0 < t := by linarith
  refine ⟨(Y_pos t0 ω).le, ?_⟩
  --> ⊢ ‖↑(Y t ω)‖ ≤ 1 / 10
  rw [Complex.norm_of_nonneg (Y_pos t0 ω).le, one_div]
  --> ⊢ Y t ω ≤ 10⁻¹
  exact (Y_le t0 ω).trans (inv_anti₀ (by norm_num) ht)

theorem dom_add (ha : Dom a) {s : ℝ} (hs : 0 ≤ s) : Dom (a + s) :=
  ⟨add_nonneg ha.1 hs, by simpa using ha.2⟩

theorem norm_integral_P_le {f : Ω → ℂ} {c : ℝ} (h : ∀ ω, ‖f ω‖ ≤ c) : ‖∫ ω, f ω ∂P‖ ≤ c := by
  simpa using norm_integral_le_of_norm_le_const (μ := P) (.of_forall h)

theorem norm_treeMob_le (ht : 10 ≤ t) (ha : Dom a) : ‖treeMob t a‖ ≤ 1 / 9 :=
  norm_integral_P_le fun ω => norm_mob_le ha (sm_Y ht ω)

theorem treeMob_eq (t0 : 0 < t) (a : ℂ) :
    treeMob t a = ∫ ω, (a + (∑ j : Fin (deg ω), Y t (child ω j) : ℝ) + t)⁻¹ ∂P := by
  refine integral_congr_ae ((ae_Y_rec t0).mono fun ω h => ?_)
  --> ω : Ω;  h : Y t ω = (t + ∑ i ∈ range (deg ω), Y t (child ω i))⁻¹
  --> ⊢ (fun ω => mob a ↑(Y t ω)) ω = (fun ω => (a + ↑(∑ j, Y t (child ω ↑j)) + ↑t)⁻¹) ω
  have y0 : (Y t ω : ℂ) ≠ 0 := mod_cast (Y_pos t0 ω).ne'
  rw [← inv_eq_iff_eq_inv, sum_range, add_comm] at h
  --> h : (Y t ω)⁻¹ = ∑ i, Y t (child ω ↑i) + t
  dsimp only
  --> ⊢ mob a ↑(Y t ω) = (a + ↑(∑ j, Y t (child ω ↑j)) + ↑t)⁻¹
  rw [add_assoc, ← Complex.ofReal_add, ← h, mob, ← inv_div, Complex.ofReal_inv]
  --> ⊢ ((1 + a * ↑(Y t ω)) / ↑(Y t ω))⁻¹ = (a + (↑(Y t ω))⁻¹)⁻¹
  congr 1
  --> ⊢ (1 + a * ↑(Y t ω)) / ↑(Y t ω) = a + (↑(Y t ω))⁻¹
  field_simp
  --> ⊢ 1 + a * ↑(Y t ω) = a * ↑(Y t ω) + 1
  ring

theorem tree_stein (ht : 10 ≤ t) (ha : Dom a) :
    treeMob t a = (1 - 3 * ∫ η, Y t η * treeMob t (a + Y t η) ∂P) / (a + t) := by
  have t0 : 0 < t := by linarith
  have b (s : ℝ) (hs : 0 ≤ s) : ‖(a + s + t)⁻¹‖ ≤ 1 := by
    rw [norm_inv]
    --> ⊢ ‖a + ↑s + ↑t‖⁻¹ ≤ 1
    exact inv_le_one_of_one_le₀ (by linarith [shift_ge ht (dom_add ha hs)])
  have s0 (ω) : 0 ≤ ∑ j : Fin (deg ω), Y t (child ω j) := sum_nonneg fun _ _ => (Y_pos t0 _).le
  have ms := Tree.meas_sum (measurable_Y t)
  --> ms : Measurable fun ω => ∑ i ∈ range (deg ω), Y t (child ω i)
  simp only [sum_range] at ms
  --> ms : Measurable fun ω => ∑ i, Y t (child ω ↑i)
  have mh : Measurable fun s : ℝ => (a + s + t)⁻¹ := by fun_prop
  have h := mecke (measurable_Y t) mh (fun ω => (Y_pos t0 ω).le)
    (fun ω => (sm_Y ht ω).2.trans (by norm_num)) b
  --> h : ∫ (ω : Ω), ∑ i, ↑(Y t (child ω ↑i)) * (a + ↑(∑ j, Y t (child ω ↑j)) + ↑t)⁻¹ ∂P = 3 * ∫ (η : Ω), ↑(Y t η) * ∫ (ω : Ω), (a + ↑(Y t η + ∑ j, Y t (child ω ↑j)) + ↑t)⁻¹ ∂P ∂P
  have e {s : ℝ} (hs : 0 ≤ s) : s * (a + s + t)⁻¹ = 1 - (a + t) * (a + s + t)⁻¹ := by
    linear_combination mul_inv_cancel₀ (shift_ne ht (dom_add ha hs))
  simp only [← sum_mul, ← Complex.ofReal_sum, e (s0 _), Complex.ofReal_add, ← add_assoc,
    ← treeMob_eq t0] at h
  --> h : ∫ (ω : Ω), 1 - (a + ↑t) * … ∂P = 3 * ∫ (η : Ω), ↑(Y t η) * treeMob t (a + ↑(Y t η)) ∂P
  have i := Integrable.of_bound (μ := P) (mh.fun_comp ms).aestronglyMeasurable 1
    (.of_forall fun ω => b _ (s0 ω))
  --> i : Integrable (fun x => (a + ↑(∑ i, Y t (child x ↑i)) + ↑t)⁻¹) P
  rw [integral_sub (integrable_const _) (i.const_mul _), integral_const_mul, ← treeMob_eq t0] at h
  --> h : ∫ (a : Ω), 1 ∂P - (a + ↑t) * treeMob t a = 3 * ∫ (η : Ω), ↑(Y t η) * treeMob t (a + ↑(Y t η)) ∂P
  rw [eq_div_iff (shift_ne ht ha), ← h]
  --> ⊢ treeMob t a * (a + ↑t) = 1 - (∫ (a : Ω), 1 ∂P - (a + ↑t) * treeMob t a)
  simp [mul_comm]

variable {J : Type} [Fintype J] [Nonempty J] {x : J → ℂ}

theorem norm_expect_mob_le (hx : ∀ j, Sm (x j)) (ha : Dom a) : ‖𝔼 j, mob a (x j)‖ ≤ 1 / 9 :=
  (RCLike.norm_expect_le (K := ℂ)).trans (expect_le univ_nonempty fun j _ => norm_mob_le ha (hx j))

theorem ker_compare (ht : 10 ≤ t) (hx : ∀ j, Sm (x j)) {K : ℝ}
    (hK : ∀ a, Dom a → ‖𝔼 j, mob a (x j) - treeMob t a‖ ≤ K) (ha : Dom a) :
    ‖𝔼 j, 𝔼 k, ker a (x j) (x k) - ∫ η, Y t η * treeMob t (a + Y t η) ∂P‖ ≤
      1 / 9 * K + 1 / 10 * K := by
  have my := measurable_Y t
  --> my : Measurable (Y t)
  have d (η) : Dom (a + Y t η) := dom_add ha (sm_Y ht η).1
  refine (norm_sub_le_norm_sub_add_norm_sub _ (𝔼 j, ∫ η, ker a (x j) (Y t η) ∂P) _).trans
    (add_le_add (norm_expect_sub_le' fun j => ?_) ?_)
  --> j : J  ⊢ ‖𝔼 k, ker a (x j) (x k) - ∫ (η : Ω), ker a (x j) ↑(Y t η) ∂P‖ ≤ 1 / 9 * K
  · simp only [ker, ← mul_expect, integral_const_mul, ← mul_sub]
    --> ⊢ ‖mob a (x j) * (𝔼 i, mob (mob a (x j)) (x i) - ∫ (a_1 : Ω), mob (mob a (x j)) ↑(Y t a_1) ∂P)‖ ≤ 1 / 9 * K
    exact norm_mul_le_of_le (norm_mob_le ha (hx j)) (hK _ (dom_mob ha (hx j)))
  --> ⊢ ‖𝔼 j, ∫ (η : Ω), ker a (x j) ↑(Y t η) ∂P - ∫ (η : Ω), ↑(Y t η) * treeMob t (a + ↑(Y t η)) ∂P‖ ≤ 1 / 10 * K
  have int (f : ℂ → ℂ) (mf : Measurable f) (b : ∀ a, Dom a → ‖f a‖ ≤ 1 / 9) :
      Integrable (fun η => Y t η * f (a + Y t η)) P :=
    .of_bound (Measurable.aestronglyMeasurable (by fun_prop)) _
      (.of_forall fun η => norm_mul_le_of_le (sm_Y ht η).2 (b _ (d η)))
  have e : 𝔼 j, ∫ η, ker a (x j) (Y t η) ∂P = ∫ η, Y t η * 𝔼 j, mob (a + Y t η) (x j) ∂P := by
    simp only [ker_eq ha (hx _), mul_expect]
    --> ⊢ 𝔼 i, ∫ (η : Ω), ↑(Y t η) * mob (a + ↑(Y t η)) (x i) ∂P = ∫ (η : Ω), 𝔼 i, ↑(Y t η) * mob (a + ↑(Y t η)) (x i) ∂P
    simp only [Fintype.expect_eq_sum_div_card, integral_div]
    --> ⊢ (∑ i, …) / ↑(Fintype.card J) = (∫ (a_1 : Ω), ∑ i, ↑(Y t a_1) * mob (a + ↑(Y t a_1)) (x i) ∂P) / ↑(Fintype.card J)
    rw [integral_finsetSum _ fun j _ => int (mob · (x j)) (by unfold mob; /-> j : J;  x✝ : j ∈ univ  ⊢ Measurable fun x_1 => x j / (1 + x_1 * x j) -/ fun_prop)
      fun a ha => norm_mob_le ha (hx j)]
  rw [e, ← integral_sub (int (fun a => 𝔼 j, mob a (x j)) _ fun a => norm_expect_mob_le hx)
    (int (treeMob t) _ fun a => norm_treeMob_le ht)]
  --> ⊢ ‖∫ (a_1 : Ω), ↑(Y t a_1) * 𝔼 j, mob (a + ↑(Y t a_1)) (x j) - ↑(Y t a_1) * treeMob t (a + ↑(Y t a_1)) ∂P‖ ≤ 1 / 10 * K
  · refine norm_integral_P_le fun η => ?_
    --> η : Ω
    --> ⊢ ‖↑(Y t η) * 𝔼 j, mob (a + ↑(Y t η)) (x j) - ↑(Y t η) * treeMob t (a + ↑(Y t η))‖ ≤ 1 / 10 * K
    rw [← mul_sub]
    --> ⊢ ‖↑(Y t η) * (𝔼 j, mob (a + ↑(Y t η)) (x j) - treeMob t (a + ↑(Y t η)))‖ ≤ 1 / 10 * K
    exact norm_mul_le_of_le (sm_Y ht η).2 (hK _ (d η))
  --> ⊢ Measurable fun a => 𝔼 j, mob a (x j)
  · simp only [Fintype.expect_eq_sum_div_card, mob]
    --> ⊢ Measurable fun a => (∑ j, x j / (1 + a * x j)) / ↑(Fintype.card J)
    fun_prop
  --> ⊢ Measurable (treeMob t)
  · exact (StronglyMeasurable.integral_prod_right
      (Measurable.stronglyMeasurable (by unfold mob; fun_prop))).measurable

theorem contract (ht : 10 ≤ t) (hx : ∀ j, Sm (x j)) {ε : ℝ}
    (h : ∀ a, Dom a → ‖𝔼 j, mob a (x j) - (1 - 3 * 𝔼 j, 𝔼 k, ker a (x j) (x k)) / (a + t)‖ ≤ ε) :
    ‖𝔼 j, x j - (∫ ω, Y t ω ∂P : ℝ)‖ ≤ 2 * ε := by
  have ε0 := (norm_nonneg _).trans (h 0 dom_zero)
  --> ε0 : 0 ≤ ε
  have key (k : ℕ) : ∀ a, Dom a → ‖𝔼 j, mob a (x j) - treeMob t a‖ ≤ 2 * ε + (1 / 2) ^ k := by
    induction k with
    | zero =>
      --> ⊢ ∀ (a : ℂ), Dom a → ‖𝔼 j, mob a (x j) - treeMob t a‖ ≤ 2 * ε + (1 / 2) ^ 0
      intro a ha
      --> a : ℂ;  ha : Dom a
      linarith [norm_sub_le_of_le (norm_expect_mob_le hx ha) (norm_treeMob_le ht ha)]
    | succ k ih =>
      --> ih : ∀ (a : ℂ), Dom a → ‖𝔼 j, mob a (x j) - treeMob t a‖ ≤ 2 * ε + (1 / 2) ^ k
      --> ⊢ ∀ (a : ℂ), Dom a → ‖𝔼 j, mob a (x j) - treeMob t a‖ ≤ 2 * ε + (1 / 2) ^ (k + 1)
      intro a ha
      --> a : ℂ;  ha : Dom a
      have h1 := div_le_div₀ (by positivity) (norm_mul_le_of_le (by simp : ‖(-3 : ℂ)‖ ≤ 3)
        (ker_compare ht hx ih ha)) (by norm_num) (shift_ge ht ha)
      --> h1 : ‖-3 * (𝔼 j, 𝔼 k, ker a (x j) (x k) - ∫ (η : Ω), ↑(Y t η) * treeMob t (a + ↑(Y t η)) ∂P)‖ / ‖a + ↑t‖ ≤ 3 * (1 / 9 * (2 * ε + (1 / 2) ^ k) + 1 / 10 * (2 * ε + (1 / 2) ^ k)) / 10
      rw [← norm_div] at h1
      --> h1 : ‖… / (a + ↑t)‖ ≤ …
      refine le_trans (le_of_eq (congrArg _ ?_)) ((norm_add_le_of_le (h a ha) h1).trans ?_)
      --> ⊢ 𝔼 j, mob a (x j) - treeMob t a = 𝔼 j, mob a (x j) - (1 - 3 * 𝔼 j, 𝔼 k, ker a (x j) (x k)) / (a + ↑t) + -3 * (𝔼 j, 𝔼 k, ker a (x j) (x k) - ∫ (η : Ω), ↑(Y t η) * treeMob t (a + ↑(Y t η)) ∂P) / (a + ↑t)
      · rw [tree_stein ht ha]
        --> ⊢ 𝔼 j, mob a (x j) - (1 - 3 * …) / (a + ↑t) = 𝔼 j, mob a (x j) - (1 - 3 * 𝔼 j, 𝔼 k, ker a (x j) (x k)) / (a + ↑t) + -3 * (𝔼 j, 𝔼 k, ker a (x j) (x k) - ∫ (η : Ω), ↑(Y t η) * treeMob t (a + ↑(Y t η)) ∂P) / (a + ↑t)
        ring
      --> ⊢ ε + 3 * (1 / 9 * (2 * ε + (1 / 2) ^ k) + 1 / 10 * (2 * ε + (1 / 2) ^ k)) / 10 ≤ 2 * ε + (1 / 2) ^ (k + 1)
      · rw [pow_succ]
        --> ⊢ ε + 3 * (1 / 9 * (2 * ε + (1 / 2) ^ k) + 1 / 10 * (2 * ε + (1 / 2) ^ k)) / 10 ≤ 2 * ε + (1 / 2) ^ k * (1 / 2)
        linarith [(by positivity : (0 : ℝ) < (1 / 2) ^ k)]
  refine le_of_forall_pos_le_add fun δ hδ => ?_
  --> δ : ℝ;  hδ : 0 < δ  ⊢ ‖𝔼 j, x j - ↑(∫ (ω : Ω), Y t ω ∂P)‖ ≤ 2 * ε + δ
  obtain ⟨k, hk⟩ := exists_pow_lt_of_lt_one hδ one_half_lt_one
  --> k : ℕ;  hk : (1 / 2) ^ k < δ
  have := key k 0 dom_zero
  --> this : ‖𝔼 j, mob 0 (x j) - treeMob t 0‖ ≤ 2 * ε + (1 / 2) ^ k
  simp only [treeMob, mob, zero_mul, add_zero, div_one, integral_complex_ofReal] at this
  --> this : ‖𝔼 j, x j - ↑(∫ (x : Ω), Y t x ∂P)‖ ≤ 2 * ε + (1 / 2) ^ k
  linarith

end

end ER.Graph

end

section -- ER.Graph.Vitali


/-! Bounded families of holomorphic functions: integrals, and Vitali's theorem. -/

namespace ER.Graph

open MeasureTheory Filter Topology Metric

variable {U : Set ℂ} {M : ℝ} {z : ℂ}

theorem schwarz_lip (hU : IsOpen U) (hz : z ∈ U) (M : ℝ) :
    ∃ L : ℝ, ∀ᶠ w in 𝓝 z, ∀ f : ℂ → ℂ, DifferentiableOn ℂ f U → (∀ x ∈ U, ‖f x‖ ≤ M) →
      ‖f w - f z‖ ≤ L * ‖w - z‖ := by
  obtain ⟨r, r0, hr⟩ := Metric.isOpen_iff.1 hU z hz
  --> r : ℝ;  r0 : r > 0;  hr : ball z r ⊆ U
  refine ⟨(M + M) / r, mem_of_superset (ball_mem_nhds z r0) fun w hw f hf hb => ?_⟩
  --> w : ℂ;  hw : w ∈ ball z r;  f : ℂ → ℂ;  hf : DifferentiableOn ℂ f U;  hb : ∀ x ∈ U, ‖f x‖ ≤ M
  --> ⊢ ‖f w - f z‖ ≤ (M + M) / r * ‖w - z‖
  rw [← dist_eq_norm, ← dist_eq_norm]
  --> ⊢ dist (f w) (f z) ≤ (M + M) / r * dist w z
  exact Complex.dist_le_div_mul_dist_of_mapsTo_ball (hf.mono hr)
    (fun x hx => mem_closedBall_iff_norm.2 (norm_sub_le_of_le (hb x (hr hx)) (hb z hz))) hw

theorem differentiableOn_integral_P {f : ℂ → Ω → ℂ} (hU : IsOpen U) (hm : ∀ z, Measurable (f z))
    (hd : ∀ ω, DifferentiableOn ℂ (f · ω) U) (hb : ∀ ω, ∀ z ∈ U, ‖f z ω‖ ≤ M) :
    DifferentiableOn ℂ (fun z => ∫ ω, f z ω ∂P) U := by
  intro z hz
  --> z : ℂ;  hz : z ∈ U  ⊢ DifferentiableWithinAt ℂ (fun z => ∫ (ω : Ω), f z ω ∂P) U z
  obtain ⟨L, hL⟩ := schwarz_lip hU hz M
  --> L : ℝ
  --> hL : ∀ᶠ (w : ℂ) in 𝓝 z, ∀ (f : ℂ → ℂ), DifferentiableOn ℂ f U → (∀ x ∈ U, ‖f x‖ ≤ M) → ‖f w - f z‖ ≤ L * ‖w - z‖
  have d (ω) := ((hd ω).differentiableAt (hU.mem_nhds hz)).hasDerivAt
  --> d : ∀ (ω : Ω), HasDerivAt (fun x => f x ω) (deriv (fun x => f x ω) z) z
  have m : AEStronglyMeasurable (fun ω => deriv (f · ω) z) P :=
    aestronglyMeasurable_of_tendsto_ae (𝓝[≠] z)
      (fun w => (((hm w).sub (hm z)).const_smul (w - z)⁻¹).aestronglyMeasurable)
      (.of_forall fun ω => hasDerivAt_iff_tendsto_slope.1 (d ω))
  exact (hasFDerivAt_integral_of_dominated_loc_of_lip' hL (fun w _ => (hm w).aestronglyMeasurable)
    (.of_bound (hm z).aestronglyMeasurable M (.of_forall fun ω => hb ω z hz))
    ((ContinuousLinearMap.smulRightL ℂ ℂ ℂ 1).continuous.comp_aestronglyMeasurable m)
    (.of_forall fun ω w hw => hw _ (hd ω) (hb ω)) (integrable_const L)
    (.of_forall fun ω => (d ω).hasFDerivAt)).2.differentiableAt.differentiableWithinAt

theorem differentiableOn_ultralimit {f : ℕ → ℂ → ℂ} (hU : IsOpen U)
    (hd : ∀ n, DifferentiableOn ℂ (f n) U) (hb : ∀ n, ∀ z ∈ U, ‖f n z‖ ≤ M) (l : Ultrafilter ℕ) :
    ∃ g, DifferentiableOn ℂ g U ∧ ∀ z ∈ U, Tendsto (f · z) l (𝓝 (g z)) := by
  have ex (z) (hz : z ∈ U) := (isCompact_closedBall 0 M).ultrafilter_le_nhds' (l.map (f · z))
    (univ_mem' (f := (l : Filter ℕ)) fun n => mem_closedBall_zero_iff.2 (hb n z hz))
  --> ex : ∀ z ∈ U, ∃ x ∈ closedBall 0 M, ↑(Ultrafilter.map (fun x => f x z) l) ≤ 𝓝 x
  choose! g _ hg using ex
  --> g : ℂ → ℂ;  h✝ : ∀ z ∈ U, g z ∈ closedBall 0 M
  --> hg : ∀ z ∈ U, ↑(Ultrafilter.map (fun x => f x z) l) ≤ 𝓝 (g z)
  replace hg : ∀ z ∈ U, Tendsto (f · z) l (𝓝 (g z)) := hg
  refine ⟨g, TendstoLocallyUniformlyOn.differentiableOn (φ := l) ?_ (.of_forall hd) hU, hg⟩
  --> ⊢ TendstoLocallyUniformlyOn f g (↑l) U
  refine Metric.tendstoLocallyUniformlyOn_iff.2 fun ε hε z hz => ?_
  --> ε : ℝ;  hε : ε > 0;  z : ℂ;  hz : z ∈ U
  --> ⊢ ∃ t ∈ 𝓝[U] z, ∀ᶠ (n : ℕ) in ↑l, ∀ y ∈ t, dist (g y) (f n y) < ε
  obtain ⟨L, hL⟩ := schwarz_lip hU hz M
  --> L : ℝ
  --> hL : ∀ᶠ (w : ℂ) in 𝓝 z, ∀ (f : ℂ → ℂ), DifferentiableOn ℂ f U → (∀ x ∈ U, ‖f x‖ ≤ M) → ‖f w - f z‖ ≤ L * ‖w - z‖
  have h1 : ∀ᶠ w in 𝓝 z, L * ‖w - z‖ < ε / 3 :=
    ContinuousAt.eventually_lt (by fun_prop) (by fun_prop) (by simpa using hε)
  refine ⟨_, inter_mem_nhdsWithin U (hL.and h1), ?_⟩
  --> ⊢ ∀ᶠ (n : ℕ) in ↑l, ∀ y ∈ U ∩ {x | (fun x => (∀ (f : ℂ → ℂ), DifferentiableOn ℂ f U → (∀ x ∈ U, ‖f x‖ ≤ M) → ‖f x - f z‖ ≤ L * ‖x - z‖) ∧ L * ‖x - z‖ < ε / 3) x}, dist (g y) (f n y) < ε
  filter_upwards [Metric.tendsto_nhds.1 (hg z hz) (ε / 3) (by positivity)]
  --> ⊢ ∀ (a : ℕ), dist (f a z) (g z) < ε / 3 → ∀ y ∈ U ∩ {x | …}, dist (g y) (f a y) < ε
  rintro n hn w ⟨hw, h2, h3⟩
  --> n : ℕ;  hn : dist (f n z) (g z) < ε / 3;  w : ℂ;  hw : w ∈ U
  --> h2 : ∀ (f : ℂ → ℂ), DifferentiableOn ℂ f U → (∀ x ∈ U, ‖f x‖ ≤ M) → ‖f w - f z‖ ≤ L * ‖w - z‖
  --> h3 : L * ‖w - z‖ < ε / 3  ⊢ dist (g w) (f n w) < ε
  have h4 := le_of_tendsto' ((hg w hw).sub (hg z hz)).norm fun n => h2 _ (hd n) (hb n)
  --> h4 : ‖g w - g z‖ ≤ L * ‖w - z‖
  have h5 := h2 _ (hd n) (hb n)
  --> h5 : ‖f n w - f n z‖ ≤ L * ‖w - z‖
  rw [← dist_eq_norm] at h4
  --> h4 : dist (g w) (g z) ≤ L * ‖w - z‖
  rw [← dist_eq_norm'] at h5
  --> h5 : dist (f n z) (f n w) ≤ L * ‖w - z‖
  linarith [dist_triangle4 (g w) (g z) (f n z) (f n w), dist_comm (g z) (f n z)]

theorem vitali {f : ℕ → ℂ → ℂ} {z₀ : ℂ} (hU : IsOpen U) (hc : IsPreconnected U)
    (hd : ∀ n, DifferentiableOn ℂ (f n) U) (hb : ∀ n, ∀ z ∈ U, ‖f n z‖ ≤ M) (h₀ : z₀ ∈ U)
    (h : ∃ᶠ w in 𝓝[≠] z₀, Tendsto (f · w) atTop (𝓝 0)) (hz : z ∈ U) :
    Tendsto (f · z) atTop (𝓝 0) := by
  refine (tendsto_iff_ultrafilter _ _ _).2 fun l hl => ?_
  --> l : Ultrafilter ℕ;  hl : ↑l ≤ atTop  ⊢ Tendsto (fun x => f x z) (↑l) (𝓝 0)
  obtain ⟨g, hg, ht⟩ := differentiableOn_ultralimit hU hd hb l
  --> g : ℂ → ℂ;  hg : DifferentiableOn ℂ g U;  ht : ∀ z ∈ U, Tendsto (fun x => f x z) (↑l) (𝓝 (g z))
  have e : g z = 0 := (hg.analyticOnNhd hU).eqOn_zero_of_preconnected_of_frequently_eq_zero hc h₀
    (h.mp (mem_of_superset (mem_nhdsWithin_of_mem_nhds (hU.mem_nhds h₀))
      fun w hw h => tendsto_nhds_unique (ht w hw) (h.mono_left hl))) hz
  exact e ▸ ht z hz

end ER.Graph

end

section -- ER.Graph.Mass




/-! The mean resolvent of the random graph converges to that of the tree. -/

namespace ER.Graph

open Finset MeasureTheory Filter Topology Complex
open scoped BigOperators

noncomputable section

variable {t c : ℝ} {z : ℂ}

theorem emp_zero {V : Type} [Fintype V] [DecidableEq V] (B : Matrix V V ℝ) :
    emp t 0 B = 𝔼 v, res t B v v := by
  simp only [emp, mob, zero_mul, add_zero, div_one]

theorem graph_large {V : Type} [Fintype V] [DecidableEq V] [Nonempty V] {m : ℕ} (ht : 10 ≤ t)
    (hm : 2 * m = 3 * Fintype.card V) :
    ‖𝔼 G : Fin m → V × V, emp t 0 (∑ j, edge (G j)) - (∫ ω, Y t ω ∂P : ℝ)‖ ≤
      2 * (1 / Fintype.card V) + 2 * steinErr (1 / Fintype.card V) := by
  obtain _ | m := m
  --> hm : 2 * 0 = 3 * Fintype.card V
  · simp at hm
  --> hm : 2 * (m + 1) = 3 * Fintype.card V
  have h := contract (x := fun j : (Fin m → V × V) × V => res t (∑ i, edge (j.1 i)) j.2 j.2)
    (ε := steinErr (1 / Fintype.card V)) ht (fun j => sm_res _ ht _) fun a ha => by
      --> a : ℂ;  ha : Dom a
      --> ⊢ ‖𝔼 j, mob a (res t (∑ i, edge (j.1 i)) j.2 j.2) - (1 - 3 * 𝔼 j, 𝔼 k, ker a (res t (∑ i, edge (j.1 i)) j.2 j.2) (res t (∑ i, edge (k.1 i)) k.2 k.2)) / (a + ↑t)‖ ≤ steinErr (1 / ↑(Fintype.card V))
      have h := graph_stein ht ha hm
      --> h : ‖𝔼 G, emp t a (∑ j, edge (G j)) - (1 - 3 * 𝔼 G, 𝔼 H, emp2 t a (∑ j, edge (G j)) (∑ j, edge (H j))) / (a + ↑t)‖ ≤ steinErr (1 / ↑(Fintype.card V))
      simp only [expect_pair]
      --> ⊢ ‖𝔼 i, 𝔼 i_1, mob a (res t (∑ x, edge (i x)) i_1 i_1) - (1 - 3 * 𝔼 i, 𝔼 i_1, 𝔼 i_2, 𝔼 i_3, ker a (res t (∑ x, edge (i x)) i_1 i_1) (res t (∑ x, edge (i_2 x)) i_3 i_3)) / (a + ↑t)‖ ≤ steinErr (1 / ↑(Fintype.card V))
      simpa only [emp, emp2, expect_comm (ι := V) (κ := Fin m → V × V)] using h
  --> h : ‖𝔼 j, res t (∑ i, edge (j.1 i)) j.2 j.2 - ↑(∫ (ω : Ω), Y t ω ∂P)‖ ≤ 2 * steinErr (1 / ↑(Fintype.card V))
  refine (norm_sub_le_norm_sub_add_norm_sub _ _ _).trans (add_le_add ?_ h)
  --> ⊢ ‖𝔼 G, emp t 0 (∑ j, edge (G j)) - 𝔼 j, res t (∑ i, edge (j.1 i)) j.2 j.2‖ ≤ 2 * (1 / ↑(Fintype.card V))
  rw [expect_succ edge m (emp t 0), expect_pair]
  --> ⊢ ‖𝔼 G, 𝔼 a, emp t 0 (∑ j, edge (G j) + edge a) - 𝔼 a, 𝔼 b, res t (∑ i, edge ((a, b).1 i)) (a, b).2 (a, b).2‖ ≤ 2 * (1 / ↑(Fintype.card V))
  simp only [← emp_zero]
  --> ⊢ ‖𝔼 G, 𝔼 a, emp t 0 (∑ j, edge (G j) + edge a) - 𝔼 i, emp t 0 (∑ x, edge (i x))‖ ≤ 2 * (1 / ↑(Fintype.card V))
  exact norm_expect_sub_le' fun G => norm_expect_sub_const_le (emp_diff ht dom_zero _)

def gres (n : ℕ) (z : ℂ) : ℂ := 𝔼 G : Problem.Edges n, 𝔼 k, (z + I * eig G k)⁻¹

theorem eig_eq {n : ℕ} (G : Problem.Edges n) : eig G = lam (∑ j, edge (G j)) := by
  refine congrArg lam (?_ : Problem.arrows G = _)
  --> ⊢ Problem.arrows G = ∑ j, edge (G j)
  ext v w
  --> v w : Fin (2 * n)  ⊢ Problem.arrows G v w = (∑ j, edge (G j)) v w
  rw [Matrix.sum_apply]
  --> ⊢ Problem.arrows G v w = ∑ c, edge (G c) v w
  rfl

theorem tendsto_gres_large (ht : 10 ≤ t) :
    Tendsto (fun n => gres n t) atTop (𝓝 (∫ ω, Y t ω ∂P : ℝ)) := by
  have h1 : Tendsto (fun x => 2 * x + 2 * steinErr x) (𝓝 0) (𝓝 0) :=
    Continuous.tendsto' (by unfold steinErr; fun_prop) _ _ (by simp [steinErr])
  refine tendsto_sub_nhds_zero_iff.1 (squeeze_zero_norm' ?_
    (h1.comp (tendsto_one_div_atTop_nhds_zero_nat.comp (tendsto_id.const_mul_atTop' two_pos))))
  --> ⊢ ∀ᶠ (n : ℕ) in atTop, ‖gres n ↑t - ↑(∫ (ω : Ω), Y t ω ∂P)‖ ≤ ((fun x => 2 * x + 2 * steinErr x) ∘ (fun n => 1 / ↑n) ∘ fun x => 2 * id x) n
  filter_upwards [eventually_gt_atTop 0] with n hn
  --> n : ℕ;  hn : 0 < n
  have : Nonempty (Fin (2 * n)) := ⟨⟨0, by omega⟩⟩
  have h := graph_large (V := Fin (2 * n)) (m := 3 * n) ht (by rw [Fintype.card_fin]; /-> ⊢ 2 * (3 * n) = 3 * (2 * n) -/ omega)
  --> h : ‖𝔼 G, emp t 0 (∑ j, edge (G j)) - ↑(∫ (ω : Ω), Y t ω ∂P)‖ ≤ 2 * (1 / ↑(Fintype.card (Fin (2 * n)))) + 2 * steinErr (1 / ↑(Fintype.card (Fin (2 * n))))
  have e (G : Problem.Edges n) : 𝔼 k, (t + I * eig G k)⁻¹ = emp t 0 (∑ j, edge (G j)) := by
    simp only [emp_zero, Fintype.expect_eq_sum_div_card, res, fc_trace, eig_eq]
  simpa only [gres, e, Fintype.card_fin, Function.comp, id] using h

theorem norm_expect_le_const {α : Type} [Fintype α] {f : α → ℂ} (hc : 0 ≤ c) (h : ∀ a, ‖f a‖ ≤ c) :
    ‖𝔼 a, f a‖ ≤ c := by
  obtain h0 | h0 := (univ : Finset α).eq_empty_or_nonempty
  --> h0 : univ = ∅
  · simpa [h0]
  --> h0 : univ.Nonempty
  · exact (RCLike.norm_expect_le (K := ℂ)).trans (expect_le h0 fun a _ => h a)

theorem differentiableOn_expect {α : Type} [Fintype α] {f : ℂ → α → ℂ} {U : Set ℂ}
    (h : ∀ a, DifferentiableOn ℂ (f · a) U) : DifferentiableOn ℂ (fun z => 𝔼 a, f z a) U := by
  simp only [Fintype.expect_eq_sum_div_card]
  --> ⊢ DifferentiableOn ℂ (fun z => (∑ a, f z a) / ↑(Fintype.card α)) U
  exact (DifferentiableOn.fun_sum fun a _ => h a).div_const _

theorem re_Yk_nonneg (hz : 0 ≤ z.re) (k : ℕ) (ω : Ω) : 0 ≤ (Yk z k ω).re := by
  induction k generalizing ω with
  --> ⊢ 0 ≤ (Yk z 0 ω).re
  | zero => exact le_rfl
  | succ k ih =>
    --> ih : ∀ (ω : Ω), 0 ≤ (Yk z k ω).re  ⊢ 0 ≤ (Yk z (k + 1) ω).re
    rw [Yk, inv_re, add_re, re_sum]
    --> ⊢ 0 ≤ (z.re + ∑ i ∈ range (deg ω), (Yk z k (child ω i)).re) / normSq (z + ∑ i ∈ range (deg ω), Yk z k (child ω i))
    exact div_nonneg (add_nonneg hz (sum_nonneg fun i _ => ih _)) (normSq_nonneg _)

theorem Yk_den (hc : 0 < c) (hz : c < z.re) (k : ℕ) (ω : Ω) :
    c ≤ ‖z + ∑ i ∈ range (deg ω), Yk z k (child ω i)‖ := by
  refine le_trans ?_ (re_le_norm _)
  --> ⊢ c ≤ (z + ∑ i ∈ range (deg ω), Yk z k (child ω i)).re
  rw [add_re, re_sum]
  --> ⊢ c ≤ z.re + ∑ i ∈ range (deg ω), (Yk z k (child ω i)).re
  exact le_add_of_le_of_nonneg hz.le (sum_nonneg fun i _ => re_Yk_nonneg (hc.trans hz).le _ _)

theorem norm_Yk_le (hc : 0 < c) (hz : c < z.re) (k : ℕ) (ω : Ω) : ‖Yk z k ω‖ ≤ c⁻¹ := by
  cases k with
  --> ⊢ ‖Yk z 0 ω‖ ≤ c⁻¹
  | zero => simpa [Yk] using hc.le
  | succ k =>
    --> ⊢ ‖Yk z (k + 1) ω‖ ≤ c⁻¹
    rw [Yk, norm_inv]
    --> ⊢ ‖z + ∑ i ∈ range (deg ω), Yk z k (child ω i)‖⁻¹ ≤ c⁻¹
    exact inv_anti₀ hc (Yk_den hc hz k ω)

theorem differentiableOn_Yk (hc : 0 < c) (k : ℕ) (ω : Ω) :
    DifferentiableOn ℂ (fun z : ℂ => Yk z k ω) {z | c < z.re} := by
  induction k generalizing ω with
  --> ⊢ DifferentiableOn ℂ (fun z => Yk z 0 ω) {z | c < z.re}
  | zero => exact differentiableOn_const _
  | succ k ih =>
    --> ih : ∀ (ω : Ω), DifferentiableOn ℂ (fun z => Yk z k ω) {z | c < z.re}
    --> ⊢ DifferentiableOn ℂ (fun z => Yk z (k + 1) ω) {z | c < z.re}
    exact (differentiableOn_id.add (.fun_sum fun i _ => ih _)).inv fun z hz =>
      norm_pos_iff.1 (hc.trans_le (Yk_den hc hz k ω))

theorem measurable_Yk_complex (z : ℂ) (k : ℕ) : Measurable (Yk z k) := by
  induction k with
  --> ⊢ Measurable (Yk z 0)
  | zero => exact measurable_const
  | succ k ih =>
    --> ih : Measurable (Yk z k)  ⊢ Measurable (Yk z (k + 1))
    exact Tree.meas_deg_child (Φ := fun n x => (z + ∑ i ∈ range n, Yk z k (x i))⁻¹)
      fun n => by fun_prop

theorem Yk_ofReal (t : ℝ) (k : ℕ) (ω : Ω) : Yk (t : ℂ) k ω = (Yk t k ω : ℝ) := by
  induction k generalizing ω with
  --> ⊢ Yk (↑t) 0 ω = ↑(Yk t 0 ω)
  | zero => rfl
  --> ih : ∀ (ω : Ω), Yk (↑t) k ω = ↑(Yk t k ω)  ⊢ Yk (↑t) (k + 1) ω = ↑(Yk t (k + 1) ω)
  | succ k ih => simp only [Yk, ih, ofReal_inv, ofReal_add, ofReal_sum]

theorem tendsto_gres (ht : 0 < t) : Tendsto (fun n => gres n t) atTop (𝓝 (∫ ω, Y t ω ∂P : ℝ)) := by
  have tree {t : ℝ} (ht : 0 < t) :
      Tendsto (fun n => ∫ ω, Yk (t : ℂ) n ω ∂P) atTop (𝓝 (∫ ω, Y t ω ∂P : ℝ)) := by
    simpa only [Yk_ofReal, integral_complex_ofReal] using (tendsto_integral_Yk ht).ofReal
  obtain ⟨c, hc, hct⟩ := exists_between ht
  --> c : ℝ;  hc : 0 < c;  hct : c < t
  have hU : IsOpen {z : ℂ | c < z.re} := isOpen_lt continuous_const continuous_re
  suffices h : Tendsto (fun n => gres n t - ∫ ω, Yk (t : ℂ) n ω ∂P) atTop (𝓝 0) by
    --> h : Tendsto (fun n => gres n ↑t - ∫ (ω : Ω), Yk (↑t) n ω ∂P) atTop (𝓝 0)
    simpa only [sub_add_cancel, zero_add] using h.add (tree ht)
  refine vitali (f := fun n z => gres n z - ∫ ω, Yk z n ω ∂P) (z₀ := (t + 10 : ℝ)) (M := c⁻¹ + c⁻¹) hU
    (convex_halfSpace_re_gt c).isPreconnected (fun n => .fun_sub ?_ ?_)
    (fun n z hz => norm_sub_le_of_le ?_ ?_) (hct.trans (by simp)) ?_ hct
  --> n : ℕ  ⊢ DifferentiableOn ℂ (gres n) {z | c < z.re}
  · refine differentiableOn_expect fun G => differentiableOn_expect fun k => ?_
    --> G : Problem.Edges n;  k : Fin (2 * n)
    --> ⊢ DifferentiableOn ℂ (fun x => (x + I * ↑(eig G k))⁻¹) {z | c < z.re}
    exact .fun_inv (by fun_prop) fun z hz => (norm_inv_shift_le hc (le_of_lt hz) _).1
  --> n : ℕ  ⊢ DifferentiableOn ℂ (fun z => ∫ (ω : Ω), Yk z n ω ∂P) {z | c < z.re}
  · exact differentiableOn_integral_P hU (measurable_Yk_complex · n) (differentiableOn_Yk hc n)
      fun ω z hz => norm_Yk_le hc hz n ω
  --> n : ℕ;  z : ℂ;  hz : z ∈ {z | c < z.re}  ⊢ ‖gres n z‖ ≤ c⁻¹
  · exact norm_expect_le_const (by positivity) fun G => norm_expect_le_const (by positivity) fun k =>
      (norm_inv_shift_le hc (le_of_lt hz) _).2
  --> n : ℕ;  z : ℂ;  hz : z ∈ {z | c < z.re}  ⊢ ‖∫ (ω : Ω), Yk z n ω ∂P‖ ≤ c⁻¹
  · exact norm_integral_P_le (norm_Yk_le hc hz n)
  --> ⊢ ∃ᶠ (w : ℂ) in 𝓝[≠] ↑(t + 10), Tendsto (fun x => gres x w - ∫ (ω : Ω), Yk w x ω ∂P) atTop (𝓝 0)
  have h : Tendsto ofReal (𝓝[>] (t + 10)) (𝓝[≠] (t + 10 : ℝ)) :=
    continuous_ofReal.continuousWithinAt.tendsto_nhdsWithin fun s hs => ofReal_injective.ne (ne_of_gt hs)
  refine h.frequently (Eventually.frequently ?_)
  --> ⊢ ∀ᶠ (x : ℝ) in 𝓝[>] (t + 10), Tendsto (fun x_1 => gres x_1 ↑x - ∫ (ω : Ω), Yk (↑x) x_1 ω ∂P) atTop (𝓝 0)
  filter_upwards [self_mem_nhdsWithin] with s (hs : _ < s)
  --> s : ℝ;  hs : t + 10 < s  ⊢ Tendsto (fun x => gres x ↑s - ∫ (ω : Ω), Yk (↑s) x ω ∂P) atTop (𝓝 0)
  simpa only [sub_self] using (tendsto_gres_large (t := s) (by linarith)).sub (tree (t := s) (by linarith))

theorem specMean_eq (n : ℕ) (φ : ℝ → ℝ) : specMean n φ = 𝔼 G : Problem.Edges n, 𝔼 k, φ (eig G k) := by
  simp only [specMean, expect_div, Fintype.expect_eq_sum_div_card (ι := Fin _), Fintype.card_fin,
    Nat.cast_mul, Nat.cast_ofNat]

theorem tendsto_mass (ht : 0 < t) :
    Tendsto (fun n => specMean n fun x => t ^ 2 / (t ^ 2 + x ^ 2)) atTop (𝓝 (mass t)) := by
  refine (((continuous_re.tendsto _).comp (tendsto_gres ht)).const_mul t).congr fun n => ?_
  --> n : ℕ  ⊢ t * (re ∘ fun n => gres n ↑t) n = specMean n fun x => t ^ 2 / (t ^ 2 + x ^ 2)
  simp only [specMean_eq, Function.comp, gres, re_expect, mul_expect]
  --> ⊢ 𝔼 i, 𝔼 i_1, t * (↑t + I * ↑(eig i i_1))⁻¹.re = 𝔼 G, 𝔼 k, t ^ 2 / (t ^ 2 + eig G k ^ 2)
  refine expect_congr rfl fun G _ => expect_congr rfl fun k _ => ?_
  --> G : Problem.Edges n;  x✝¹ : G ∈ univ;  k : Fin (2 * n);  x✝ : k ∈ univ
  --> ⊢ t * (↑t + I * ↑(eig G k))⁻¹.re = t ^ 2 / (t ^ 2 + eig G k ^ 2)
  simp [normSq_apply, sq, mul_div_assoc]

theorem specMean_sq (n : ℕ) : specMean n (fun x => x ^ 2) ≤ 100 := by
  obtain rfl | hn := n.eq_zero_or_pos
  --> ⊢ (specMean 0 fun x => x ^ 2) ≤ 100
  · simp [specMean]
  --> hn : n > 0
  have : Nonempty (Fin (2 * n)) := ⟨⟨0, by omega⟩⟩
  have n1 : (1 : ℝ) ≤ n := mod_cast hn
  rw [specMean, div_le_iff₀ (by positivity)]
  --> ⊢ 𝔼 G, ∑ k, eig G k ^ 2 ≤ 100 * (2 * ↑n)
  simp only [eig_eq]
  --> ⊢ 𝔼 i, ∑ x, lam (∑ j, edge (i j)) x ^ 2 ≤ 100 * (2 * ↑n)
  refine (expect_sum_lam_sq _).trans ?_
  --> ⊢ 4 * (↑(3 * n) + (↑(3 * n) / ↑(Fintype.card (Fin (2 * n)))) ^ 2) ≤ 100 * (2 * ↑n)
  push_cast [Fintype.card_fin]
  --> ⊢ 4 * (3 * ↑n + (3 * ↑n / (2 * ↑n)) ^ 2) ≤ 100 * (2 * ↑n)
  rw [mul_div_mul_right _ _ (by positivity)]
  --> ⊢ 4 * (3 * ↑n + (3 / 2) ^ 2) ≤ 100 * (2 * ↑n)
  linarith

end

end ER.Graph

end

section -- ER.Graph.Value


/-! Convergence for mixtures of the functions `x² / (τ² + x²)`, by dominated convergence. -/

namespace ER.Graph

open Set MeasureTheory Filter Topology Real
open scoped BigOperators

variable {t : ℝ} {n : ℕ}

theorem specMean_mono {φ ψ : ℝ → ℝ} (h : ∀ x, |φ x| ≤ ψ x) : ‖specMean n φ‖ ≤ specMean n ψ := by
  rw [specMean_eq, specMean_eq, norm_eq_abs]
  --> ⊢ |𝔼 G, 𝔼 k, φ (eig G k)| ≤ 𝔼 G, 𝔼 k, ψ (eig G k)
  exact (Finset.abs_expect_le _ _).trans (Finset.expect_le_expect fun G _ =>
    (Finset.abs_expect_le _ _).trans (Finset.expect_le_expect fun k _ => h _))

theorem specMean_affine (hn : 0 < n) (a b : ℝ) (φ : ℝ → ℝ) :
    specMean n (fun x => a + b * φ x) = a + b * specMean n φ := by
  have : Nonempty (Fin (2 * n)) := ⟨⟨0, by omega⟩⟩
  simp only [specMean_eq, Finset.expect_add_distrib, Fintype.expect_const, Finset.mul_expect]

theorem specMean_integral {μ : Measure ℝ} {f : ℝ → ℝ → ℝ} (h : ∀ x, Integrable (f x) μ) :
    ∫ τ, specMean n (f · τ) ∂μ = specMean n fun x => ∫ τ, f x τ ∂μ := by
  simp only [specMean, Fintype.expect_eq_sum_div_card, integral_div, ← Finset.sum_product']
  --> ⊢ (∫ (a : ℝ), ∑ x ∈ Finset.univ ×ˢ Finset.univ, f (eig x.1 x.2) a ∂μ) / ↑(Fintype.card (Problem.Edges n)) / (2 * ↑n) = (∑ x ∈ Finset.univ ×ˢ Finset.univ, ∫ (τ : ℝ), f (eig x.1 x.2) τ ∂μ) / ↑(Fintype.card (Problem.Edges n)) / (2 * ↑n)
  rw [integral_finsetSum _ fun _ _ => h _]

theorem tendsto_mixture {w φ : ℝ → ℝ} (ht : 0 ≤ t) (mw : Measurable w) (w0 : ∀ τ, t < τ → 0 ≤ w τ)
    (Φ : ℝ → ℝ → ℝ) (hc : ∀ x, ContinuousAt (Φ x) t)
    (hd : ∀ x τ, t < τ → HasDerivAt (Φ x) (w τ * (x ^ 2 / (τ ^ 2 + x ^ 2))) τ)
    (hl : ∀ x, Tendsto (Φ x) atTop (𝓝 (φ x + Φ x t))) :
    Tendsto (fun n => specMean n φ) atTop (𝓝 (∫ τ in Ioi t, w τ * (1 - mass τ))) := by
  have pos (x τ : ℝ) (hτ : t < τ) : 0 ≤ w τ * (x ^ 2 / (τ ^ 2 + x ^ 2)) :=
    mul_nonneg (w0 τ hτ) (by positivity)
  have hi (x) := integrableOn_Ioi_deriv_of_nonneg (hc x).continuousWithinAt (hd x) (pos x) (hl x)
  --> hi : ∀ (x : ℝ), IntegrableOn (fun x_1 => w x_1 * (x ^ 2 / (x_1 ^ 2 + x ^ 2))) (Ioi t) volume
  have he (x) := integral_Ioi_of_hasDerivAt_of_nonneg (hc x).continuousWithinAt (hd x) (pos x) (hl x)
  --> he : ∀ (x : ℝ), ∫ (x_1 : ℝ) in Ioi t, w x_1 * (x ^ 2 / (x_1 ^ 2 + x ^ 2)) = φ x + Φ x t - Φ x t
  have e (n) := specMean_integral (n := n) hi
  --> e : ∀ (n : ℕ), ∫ (τ : ℝ) in Ioi t, specMean n fun x => w τ * (x ^ 2 / (τ ^ 2 + x ^ 2)) ∂volume = specMean n fun x => ∫ (τ : ℝ) in Ioi t, w τ * (x ^ 2 / (τ ^ 2 + x ^ 2)) ∂volume
  simp only [he, add_sub_cancel_right] at e
  --> e : ∀ (n : ℕ), … = specMean n fun x => φ x
  refine .congr e (tendsto_integral_filter_of_dominated_convergence _ (.of_forall fun n => ?_) ?_
    ((hi 1).mul_const 101) (ae_restrict_of_forall_mem measurableSet_Ioi fun τ hτ => ?_))
  --> n : ℕ
  --> ⊢ AEStronglyMeasurable (fun τ => specMean n fun x => w τ * (x ^ 2 / (τ ^ 2 + x ^ 2))) (volume.restrict (Ioi t))
  · simp only [specMean, Fintype.expect_eq_sum_div_card]
    --> ⊢ AEStronglyMeasurable (fun τ => (∑ i, ∑ x, w τ * (eig i x ^ 2 / (τ ^ 2 + eig i x ^ 2))) / ↑(Fintype.card (Problem.Edges n)) / (2 * ↑n)) (volume.restrict (Ioi t))
    exact Measurable.aestronglyMeasurable (by fun_prop)
  --> ⊢ ∀ᶠ (n : ℕ) in atTop, ∀ᵐ (a : ℝ) ∂volume.restrict (Ioi t), ‖specMean n fun x => w a * (x ^ 2 / (a ^ 2 + x ^ 2))‖ ≤ w a * (1 ^ 2 / (a ^ 2 + 1 ^ 2)) * 101
  · filter_upwards [eventually_gt_atTop 0] with n hn
    --> n : ℕ;  hn : 0 < n
    refine ae_restrict_of_forall_mem measurableSet_Ioi fun τ hτ => ?_
    --> τ : ℝ;  hτ : τ ∈ Ioi t
    --> ⊢ ‖specMean n fun x => w τ * (x ^ 2 / (τ ^ 2 + x ^ 2))‖ ≤ w τ * (1 ^ 2 / (τ ^ 2 + 1 ^ 2)) * 101
    have τ0 := ht.trans_lt hτ
    --> τ0 : 0 < τ
    have b (x : ℝ) : x ^ 2 / (τ ^ 2 + x ^ 2) ≤ 1 ^ 2 / (τ ^ 2 + 1 ^ 2) * (1 + x ^ 2) := by
      rw [div_mul_eq_mul_div, div_le_div_iff₀ (by positivity) (by positivity)]
      --> ⊢ x ^ 2 * (τ ^ 2 + 1 ^ 2) ≤ 1 ^ 2 * (1 + x ^ 2) * (τ ^ 2 + x ^ 2)
      linarith [sq_nonneg τ, sq_nonneg (x ^ 2)]
    have p := pos 1 τ hτ
    --> p : 0 ≤ w τ * (1 ^ 2 / (τ ^ 2 + 1 ^ 2))
    generalize 1 ^ 2 / (τ ^ 2 + 1 ^ 2) = c at b p
    --> c : ℝ;  b : ∀ (x : ℝ), x ^ 2 / (τ ^ 2 + x ^ 2) ≤ c * (1 + x ^ 2);  p : 0 ≤ w τ * c
    --> ⊢ ‖specMean n fun x => w τ * (x ^ 2 / (τ ^ 2 + x ^ 2))‖ ≤ w τ * c * 101
    refine (specMean_mono (ψ := fun x => w τ * c + w τ * c * x ^ 2) fun x => ?_).trans ?_
    --> x : ℝ  ⊢ |w τ * (x ^ 2 / (τ ^ 2 + x ^ 2))| ≤ w τ * c + w τ * c * x ^ 2
    · rw [abs_of_nonneg (pos x τ hτ)]
      --> ⊢ w τ * (x ^ 2 / (τ ^ 2 + x ^ 2)) ≤ w τ * c + w τ * c * x ^ 2
      linarith [mul_le_mul_of_nonneg_left (b x) (w0 τ hτ)]
    --> ⊢ (specMean n fun x => w τ * c + w τ * c * x ^ 2) ≤ w τ * c * 101
    · rw [specMean_affine hn]
      --> ⊢ (w τ * c + w τ * c * specMean n fun x => x ^ 2) ≤ w τ * c * 101
      linarith [mul_le_mul_of_nonneg_left (specMean_sq n) p]
  --> τ : ℝ;  hτ : τ ∈ Ioi t
  --> ⊢ Tendsto (fun n => specMean n fun x => w τ * (x ^ 2 / (τ ^ 2 + x ^ 2))) atTop (𝓝 (w τ * (1 - mass τ)))
  · have τ0 := ht.trans_lt hτ
    --> τ0 : 0 < τ
    rw [show w τ * (1 - mass τ) = w τ + -w τ * mass τ by ring]
    --> ⊢ Tendsto (fun n => specMean n fun x => w τ * (x ^ 2 / (τ ^ 2 + x ^ 2))) atTop (𝓝 (w τ + -w τ * mass τ))
    refine (((tendsto_mass τ0).const_mul _).const_add _).congr' ?_
    --> ⊢ (fun x => w τ + -w τ * specMean x fun x => τ ^ 2 / (τ ^ 2 + x ^ 2)) =ᶠ[atTop] fun n => …
    filter_upwards [eventually_gt_atTop 0] with n hn
    --> n : ℕ;  hn : 0 < n  ⊢ (w τ + -w τ * specMean n fun x => τ ^ 2 / (τ ^ 2 + x ^ 2)) = …
    rw [← specMean_affine hn]
    --> ⊢ (specMean n fun x => w τ + -w τ * (τ ^ 2 / (τ ^ 2 + x ^ 2))) = …
    refine congrArg _ (funext fun x => ?_)
    --> x : ℝ  ⊢ w τ + -w τ * (τ ^ 2 / (τ ^ 2 + x ^ 2)) = w τ * (x ^ 2 / (τ ^ 2 + x ^ 2))
    field_simp
    --> ⊢ w τ * (τ ^ 2 + x ^ 2 + -τ ^ 2) = w τ * x ^ 2
    ring

theorem tendsto_F (ht : 0 < t) :
    Tendsto (fun n => specMean n fun x => log (1 + x ^ 2 / t ^ 2)) atTop (𝓝 (F t)) := by
  have d (x τ : ℝ) (hτ : 0 < τ) :
      HasDerivAt (fun τ => -log (1 + x ^ 2 / τ ^ 2)) (2 / τ * (x ^ 2 / (τ ^ 2 + x ^ 2))) τ := by
    refine ((((hasDerivAt_const τ (x ^ 2)).fun_div (hasDerivAt_pow 2 τ) (by positivity)).const_add 1).log
      (by positivity)).fun_neg.congr_deriv ?_
    --> ⊢ -((0 * τ ^ 2 - x ^ 2 * (↑2 * τ ^ (2 - 1))) / (τ ^ 2) ^ 2 / (1 + x ^ 2 / τ ^ 2)) = 2 / τ * (x ^ 2 / (τ ^ 2 + x ^ 2))
    field_simp
    --> ⊢ -(0 * τ ^ 2 - x ^ 2 * ↑2 * τ ^ (2 - 1)) = τ * x ^ 2 * 2
    ring
  simp only [F, mul_div_right_comm]
  --> ⊢ Tendsto … atTop (𝓝 (∫ (τ : ℝ) in Ioi t, 2 / τ * (1 - mass τ)))
  refine tendsto_mixture ht.le (by fun_prop) (fun τ hτ => (div_pos two_pos (ht.trans hτ)).le) _
    (fun x => (d x t ht).continuousAt) (fun x τ hτ => d x τ (ht.trans hτ)) fun x => ?_
  --> x : ℝ
  --> ⊢ Tendsto (fun τ => -log (1 + x ^ 2 / τ ^ 2)) atTop (𝓝 (log (1 + x ^ 2 / t ^ 2) + -log (1 + x ^ 2 / t ^ 2)))
  simpa using ((((tendsto_pow_atTop two_ne_zero).const_div_atTop (x ^ 2)).const_add 1).log (by simp)).neg

theorem tendsto_value : Tendsto (fun n => specMean n fun x => |x|) atTop (𝓝 value) := by
  have h := tendsto_mixture (w := fun _ => 2 / π) (φ := fun x => |x|) le_rfl measurable_const
    (fun _ _ => by positivity) (fun x τ => 2 / π * |x| * arctan (τ / |x|)) (fun x => by fun_prop)
    (fun x τ hτ => ?_) fun x => ?_
  --> h : Tendsto (fun n => specMean n fun x => |x|) atTop (𝓝 (∫ (τ : ℝ) in Ioi 0, 2 / π * (1 - mass τ)))
  · rwa [← h.limsup_eq] at h
  --> x τ : ℝ;  hτ : 0 < τ
  --> ⊢ HasDerivAt (fun τ => 2 / π * |x| * arctan (τ / |x|)) (2 / π * (x ^ 2 / (τ ^ 2 + x ^ 2))) τ
  · refine (((hasDerivAt_id' τ).div_const _).arctan.const_mul _).congr_deriv ?_
    --> ⊢ 2 / π * |x| * (1 / (1 + (τ / |x|) ^ 2) * (1 / |x|)) = 2 / π * (x ^ 2 / (τ ^ 2 + x ^ 2))
    obtain rfl | hx := eq_or_ne x 0
    --> ⊢ 2 / π * |0| * (1 / (1 + (τ / |0|) ^ 2) * (1 / |0|)) = 2 / π * (0 ^ 2 / (τ ^ 2 + 0 ^ 2))
    · simp
    --> hx : x ≠ 0
    rw [div_pow, sq_abs]
    --> ⊢ 2 / π * |x| * (1 / (1 + τ ^ 2 / x ^ 2) * (1 / |x|)) = 2 / π * (x ^ 2 / (τ ^ 2 + x ^ 2))
    field_simp
    --> ⊢ τ ^ 2 + x ^ 2 = x ^ 2 + τ ^ 2
    ring
  --> x : ℝ
  --> ⊢ Tendsto (fun τ => 2 / π * |x| * arctan (τ / |x|)) atTop (𝓝 (|x| + 2 / π * |x| * arctan (0 / |x|)))
  · obtain rfl | hx := eq_or_ne x 0
    --> ⊢ Tendsto (fun τ => 2 / π * |0| * arctan (τ / |0|)) atTop (𝓝 (|0| + 2 / π * |0| * arctan (0 / |0|)))
    · simp
    --> hx : x ≠ 0
    rw [zero_div, arctan_zero, show |x| + 2 / π * |x| * 0 = 2 / π * |x| * (π / 2) by field_simp; /-> ⊢ π + 2 * 0 = π -/ ring]
    --> ⊢ Tendsto (fun τ => 2 / π * |x| * arctan (τ / |x|)) atTop (𝓝 (2 / π * |x| * (π / 2)))
    exact ((tendsto_arctan_atTop.mono_right nhdsWithin_le_nhds).comp
      (tendsto_id.atTop_div_const (abs_pos.2 hx))).const_mul _

end ER.Graph

end

section -- ER.Graph


/-! API, owner helper1: the finite graphs converge to the tree. -/

namespace ER

open MeasureTheory Set Filter Topology

theorem specMean_sq_le (n : ℕ) : specMean n (fun x => x ^ 2) ≤ 100 := Graph.specMean_sq n

theorem tendsto_specMean_F {t : ℝ} (ht : 0 < t) :
    Tendsto (fun n => specMean n fun x => Real.log (1 + x ^ 2 / t ^ 2)) atTop (𝓝 (F t)) :=
  Graph.tendsto_F ht

theorem tendsto_specMean_value : Tendsto (fun n => specMean n fun x => |x|) atTop (𝓝 value) :=
  Graph.tendsto_value

end ER

end

section -- ER.Quad.Value



/-! The infinite trapezoid rule for `value = π⁻¹ ∫ F`. -/

namespace ER.Quad

open MeasureTheory Set Filter Topology
open Complex (I)
open scoped Real

theorem mean_value {E : Type*} [NormedAddCommGroup E] [NormedSpace ℝ E] (f : ℝ → E) (B : ℝ → ℝ) {a b : ℝ}
    (hab : a ≤ b) (h : ∀ x ∈ Icc a b, ∃ f' B', HasDerivAt f f' x ∧ HasDerivAt B B' x ∧ ‖f'‖ ≤ B') :
    ‖f b - f a‖ ≤ B b - B a := by
  choose! f' B' hf hB le using h
  --> f' : ℝ → E;  B' : ℝ → ℝ;  hf : ∀ x ∈ Icc a b, HasDerivAt f (f' x) x
  --> hB : ∀ x ∈ Icc a b, HasDerivAt B (B' x) x;  le : ∀ x ∈ Icc a b, ‖f' x‖ ≤ B' x
  refine image_norm_le_of_norm_deriv_right_le_deriv_boundary' (f := (f · - f a)) (B := (B · - B a))
    (fun x hx => ((hf x hx).sub_const _).continuousAt.continuousWithinAt)
    (fun x hx => ((hf x (Ico_subset_Icc_self hx)).sub_const _).hasDerivWithinAt) (by simp)
    (fun x hx => ((hB x hx).sub_const _).continuousAt.continuousWithinAt)
    (fun x hx => ((hB x (Ico_subset_Icc_self hx)).sub_const _).hasDerivWithinAt)
    (fun x hx => le x (Ico_subset_Icc_self hx)) ⟨hab, le_rfl⟩

theorem one_add_mem_slitPlane {y s : ℝ} (hy : 0 < Real.cos y) (hs : 0 ≤ s) :
    1 + s * Complex.exp (-2 * y * I) ∈ Complex.slitPlane := by
  suffices 0 < 1 + s * Real.cos (2 * y) ∨ s ≠ 0 ∧ Real.sin (2 * y) ≠ 0 by
    --> this : 0 < 1 + s * Real.cos (2 * y) ∨ s ≠ 0 ∧ Real.sin (2 * y) ≠ 0
    simpa [Complex.mem_slitPlane_iff, Complex.exp_re, Complex.exp_im]
  rw [Real.cos_two_mul', Real.sin_two_mul]
  --> ⊢ 0 < 1 + s * (Real.cos y ^ 2 - Real.sin y ^ 2) ∨ s ≠ 0 ∧ 2 * Real.sin y * Real.cos y ≠ 0
  by_cases e : Real.sin y = 0
  --> e : Real.sin y = 0
  · rw [e, zero_pow two_ne_zero, sub_zero]
    --> ⊢ 0 < 1 + s * Real.cos y ^ 2 ∨ s ≠ 0 ∧ 2 * 0 * Real.cos y ≠ 0
    exact .inl (by positivity)
  --> e : ¬Real.sin y = 0
  · by_cases s = 0 <;> simp [*, hy.ne']

theorem norm_log_le {y s : ℝ} (hy : 0 < Real.cos y) (hs : 0 ≤ s) :
    ‖Complex.log (1 + s * Complex.exp (-2 * y * I))‖ ≤ Real.log (1 + s) / Real.cos y := by
  have := mean_value (fun s => Complex.log (1 + s * Complex.exp (-2 * y * I)))
    (fun s => Real.log (1 + s) / Real.cos y) hs fun x ⟨x0, _⟩ => by
    --> x : ℝ;  x✝ : x ∈ Icc 0 s;  x0 : 0 ≤ x;  right✝ : x ≤ s
    --> ⊢ ∃ f' B', HasDerivAt (fun s => …) f' x ∧ HasDerivAt (fun s => Real.log (1 + s) / Real.cos y) B' x ∧ ‖f'‖ ≤ B'
    refine ⟨_, _, (((hasDerivAt_id' x).ofReal_comp.mul_const _).const_add 1).clog_real (one_add_mem_slitPlane hy x0),
      (((hasDerivAt_id' x).const_add 1).log (by positivity)).div_const _, ?_⟩
    --> ⊢ ‖↑1 * Complex.exp (-2 * ↑y * I) / (1 + ↑x * Complex.exp (-2 * ↑y * I))‖ ≤ 1 / (1 + x) / Real.cos y
    have := Complex.re_le_norm ((1 + x * Complex.exp (-2 * y * I)) * Complex.exp (y * I))
    --> this : ((1 + ↑x * Complex.exp (-2 * ↑y * I)) * Complex.exp (↑y * I)).re ≤ ‖(1 + ↑x * Complex.exp (-2 * ↑y * I)) * Complex.exp (↑y * I)‖
    rw [norm_mul, Complex.norm_exp_ofReal_mul_I, mul_one, add_mul, mul_assoc, ← Complex.exp_add,
      show -2 * y * I + y * I = -y * I by ring] at this
    --> this : (1 * Complex.exp (↑y * I) + ↑x * Complex.exp (-↑y * I)).re ≤ ‖1 + ↑x * Complex.exp (-2 * ↑y * I)‖
    replace this : (1 + x) * Real.cos y ≤ _ := le_of_eq_of_le (by simp [Complex.exp_re, add_mul]) this
    --> this : (1 + x) * Real.cos y ≤ ‖1 + ↑x * Complex.exp (-2 * ↑y * I)‖
    grw [norm_div, ← this, div_div]
    --> ⊢ ‖↑1 * Complex.exp (-2 * ↑y * I)‖ / ((1 + x) * Real.cos y) ≤ 1 / ((1 + x) * Real.cos y)
    simp [Complex.norm_exp]
  --> this : ‖Complex.log (1 + ↑s * Complex.exp (-2 * ↑y * I)) - Complex.log (1 + ↑0 * Complex.exp (-2 * ↑y * I))‖ ≤ Real.log (1 + s) / Real.cos y - Real.log (1 + 0) / Real.cos y
  simpa using this

/-- The function `t log (1 + 1 / t²)` at `t = exp x`. -/
noncomputable def bump (x : ℝ) : ℝ := Real.exp x * Real.log (1 + Real.exp (-2 * x))

theorem bump_nonneg (x : ℝ) : 0 ≤ bump x :=
  mul_nonneg (Real.exp_nonneg x) (Real.log_nonneg (le_add_of_nonneg_right (Real.exp_nonneg _)))

theorem bump_le (x : ℝ) : bump x ≤ 4 * Real.exp (-(2⁻¹ * |x|)) := by
  have key (y : ℝ) : Real.log (1 + Real.exp y) ≤ Real.exp y := by
    simpa using Real.log_le_sub_one_of_pos (x := 1 + Real.exp y) (by positivity)
  rcases le_total 0 x with s | s
  --> s : 0 ≤ x
  · grw [bump, key, ← Real.exp_add, abs_of_nonneg s, show x + -2 * x ≤ -(2⁻¹ * x) by linarith]
    --> ⊢ rexp (-(2⁻¹ * x)) ≤ 4 * rexp (-(2⁻¹ * x))
    exact le_mul_of_one_le_left (by positivity) (by norm_num)
  --> s : x ≤ 0
  · have := pow_add_pow_le zero_le_one (Real.exp_nonneg (-x / 2)) four_ne_zero
    --> this : 1 ^ 4 + rexp (-x / 2) ^ 4 ≤ (1 + rexp (-x / 2)) ^ 4
    rw [one_pow, ← Real.exp_nat_mul, show (4 : ℕ) * (-x / 2) = -2 * x by push_cast; ring] at this
    --> this : 1 + rexp (-2 * x) ≤ (1 + rexp (-x / 2)) ^ 4
    grw [bump, this, Real.log_pow, key, mul_left_comm, ← Real.exp_add, abs_of_nonpos s]
    --> ⊢ ↑4 * rexp (x + -x / 2) ≤ 4 * rexp (-(2⁻¹ * -x))
    exact le_of_eq (by push_cast; /-> ⊢ 4 * rexp (x + -x / 2) = 4 * rexp (-(2⁻¹ * -x)) -/ ring_nf)

theorem integral_bump (hi : Integrable bump) : ∫ x, bump x = π := by
  have lim {l : Filter ℝ} (h : Tendsto abs l atTop) : Tendsto bump l (𝓝 0) :=
    squeeze_zero bump_nonneg bump_le <| by
      --> l : Filter ℝ;  h : Tendsto abs l atTop  ⊢ Tendsto (fun t => 4 * rexp (-(2⁻¹ * |t|))) l (𝓝 0)
      simpa using (Real.tendsto_exp_neg_atTop_nhds_zero.comp (h.const_mul_atTop (inv_pos.2 two_pos))).const_mul 4
  refine (integral_of_hasDerivAt_of_tendsto (f := fun x => bump x + 2 * Real.arctan (Real.exp x)) (fun x => ?_) hi
    ((lim tendsto_abs_atBot_atTop).add (((Real.continuous_arctan.tendsto 0).comp Real.tendsto_exp_atBot).const_mul 2))
    ((lim tendsto_abs_atTop_atTop).add
      (((Real.tendsto_arctan_atTop.mono_right nhdsWithin_le_nhds).comp Real.tendsto_exp_atTop).const_mul 2))).trans
    (by simp [mul_div_cancel₀])
  --> x : ℝ  ⊢ HasDerivAt (fun x => bump x + 2 * Real.arctan (rexp x)) (bump x) x
  refine (((Real.hasDerivAt_exp x).mul ((((hasDerivAt_id' x).const_mul (-2)).exp.const_add 1).log
    (by positivity))).add ((Real.hasDerivAt_exp x).arctan.const_mul 2)).congr_deriv ?_
  --> ⊢ rexp x * Real.log (1 + rexp (-2 * x)) + rexp x * (rexp (-2 * x) * (-2 * 1) / (1 + rexp (-2 * x))) + 2 * (1 / (1 + rexp x ^ 2) * rexp x) = bump x
  rw [bump, add_assoc, add_eq_left, neg_mul, Real.exp_neg, two_mul x, Real.exp_add]
  --> ⊢ rexp x * ((rexp x * rexp x)⁻¹ * (-2 * 1) / (1 + (rexp x * rexp x)⁻¹)) + 2 * (1 / (1 + rexp x ^ 2) * rexp x) = 0
  field_simp
  --> ⊢ rexp x * 2 * (-(1 + rexp x ^ 2) + (rexp x ^ 2 + 1)) = (rexp x ^ 2 + 1) * (1 + rexp x ^ 2) * 0
  ring

theorem bump_trap {h : ℝ} (h0 : 0 < h) (h1 : h ≤ 1) (x₀ : ℝ) :
    ∃ S, HasSum (fun n : ℤ => bump (x₀ + n * h)) S ∧ |h * S - π| ≤ 6 * Real.exp (-(π ^ 2 / h)) * (π / (h / 10)) := by
  set ψ := fun z : ℂ => z.exp * Complex.log (1 + Complex.exp (-2 * z))
  have polar (z : ℂ) : Complex.exp (-2 * z) = Real.exp (-2 * z.re) * Complex.exp (-2 * z.im * I) := by
    push_cast
    --> ⊢ Complex.exp (-2 * z) = Complex.exp (-2 * ↑z.re) * Complex.exp (-2 * ↑z.im * I)
    rw [← Complex.exp_add, mul_assoc, ← mul_add, z.re_add_im]
  have pos {y : ℝ} (hy : |y| ≤ width h) : 0 < Real.cos y := lt_of_lt_of_le (by positivity) (le_cos h0 hy)
  have le {z : ℂ} (hz : |z.im| ≤ width h) : ‖ψ z‖ ≤ bump z.re / (h / 10) := by
    have := bump_nonneg z.re
    --> this : 0 ≤ bump z.re
    grw [le_cos h0 hz, norm_mul, polar, norm_log_le (pos hz) (Real.exp_nonneg _), Complex.norm_exp, bump, mul_div_assoc]
  have real (x : ℝ) : ψ x = bump x := by
    rw [bump, Complex.ofReal_mul, Complex.ofReal_log (by positivity)]
    --> ⊢ ψ ↑x = ↑(rexp x) * Complex.log ↑(1 + rexp (-2 * x))
    simp [ψ]
  have strip : Strip ψ (width h) := by
    refine ⟨fun z hz => .fun_mul (by fun_prop) (.clog (by fun_prop) ?_), 4 / (h / 10), 2⁻¹, by norm_num, fun z hz => ?_⟩
    --> z : ℂ;  hz : |z.im| ≤ width h  ⊢ 1 + Complex.exp (-2 * z) ∈ Complex.slitPlane
    · rw [polar]
      --> ⊢ 1 + ↑(rexp (-2 * z.re)) * Complex.exp (-2 * ↑z.im * I) ∈ Complex.slitPlane
      exact one_add_mem_slitPlane (pos hz) (Real.exp_nonneg _)
    --> z : ℂ;  hz : |z.im| ≤ width h  ⊢ ‖ψ z‖ ≤ 4 / (h / 10) * rexp (-(2⁻¹ * |z.re|))
    · grw [le hz, bump_le, mul_div_right_comm]
  have hi : Integrable bump := by
    simpa [real] using (strip.integrable (y := 0) (by simpa using (width_pos h1).le)).re
  have := strip.trap h0 h1 (fun y hy => integral_mono (strip.integrable hy).norm (hi.div_const (h / 10))
    fun x => by simpa using le (z := x + y * I) (by simpa)) real x₀
  --> this : ∃ S, HasSum (fun n => bump (x₀ + ↑n * h)) S ∧ |h * S - ∫ (x : ℝ), bump x| ≤ 6 * rexp (-(π ^ 2 / h)) * ∫ (x : ℝ), bump x / (h / 10)
  rwa [integral_div, integral_bump hi] at this

theorem abs_trap {h T : ℝ} (h0 : 0 < h) (h1 : h ≤ 1) (T0 : 0 < T) (x : ℝ) :
    ∃ S, HasSum (fun m : ℤ => T * Real.exp (-h) ^ m * Real.log (1 + x ^ 2 / (T * Real.exp (-h) ^ m) ^ 2)) S ∧
      |h / π * S - (|x|)| ≤ 60 / h * Real.exp (-(π ^ 2 / h)) * |x| := by
  obtain rfl | x0 := eq_or_ne x 0
  --> ⊢ ∃ S, HasSum (fun m => T * rexp (-h) ^ m * Real.log (1 + 0 ^ 2 / (T * rexp (-h) ^ m) ^ 2)) S ∧ |h / π * S - |0|| ≤ 60 / h * rexp (-(π ^ 2 / h)) * |0|
  · exact ⟨0, by simp⟩
  --> x0 : x ≠ 0
  rw [← sq_abs x]
  --> ⊢ ∃ S, HasSum (fun m => T * rexp (-h) ^ m * Real.log (1 + |x| ^ 2 / (T * rexp (-h) ^ m) ^ 2)) S ∧ …
  replace x0 := abs_pos.2 x0
  --> x0 : 0 < |x|
  generalize |x| = x at x0
  --> x0 : 0 < x
  --> ⊢ ∃ S, HasSum (fun m => T * rexp (-h) ^ m * Real.log (1 + x ^ 2 / (T * rexp (-h) ^ m) ^ 2)) S ∧ |h / π * S - x| ≤ 60 / h * rexp (-(π ^ 2 / h)) * x
  obtain ⟨S, hS, e⟩ := bump_trap h0 h1 (Real.log (T / x))
  --> S : ℝ;  hS : HasSum (fun n => bump (Real.log (T / x) + ↑n * h)) S
  --> e : |h * S - π| ≤ 6 * rexp (-(π ^ 2 / h)) * (π / (h / 10))
  refine ⟨x * S, (((Equiv.neg ℤ).hasSum_iff.2 hS).mul_left x).congr_fun fun m => ?_, ?_⟩
  --> m : ℤ  ⊢ … = x * ((fun n => bump (Real.log (T / x) + ↑n * h)) ∘ ⇑(Equiv.neg ℤ)) m
  · have : Real.exp (Real.log (T / x) + (-m : ℤ) * h) = T / x * Real.exp (-h) ^ m := by
      rw [Real.exp_add, Real.exp_log (by positivity), ← Real.rpow_intCast, ← Real.exp_mul]
      --> ⊢ T / x * rexp (↑(-m) * h) = T / x * rexp (-h * ↑m)
      push_cast
      --> ⊢ T / x * rexp (-↑m * h) = T / x * rexp (-h * ↑m)
      ring_nf
    rw [Function.comp_apply, Equiv.neg_apply, bump, neg_mul, Real.exp_neg (2 * _), two_mul, Real.exp_add (_ + _), this]
    --> ⊢ … = x * (T / x * rexp (-h) ^ m * Real.log (1 + (T / x * rexp (-h) ^ m * (T / x * rexp (-h) ^ m))⁻¹))
    field_simp
  --> ⊢ |h / π * (x * S) - x| ≤ 60 / h * rexp (-(π ^ 2 / h)) * x
  · grw [show h / π * (x * S) - x = x / π * (h * S - π) by field_simp, abs_mul, e, abs_of_pos (by positivity)]
    --> ⊢ x / π * (6 * rexp (-(π ^ 2 / h)) * (π / (h / 10))) ≤ 60 / h * rexp (-(π ^ 2 / h)) * x
    exact le_of_eq (by field_simp; /-> ⊢ 6 * 10 = 60 -/ norm_num)

theorem value_trap {h T S : ℝ} (h0 : 0 < h) (h1 : h ≤ 1) (T0 : 0 < T)
    (hS : HasSum (fun m : ℤ => T * Real.exp (-h) ^ m * F (T * Real.exp (-h) ^ m)) S) :
    |h / π * S - value| ≤ 600 / h * Real.exp (-(π ^ 2 / h)) := by
  choose s hs e using abs_trap h0 h1 T0
  --> s : ℝ → ℝ
  --> hs : ∀ (x : ℝ), HasSum (fun m => T * rexp (-h) ^ m * Real.log (1 + x ^ 2 / (T * rexp (-h) ^ m) ^ 2)) (s x)
  --> e : ∀ (x : ℝ), |h / π * s x - |x|| ≤ 60 / h * rexp (-(π ^ 2 / h)) * |x|
  obtain ⟨t, t0, ht⟩ : ∃ t : ℤ → ℝ, (∀ m, 0 < t m) ∧ ∀ m, T * Real.exp (-h) ^ m = t m :=
    ⟨fun m => T * Real.exp (-h) ^ m, fun m => by positivity, fun _ => rfl⟩
  simp only [ht] at hs hS
  --> hs : ∀ (x : ℝ), HasSum (fun m => t m * Real.log (1 + x ^ 2 / t m ^ 2)) (s x)
  --> hS : HasSum (fun m => t m * F (t m)) S
  have quad {n : ℕ} (hn : 0 < n) {φ : ℝ → ℝ} (a : ℝ) {b : ℝ} (b0 : 0 ≤ b) (le : ∀ x, |φ x| ≤ a + b * x ^ 2) :
      ‖specMean n φ‖ ≤ a + b * 100 := by
    grw [Graph.specMean_mono le, Graph.specMean_affine hn, specMean_sq_le]
  have lim := tendsto_tsum_of_dominated_convergence ((hs 1).summable.mul_left 101)
    (fun m => (tendsto_specMean_F (t0 m)).const_mul (t m)) <| by
    --> ⊢ ∀ᶠ (n : ℕ) in atTop, ∀ (k : ℤ), ‖t k * specMean n fun x => Real.log (1 + x ^ 2 / t k ^ 2)‖ ≤ 101 * (t k * Real.log (1 + 1 ^ 2 / t k ^ 2))
    filter_upwards [eventually_gt_atTop 0] with n hn m
    --> n : ℕ;  hn : 0 < n;  m : ℤ
    --> ⊢ ‖t m * specMean n fun x => Real.log (1 + x ^ 2 / t m ^ 2)‖ ≤ 101 * (t m * Real.log (1 + 1 ^ 2 / t m ^ 2))
    have pos (x : ℝ) : 0 ≤ Real.log (1 + x ^ 2 / t m ^ 2) := Real.log_nonneg (le_add_of_nonneg_right (by positivity))
    grw [norm_mul, quad hn (Real.log (1 + 1 ^ 2 / t m ^ 2)) (pos 1) fun x => ?_, Real.norm_of_nonneg (t0 m).le]
    --> ⊢ t m * (Real.log (1 + 1 ^ 2 / t m ^ 2) + Real.log (1 + 1 ^ 2 / t m ^ 2) * 100) ≤ …
    · exact le_of_eq (by ring)
    --> x : ℝ
    --> ⊢ |Real.log (1 + x ^ 2 / t m ^ 2)| ≤ Real.log (1 + 1 ^ 2 / t m ^ 2) + Real.log (1 + 1 ^ 2 / t m ^ 2) * x ^ 2
    rw [abs_of_nonneg (pos x), ← mul_one_add, mul_comm, ← Real.log_rpow (by positivity)]
    --> ⊢ Real.log (1 + x ^ 2 / t m ^ 2) ≤ Real.log ((1 + 1 ^ 2 / t m ^ 2) ^ (1 + x ^ 2))
    gcongr
    --> ⊢ 1 + x ^ 2 / t m ^ 2 ≤ (1 + 1 ^ 2 / t m ^ 2) ^ (1 + x ^ 2)
    have : 0 ≤ 1 ^ 2 / t m ^ 2 := by positivity
    linear_combination this + one_add_mul_self_le_rpow_one_add (s := 1 ^ 2 / t m ^ 2) (p := 1 + x ^ 2)
      (by linarith) (le_add_of_nonneg_right (sq_nonneg x))
  --> lim : Tendsto (fun x => ∑' (k : ℤ), t k * specMean x fun x => Real.log (1 + x ^ 2 / t k ^ 2)) atTop (𝓝 (∑' (k : ℤ), t k * F (t k)))
  rw [hS.tsum_eq] at lim
  --> lim : Tendsto (fun x => ∑' (k : ℤ), t k * specMean x fun x => Real.log (1 + x ^ 2 / t k ^ 2)) atTop (𝓝 S)
  refine le_of_tendsto ((lim.const_mul _).sub tendsto_specMean_value).abs ?_
  --> ⊢ ∀ᶠ (c : ℕ) in atTop, |(h / π * ∑' (k : ℤ), t k * specMean c fun x => Real.log (1 + x ^ 2 / t k ^ 2)) - specMean c fun x => |x|| ≤ 600 / h * rexp (-(π ^ 2 / h))
  filter_upwards [eventually_gt_atTop 0] with n hn
  --> n : ℕ;  hn : 0 < n
  --> ⊢ |(h / π * ∑' (k : ℤ), t k * specMean n …) - specMean n fun x => |x|| ≤ 600 / h * rexp (-(π ^ 2 / h))
  have sum : HasSum (fun m => t m * specMean n fun x => Real.log (1 + x ^ 2 / t m ^ 2)) (specMean n s) := by
    simp only [specMean, Fintype.expect_eq_sum_div_card, ← mul_div_assoc, Finset.mul_sum]
    --> ⊢ HasSum (fun m => (∑ x, ∑ i, t m * Real.log (1 + eig x i ^ 2 / t m ^ 2)) / ↑(Fintype.card (Problem.Edges n)) / (2 * ↑n)) ((∑ G, ∑ k, s (eig G k)) / ↑(Fintype.card (Problem.Edges n)) / (2 * ↑n))
    exact ((hasSum_sum fun G _ => hasSum_sum fun k _ => hs _).div_const _).div_const _
  have sub : h / π * specMean n s - specMean n (|·|) = specMean n fun x => h / π * s x - |x| := by
    simp only [specMean, ← mul_div_assoc, ← sub_div, Finset.mul_expect, Finset.mul_sum, Finset.sum_sub_distrib,
      Finset.expect_sub_distrib]
  have := quad hn (φ := (|·|)) 5 (b := 1 / 20) (by norm_num) fun x => by
    --> x : ℝ  ⊢ |(|x|)| ≤ 5 + 1 / 20 * x ^ 2
    rw [abs_abs, ← sq_abs]
    --> ⊢ |x| ≤ 5 + 1 / 20 * |x| ^ 2
    linarith [sq_nonneg (|x| - 10)]
  --> this : ‖specMean n fun x => |x|‖ ≤ 5 + 1 / 20 * 100
  rw [sum.tsum_eq, sub]
  --> ⊢ |specMean n fun x => h / π * s x - |x|| ≤ 600 / h * rexp (-(π ^ 2 / h))
  refine (Graph.specMean_mono fun x => (e x).trans (zero_add _).ge).trans ?_
  --> ⊢ (specMean n fun x => 0 + 60 / h * rexp (-(π ^ 2 / h)) * |x|) ≤ 600 / h * rexp (-(π ^ 2 / h))
  grw [Graph.specMean_affine hn, (Real.le_norm_self _).trans this]
  --> ⊢ 0 + 60 / h * rexp (-(π ^ 2 / h)) * (5 + 1 / 20 * 100) ≤ 600 / h * rexp (-(π ^ 2 / h))
  exact le_of_eq (by ring)

end ER.Quad

end

section -- ER.Quad.Outer



/-! A finite rule for `value = π⁻¹ ∫ F`. -/

namespace ER.Quad

open Set Filter Topology Metric
open scoped Real

def LargeHyp (T C η : ℝ) : Prop :=
  ∃ A : ℂ → ℂ, DifferentiableOn ℂ A (ball 0 1) ∧ (∀ z ∈ ball (0 : ℂ) 1, ‖A z‖ ≤ C) ∧
    ∀ t : ℝ, T < t → ‖A ((T ^ 2 / t ^ 2 : ℝ) : ℂ) - ((t ^ 2 * (1 - mass t) : ℝ) : ℂ)‖ ≤ η

def SmallHyp (T C η : ℝ) : Prop :=
  ∃ A : ℂ → ℂ, DifferentiableOn ℂ A (ball 0 1) ∧ (∀ z ∈ ball (0 : ℂ) 1, ‖A z‖ ≤ C) ∧
    ∀ t : ℝ, 0 < t → t < T → ‖A ((t / T : ℝ) : ℂ) - ((mass t : ℝ) : ℂ)‖ ≤ η

noncomputable def largeError (R : Rule) (C η : ℝ) (K : ℕ) : ℝ :=
  ∑ k ∈ Finset.range K, C / (k + 1) * R.defect (2 * k + 1) + (η + 2 * C / 2 ^ K) * R.size

noncomputable def smallError (R : Rule) (T C η : ℝ) (K : ℕ) : ℝ :=
  (12 / T ^ 2 + 2 + 4 * C) * R.defect 1 + (2 + 2 * C) * R.logDefect +
    ∑ k ∈ Finset.range K, 2 * C / (k + 1) * R.defect (k + 2) + 4 * (η + 2 * C / 2 ^ (K + 1)) * R.size

variable {R : Rule} {T C η : ℝ}

theorem LargeHyp.poly (hyp : LargeHyp T C η) (T0 : 0 < T) (K : ℕ) :
    ∃ a : ℕ → ℝ, (∀ k, |a k| ≤ C) ∧ ∀ x, 0 < x → x ^ 2 ≤ 1 / 2 →
      |T ^ 2 * F (T / x) - ∑ k ∈ Finset.range K, a k / (k + 1) * (x ^ 2) ^ (k + 1)| ≤ (η + 2 * C / 2 ^ K) * x ^ 2 := by
  obtain ⟨A, hA, hC, near⟩ := hyp
  --> A : ℂ → ℂ;  hA : DifferentiableOn ℂ A (ball 0 1);  hC : ∀ z ∈ ball 0 1, ‖A z‖ ≤ C
  --> near : ∀ (t : ℝ), T < t → ‖A ↑(T ^ 2 / t ^ 2) - ↑(t ^ 2 * (1 - mass t))‖ ≤ η
  refine ⟨coef A, by simpa using coef_le one_pos hA hC, fun x x0 x1 => ?_⟩
  --> x : ℝ;  x0 : 0 < x;  x1 : x ^ 2 ≤ 1 / 2
  --> ⊢ |T ^ 2 * F (T / x) - ∑ k ∈ Finset.range K, coef A k / (↑k + 1) * (x ^ 2) ^ (k + 1)| ≤ (η + 2 * C / 2 ^ K) * x ^ 2
  set p := fun x : ℝ => ∑ k ∈ Finset.range K, coef A k / (k + 1) * (x ^ 2) ^ (k + 1)
  have dp (z : ℝ) : HasDerivAt p (2 * z * ∑ k ∈ Finset.range K, coef A k * (z ^ 2) ^ k) z := by
    rw [Finset.mul_sum]
    --> ⊢ HasDerivAt p (∑ i ∈ Finset.range K, 2 * z * (coef A i * (z ^ 2) ^ i)) z
    refine .fun_sum fun k _ => (((hasDerivAt_pow 2 z).fun_pow _).const_mul _).congr_deriv ?_
    --> k : ℕ;  x✝ : k ∈ Finset.range K
    --> ⊢ coef A k / (↑k + 1) * (↑(k + 1) * (z ^ 2) ^ (k + 1 - 1) * (↑2 * z ^ (2 - 1))) = 2 * z * (coef A k * (z ^ 2) ^ k)
    push_cast
    --> ⊢ coef A k / (↑k + 1) * ((↑k + 1) * (z ^ 2) ^ k * (2 * z ^ 1)) = 2 * z * (coef A k * (z ^ 2) ^ k)
    field_simp
  have lim (c : ℝ) : Tendsto (fun y : ℝ => c * y ^ 2) (𝓝[>] 0) (𝓝 0) :=
    (Continuous.tendsto' (by fun_prop) 0 0 (by simp)).mono_left nhdsWithin_le_nhds
  have limF : Tendsto (fun y => F (T / y)) (𝓝[>] 0) (𝓝 0) :=
    squeeze_zero' (eventually_nhdsWithin_of_forall fun y hy => (F_mem (div_pos T0 hy)).1)
      (eventually_nhdsWithin_of_forall fun y hy => (F_mem (div_pos T0 hy)).2.trans_eq (by field_simp)) (lim (3 / T ^ 2))
  have := le_of_tendsto_of_tendsto
    (((limF.const_mul (T ^ 2)).sub (dp 0).continuousAt.continuousWithinAt).const_sub (T ^ 2 * F (T / x) - p x)).norm
    ((lim (η + 2 * C / 2 ^ K)).const_sub ((η + 2 * C / 2 ^ K) * x ^ 2)) <| by
    --> ⊢ (fun x_1 => ‖T ^ 2 * F (T / x) - p x - (T ^ 2 * F (T / x_1) - p x_1)‖) ≤ᶠ[𝓝[>] 0] fun x_1 => (η + 2 * C / 2 ^ K) * x ^ 2 - (η + 2 * C / 2 ^ K) * x_1 ^ 2
    filter_upwards [Ioc_mem_nhdsGT x0] with y hy
    --> y : ℝ;  hy : y ∈ Ioc 0 x
    --> ⊢ ‖T ^ 2 * F (T / x) - p x - (T ^ 2 * F (T / y) - p y)‖ ≤ (η + 2 * C / 2 ^ K) * x ^ 2 - (η + 2 * C / 2 ^ K) * y ^ 2
    refine mean_value (fun x => T ^ 2 * F (T / x) - p x) (fun x => _ * x ^ 2) hy.2 fun z hz => ?_
    --> z : ℝ;  hz : z ∈ Icc y x
    --> ⊢ ∃ f' B', HasDerivAt (fun x => T ^ 2 * F (T / x) - p x) f' z ∧ HasDerivAt (fun x => (η + 2 * C / 2 ^ K) * x ^ 2) B' z ∧ ‖f'‖ ≤ B'
    have z0 := hy.1.trans_le hz.1
    --> z0 : 0 < z
    have z1 : z ^ 2 ≤ 1 / 2 := by grw [hz.2, x1]
    refine ⟨_, _, (((hasDerivAt_F (div_pos T0 z0)).comp z ((hasDerivAt_inv z0.ne').const_mul T)).const_mul _).sub (dp z),
      (hasDerivAt_pow 2 z).const_mul _, ?_⟩
    --> ⊢ ‖T ^ 2 * (-(2 * (1 - mass (T / z)) / (T / z)) * (T * -(z ^ 2)⁻¹)) - 2 * z * ∑ k ∈ Finset.range K, coef A k * (z ^ 2) ^ k‖ ≤ (η + 2 * C / 2 ^ K) * (↑2 * z ^ (2 - 1))
    have := near (T / z) (by rw [lt_div_iff₀ z0]; /-> ⊢ T * z < T -/ exact mul_lt_of_lt_one_right T0 (by nlinarith))
    --> this : ‖A ↑(T ^ 2 / (T / z) ^ 2) - ↑((T / z) ^ 2 * (1 - mass (T / z)))‖ ≤ η
    rw [show T ^ 2 / (T / z) ^ 2 = z ^ 2 by field_simp] at this
    --> this : ‖A ↑(z ^ 2) - ↑((T / z) ^ 2 * (1 - mass (T / z)))‖ ≤ η
    grw [show T ^ 2 * (-(2 * (1 - mass (T / z)) / (T / z)) * (T * -(z ^ 2)⁻¹)) =
      2 * z * ((T / z) ^ 2 * (1 - mass (T / z))) by field_simp, ← mul_sub, Real.norm_eq_abs, abs_mul,
      near_taylor hA hC (sq_nonneg z) z1 this, abs_of_pos (by positivity)]
    --> ⊢ 2 * z * (η + 2 * C / 2 ^ K) ≤ (η + 2 * C / 2 ^ K) * (↑2 * z ^ (2 - 1))
    exact le_of_eq (by push_cast; /-> ⊢ 2 * z * (η + 2 * C / 2 ^ K) = (η + 2 * C / 2 ^ K) * (2 * z ^ 1) -/ ring)
  --> this : ‖T ^ 2 * F (T / x) - p x - (T ^ 2 * 0 - p 0)‖ ≤ (η + 2 * C / 2 ^ K) * x ^ 2 - 0
  simpa [p] using this

theorem LargeHyp.close (hyp : LargeHyp T C η) (T0 : 0 < T) (B : R.Below √(1 / 2)) (K : ℕ) :
    R.Close (fun z => T * (T / z * F (T / z))) (largeError R C η K) := by
  obtain ⟨a, ha, e⟩ := hyp.poly T0 K
  --> a : ℕ → ℝ;  ha : ∀ (k : ℕ), |a k| ≤ C
  --> e : ∀ (x : ℝ), 0 < x → x ^ 2 ≤ 1 / 2 → |T ^ 2 * F (T / x) - ∑ k ∈ Finset.range K, a k / (↑k + 1) * (x ^ 2) ^ (k + 1)| ≤ (η + 2 * C / 2 ^ K) * x ^ 2
  refine B.approx (.sum K fun k _ => (B.pow (by omega)).mul (a := a k / (k + 1)) ?_) fun x ⟨x0, x1⟩ => ?_
  --> k : ℕ;  x✝ : k < K  ⊢ |a k / (↑k + 1)| ≤ C / (↑k + 1)
  · grw [abs_div, ha, abs_of_pos (by positivity)]
  --> x : ℝ;  x✝ : x ∈ Ioc 0 √(1 / 2);  x0 : 0 < x;  x1 : x ≤ √(1 / 2)
  --> ⊢ |T * (T / x * F (T / x)) - ∑ k ∈ Finset.range K, a k / (↑k + 1) * x ^ (2 * k + 1)| ≤ (η + 2 * C / 2 ^ K) * √x
  rw [Real.le_sqrt' x0] at x1
  --> x1 : x ^ 2 ≤ 1 / 2
  have η0 := nonneg_of_mul_nonneg_left ((abs_nonneg _).trans (e x x0 x1)) (pow_pos x0 2)
  --> η0 : 0 ≤ η + 2 * C / 2 ^ K
  grw [← Real.le_sqrt_of_sq_le (show x ^ 2 ≤ x by nlinarith)]
  --> ⊢ |T * (T / x * F (T / x)) - ∑ k ∈ Finset.range K, a k / (↑k + 1) * x ^ (2 * k + 1)| ≤ (η + 2 * C / 2 ^ K) * x
  refine le_of_mul_le_mul_right ?_ (abs_pos.2 x0.ne')
  --> ⊢ … * |x| ≤ (η + 2 * C / 2 ^ K) * x * |x|
  rw [← abs_mul, sub_mul, Finset.sum_mul, abs_of_pos x0, mul_assoc _ x, ← sq]
  --> ⊢ |T * (T / x * F (T / x)) * x - ∑ i ∈ Finset.range K, a i / (↑i + 1) * x ^ (2 * i + 1) * x| ≤ (η + 2 * C / 2 ^ K) * x ^ 2
  refine le_of_eq_of_le (congrArg _ (congrArg₂ _ ?_ ?_)) (e x x0 x1)
  --> ⊢ T * (T / x * F (T / x)) * x = T ^ 2 * F (T / x)
  · field_simp
  --> ⊢ … = ∑ k ∈ Finset.range K, a k / (↑k + 1) * (x ^ 2) ^ (k + 1)
  · exact Finset.sum_congr rfl fun k _ => by ring

theorem SmallHyp.poly (hyp : SmallHyp T C η) (T0 : 0 < T) (K : ℕ) :
    ∃ (c : ℝ) (a : ℕ → ℝ), |c| ≤ 12 / T ^ 2 + 2 + 4 * C ∧ (∀ k, |a k| ≤ C) ∧ ∀ x ∈ Ioc (0 : ℝ) (1 / 2),
      x * |F (T * x) - (2 * (a 0 - 1) * Real.log x + ∑ k ∈ Finset.range K, 2 * a (k + 1) / (k + 1) * x ^ (k + 1)) - c| ≤
        4 * (η + 2 * C / 2 ^ (K + 1)) * √x := by
  obtain ⟨A, hA, hC, near⟩ := hyp
  --> A : ℂ → ℂ;  hA : DifferentiableOn ℂ A (ball 0 1);  hC : ∀ z ∈ ball 0 1, ‖A z‖ ≤ C
  --> near : ∀ (t : ℝ), 0 < t → t < T → ‖A ↑(t / T) - ↑(mass t)‖ ≤ η
  have ha : ∀ k, |coef A k| ≤ C := by simpa using coef_le one_pos hA hC
  have C0 := (abs_nonneg _).trans (ha 0)
  --> C0 : 0 ≤ C
  set p := fun x : ℝ => 2 * (coef A 0 - 1) * Real.log x + ∑ k ∈ Finset.range K, 2 * coef A (k + 1) / (k + 1) * x ^ (k + 1)
  refine ⟨F (T * (1 / 2)) - p (1 / 2), coef A, ?_, ha, fun x ⟨x0, x1⟩ => ?_⟩
  --> ⊢ |F (T * (1 / 2)) - p (1 / 2)| ≤ 12 / T ^ 2 + 2 + 4 * C
  · obtain ⟨F0, F1⟩ := F_mem (by positivity : 0 < T * (1 / 2))
    --> F0 : 0 ≤ F (T * (1 / 2));  F1 : F (T * (1 / 2)) ≤ 3 / (T * (1 / 2)) ^ 2
    have l : |Real.log (1 / 2)| ≤ 1 := by
      rw [one_div, Real.log_inv, abs_neg, abs_of_pos (by positivity)]
      --> ⊢ Real.log 2 ≤ 1
      linarith [Real.log_two_lt_d9]
    have s (k : ℕ) : |2 * coef A (k + 1) / (k + 1) * (1 / 2) ^ (k + 1)| ≤ C * (1 / 2) ^ k := by
      grw [abs_mul, abs_div, abs_mul, ha, ← le_abs_self ((k : ℝ) + 1), ← k.cast_nonneg (α := ℝ)]
      --> ⊢ |2| * C / (0 + 1) * |(1 / 2) ^ (k + 1)| ≤ C * (1 / 2) ^ k
      exact le_of_eq (by norm_num; /-> ⊢ 2 * C * (1 / 2) ^ (k + 1) = C * (1 / 2) ^ k -/ ring)
    grw [abs_sub, abs_of_nonneg F0, F1, abs_add_le, abs_mul, abs_mul, l, abs_sub, ha, Finset.abs_sum_le_sum_abs,
      Finset.sum_le_sum fun k _ => s k, ← Finset.mul_sum, sum_geometric_two_le]
    --> ⊢ 3 / (T * (1 / 2)) ^ 2 + (|2| * (C + |1|) * 1 + C * 2) ≤ 12 / T ^ 2 + 2 + 4 * C
    exact le_of_eq (by norm_num; /-> ⊢ 3 / (T * (1 / 2)) ^ 2 + (2 * (C + 1) + C * 2) = 12 / T ^ 2 + 2 + 4 * C -/ ring)
  --> x : ℝ;  x✝ : x ∈ Ioc 0 (1 / 2);  x0 : 0 < x;  x1 : x ≤ 1 / 2
  --> ⊢ x * |F (T * x) - (2 * (coef A 0 - 1) * Real.log x + ∑ k ∈ Finset.range K, 2 * coef A (k + 1) / (↑k + 1) * x ^ (k + 1)) - (F (T * (1 / 2)) - p (1 / 2))| ≤ 4 * (η + 2 * C / 2 ^ (K + 1)) * √x
  have near' {z : ℝ} (z0 : 0 < z) (z1 : z ≤ 1 / 2) := near_taylor (y := mass (T * z)) (η := η) hA hC z0.le z1
    (by simpa [T0.ne'] using near (T * z) (by positivity) (by nlinarith)) (K + 1)
  --> near' : ∀ {z : ℝ}, 0 < z → z ≤ 1 / 2 → |mass (T * z) - ∑ k ∈ Finset.range (K + 1), coef A k * z ^ k| ≤ η + 2 * C / 2 ^ (K + 1)
  generalize η + 2 * C / 2 ^ (K + 1) = δ at near'
  --> δ : ℝ
  --> near' : ∀ {z : ℝ}, 0 < z → z ≤ 1 / 2 → |mass (T * z) - ∑ k ∈ Finset.range (K + 1), coef A k * z ^ k| ≤ δ
  --> ⊢ … ≤ 4 * δ * √x
  have δ0 := (abs_nonneg _).trans (near' x0 x1)
  --> δ0 : 0 ≤ δ
  have := mean_value (fun x => F (T * x) - p x) (fun x => 2 * δ * Real.log x) x1 fun z hz => by
    --> z : ℝ;  hz : z ∈ Icc x (1 / 2)
    --> ⊢ ∃ f' B', HasDerivAt (fun x => F (T * x) - p x) f' z ∧ HasDerivAt (fun x => 2 * δ * Real.log x) B' z ∧ ‖f'‖ ≤ B'
    have z0 := x0.trans_le hz.1
    --> z0 : 0 < z
    refine ⟨2 / z * (mass (T * z) - ∑ k ∈ Finset.range (K + 1), coef A k * z ^ k), _, ?_,
      (Real.hasDerivAt_log z0.ne').const_mul _, ?_⟩
    --> ⊢ HasDerivAt (fun x => F (T * x) - p x) (2 / z * (mass (T * z) - ∑ k ∈ Finset.range (K + 1), coef A k * z ^ k)) z
    · refine (((hasDerivAt_F (mul_pos T0 z0)).comp z (hasDerivAt_const_mul T)).sub
        (((Real.hasDerivAt_log z0.ne').const_mul _).add (.fun_sum (A' := fun k => 2 / z * (coef A (k + 1) * z ^ (k + 1)))
          fun k _ => ((hasDerivAt_pow _ z).const_mul _).congr_deriv (by push_cast; field_simp; ring)))).congr_deriv ?_
      --> ⊢ -(2 * (1 - mass (T * z)) / (T * z)) * T - (2 * (coef A 0 - 1) * z⁻¹ + ∑ i ∈ Finset.range K, 2 / z * (coef A (i + 1) * z ^ (i + 1))) = 2 / z * …
      rw [← Finset.mul_sum, Finset.sum_range_succ']
      --> ⊢ … - (2 * (coef A 0 - 1) * z⁻¹ + 2 / z * ∑ i ∈ Finset.range K, coef A (i + 1) * z ^ (i + 1)) = 2 / z * (mass (T * z) - (∑ k ∈ Finset.range K, coef A (k + 1) * z ^ (k + 1) + coef A 0 * z ^ 0))
      field_simp
      --> ⊢ -(1 - mass (T * z)) - (coef A 0 - 1 + ∑ x ∈ Finset.range K, coef A (x + 1) * z ^ (x + 1)) = mass (T * z) - (∑ x ∈ Finset.range K, coef A (x + 1) * z ^ (x + 1) + coef A 0)
      ring
    --> ⊢ ‖2 / z * (mass (T * z) - ∑ k ∈ Finset.range (K + 1), coef A k * z ^ k)‖ ≤ 2 * δ * z⁻¹
    · grw [Real.norm_eq_abs, abs_mul, near' z0 hz.2, abs_of_pos (by positivity)]
      --> ⊢ 2 / z * δ ≤ 2 * δ * z⁻¹
      exact le_of_eq (by ring)
  --> this : ‖F (T * (1 / 2)) - p (1 / 2) - (F (T * x) - p x)‖ ≤ 2 * δ * Real.log (1 / 2) - 2 * δ * Real.log x
  grw [abs_sub_comm, ← Real.norm_eq_abs, this, Real.log_nonpos (by norm_num) (by norm_num)]
  --> ⊢ x * (2 * δ * 0 - 2 * δ * Real.log x) ≤ 4 * δ * √x
  have := neg_lt_of_abs_lt (Real.abs_log_mul_self_lt √x (by positivity) (Real.sqrt_le_one.2 (by linarith)))
  --> this : -1 < Real.log √x * √x
  rw [Real.log_sqrt x0.le] at this
  --> this : -1 < Real.log x / 2 * √x
  linear_combination 4 * δ * √x * this + 2 * δ * Real.log x * Real.sq_sqrt x0.le

theorem SmallHyp.close (hyp : SmallHyp T C η) (T0 : 0 < T) (B : R.Below (1 / 2)) (K : ℕ) :
    R.Close (fun z => z * F (T * z)) (smallError R T C η K) := by
  obtain ⟨c, a, hc, ha, e⟩ := hyp.poly T0 K
  --> c : ℝ;  a : ℕ → ℝ;  hc : |c| ≤ 12 / T ^ 2 + 2 + 4 * C;  ha : ∀ (k : ℕ), |a k| ≤ C
  --> e : ∀ x ∈ Ioc 0 (1 / 2), x * |F (T * x) - (2 * (a 0 - 1) * Real.log x + ∑ k ∈ Finset.range K, 2 * a (k + 1) / (↑k + 1) * x ^ (k + 1)) - c| ≤ 4 * (η + 2 * C / 2 ^ (K + 1)) * √x
  refine B.approx ((((B.pow one_ne_zero).mul hc).add (B.log.mul (a := 2 * (a 0 - 1)) ?_)).add
    (.sum K fun k _ => (B.pow (by omega)).mul (a := 2 * a (k + 1) / (k + 1)) ?_)) fun x hx => le_of_eq_of_le ?_ (e x hx)
  --> ⊢ |2 * (a 0 - 1)| ≤ 2 + 2 * C
  · grw [abs_mul, abs_sub, ha, abs_two, abs_one, mul_add_one, add_comm]
  --> k : ℕ;  x✝ : k < K  ⊢ |2 * a (k + 1) / (↑k + 1)| ≤ 2 * C / (↑k + 1)
  · grw [abs_div, abs_mul, ha, abs_two, abs_of_pos (by positivity)]
  --> x : ℝ;  hx : x ∈ Ioc 0 (1 / 2)
  --> ⊢ |x * F (T * x) - (c * x ^ 1 + 2 * (a 0 - 1) * (x * Real.log x) + ∑ k ∈ Finset.range K, 2 * a (k + 1) / (↑k + 1) * x ^ (k + 2))| = x * |F (T * x) - (2 * (a 0 - 1) * Real.log x + ∑ k ∈ Finset.range K, 2 * a (k + 1) / (↑k + 1) * x ^ (k + 1)) - c|
  have (y : ℝ) : x * |y| = |x * y| := by rw [abs_mul, abs_of_pos hx.1]
  simp only [this, pow_succ x (_ + 1), ← mul_assoc _ _ x, ← Finset.sum_mul]
  --> ⊢ |x * F (T * x) - (… + (∑ i ∈ Finset.range K, 2 * a (i + 1) / (↑i + 1) * x ^ (i + 1)) * x)| = |x * (… - c)|
  congr 1
  --> ⊢ x * F (T * x) - (c * x ^ 1 + 2 * (a 0 - 1) * (x * Real.log x) + (∑ i ∈ Finset.range K, 2 * a (i + 1) / (↑i + 1) * x ^ (i + 1)) * x) = x * (F (T * x) - (2 * (a 0 - 1) * Real.log x + ∑ k ∈ Finset.range K, 2 * a (k + 1) / (↑k + 1) * x ^ (k + 1)) - c)
  ring

noncomputable def largeRule (h T : ℝ) (t : ℕ → ℝ) (nl : ℕ) (c : ℕ → ℝ) : Rule :=
  ⟨nl, c, fun j => T / t j, T / t nl * Real.exp (-h), Real.exp (-h)⟩

noncomputable def smallRule (h T : ℝ) (t : ℕ → ℝ) (nl nd ns : ℕ) (c : ℕ → ℝ) : Rule :=
  ⟨ns, c, fun j => t (nl + nd + j) / T, t nl * Real.exp (-h) ^ nd / T, Real.exp (-h)⟩

theorem outer_of_check {h T' C' η' ε : ℝ} {nl nd ns K K' : ℕ} {cl cs t : ℕ → ℝ} (off : ℕ) (m : ℕ → ℕ)
    (h0 : 0 < h) (h1 : h ≤ 1) (T0 : 0 < T) (T0' : 0 < T') (large : LargeHyp T C η) (small : SmallHyp T' C' η')
    (check : (∀ i < nd, m (nl + i) = m nl + i) ∧
      (largeRule h T t nl cl).s ^ 2 ≤ 1 / 2 ∧ (∀ j < nl, (T / t j) ^ 2 ≤ 1 / 2) ∧
      (smallRule h T' t nl nd ns cs).s ≤ 1 / 2 ∧ (∀ j < ns, t (nl + nd + j) / T' ≤ 1 / 2) ∧
      600 / h * Real.exp (-(π ^ 2 / h)) + h / π * (largeError (largeRule h T t nl cl) C η K / T +
        T' * smallError (smallRule h T' t nl nd ns cs) T' C' η' K') ≤ ε)
    (ht : ∀ k, t k = Real.exp ((off - m k) * h)) :
    |value - ∑ k ∈ Finset.range (nl + nd + ns),
      h / π * t k * (if k < nl then cl k else if k < nl + nd then 1 else cs (k - (nl + nd))) * F (t k)| ≤ ε := by
  obtain ⟨dense, sl, zl, ss, zs, total⟩ := check
  --> dense : ∀ i < nd, m (nl + i) = m nl + i;  sl : (largeRule h T t nl cl).s ^ 2 ≤ 1 / 2
  --> zl : ∀ j < nl, (T / t j) ^ 2 ≤ 1 / 2;  ss : (smallRule h T' t nl nd ns cs).s ≤ 1 / 2
  --> zs : ∀ j < ns, t (nl + nd + j) / T' ≤ 1 / 2
  --> total : 600 / h * rexp (-(π ^ 2 / h)) + h / π * (largeError (largeRule h T t nl cl) C η K / T + T' * smallError (smallRule h T' t nl nd ns cs) T' C' η' K') ≤ ε
  have t0 (k : ℕ) : 0 < t k := ht k ▸ Real.exp_pos _
  have q : Real.exp (-h) ∈ Ioo 0 1 := ⟨Real.exp_pos _, by simpa⟩
  obtain ⟨L, hL, eL⟩ := (large.close (R := largeRule h T t nl cl) T0
    ⟨q, ⟨mul_pos (div_pos T0 (t0 _)) q.1, Real.le_sqrt_of_sq_le sl⟩,
      fun j hj => ⟨div_pos T0 (t0 _), Real.le_sqrt_of_sq_le (zl j hj)⟩⟩ K).mul (abs_of_pos (inv_pos.2 T0)).le
  --> L : ℝ
  --> hL : HasSum (fun i => (fun x => T⁻¹ * (T * (T / x * F (T / x)))) ((largeRule h T t nl cl).s * (largeRule h T t nl cl).q ^ i)) L
  --> eL : |∑ j ∈ Finset.range (largeRule h T t nl cl).n, (largeRule h T t nl cl).c j * (fun x => T⁻¹ * (T * (T / x * F (T / x)))) ((largeRule h T t nl cl).z j) - L| ≤ T⁻¹ * largeError (largeRule h T t nl cl) C η K
  obtain ⟨S, hS, eS⟩ := (small.close (R := smallRule h T' t nl nd ns cs) T0'
    ⟨q, ⟨div_pos (mul_pos (t0 _) (pow_pos q.1 _)) T0', ss⟩, fun j hj => ⟨div_pos (t0 _) T0', zs j hj⟩⟩ K').mul
    (abs_of_pos T0').le
  --> S : ℝ
  --> hS : HasSum (fun i => (fun x => T' * (x * F (T' * x))) ((smallRule h T' t nl nd ns cs).s * (smallRule h T' t nl nd ns cs).q ^ i)) S
  --> eS : |∑ j ∈ Finset.range (smallRule h T' t nl nd ns cs).n, (smallRule h T' t nl nd ns cs).c j * (fun x => T' * (x * F (T' * x))) ((smallRule h T' t nl nd ns cs).z j) - S| ≤ T' * smallError (smallRule h T' t nl nd ns cs) T' C' η' K'
  generalize largeError _ C η K = εl, smallError _ T' C' η' K' = εs at total eL eS
  --> εl εs : ℝ;  total : 600 / h * rexp (-(π ^ 2 / h)) + h / π * (εl / T + T' * εs) ≤ ε;  eL : … ≤ T⁻¹ * εl
  --> eS : … ≤ T' * εs
  simp only [largeRule, inv_mul_cancel_left₀ T0.ne', ← div_div, div_div_cancel₀ T0.ne'] at hL eL
  --> hL : HasSum (fun i => t nl / rexp (-h) / rexp (-h) ^ i * F (t nl / rexp (-h) / rexp (-h) ^ i)) L
  --> eL : |∑ j ∈ Finset.range nl, cl j * (t j * F (t j)) - L| ≤ T⁻¹ * εl
  simp only [smallRule, ← mul_assoc T', mul_div_cancel₀ _ T0'.ne'] at hS eS
  --> hS : HasSum (fun i => t nl * rexp (-h) ^ nd * rexp (-h) ^ i * F (t nl * rexp (-h) ^ nd * rexp (-h) ^ i)) S
  --> eS : |∑ j ∈ Finset.range ns, cs j * (t (nl + nd + j) * F (t (nl + nd + j))) - S| ≤ T' * εs
  set f := fun m : ℤ => t nl * Real.exp (-h) ^ m * F (t nl * Real.exp (-h) ^ m)
  have e := value_trap h0 h1 (t0 nl) <| HasSum.of_nat_of_neg_add_one (f := f)
    ((hasSum_nat_add_iff nd).1 (hS.congr_fun fun i => by simp only [f, zpow_natCast]; /-> i : ℕ  ⊢ t nl * rexp (-h) ^ (i + nd) * F (t nl * rexp (-h) ^ (i + nd)) = t nl * rexp (-h) ^ nd * rexp (-h) ^ i * F (t nl * rexp (-h) ^ nd * rexp (-h) ^ i) -/ ring_nf))
    (hL.congr_fun fun i => by simp only [f, zpow_neg, zpow_add_one₀ q.1.ne', zpow_natCast]; /-> i : ℕ  ⊢ t nl * (rexp (-h) ^ i * rexp (-h))⁻¹ * F (t nl * (rexp (-h) ^ i * rexp (-h))⁻¹) = t nl / rexp (-h) / rexp (-h) ^ i * F (t nl / rexp (-h) / rexp (-h) ^ i) -/ ring_nf)
  --> e : |h / π * (S + ∑ i ∈ Finset.range nd, f ↑i + L) - value| ≤ 600 / h * rexp (-(π ^ 2 / h))
  have split : ∑ k ∈ Finset.range (nl + nd + ns),
      h / π * t k * (if k < nl then cl k else if k < nl + nd then 1 else cs (k - (nl + nd))) * F (t k) =
      h / π * (∑ j ∈ Finset.range nl, cl j * (t j * F (t j)) + ∑ i ∈ Finset.range nd, f i +
        ∑ j ∈ Finset.range ns, cs j * (t (nl + nd + j) * F (t (nl + nd + j)))) := by
    simp only [Finset.sum_range_add, mul_add, Finset.mul_sum]
    refine congrArg₂ _ (congrArg₂ _ ?_ ?_) ?_ <;> refine Finset.sum_congr rfl fun j hj => ?_ <;>
      rw [Finset.mem_range] at hj
    --> j : ℕ;  hj : j < nl
    --> ⊢ (h / π * t j * if j < nl then cl j else if j < nl + nd then 1 else cs (j - (nl + nd))) * F (t j) = h / π * (cl j * (t j * F (t j)))
    · rw [if_pos hj]
      --> ⊢ h / π * t j * cl j * F (t j) = h / π * (cl j * (t j * F (t j)))
      ring
    --> j : ℕ;  hj : j < nd
    --> ⊢ (h / π * t (nl + j) * if nl + j < nl then cl (nl + j) else if nl + j < nl + nd then 1 else cs (nl + j - (nl + nd))) * F (t (nl + j)) = h / π * f ↑j
    · have : t nl * Real.exp (-h) ^ j = t (nl + j) := by
        rw [ht, ht, dense j hj, ← Real.exp_nat_mul, ← Real.exp_add]
        --> ⊢ rexp ((↑off - ↑(m nl)) * h + ↑j * -h) = rexp ((↑off - ↑(m nl + j)) * h)
        push_cast
        --> ⊢ rexp ((↑off - ↑(m nl)) * h + ↑j * -h) = rexp ((↑off - (↑(m nl) + ↑j)) * h)
        ring_nf
      simp [f, this, hj, mul_assoc (h / π)]
    --> j : ℕ;  hj : j < ns
    --> ⊢ (h / π * t (nl + nd + j) * if nl + nd + j < nl then cl (nl + nd + j) else if nl + nd + j < nl + nd then 1 else cs (nl + nd + j - (nl + nd))) * F (t (nl + nd + j)) = h / π * (cs j * …)
    · rw [if_neg (by omega), if_neg (by omega), Nat.add_sub_cancel_left]
      --> ⊢ h / π * t (nl + nd + j) * cs j * F (t (nl + nd + j)) = …
      ring
  rw [split]
  --> ⊢ |value - h / π * (∑ j ∈ Finset.range nl, cl j * (t j * F (t j)) + ∑ i ∈ Finset.range nd, f ↑i + ∑ j ∈ Finset.range ns, cs j * (t (nl + nd + j) * F (t (nl + nd + j))))| ≤ ε
  rw [abs_le] at e eL eS ⊢
  --> eL : -(T⁻¹ * εl) ≤ … ∧ ∑ j ∈ Finset.range nl, cl j * (t j * F (t j)) - L ≤ T⁻¹ * εl
  --> eS : -(T' * εs) ≤ … ∧ ∑ j ∈ Finset.range ns, cs j * (t (nl + nd + j) * F (t (nl + nd + j))) - S ≤ T' * εs
  --> e : -(600 / h * rexp (-(π ^ 2 / h))) ≤ … ∧ h / π * (S + ∑ i ∈ Finset.range nd, f ↑i + L) - value ≤ 600 / h * rexp (-(π ^ 2 / h))
  --> ⊢ -ε ≤ … ∧ value - h / π * (∑ j ∈ Finset.range nl, cl j * (t j * F (t j)) + ∑ i ∈ Finset.range nd, f ↑i + ∑ j ∈ Finset.range ns, cs j * (t (nl + nd + j) * F (t (nl + nd + j)))) ≤ ε
  constructor
  --> ⊢ -ε ≤ value - h / π * (∑ j ∈ Finset.range nl, cl j * (t j * F (t j)) + ∑ i ∈ Finset.range nd, f ↑i + ∑ j ∈ Finset.range ns, cs j * (t (nl + nd + j) * F (t (nl + nd + j))))
  · linear_combination e.2 + h / π * (eL.2 + eS.2) + total
  --> ⊢ value - h / π * (∑ j ∈ Finset.range nl, cl j * (t j * F (t j)) + ∑ i ∈ Finset.range nd, f ↑i + ∑ j ∈ Finset.range ns, cs j * (t (nl + nd + j) * F (t (nl + nd + j)))) ≤ ε
  · linear_combination e.1 + h / π * (eL.1 + eS.1) + total

end ER.Quad

end

section -- ER.Large.Cap



/-! The cavity recursion without the vertices of degree over 225 is holomorphic in `‖t⁻²‖ < 1 / 900`. -/

namespace ER.Large

open Finset MeasureTheory ProbabilityTheory

noncomputable section

def cut (n : ℕ) : ℝ := if n ≤ 225 then 0 else 1

/-- An approximation to `t * ∑ Yᵢ`, with `z = 900 / t ^ 2`. -/
def capS (z : ℂ) : ℕ → Ω → ℂ
  | 0, _ => 0
  | k + 1, ω => if deg ω ≤ 225 then ∑ i ∈ range (deg ω), (1 + z / 900 * capS z k (child ω i))⁻¹ else 0

def trueS (t : ℝ) (ω : Ω) : ℝ := ∑ i ∈ range (deg ω), t * Y t (child ω i)

variable {z s : ℂ} {t : ℝ}

theorem half_le (hz : ‖z‖ ≤ 1) (hs : ‖s‖ ≤ 450) : 2⁻¹ ≤ ‖1 + z / 900 * s‖ := by
  have h := norm_sub_le_norm_add 1 (z / 900 * s)
  --> h : ‖1‖ - ‖z / 900 * s‖ ≤ ‖1 + z / 900 * s‖
  rw [norm_one, div_mul_eq_mul_div, norm_div, Complex.norm_ofNat] at h
  --> h : 1 - ‖z * s‖ / 900 ≤ ‖1 + z * s / 900‖
  rw [div_mul_eq_mul_div]
  --> ⊢ 2⁻¹ ≤ ‖1 + z * s / 900‖
  linarith [norm_mul_le_of_le hz hs]

theorem inv_le_two (hz : ‖z‖ ≤ 1) (hs : ‖s‖ ≤ 450) : ‖(1 + z / 900 * s)⁻¹‖ ≤ 2 := by
  rw [norm_inv]
  --> ⊢ ‖1 + z / 900 * s‖⁻¹ ≤ 2
  exact inv_le_of_inv_le₀ two_pos (half_le hz hs)

theorem norm_capS (hz : ‖z‖ ≤ 1) (k : ℕ) (ω : Ω) :
    ‖capS z k ω‖ ≤ 450 ∧ ‖capS z k ω‖ ≤ ∑ i ∈ range (deg ω), 2 := by
  induction k generalizing ω with
  --> ⊢ ‖capS z 0 ω‖ ≤ 450 ∧ ‖capS z 0 ω‖ ≤ ∑ i ∈ range (deg ω), 2
  | zero => simp [capS]
  | succ k ih =>
    --> ih : ∀ (ω : Ω), ‖capS z k ω‖ ≤ 450 ∧ ‖capS z k ω‖ ≤ ∑ i ∈ range (deg ω), 2
    --> ⊢ ‖capS z (k + 1) ω‖ ≤ 450 ∧ ‖capS z (k + 1) ω‖ ≤ ∑ i ∈ range (deg ω), 2
    rw [capS]
    --> ⊢ ‖if deg ω ≤ 225 then ∑ i ∈ range (deg ω), (1 + z / 900 * capS z k (child ω i))⁻¹ else 0‖ ≤ 450 ∧ ‖if deg ω ≤ 225 then ∑ i ∈ range (deg ω), (1 + z / 900 * capS z k (child ω i))⁻¹ else 0‖ ≤ ∑ i ∈ range (deg ω), 2
    split_ifs with h
    --> h : deg ω ≤ 225  ⊢ ‖…‖ ≤ 450 ∧ ‖…‖ ≤ ∑ i ∈ range (deg ω), 2
    · have b := norm_sum_le_of_le (range (deg ω)) fun i _ => inv_le_two hz (ih (child ω i)).1
      --> b : ‖∑ b ∈ range (deg ω), (1 + z / 900 * capS z k (child ω b))⁻¹‖ ≤ ∑ b ∈ range (deg ω), 2
      refine ⟨b.trans ?_, b⟩
      --> ⊢ ∑ b ∈ range (deg ω), 2 ≤ 450
      rw [sum_const, card_range, nsmul_eq_mul]
      --> ⊢ ↑(deg ω) * 2 ≤ 450
      norm_cast
      --> ⊢ deg ω * 2 ≤ 450
      omega
    --> h : ¬deg ω ≤ 225  ⊢ ‖0‖ ≤ 450 ∧ ‖0‖ ≤ ∑ i ∈ range (deg ω), 2
    · simp

theorem measurable_capS (z : ℂ) (k : ℕ) : Measurable (capS z k) := by
  induction k with
  --> ⊢ Measurable (capS z 0)
  | zero => exact measurable_const
  | succ k ih =>
    --> ih : Measurable (capS z k)  ⊢ Measurable (capS z (k + 1))
    exact Tree.meas_deg_child
      (Φ := fun n x => if n ≤ 225 then ∑ i ∈ range n, (1 + z / 900 * capS z k (x i))⁻¹ else 0)
      fun n => by split_ifs <;> fun_prop

theorem capS_den (k : ℕ) (ω : Ω) : ∀ z ∈ Metric.ball (0 : ℂ) 1, 1 + z / 900 * capS z k ω ≠ 0 := by
  intro z hz
  --> z : ℂ;  hz : z ∈ Metric.ball 0 1
  replace hz := (mem_ball_zero_iff.1 hz).le
  --> hz : ‖z‖ ≤ 1
  exact norm_pos_iff.1 (lt_of_lt_of_le (by norm_num) (half_le hz (norm_capS hz k ω).1))

theorem differentiableOn_capS (k : ℕ) (ω : Ω) : DifferentiableOn ℂ (capS · k ω) (Metric.ball 0 1) := by
  induction k generalizing ω with
  --> ⊢ DifferentiableOn ℂ (fun x => capS x 0 ω) (Metric.ball 0 1)
  | zero => exact differentiableOn_const _
  | succ k ih =>
    --> ih : ∀ (ω : Ω), DifferentiableOn ℂ (fun x => capS x k ω) (Metric.ball 0 1)
    --> ⊢ DifferentiableOn ℂ (fun x => capS x (k + 1) ω) (Metric.ball 0 1)
    simp only [capS]
    --> ⊢ DifferentiableOn ℂ (fun x => if deg ω ≤ 225 then ∑ i ∈ range (deg ω), (1 + x / 900 * capS x k (child ω i))⁻¹ else 0) (Metric.ball 0 1)
    split_ifs
    --> h✝ : deg ω ≤ 225
    --> ⊢ DifferentiableOn ℂ (fun x => ∑ i ∈ range (deg ω), (1 + x / 900 * capS x k (child ω i))⁻¹) (Metric.ball 0 1)
    · exact .fun_sum fun i _ =>
        (((differentiableOn_id.div_const _).mul (ih _)).const_add _).inv (capS_den k _)
    --> h✝ : ¬deg ω ≤ 225  ⊢ DifferentiableOn ℂ (fun x => 0) (Metric.ball 0 1)
    · exact differentiableOn_const _

open scoped ComplexOrder in
theorem capS_nonneg (hz : 0 ≤ z / 900) (k : ℕ) (ω : Ω) : 0 ≤ capS z k ω := by
  induction k generalizing ω with
  --> ⊢ 0 ≤ capS z 0 ω
  | zero => exact le_rfl
  | succ k ih =>
    --> ih : ∀ (ω : Ω), 0 ≤ capS z k ω  ⊢ 0 ≤ capS z (k + 1) ω
    exact ite_nonneg (sum_nonneg fun i _ =>
      inv_nonneg.2 (add_nonneg zero_le_one (mul_nonneg hz (ih _)))) le_rfl

open scoped ComplexOrder in
theorem lip {s' : ℂ} (hz : 0 ≤ z) (hs : 0 ≤ s) (hs' : 0 ≤ s') :
    ‖s / (1 + z * s) - s' / (1 + z * s')‖ ≤ ‖s - s'‖ ∧
      ‖(1 + z * s)⁻¹ - (1 + z * s')⁻¹‖ ≤ ‖z‖ * ‖s - s'‖ := by
  have g {s : ℂ} (hs : 0 ≤ s) : 1 ≤ ‖1 + z * s‖ :=
    le_trans (le_add_of_nonneg_right (mul_nonneg hz hs).1) (Complex.re_le_norm (1 + z * s))
  have n {s : ℂ} (hs : 0 ≤ s) := norm_pos_iff.1 (one_pos.trans_le (g hs))
  --> n : ∀ {s : ℂ}, 0 ≤ s → 1 + z * s ≠ 0
  have h : ‖(s - s') / ((1 + z * s) * (1 + z * s'))‖ ≤ ‖s - s'‖ := by
    rw [norm_div, norm_mul]
    --> ⊢ ‖s - s'‖ / (‖1 + z * s‖ * ‖1 + z * s'‖) ≤ ‖s - s'‖
    exact div_le_self (norm_nonneg _) (one_le_mul_of_one_le_of_one_le (g hs) (g hs'))
  rw [div_sub_div _ _ (n hs) (n hs'), inv_sub_inv (n hs) (n hs')]
  --> ⊢ ‖(s * (1 + z * s') - (1 + z * s) * s') / ((1 + z * s) * (1 + z * s'))‖ ≤ ‖s - s'‖ ∧ ‖(1 + z * s' - (1 + z * s)) / ((1 + z * s) * (1 + z * s'))‖ ≤ ‖z‖ * ‖s - s'‖
  exact ⟨le_of_eq_of_le (congrArg _ (by ring)) h,
    le_of_eq_of_le (congrArg _ (by ring)) (norm_mul_le_of_le (norm_neg z).le h)⟩

theorem trueS_nonneg (ht : 0 < t) (ω : Ω) : 0 ≤ trueS t ω :=
  sum_nonneg fun _ _ => (mul_pos ht (Y_pos ht _)).le

theorem ae_trueS (ht : 0 < t) :
    ∀ᵐ ω ∂P, t * Y t ω = (1 + 900 / t ^ 2 / 900 * trueS t ω)⁻¹ := by
  filter_upwards [ae_Y_rec ht] with ω h
  --> ω : Ω;  h : Y t ω = (t + ∑ i ∈ range (deg ω), Y t (child ω i))⁻¹
  rw [h, trueS, ← mul_sum]
  --> ⊢ t * (t + ∑ i ∈ range (deg ω), Y t (child ω i))⁻¹ = (1 + 900 / t ^ 2 / 900 * (t * ∑ i ∈ range (deg ω), Y t (child ω i)))⁻¹
  field_simp

theorem ae_trueS_child (ht : 0 < t) : ∀ᵐ ω ∂P, trueS t ω =
    ∑ i ∈ range (deg ω), (1 + 900 / t ^ 2 / 900 * trueS t (child ω i))⁻¹ := by
  have h (i : ℕ) := ((measurePreserving_eval_infinitePi (fun _ : ℕ => P) i).comp
    (measurePreserving_snd.comp law_split)).quasiMeasurePreserving.ae (ae_trueS ht)
  --> h : ∀ (i : ℕ), ∀ᵐ (x : Ω) ∂P, t * Y t ((Function.eval i ∘ Prod.snd ∘ fun ω => (deg ω, child ω)) x) = (1 + 900 / t ^ 2 / 900 * trueS t ((Function.eval i ∘ Prod.snd ∘ fun ω => (deg ω, child ω)) x))⁻¹
  exact (ae_all_iff.2 h).mono fun ω h => sum_congr rfl fun i _ => h i

theorem integral_cut : ∫ n, cut n * n ∂poissonMeasure 3 ≤ 2.72 ^ 219 * 226 / 74 ^ 226 := by
  have h (n : ℕ) : cut n * n ≤ 74 ^ n * 226 / 74 ^ 226 := by
    unfold cut
    --> ⊢ (if n ≤ 225 then 0 else 1) * ↑n ≤ 74 ^ n * 226 / 74 ^ 226
    split_ifs with h
    --> h : n ≤ 225  ⊢ 0 * ↑n ≤ 74 ^ n * 226 / 74 ^ 226
    · rw [zero_mul]
      --> ⊢ 0 ≤ 74 ^ n * 226 / 74 ^ 226
      positivity
    --> h : ¬n ≤ 225  ⊢ 1 * ↑n ≤ 74 ^ n * 226 / 74 ^ 226
    obtain ⟨j, rfl⟩ := Nat.exists_eq_add_of_le (by omega : 226 ≤ n)
    --> j : ℕ;  h : ¬226 + j ≤ 225  ⊢ 1 * ↑(226 + j) ≤ 74 ^ (226 + j) * 226 / 74 ^ 226
    have := one_add_mul_sub_le_pow (a := (74 : ℝ)) (by norm_num) j
    --> this : 1 + ↑j * (74 - 1) ≤ 74 ^ j
    rw [pow_add, le_div_iff₀ (by positivity)]
    --> ⊢ 1 * ↑(226 + j) * 74 ^ 226 ≤ 74 ^ 226 * 74 ^ j * 226
    push_cast
    --> ⊢ 1 * (226 + ↑j) * 74 ^ 226 ≤ 74 ^ 226 * 74 ^ j * 226
    linarith [j.cast_nonneg (α := ℝ)]
  refine (integral_mono_of_nonneg (.of_forall fun n => ?_)
    (((Tree.poisson_pow 74).1.mul_const _).div_const _) (.of_forall h)).trans ?_
  --> n : ℕ  ⊢ 0 n ≤ cut n * ↑n
  · simp only [cut, Pi.zero_apply]
    --> ⊢ 0 ≤ (if n ≤ 225 then 0 else 1) * ↑n
    positivity
  --> ⊢ ∫ (a : ℕ), 74 ^ a * 226 / 74 ^ 226 ∂Po(3) ≤ 2.72 ^ 219 * 226 / 74 ^ 226
  rw [integral_div, integral_mul_const, (Tree.poisson_pow 74).2]
  --> ⊢ Real.exp (3 * (74 - 1)) * 226 / 74 ^ 226 ≤ 2.72 ^ 219 * 226 / 74 ^ 226
  gcongr
  --> ⊢ Real.exp (3 * (74 - 1)) ≤ 2.72 ^ 219
  calc _ ≤ Real.exp 1 ^ 219 := by rw [← Real.exp_nat_mul]; /-> ⊢ Real.exp (3 * (74 - 1)) ≤ Real.exp (↑219 * 1) -/ norm_num
    _ ≤ _ := by gcongr; /-> ⊢ Real.exp 1 ≤ 2.72 -/ linarith [Real.exp_one_lt_d9]

def err (t : ℝ) (k : ℕ) (ω : Ω) : ℝ := ‖capS (900 / t ^ 2 : ℝ) k ω - trueS t ω‖

theorem norm_param (ht : 30 < t) : ‖((900 / t ^ 2 : ℝ) : ℂ)‖ ≤ 1 := by
  rw [Complex.norm_of_nonneg (by positivity)]
  --> ⊢ 900 / t ^ 2 ≤ 1
  exact div_le_one_of_le₀ (by nlinarith) (sq_nonneg _)

open scoped ComplexOrder in
theorem param_nonneg (t : ℝ) : 0 ≤ ((900 / t ^ 2 : ℝ) : ℂ) / 900 := by positivity

theorem integral_trueS (ht : 0 < t) : Integrable (trueS t) P ∧ ∫ ω, trueS t ω ∂P = 3 * mass t := by
  rw [mass, ← integral_const_mul t]
  --> ⊢ Integrable (trueS t) P ∧ ∫ (ω : Ω), trueS t ω ∂P = 3 * ∫ (a : Ω), t * Y t a ∂P
  exact integral_sum_child ((measurable_Y t).const_mul t) ((integrable_Y ht).const_mul t)

theorem measurable_trueS (t : ℝ) : Measurable (trueS t) := Tree.meas_sum ((measurable_Y t).const_mul t)

theorem integrable_err (ht : 30 < t) (k : ℕ) : Integrable (err t k) P :=
  ((Integrable.of_bound (measurable_capS _ k).aestronglyMeasurable _
    (.of_forall fun ω => (norm_capS (norm_param ht) k ω).1)).sub
    (integral_trueS (by linarith)).1.ofReal).norm

theorem integral_err (ht : 30 < t) (k : ℕ) :
    ∫ ω, err t k ω ∂P ≤ 3 * 300⁻¹ ^ k + 2 * (2.72 ^ 219 * 226 / 74 ^ 226) := by
  have t0 : 0 < t := by linarith
  have hc := mul_le_mul integral_cut (mass_mem t0).2.1 (mass_mem t0).1 (by positivity)
  --> hc : (∫ (n : ℕ), cut n * ↑n ∂Po(3)) * mass t ≤ 2.72 ^ 219 * 226 / 74 ^ 226 * 1
  have c0 : (0 : ℝ) ≤ 2.72 ^ 219 * 226 / 74 ^ 226 := by positivity
  generalize (2.72 ^ 219 * 226 / 74 ^ 226 : ℝ) = c at hc c0
  --> c : ℝ;  hc : (∫ (n : ℕ), cut n * ↑n ∂Po(3)) * mass t ≤ c * 1;  c0 : 0 ≤ c
  --> ⊢ ∫ (ω : Ω), err t k ω ∂P ≤ 3 * 300⁻¹ ^ k + 2 * c
  induction k with
  | zero =>
    --> ⊢ ∫ (ω : Ω), err t 0 ω ∂P ≤ 3 * 300⁻¹ ^ 0 + 2 * c
    simp only [err, capS, zero_sub, norm_neg, Complex.norm_of_nonneg (trueS_nonneg t0 _),
      (integral_trueS t0).2]
    --> ⊢ 3 * mass t ≤ 3 * 300⁻¹ ^ 0 + 2 * c
    linarith [(mass_mem t0).2.1]
  | succ k ih =>
    --> ih : ∫ (ω : Ω), err t k ω ∂P ≤ 3 * 300⁻¹ ^ k + 2 * c
    --> ⊢ ∫ (ω : Ω), err t (k + 1) ω ∂P ≤ 3 * 300⁻¹ ^ (k + 1) + 2 * c
    have h1 := integral_sum_child (φ := err t k)
      ((measurable_capS _ k).sub (measurable_trueS t).complex_ofReal).norm (integrable_err ht k)
    --> h1 : Integrable (fun ω => ∑ i ∈ range (deg ω), err t k (child ω i)) P ∧ ∫ (ω : Ω), ∑ i ∈ range (deg ω), err t k (child ω i) ∂P = 3 * ∫ (ω : Ω), err t k ω ∂P
    have h2 := Tree.sum_child ((measurable_Y t).const_mul t) ((integrable_Y t0).const_mul t) (c := cut)
      fun n => by unfold cut; /-> n : ℕ  ⊢ ‖if n ≤ 225 then 0 else 1‖ ≤ 1 -/ split_ifs <;> simp
    --> h2 : Integrable (fun ω => cut (deg ω) * ∑ i ∈ range (deg ω), t * Y t (child ω i)) P ∧ ∫ (ω : Ω), cut (deg ω) * ∑ i ∈ range (deg ω), t * Y t (child ω i) ∂P = (∫ (n : ℕ), cut n * ↑n ∂Po(3)) * ∫ (ω : Ω), t * Y t ω ∂P
    refine (integral_mono_ae (integrable_err ht _) ((h1.1.const_mul (1 / 900)).add h2.1) ?_).trans ?_
    --> ⊢ err t (k + 1) ≤ᵐ[P] (fun x => 1 / 900 * ∑ i ∈ range (deg x), err t k (child x i)) + fun ω => cut (deg ω) * ∑ i ∈ range (deg ω), t * Y t (child ω i)
    · filter_upwards [ae_trueS_child t0] with ω h
      --> ω : Ω;  h : trueS t ω = ∑ i ∈ range (deg ω), (1 + 900 / t ^ 2 / 900 * trueS t (child ω i))⁻¹
      --> ⊢ err t (k + 1) ω ≤ (… + …) ω
      rw [err, capS, Pi.add_apply, cut]
      --> ⊢ ‖(if deg ω ≤ 225 then ∑ i ∈ range (deg ω), (1 + ↑(900 / t ^ 2) / 900 * capS (↑(900 / t ^ 2)) k (child ω i))⁻¹ else 0) - ↑(trueS t ω)‖ ≤ 1 / 900 * ∑ i ∈ range (deg ω), err t k (child ω i) + (if deg ω ≤ 225 then 0 else 1) * …
      split_ifs
      --> h✝ : deg ω ≤ 225  ⊢ ‖… - ↑(trueS t ω)‖ ≤ … + 0 * …
      · rw [h, zero_mul, add_zero, Complex.ofReal_sum, ← sum_sub_distrib, mul_sum]
        --> ⊢ ‖∑ x ∈ range (deg ω), ((1 + ↑(900 / t ^ 2) / 900 * capS (↑(900 / t ^ 2)) k (child ω x))⁻¹ - ↑(1 + 900 / t ^ 2 / 900 * trueS t (child ω x))⁻¹)‖ ≤ ∑ i ∈ range (deg ω), 1 / 900 * err t k (child ω i)
        refine norm_sum_le_of_le _ fun i _ => le_of_eq_of_le ?_ ((lip (param_nonneg t)
          (capS_nonneg (param_nonneg t) k (child ω i))
          (Complex.zero_le_real.2 (trueS_nonneg t0 (child ω i)))).2.trans
          (mul_le_mul_of_nonneg_right ?_ (norm_nonneg _)))
        --> i : ℕ;  x✝ : i ∈ range (deg ω)
        --> ⊢ ‖(1 + ↑(900 / t ^ 2) / 900 * capS (↑(900 / t ^ 2)) k (child ω i))⁻¹ - ↑(1 + 900 / t ^ 2 / 900 * trueS t (child ω i))⁻¹‖ = ‖(1 + ↑(900 / t ^ 2) / 900 * capS (↑(900 / t ^ 2)) k (child ω i))⁻¹ - (1 + ↑(900 / t ^ 2) / 900 * ↑(trueS t (child ω i)))⁻¹‖
        · push_cast
          --> ⊢ ‖(1 + 900 / ↑t ^ 2 / 900 * capS (900 / ↑t ^ 2) k (child ω i))⁻¹ - (1 + 900 / ↑t ^ 2 / 900 * ↑(trueS t (child ω i)))⁻¹‖ = ‖(1 + 900 / ↑t ^ 2 / 900 * capS (900 / ↑t ^ 2) k (child ω i))⁻¹ - (1 + 900 / ↑t ^ 2 / 900 * ↑(trueS t (child ω i)))⁻¹‖
          rfl
        --> i : ℕ;  x✝ : i ∈ range (deg ω)  ⊢ ‖↑(900 / t ^ 2) / 900‖ ≤ 1 / 900
        · rw [norm_div, Complex.norm_ofNat]
          --> ⊢ ‖↑(900 / t ^ 2)‖ / 900 ≤ 1 / 900
          linarith [norm_param ht]
      --> h✝ : ¬deg ω ≤ 225  ⊢ ‖0 - ↑(trueS t ω)‖ ≤ … + 1 * …
      · rw [zero_sub, norm_neg, Complex.norm_of_nonneg (trueS_nonneg t0 _), one_mul]
        --> ⊢ trueS t ω ≤ 1 / 900 * ∑ i ∈ range (deg ω), err t k (child ω i) + ∑ i ∈ range (deg ω), t * Y t (child ω i)
        exact le_add_of_nonneg_left (by unfold err; /-> ⊢ 0 ≤ 1 / 900 * ∑ i ∈ range (deg ω), ‖capS (↑(900 / t ^ 2)) k (child ω i) - ↑(trueS t (child ω i))‖ -/ positivity)
    --> ⊢ ∫ (x : Ω), ((fun x => 1 / 900 * ∑ i ∈ range (deg x), err t k (child x i)) + fun ω => cut (deg ω) * ∑ i ∈ range (deg ω), t * Y t (child ω i)) x ∂P ≤ 3 * 300⁻¹ ^ (k + 1) + 2 * c
    · rw [integral_add' (h1.1.const_mul _) h2.1, integral_const_mul, h1.2, h2.2, integral_const_mul t,
        ← mass, pow_succ]
      --> ⊢ 1 / 900 * (3 * ∫ (ω : Ω), err t k ω ∂P) + (∫ (n : ℕ), cut n * ↑n ∂Po(3)) * mass t ≤ 3 * (300⁻¹ ^ k * 300⁻¹) + 2 * c
      linarith

def approx (z : ℂ) : ℂ := ∫ ω, capS z 140 ω / (1 + z / 900 * capS z 140 ω) ∂P

theorem measurable_quot (z : ℂ) : Measurable fun ω => capS z 140 ω / (1 + z / 900 * capS z 140 ω) :=
  (measurable_capS z _).div (((measurable_capS z _).const_mul _).const_add _)

theorem norm_quot {c : ℝ} {k : ℕ} {ω : Ω} (hz : ‖z‖ ≤ 1) (h : ‖capS z k ω‖ ≤ c) :
    ‖capS z k ω / (1 + z / 900 * capS z k ω)‖ ≤ c * 2 :=
  norm_mul_le_of_le h (inv_le_two hz (norm_capS hz k ω).1)

theorem differentiableOn_approx : DifferentiableOn ℂ approx (Metric.ball 0 1) :=
  Graph.differentiableOn_integral_P Metric.isOpen_ball measurable_quot
    (fun ω => (differentiableOn_capS _ ω).fun_div
      (((differentiableOn_id.div_const _).fun_mul (differentiableOn_capS _ ω)).const_add _) (capS_den _ ω))
    fun ω z hz => have h := (mem_ball_zero_iff.1 hz).le; norm_quot h (norm_capS h _ ω).1

theorem norm_approx (hz : ‖z‖ ≤ 1) : ‖approx z‖ ≤ 12 := by
  have h := integral_sum_child (φ := fun _ => 2) measurable_const (integrable_const _)
  --> h : Integrable (fun ω => ∑ i ∈ range (deg ω), 2) P ∧ ∫ (ω : Ω), ∑ i ∈ range (deg ω), 2 ∂P = 3 * ∫ (ω : Ω), 2 ∂P
  refine (norm_integral_le_of_norm_le (h.1.mul_const 2)
    (.of_forall fun ω => norm_quot hz (norm_capS hz _ ω).2)).trans ?_
  --> ⊢ ∫ (x : Ω), (∑ i ∈ range (deg x), 2) * 2 ∂P ≤ 12
  rw [integral_mul_const, h.2]
  --> ⊢ (3 * ∫ (ω : Ω), 2 ∂P) * 2 ≤ 12
  norm_num

theorem approx_close (ht : 30 < t) :
    ‖approx (900 / t ^ 2 : ℝ) - (t ^ 2 * (1 - mass t) : ℝ)‖ ≤ Real.exp (-730) := by
  have t0 : 0 < t := by linarith
  have hz := norm_param ht
  --> hz : ‖↑(900 / t ^ 2)‖ ≤ 1
  have i1 := (integrable_Y t0).const_mul t
  --> i1 : Integrable (fun x => t * Y t x) P
  have i2 : Integrable (fun ω => ((t ^ 2 * (1 - t * Y t ω) : ℝ) : ℂ)) P :=
    (((integrable_const 1).sub i1).const_mul _).ofReal
  have e : t ^ 2 * (1 - mass t) = ∫ ω, t ^ 2 * (1 - t * Y t ω) ∂P := by
    rw [integral_const_mul, integral_sub (integrable_const 1) i1, integral_const_mul, mass]
    --> ⊢ t ^ 2 * (1 - t * ∫ (ω : Ω), Y t ω ∂P) = t ^ 2 * (∫ (a : Ω), 1 ∂P - t * ∫ (a : Ω), Y t a ∂P)
    simp
  rw [e, ← integral_complex_ofReal, approx, ← integral_sub (.of_bound
    (measurable_quot _).aestronglyMeasurable _ (.of_forall fun ω => norm_quot hz (norm_capS hz _ ω).1)) i2]
  --> ⊢ ‖∫ (a : Ω), capS (↑(900 / t ^ 2)) 140 a / (1 + ↑(900 / t ^ 2) / 900 * capS (↑(900 / t ^ 2)) 140 a) - ↑(t ^ 2 * (1 - t * Y t a)) ∂P‖ ≤ Real.exp (-730)
  refine (norm_integral_le_of_norm_le (integrable_err ht 140) ?_).trans ((integral_err ht _).trans ?_)
  --> ⊢ ∀ᵐ (x : Ω) ∂P, ‖capS (↑(900 / t ^ 2)) 140 x / (1 + ↑(900 / t ^ 2) / 900 * capS (↑(900 / t ^ 2)) 140 x) - ↑(t ^ 2 * (1 - t * Y t x))‖ ≤ err t 140 x
  · filter_upwards [ae_trueS t0] with ω h
    --> ω : Ω;  h : t * Y t ω = (1 + 900 / t ^ 2 / 900 * trueS t ω)⁻¹
    --> ⊢ ‖capS (↑(900 / t ^ 2)) 140 ω / (1 + ↑(900 / t ^ 2) / 900 * capS (↑(900 / t ^ 2)) 140 ω) - ↑(t ^ 2 * (1 - t * Y t ω))‖ ≤ err t 140 ω
    have s0 := trueS_nonneg t0 ω
    --> s0 : 0 ≤ trueS t ω
    have e : t ^ 2 * (1 - t * Y t ω) = trueS t ω / (1 + 900 / t ^ 2 / 900 * trueS t ω) := by
      rw [h]
      --> ⊢ t ^ 2 * (1 - (1 + 900 / t ^ 2 / 900 * trueS t ω)⁻¹) = trueS t ω / (1 + 900 / t ^ 2 / 900 * trueS t ω)
      field_simp
      --> ⊢ t ^ 2 + trueS t ω - t ^ 2 = trueS t ω
      ring
    refine le_of_eq_of_le ?_
      (lip (param_nonneg t) (capS_nonneg (param_nonneg t) 140 ω) (Complex.zero_le_real.2 s0)).1
    --> ⊢ … = ‖capS (↑(900 / t ^ 2)) 140 ω / (1 + ↑(900 / t ^ 2) / 900 * capS (↑(900 / t ^ 2)) 140 ω) - ↑(trueS t ω) / (1 + ↑(900 / t ^ 2) / 900 * ↑(trueS t ω))‖
    rw [e]
    --> ⊢ ‖… - ↑(trueS t ω / (1 + 900 / t ^ 2 / 900 * trueS t ω))‖ = …
    push_cast
    --> ⊢ ‖capS (900 / ↑t ^ 2) 140 ω / (1 + 900 / ↑t ^ 2 / 900 * capS (900 / ↑t ^ 2) 140 ω) - ↑(trueS t ω) / (1 + 900 / ↑t ^ 2 / 900 * ↑(trueS t ω))‖ = ‖capS (900 / ↑t ^ 2) 140 ω / (1 + 900 / ↑t ^ 2 / 900 * capS (900 / ↑t ^ 2) 140 ω) - ↑(trueS t ω) / (1 + 900 / ↑t ^ 2 / 900 * ↑(trueS t ω))‖
    rfl
  --> ⊢ 3 * 300⁻¹ ^ 140 + 2 * (2.72 ^ 219 * 226 / 74 ^ 226) ≤ Real.exp (-730)
  · rw [show Real.exp (-730) = ((Real.exp 1 ^ 10) ^ 73)⁻¹ by
      rw [← Real.exp_nat_mul, ← Real.exp_nat_mul, ← Real.exp_neg]; /-> ⊢ Real.exp (-730) = Real.exp (-(↑73 * (↑10 * 1))) -/ norm_num]
    --> ⊢ 3 * 300⁻¹ ^ 140 + 2 * (2.72 ^ 219 * 226 / 74 ^ 226) ≤ ((Real.exp 1 ^ 10) ^ 73)⁻¹
    have h : Real.exp 1 ^ 10 ≤ 22027 :=
      (pow_le_pow_left₀ (Real.exp_nonneg 1) Real.exp_one_lt_d9.le 10).trans (by norm_num)
    calc _ ≤ (22027 ^ 73 : ℝ)⁻¹ := by norm_num
      _ ≤ _ := by gcongr

end

end ER.Large

end

section -- ER.Large


/-! API, owner helper1: approximate analyticity at `t = ∞`. -/

namespace ER

theorem large_analytic : ∃ A : ℂ → ℂ, DifferentiableOn ℂ A (Metric.ball 0 1) ∧
    (∀ z ∈ Metric.ball (0 : ℂ) 1, ‖A z‖ ≤ 12) ∧
    ∀ t : ℝ, 30 < t → ‖A ((900 / t ^ 2 : ℝ) : ℂ) - ((t ^ 2 * (1 - mass t) : ℝ) : ℂ)‖ ≤ Real.exp (-730) :=
  ⟨Large.approx, Large.differentiableOn_approx,
    fun _ hz => Large.norm_approx (mem_ball_zero_iff.1 hz).le, fun _ => Large.approx_close⟩

end ER

end

section -- ER.Hankel.Int


/-! Integrals against `du / u` on `(0, ∞)`, in the style of `HasSum`. -/

namespace ER.Hankel

open MeasureTheory Set Real

/-- `φ` is integrable against `du / u`, with integral `I`. -/
structure HasInt (φ : ℝ → ℝ) (I : ℝ) : Prop where
  int : IntegrableOn (fun u => φ u / u) (Ioi 0)
  eq : ∫ u in Ioi 0, φ u / u = I

namespace HasInt

variable {φ ψ : ℝ → ℝ} {I J : ℝ}

theorem congr (h : HasInt φ I) (e : ∀ u, 0 < u → φ u = ψ u) : HasInt ψ I := by
  have : EqOn (fun u => φ u / u) (fun u => ψ u / u) (Ioi 0) := fun u hu => by simp only [e u hu]
  exact ⟨h.int.congr_fun this measurableSet_Ioi,
    (setIntegral_congr_fun measurableSet_Ioi this).symm.trans h.eq⟩

theorem conv (h : HasInt φ I) (e : ∀ u, 0 < u → φ u = ψ u) (e' : I = J) : HasInt ψ J :=
  e' ▸ h.congr e

theorem zero : HasInt (fun _ => 0) 0 := ⟨by simp, by simp⟩

theorem add (h : HasInt φ I) (k : HasInt ψ J) : HasInt (fun u => φ u + ψ u) (I + J) := by
  constructor <;> simp only [add_div]
  --> ⊢ IntegrableOn (fun u => φ u / u + ψ u / u) (Ioi 0) volume
  · exact h.int.add k.int
  --> ⊢ ∫ (u : ℝ) in Ioi 0, φ u / u + ψ u / u = I + J
  · rw [integral_add h.int k.int, h.eq, k.eq]

theorem mul (h : HasInt φ I) (c : ℝ) : HasInt (fun u => c * φ u) (c * I) := by
  constructor <;> simp only [mul_div_assoc]
  --> ⊢ IntegrableOn (fun u => c * (φ u / u)) (Ioi 0) volume
  · exact h.int.const_mul c
  --> ⊢ ∫ (u : ℝ) in Ioi 0, c * (φ u / u) = c * I
  · rw [integral_const_mul, h.eq]

theorem sub (h : HasInt φ I) (k : HasInt ψ J) : HasInt (fun u => φ u - ψ u) (I - J) :=
  (h.add (k.mul (-1))).conv (fun _ _ => by ring) (by ring)

theorem sum {ι : Type*} (s : Finset ι) {φ : ι → ℝ → ℝ} {I : ι → ℝ} (h : ∀ i, HasInt (φ i) (I i)) :
    HasInt (fun u => ∑ i ∈ s, φ i u) (∑ i ∈ s, I i) := by
  induction s using Finset.cons_induction with
  --> ⊢ HasInt (fun u => ∑ i ∈ ∅, φ i u) (∑ i ∈ ∅, I i)
  | empty => exact zero
  --> i : ι;  hi : i ∉ s;  ih : HasInt (fun u => ∑ i ∈ s, φ i u) (∑ i ∈ s, I i)
  --> ⊢ HasInt (fun u => ∑ i ∈ Finset.cons i s hi, φ i u) (∑ i ∈ Finset.cons i s hi, I i)
  | cons i s hi ih => simpa only [Finset.sum_cons] using (h i).add ih

theorem le (h : HasInt φ I) (k : HasInt ψ J) (e : ∀ u, 0 < u → φ u ≤ ψ u) : I ≤ J := by
  rw [← h.eq, ← k.eq]
  --> ⊢ ∫ (u : ℝ) in Ioi 0, φ u / u ≤ ∫ (u : ℝ) in Ioi 0, ψ u / u
  exact setIntegral_mono_on h.int k.int measurableSet_Ioi fun u hu =>
    div_le_div_of_nonneg_right (e u hu) (le_of_lt hu)

theorem nonneg (h : HasInt φ I) (e : ∀ u, 0 < u → 0 ≤ φ u) : 0 ≤ I := zero.le h e

theorem unique (h : HasInt φ I) (k : HasInt ψ J) (e : ∀ u, 0 < u → φ u = ψ u) : I = J :=
  (h.congr e).eq.symm.trans k.eq

theorem abs_le (h : HasInt φ I) (k : HasInt ψ J) (e : ∀ u, 0 < u → |φ u| ≤ ψ u) : |I| ≤ J := by
  have := (h.add k).nonneg fun u hu => by linarith [neg_abs_le (φ u), e u hu]
  --> this : 0 ≤ I + J
  exact _root_.abs_le.2 ⟨by linarith, h.le k fun u hu => (le_abs_self _).trans (e u hu)⟩

theorem dominate (h : HasInt ψ J) (hm : AEMeasurable φ (volume.restrict (Ioi 0)))
    (e : ∀ u, 0 < u → |φ u| ≤ ψ u) : ∃ I, HasInt φ I := by
  refine ⟨_, h.int.mono' (hm.div aemeasurable_id).aestronglyMeasurable ?_, rfl⟩
  --> ⊢ ∀ᵐ (a : ℝ) ∂volume.restrict (Ioi 0), ‖φ a / a‖ ≤ ψ a / a
  refine ae_restrict_of_forall_mem measurableSet_Ioi fun u (hu : 0 < u) => ?_
  --> u : ℝ;  hu : 0 < u  ⊢ ‖φ u / u‖ ≤ ψ u / u
  rw [norm_eq_abs, abs_div, abs_of_pos hu]
  --> ⊢ |φ u| / u ≤ ψ u / u
  exact div_le_div_of_nonneg_right (e u hu) hu.le

theorem bdd_mul (h : HasInt φ I) {m : ℝ → ℝ} (C : ℝ) (hm : Measurable m)
    (e : ∀ u, 0 < u → 0 ≤ m u ∧ m u ≤ C) : ∃ J, HasInt (fun u => m u * φ u) J := by
  refine ⟨_, ?_, rfl⟩
  --> ⊢ IntegrableOn (fun u => m u * φ u / u) (Ioi 0) volume
  simp only [mul_div_assoc]
  --> ⊢ IntegrableOn (fun u => m u * (φ u / u)) (Ioi 0) volume
  refine h.int.bdd_mul (c := C) hm.aestronglyMeasurable ?_
  --> ⊢ ∀ᵐ (x : ℝ) ∂volume.restrict (Ioi 0), ‖m x‖ ≤ C
  refine ae_restrict_of_forall_mem measurableSet_Ioi fun u hu => ?_
  --> u : ℝ;  hu : u ∈ Ioi 0  ⊢ ‖m u‖ ≤ C
  rw [norm_of_nonneg (e u hu).1]
  --> ⊢ m u ≤ C
  exact (e u hu).2

theorem scale (h : HasInt φ I) {c : ℝ} (hc : 0 < c) : HasInt (fun u => φ (c * u)) I := by
  have e (u : ℝ) : φ (c * u) / u = c * (φ (c * u) / (c * u)) := by
    rw [← mul_div_assoc, mul_div_mul_left _ _ hc.ne']
  constructor <;> simp only [e]
  --> ⊢ IntegrableOn (fun u => c * (φ (c * u) / (c * u))) (Ioi 0) volume
  · refine Integrable.const_mul ((integrableOn_Ioi_comp_mul_left_iff (fun u => φ u / u) 0 hc).2 ?_) c
    --> ⊢ IntegrableOn (fun u => φ u / u) (Ioi (c * 0)) volume
    simpa using h.int
  --> ⊢ ∫ (u : ℝ) in Ioi 0, c * (φ (c * u) / (c * u)) = I
  · rw [integral_const_mul, integral_comp_mul_left_Ioi (fun u => φ u / u) 0 hc, mul_zero, h.eq]
    --> ⊢ c * c⁻¹ • I = I
    simp [hc.ne']

theorem of_integrableOn (h : IntegrableOn φ (Ioi 0)) :
    HasInt (fun u => u * φ u) (∫ u in Ioi 0, φ u) := by
  have : EqOn φ (fun u => u * φ u / u) (Ioi 0) := fun u hu =>
    (mul_div_cancel_left₀ _ (ne_of_gt hu)).symm
  exact ⟨h.congr_fun this measurableSet_Ioi, (setIntegral_congr_fun measurableSet_Ioi this).symm⟩

/-- Fubini's theorem. -/
theorem integral {α : Type*} [MeasurableSpace α] {μ : Measure α} [SFinite μ] {k : α → ℝ → ℝ}
    {b : α → ℝ → ℝ} {I B : α → ℝ}
    (hm : AEMeasurable (fun p : α × ℝ => k p.1 p.2) (μ.prod (volume.restrict (Ioi 0))))
    (hB : Integrable B μ)
    (h : ∀ᵐ a ∂μ, HasInt (k a) (I a) ∧ HasInt (b a) (B a) ∧ ∀ u, 0 < u → |k a u| ≤ b a u) :
    Integrable I μ ∧ HasInt (fun u => ∫ a, k a u ∂μ) (∫ a, I a ∂μ) := by
  have hm' : AEStronglyMeasurable (fun p : α × ℝ => k p.1 p.2 / p.2)
      (μ.prod (volume.restrict (Ioi 0))) := (hm.div measurable_snd.aemeasurable).aestronglyMeasurable
  have hi := (integrable_prod_iff hm').2 ⟨h.mono fun a ha => ha.1.int, by
    --> ⊢ Integrable (fun x => ∫ (y : ℝ) in Ioi 0, ‖k (x, y).1 (x, y).2 / (x, y).2‖) μ
    refine hB.mono' hm'.norm.integral_prod_right' (h.mono fun a ha => ?_)
    --> a : α;  ha : HasInt (k a) (I a) ∧ HasInt (b a) (B a) ∧ ∀ (u : ℝ), 0 < u → |k a u| ≤ b a u
    --> ⊢ ‖∫ (y : ℝ) in Ioi 0, ‖k (a, y).1 (a, y).2 / (a, y).2‖‖ ≤ B a
    rw [← ha.2.1.eq]
    --> ⊢ ‖∫ (y : ℝ) in Ioi 0, ‖k (a, y).1 (a, y).2 / (a, y).2‖‖ ≤ ∫ (u : ℝ) in Ioi 0, b a u / u
    refine norm_integral_le_of_norm_le ha.2.1.int ?_
    --> ⊢ ∀ᵐ (x : ℝ) ∂volume.restrict (Ioi 0), ‖‖k (a, x).1 (a, x).2 / (a, x).2‖‖ ≤ b a x / x
    refine ae_restrict_of_forall_mem measurableSet_Ioi fun u (hu : 0 < u) => ?_
    --> u : ℝ;  hu : 0 < u  ⊢ ‖‖k (a, u).1 (a, u).2 / (a, u).2‖‖ ≤ b a u / u
    rw [norm_norm, norm_eq_abs, abs_div, abs_of_pos hu]
    --> ⊢ |k (a, u).1 (a, u).2| / u ≤ b a u / u
    exact div_le_div_of_nonneg_right (ha.2.2 u hu) hu.le⟩
  --> hi : Integrable (fun p => k p.1 p.2 / p.2) (μ.prod (volume.restrict (Ioi 0)))
  have e : (fun a => ∫ u in Ioi 0, k a u / u) =ᵐ[μ] I := h.mono fun a ha => ha.1.eq
  refine ⟨hi.integral_prod_left.congr e, ?_, ?_⟩ <;> simp only [← integral_div]
  --> ⊢ IntegrableOn (fun u => ∫ (a : α), k a u / u ∂μ) (Ioi 0) volume
  · exact hi.integral_prod_right
  --> ⊢ ∫ (u : ℝ) in Ioi 0, ∫ (a : α), k a u / u ∂μ = ∫ (a : α), I a ∂μ
  · rw [← integral_congr_ae e]
    --> ⊢ ∫ (u : ℝ) in Ioi 0, ∫ (a : α), k a u / u ∂μ = ∫ (a : α), ∫ (u : ℝ) in Ioi 0, k a u / u ∂μ
    exact (integral_integral_swap (f := fun a u => k a u / u) hi).symm

end HasInt

theorem hasInt_pow_exp (n : ℕ) {s : ℝ} (hs : 0 < s) :
    HasInt (fun u => u ^ (n + 1) * exp (-(s * u))) (n.factorial / s ^ (n + 1)) := by
  have h := integral_rpow_mul_exp_neg_mul_Ioi (a := n + 1) (by positivity) hs
  --> h : ∫ (t : ℝ) in Ioi 0, t ^ (↑n + 1 - 1) * rexp (-(s * t)) = (1 / s) ^ (↑n + 1) * Gamma (↑n + 1)
  rw [add_sub_cancel_right, Gamma_nat_eq_factorial, ← Nat.cast_add_one] at h
  --> h : ∫ (t : ℝ) in Ioi 0, t ^ ↑n * rexp (-(s * t)) = (1 / s) ^ ↑(n + 1) * ↑n.factorial
  simp only [rpow_natCast] at h
  --> h : ∫ (t : ℝ) in Ioi 0, t ^ n * rexp (-(s * t)) = (1 / s) ^ (n + 1) * ↑n.factorial
  have hi : IntegrableOn (fun u : ℝ => u ^ n * exp (-(s * u))) (Ioi 0) :=
    Integrable.of_integral_ne_zero (by rw [h]; /-> ⊢ (1 / s) ^ (n + 1) * ↑n.factorial ≠ 0 -/ positivity)
  exact (HasInt.of_integrableOn hi).conv (fun u _ => by ring) (by rw [h, div_pow, one_pow]; /-> ⊢ 1 / s ^ (n + 1) * ↑n.factorial = ↑n.factorial / s ^ (n + 1) -/ ring)

theorem hasInt_cubic {s : ℝ} (hs : 0 < s) (a b c : ℝ) :
    HasInt (fun u => (a + b * u + c * u ^ 2) * u * exp (-(s * u)))
      (a / s + b / s ^ 2 + 2 * c / s ^ 3) :=
  ((((hasInt_pow_exp 0 hs).mul a).add ((hasInt_pow_exp 1 hs).mul b)).add
    ((hasInt_pow_exp 2 hs).mul c)).conv (fun u _ => by ring) (by simp; /-> ⊢ a * s⁻¹ + b * (s ^ 2)⁻¹ + c * (2 / s ^ 3) = a / s + b / s ^ 2 + 2 * c / s ^ 3 -/ ring)

theorem hasInt_exp {s : ℝ} (hs : 0 < s) : HasInt (fun u => u * exp (-(s * u))) s⁻¹ := by
  simpa using hasInt_pow_exp 0 hs

end ER.Hankel

end

section -- ER.Small.Sq


/-! Upper bounds on the norm of `L²(du/u)`, with no measurability. -/

namespace ER.Small

open MeasureTheory Set Real Hankel

/-- The norm of `ψ` in `L²(du/u)` is at most `r`. -/
def Sq (ψ : ℝ → ℝ) (r : ℝ) : Prop :=
  ∃ b I, HasInt b I ∧ I ≤ r ∧ ∀ u, 0 < u → 0 ≤ b u ∧ ψ u ^ 2 ≤ r * b u

variable {φ ψ b : ℝ → ℝ} {r s I U : ℝ}

theorem two_mul_le_of_sq_le {x a b : ℝ} (ha : 0 ≤ a) (hb : 0 ≤ b) (h : x ^ 2 ≤ a * b) :
    2 * x ≤ a + b :=
  (abs_le_of_sq_le_sq' (by linarith [sq_nonneg (a - b)]) (add_nonneg ha hb)).2

theorem Sq.nonneg (h : Sq ψ r) : 0 ≤ r := by
  obtain ⟨b, I, hb, hI, h⟩ := h
  --> b : ℝ → ℝ;  I : ℝ;  hb : HasInt b I;  hI : I ≤ r;  h : ∀ (u : ℝ), 0 < u → 0 ≤ b u ∧ ψ u ^ 2 ≤ r * b u
  exact (hb.nonneg fun u hu => (h u hu).1).trans hI

theorem Sq.le (h : Sq ψ r) (e : r ≤ s) : Sq ψ s := by
  obtain ⟨b, I, hb, hI, h⟩ := h
  --> b : ℝ → ℝ;  I : ℝ;  hb : HasInt b I;  hI : I ≤ r;  h : ∀ (u : ℝ), 0 < u → 0 ≤ b u ∧ ψ u ^ 2 ≤ r * b u
  exact ⟨b, I, hb, hI.trans e, fun u hu =>
    ⟨(h u hu).1, (h u hu).2.trans (mul_le_mul_of_nonneg_right e (h u hu).1)⟩⟩

theorem Sq.mono (h : Sq ψ r) (e : ∀ u, 0 < u → |φ u| ≤ |ψ u|) : Sq φ r := by
  obtain ⟨b, I, hb, hI, h⟩ := h
  --> b : ℝ → ℝ;  I : ℝ;  hb : HasInt b I;  hI : I ≤ r;  h : ∀ (u : ℝ), 0 < u → 0 ≤ b u ∧ ψ u ^ 2 ≤ r * b u
  exact ⟨b, I, hb, hI, fun u hu => ⟨(h u hu).1, (sq_le_sq.2 (e u hu)).trans (h u hu).2⟩⟩

theorem Sq.dom (h : Sq ψ r) (e : ∀ u, 0 < u → |φ u| ≤ ψ u) : Sq φ r :=
  h.mono fun u hu => (e u hu).trans (le_abs_self _)

theorem Sq.congr (h : Sq ψ r) (e : ∀ u, 0 < u → φ u = ψ u) : Sq φ r :=
  h.mono fun u hu => by rw [e u hu]

theorem Sq.zero : Sq (fun _ => 0) 0 := ⟨_, _, HasInt.zero, le_rfl, by simp⟩

theorem Sq.add (h : Sq φ r) (k : Sq ψ s) : Sq (fun u => φ u + ψ u) (r + s) := by
  have hr := h.nonneg
  --> hr : 0 ≤ r
  have hs := k.nonneg
  --> hs : 0 ≤ s
  obtain ⟨a, I, ha, hI, h⟩ := h
  --> a : ℝ → ℝ;  I : ℝ;  ha : HasInt a I;  hI : I ≤ r;  h : ∀ (u : ℝ), 0 < u → 0 ≤ a u ∧ φ u ^ 2 ≤ r * a u
  obtain ⟨b, J, hb, hJ, k⟩ := k
  --> b : ℝ → ℝ;  J : ℝ;  hb : HasInt b J;  hJ : J ≤ s;  k : ∀ (u : ℝ), 0 < u → 0 ≤ b u ∧ ψ u ^ 2 ≤ s * b u
  refine ⟨_, _, ha.add hb, add_le_add hI hJ, fun u hu => ?_⟩
  --> u : ℝ;  hu : 0 < u  ⊢ 0 ≤ a u + b u ∧ (fun u => φ u + ψ u) u ^ 2 ≤ (r + s) * (a u + b u)
  obtain ⟨h0, h⟩ := h u hu
  --> h0 : 0 ≤ a u;  h : φ u ^ 2 ≤ r * a u
  obtain ⟨k0, k⟩ := k u hu
  --> k0 : 0 ≤ b u;  k : ψ u ^ 2 ≤ s * b u
  have := two_mul_le_of_sq_le (x := φ u * ψ u) (mul_nonneg hr k0) (mul_nonneg hs h0)
    (by linarith [mul_le_mul h k (sq_nonneg _) (mul_nonneg hr h0)])
  --> this : 2 * (φ u * ψ u) ≤ r * b u + s * a u
  exact ⟨add_nonneg h0 k0, by linarith⟩

theorem Sq.mul (h : Sq ψ r) {c : ℝ} (hc : 0 ≤ c) : Sq (fun u => c * ψ u) (c * r) := by
  obtain ⟨b, I, hb, hI, h⟩ := h
  --> b : ℝ → ℝ;  I : ℝ;  hb : HasInt b I;  hI : I ≤ r;  h : ∀ (u : ℝ), 0 < u → 0 ≤ b u ∧ ψ u ^ 2 ≤ r * b u
  exact ⟨_, _, hb.mul c, by gcongr, fun u hu => ⟨mul_nonneg hc (h u hu).1,
    by linarith [mul_le_mul_of_nonneg_left (h u hu).2 (sq_nonneg c)]⟩⟩

theorem Sq.sum (T : Finset ℝ) (c : ℝ → ℝ) {ψ : ℝ → ℝ → ℝ} (h : ∀ t ∈ T, Sq (ψ t) r) :
    Sq (fun u => ∑ t ∈ T, c t * ψ t u) ((∑ t ∈ T, |c t|) * r) := by
  induction T using Finset.cons_induction with
  --> h : ∀ t ∈ ∅, Sq (ψ t) r  ⊢ Sq (fun u => ∑ t ∈ ∅, c t * ψ t u) ((∑ t ∈ ∅, |c t|) * r)
  | empty => simpa using Sq.zero
  | cons t T _ ih =>
    --> t : ℝ;  h✝ : t ∉ T
    --> ih : (∀ t ∈ T, Sq (ψ t) r) → Sq (fun u => ∑ t ∈ T, c t * ψ t u) ((∑ t ∈ T, |c t|) * r)
    --> h : ∀ t_1 ∈ Finset.cons t T h✝, Sq (ψ t_1) r
    --> ⊢ Sq (fun u => ∑ t ∈ Finset.cons t T h✝, c t * ψ t u) ((∑ t ∈ Finset.cons t T h✝, |c t|) * r)
    simp only [Finset.sum_cons, add_mul, Finset.forall_mem_cons] at h ⊢
    --> h : Sq (ψ t) r ∧ ∀ x ∈ T, Sq (ψ x) r
    --> ⊢ Sq (fun u => c t * ψ t u + ∑ t ∈ T, c t * ψ t u) (|c t| * r + (∑ t ∈ T, |c t|) * r)
    exact ((h.1.mul (abs_nonneg (c t))).mono fun u _ => by simp).add (ih h.2)

theorem sq_of_hasInt (h : HasInt b I) (hr : 0 < r) (hI : I ≤ r ^ 2)
    (e : ∀ u, 0 < u → ψ u ^ 2 ≤ b u) : Sq ψ r :=
  ⟨_, _, h.mul r⁻¹, by rwa [inv_mul_le_iff₀ hr, ← sq], fun u hu =>
    ⟨mul_nonneg (by positivity) ((sq_nonneg _).trans (e u hu)),
      by rw [mul_inv_cancel_left₀ hr.ne']; /-> ⊢ ψ u ^ 2 ≤ b u -/ exact e u hu⟩⟩

theorem Sq.hasInt (h : Sq ψ r) : ∃ b I, HasInt b I ∧ I ≤ r ^ 2 ∧ ∀ u, 0 < u → ψ u ^ 2 ≤ b u := by
  have hr := h.nonneg
  --> hr : 0 ≤ r
  obtain ⟨b, I, hb, hI, h⟩ := h
  --> b : ℝ → ℝ;  I : ℝ;  hb : HasInt b I;  hI : I ≤ r;  h : ∀ (u : ℝ), 0 < u → 0 ≤ b u ∧ ψ u ^ 2 ≤ r * b u
  exact ⟨_, _, hb.mul r, by rw [sq]; gcongr, fun u hu => (h u hu).2⟩

theorem hasInt_ite {S : Set ℝ} [DecidablePred (· ∈ S)] (hS : MeasurableSet S) (h0 : S ⊆ Ioi 0)
    (h : ∫ u in S, φ u / u = I) (hI : I ≠ 0) : HasInt (fun u => if u ∈ S then φ u else 0) I := by
  have e : ∫ u in Ioi 0, (if u ∈ S then φ u else 0) / u = I := by
    rw [← h]
    --> ⊢ ∫ (u : ℝ) in Ioi 0, (if u ∈ S then φ u else 0) / u = ∫ (u : ℝ) in S, φ u / u
    conv_rhs => rw [← inter_eq_right.2 h0, ← setIntegral_indicator hS]
    --> ⊢ … = ∫ (x : ℝ) in Ioi 0, S.indicator (fun u => φ u / u) x ∂volume
    simp [indicator_apply, ite_div]
  exact ⟨Integrable.of_integral_ne_zero (e ▸ hI), e⟩

theorem hasInt_lo (hU : 0 < U) :
    HasInt (fun u => if u ∈ Ioc 0 U then (u / U) ^ 2 else 0) (1 / 2) := by
  refine hasInt_ite measurableSet_Ioc Ioc_subset_Ioi_self ?_ (by norm_num)
  --> ⊢ ∫ (u : ℝ) in Ioc 0 U, (u / U) ^ 2 / u = 1 / 2
  have (u : ℝ) : (u / U) ^ 2 / u = u / U ^ 2 := by field_simp
  simp only [← intervalIntegral.integral_of_le hU.le, this, intervalIntegral.integral_div, integral_id]
  --> ⊢ (U ^ 2 - 0 ^ 2) / 2 / U ^ 2 = 1 / 2
  field_simp
  --> ⊢ U ^ 2 - 0 ^ 2 = U ^ 2
  ring

theorem hasInt_hi (hU : 0 < U) (k : ℕ) (hk : (0 : ℝ) < k) :
    HasInt (fun u => if u ∈ Ioi U then (U / u) ^ k else 0) (1 / k) := by
  refine hasInt_ite measurableSet_Ioi (Ioi_subset_Ioi hU.le) ?_ (by positivity)
  --> ⊢ ∫ (u : ℝ) in Ioi U, (U / u) ^ k / u = 1 / ↑k
  rw [setIntegral_congr_fun measurableSet_Ioi (g := fun u => U ^ k * u ^ (-k - 1 : ℝ)),
    integral_const_mul, integral_Ioi_rpow_of_lt (by linarith) hU, sub_add_cancel, rpow_neg hU.le,
    rpow_natCast]
  --> ⊢ U ^ k * (-(U ^ k)⁻¹ / -↑k) = 1 / ↑k
  · field_simp
  --> ⊢ EqOn (fun u => (U / u) ^ k / u) (fun u => U ^ k * u ^ (-↑k - 1)) (Ioi U)
  · intro u hu
    --> u : ℝ;  hu : u ∈ Ioi U  ⊢ (fun u => (U / u) ^ k / u) u = (fun u => U ^ k * u ^ (-↑k - 1)) u
    have := hU.trans hu
    --> this : 0 < u
    simp only [rpow_sub_one this.ne', rpow_neg this.le, rpow_natCast]
    --> ⊢ (U / u) ^ k / u = U ^ k * ((u ^ k)⁻¹ / u)
    ring

theorem sq_shape {lo hi ε C : ℝ} (h0 : 0 < lo) (h1 : lo < hi) (hε : 0 < ε) (hC : 0 < C) (n : ℕ)
    (hn : hi ≤ 2.7 ^ n * lo) (hn' : n + 1 ≤ C ^ 2) :
    Sq (fun u => ε * min 1 (min (u / lo) (hi / u))) (ε * C) := by
  have h2 := h0.trans h1
  --> h2 : 0 < hi
  have hm : HasInt (fun u => if u ∈ Ioc lo hi then 1 else 0) (log (hi / lo)) := by
    refine hasInt_ite measurableSet_Ioc (fun u hu => h0.trans hu.1) ?_
      (log_pos ((one_lt_div h0).2 h1)).ne'
    --> ⊢ ∫ (u : ℝ) in Ioc lo hi, 1 / u = log (hi / lo)
    rw [← intervalIntegral.integral_of_le h1.le, integral_one_div_of_pos h0 h2]
  have hl : log (hi / lo) ≤ n := by
    rw [log_le_iff_le_exp (by positivity), div_le_iff₀ h0, ← exp_one_pow]
    --> ⊢ hi ≤ rexp 1 ^ n * lo
    exact hn.trans (by gcongr; /-> ⊢ 2.7 ≤ rexp 1 -/ linarith [exp_one_gt_d9])
  refine Sq.mul (sq_of_hasInt (((hasInt_lo h0).add hm).add (hasInt_hi h2 2 two_pos)) hC
    (by push_cast; linarith) fun u hu => ?_) hε.le
  --> u : ℝ;  hu : 0 < u
  --> ⊢ min 1 (min (u / lo) (hi / u)) ^ 2 ≤ ((if u ∈ Ioc 0 lo then (u / lo) ^ 2 else 0) + if u ∈ Ioc lo hi then 1 else 0) + if u ∈ Ioi hi then (hi / u) ^ 2 else 0
  rcases le_or_gt u lo with h | h
  --> h : u ≤ lo
  · simp only [mem_Ioc, mem_Ioi, hu, h, h.not_gt, (h.trans h1.le).not_gt, and_self, false_and,
      if_true, if_false, add_zero]
    --> ⊢ min 1 (min (u / lo) (hi / u)) ^ 2 ≤ (u / lo) ^ 2
    gcongr
    --> ⊢ min 1 (min (u / lo) (hi / u)) ≤ u / lo
    simp
  --> h : lo < u
  rcases le_or_gt u hi with k | k
  --> k : u ≤ hi
  · simp only [mem_Ioc, mem_Ioi, h, k, h.not_ge, k.not_gt, and_self, and_false, if_true, if_false,
      add_zero, zero_add]
    --> ⊢ min 1 (min (u / lo) (hi / u)) ^ 2 ≤ 1
    exact pow_le_one₀ (by positivity) (min_le_left _ _)
  --> k : hi < u
  · simp only [mem_Ioc, mem_Ioi, k, h.not_ge, k.not_ge, and_false, if_true, if_false, zero_add]
    --> ⊢ min 1 (min (u / lo) (hi / u)) ^ 2 ≤ (hi / u) ^ 2
    gcongr
    --> ⊢ min 1 (min (u / lo) (hi / u)) ≤ hi / u
    simp

/-- A moment of a function that is small in `L²` and negligible beyond `U`. -/
theorem Sq.moment (h : Sq ψ r) (hU : 0 < U) (e : ∀ u, 0 < u → |ψ u| ≤ r * (U / u) ^ 180) {l : ℕ}
    (hl : l < 176) {J : ℝ} (hJ : HasInt (fun u => u ^ (l + 1) * ψ u) J) :
    |J| ≤ U ^ (l + 1) * r := by
  have hr := h.nonneg
  --> hr : 0 ≤ r
  obtain ⟨b, I, hb, hI, h⟩ := h
  --> b : ℝ → ℝ;  I : ℝ;  hb : HasInt b I;  hI : I ≤ r;  h : ∀ (u : ℝ), 0 < u → 0 ≤ b u ∧ ψ u ^ 2 ≤ r * b u
  refine (hJ.abs_le ((((hb.mul (1 / 2)).add ((hasInt_lo hU).mul (r / 2))).add
    ((hasInt_hi hU 4 four_pos).mul r)).mul (U ^ (l + 1))) fun u hu => ?_).trans
    (by gcongr; push_cast; /-> ⊢ 1 / 2 * I + r / 2 * (1 / 2) + r * (1 / 4) ≤ r -/ linarith)
  --> u : ℝ;  hu : 0 < u
  --> ⊢ |u ^ (l + 1) * ψ u| ≤ U ^ (l + 1) * ((1 / 2 * b u + r / 2 * if u ∈ Ioc 0 U then (u / U) ^ 2 else 0) + r * if u ∈ Ioi U then (U / u) ^ 4 else 0)
  obtain ⟨h0, h⟩ := h u hu
  --> h0 : 0 ≤ b u;  h : ψ u ^ 2 ≤ r * b u
  rw [show |u ^ (l + 1) * ψ u| = U ^ (l + 1) * ((u / U) ^ (l + 1) * |ψ u|) by
    rw [abs_mul, abs_of_pos (by positivity), div_pow]; /-> ⊢ u ^ (l + 1) * |ψ u| = U ^ (l + 1) * (u ^ (l + 1) / U ^ (l + 1) * |ψ u|) -/ field_simp]
  --> ⊢ U ^ (l + 1) * ((u / U) ^ (l + 1) * |ψ u|) ≤ …
  refine mul_le_mul_of_nonneg_left ?_ (by positivity)
  --> ⊢ (u / U) ^ (l + 1) * |ψ u| ≤ … + …
  rcases le_or_gt u U with k | k
  --> k : u ≤ U
  · rw [if_pos ⟨hu, k⟩, if_neg (show u ∉ Ioi U from k.not_gt)]
    --> ⊢ (u / U) ^ (l + 1) * |ψ u| ≤ 1 / 2 * b u + r / 2 * (u / U) ^ 2 + r * 0
    have := two_mul_le_of_sq_le (x := u / U * |ψ u|) h0 (mul_nonneg hr (sq_nonneg (u / U)))
      (by rw [mul_pow, sq_abs]; /-> ⊢ (u / U) ^ 2 * ψ u ^ 2 ≤ b u * (r * (u / U) ^ 2) -/ linarith [mul_le_mul_of_nonneg_left h (sq_nonneg (u / U))])
    --> this : 2 * (u / U * |ψ u|) ≤ b u + r * (u / U) ^ 2
    grw [pow_le_of_le_one (by positivity) ((div_le_one hU).2 k) l.succ_ne_zero]
    --> ⊢ u / U * |ψ u| ≤ 1 / 2 * b u + r / 2 * (u / U) ^ 2 + r * 0
    linarith
  --> k : U < u
  · rw [if_neg fun h => k.not_ge h.2, if_pos (show u ∈ Ioi U from k)]
    --> ⊢ (u / U) ^ (l + 1) * |ψ u| ≤ 1 / 2 * b u + r / 2 * 0 + r * (U / u) ^ 4
    grw [e u hu, pow_le_pow_of_le_one (by positivity) ((div_le_one hu).2 k.le)
      (show l + 1 + 4 ≤ 180 by omega)]
    --> ⊢ (u / U) ^ (l + 1) * (r * (U / u) ^ (l + 1 + 4)) ≤ 1 / 2 * b u + r / 2 * 0 + r * (U / u) ^ 4
    have : (u / U) ^ (l + 1) * (r * (U / u) ^ (l + 1 + 4)) = r * (U / u) ^ 4 := by
      rw [pow_add _ (l + 1), div_pow, div_pow]
      --> ⊢ u ^ (l + 1) / U ^ (l + 1) * (r * (U ^ (l + 1) / u ^ (l + 1) * (U / u) ^ 4)) = r * (U / u) ^ 4
      field_simp
    linarith

end ER.Small

end

section -- ER.Small.Alg


/-! A Banach algebra norm on functions of `t ∈ (0, R]`, defined by duality. A function of norm `r` is
within `r / W` of a power series `∑ aₖ (t / R) ^ k` with `∑ |aₖ| ≤ r`. -/

namespace ER.Small

open Finset Real Filter Topology

structure Ctx where
  T : Finset ℝ
  R : ℝ
  W : ℝ
  mem : R ∈ T
  pos : ∀ t ∈ T, 0 < t
  le : ∀ t ∈ T, t ≤ R
  one_le : 1 ≤ W
  W_le : W ≤ (10 ^ 150) ^ 2

structure Adm (X : Ctx) (c : ℝ → ℝ) : Prop where
  mom : ∀ k : ℕ, |∑ t ∈ X.T, c t * (t / X.R) ^ k| ≤ 1
  tv : ∑ t ∈ X.T, |c t| ≤ X.W

/-- The norm of `φ` is at most `r`. -/
def N (X : Ctx) (φ : ℝ → ℝ) (r : ℝ) : Prop := ∀ c, Adm X c → |∑ t ∈ X.T, c t * φ t| ≤ r

/-- The same for a function with values in `L²(du/u)`. -/
def N2 (X : Ctx) (φ : ℝ → ℝ → ℝ) (r : ℝ) : Prop :=
  ∀ c, Adm X c → Sq (fun u => ∑ t ∈ X.T, c t * φ t u) r

variable {X : Ctx} {φ ψ c : ℝ → ℝ} {Φ Ψ : ℝ → ℝ → ℝ} {r s t : ℝ}

theorem Ctx.R_pos (X : Ctx) : 0 < X.R := X.pos _ X.mem

theorem Ctx.W_pos (X : Ctx) : 0 < X.W := one_pos.trans_le X.one_le

theorem Ctx.ratio (X : Ctx) (ht : t ∈ X.T) (k : ℕ) : |(t / X.R) ^ k| ≤ 1 := by
  have := div_pos (X.pos t ht) X.R_pos
  --> this : 0 < t / X.R
  rw [abs_of_pos (by positivity)]
  --> ⊢ (t / X.R) ^ k ≤ 1
  exact pow_le_one₀ this.le ((div_le_one X.R_pos).2 (X.le t ht))

theorem adm_single (ht : t ∈ X.T) : Adm X fun s => if s = t then 1 else 0 :=
  ⟨fun k => by simpa [ht] using X.ratio ht k, by simpa [ht, apply_ite] using X.one_le⟩

theorem Adm.shift (h : Adm X c) (j : ℕ) : Adm X fun t => c t * (t / X.R) ^ j :=
  ⟨fun k => by simpa only [pow_add, mul_assoc] using h.mom (j + k),
    (sum_le_sum fun t ht => by grw [abs_mul, X.ratio ht, mul_one]).trans h.tv⟩

theorem N.apply (h : N X φ r) (ht : t ∈ X.T) : |φ t| ≤ r := by simpa [ht] using h _ (adm_single ht)

theorem N.nonneg (h : N X φ r) : 0 ≤ r := (abs_nonneg _).trans (h.apply X.mem)

theorem N.conv (h : N X φ r) (e : ∀ t ∈ X.T, ψ t = φ t) (e' : r ≤ s) : N X ψ s := fun c hc => by
  --> ⊢ |∑ t ∈ X.T, c t * ψ t| ≤ s
  rw [sum_congr rfl fun t ht => by rw [e t ht]]
  --> ⊢ |∑ t ∈ X.T, c t * φ t| ≤ s
  exact (h c hc).trans e'

theorem N.le (h : N X φ r) (e : r ≤ s) : N X φ s := h.conv (fun _ _ => rfl) e

theorem N.add (h : N X φ r) (k : N X ψ s) : N X (fun t => φ t + ψ t) (r + s) := fun c hc => by
  --> ⊢ |∑ t ∈ X.T, c t * (fun t => φ t + ψ t) t| ≤ r + s
  simp only [mul_add, sum_add_distrib]
  --> ⊢ |∑ x ∈ X.T, c x * φ x + ∑ x ∈ X.T, c x * ψ x| ≤ r + s
  grw [abs_add_le, h c hc, k c hc]

theorem N.const (a : ℝ) : N X (fun _ => a) |a| := fun c hc => by
  --> ⊢ |∑ t ∈ X.T, c t * (fun x => a) t| ≤ |a|
  rw [← sum_mul, abs_mul]
  --> ⊢ |∑ i ∈ X.T, c i| * |a| ≤ |a|
  exact mul_le_of_le_one_left (abs_nonneg a) (by simpa using hc.mom 0)

theorem N.id : N X (fun t => t) X.R := fun c hc => by
  --> ⊢ |∑ t ∈ X.T, c t * (fun t => t) t| ≤ X.R
  simpa only [pow_one, ← mul_div_assoc, ← sum_div, abs_div, abs_of_pos X.R_pos, div_le_one X.R_pos]
    using hc.mom 1

theorem Adm.tv_mul (hc : Adm X c) (h : ∀ t ∈ X.T, |φ t| ≤ r) : ∑ t ∈ X.T, |c t * φ t| ≤ X.W * r := by
  have := (abs_nonneg _).trans (h _ X.mem)
  --> this : 0 ≤ r
  grw [← hc.tv, sum_mul]
  --> ⊢ ∑ t ∈ X.T, |c t * φ t| ≤ ∑ i ∈ X.T, |c i| * r
  exact sum_le_sum fun t ht => by grw [abs_mul, h t ht]

theorem N.of_le (h : ∀ t ∈ X.T, |φ t| ≤ r) : N X φ (X.W * r) := fun _ hc =>
  (abs_sum_le_sum_abs _ _).trans (hc.tv_mul h)

theorem N.adm (h : N X φ r) (hc : Adm X c) :
    ∃ d, Adm X d ∧ ∀ ψ : ℝ → ℝ, ∑ t ∈ X.T, c t * (φ t * ψ t) = r * ∑ t ∈ X.T, d t * ψ t := by
  have hr := h.nonneg
  --> hr : 0 ≤ r
  refine ⟨fun t => c t * φ t / r, ⟨fun k => ?_, ?_⟩, fun ψ => ?_⟩
  --> k : ℕ  ⊢ |∑ t ∈ X.T, c t * φ t / r * (t / X.R) ^ k| ≤ 1
  · simp only [div_mul_eq_mul_div, mul_right_comm _ (φ _), ← sum_div, abs_div, abs_of_nonneg hr]
    --> ⊢ |∑ i ∈ X.T, c i * (i / X.R) ^ k * φ i| / r ≤ 1
    exact div_le_one_of_le₀ (h _ (hc.shift k)) hr
  --> ⊢ ∑ t ∈ X.T, |c t * φ t / r| ≤ X.W
  · simp only [abs_div, ← sum_div, abs_of_nonneg hr]
    --> ⊢ (∑ i ∈ X.T, |c i * φ i|) / r ≤ X.W
    exact div_le_of_le_mul₀ hr X.W_pos.le (hc.tv_mul fun _ => h.apply)
  --> ψ : ℝ → ℝ  ⊢ ∑ t ∈ X.T, c t * (φ t * ψ t) = r * ∑ t ∈ X.T, (fun t => c t * φ t / r) t * ψ t
  · rw [mul_sum]
    --> ⊢ ∑ t ∈ X.T, c t * (φ t * ψ t) = ∑ i ∈ X.T, r * ((fun t => c t * φ t / r) i * ψ i)
    refine sum_congr rfl fun t ht => ?_
    --> t : ℝ;  ht : t ∈ X.T  ⊢ c t * (φ t * ψ t) = r * ((fun t => c t * φ t / r) t * ψ t)
    rcases eq_or_ne r 0 with rfl | h0
    --> h : N X φ 0;  hr : 0 ≤ 0  ⊢ c t * (φ t * ψ t) = 0 * ((fun t => c t * φ t / 0) t * ψ t)
    · simp [abs_nonpos_iff.1 (h.apply ht)]
    --> h0 : r ≠ 0
    · field_simp

theorem N.mul (h : N X φ r) (k : N X ψ s) : N X (fun t => φ t * ψ t) (r * s) := fun c hc => by
  --> ⊢ |∑ t ∈ X.T, c t * (fun t => φ t * ψ t) t| ≤ r * s
  obtain ⟨d, hd, e⟩ := h.adm hc
  --> d : ℝ → ℝ;  hd : Adm X d;  e : ∀ (ψ : ℝ → ℝ), ∑ t ∈ X.T, c t * (φ t * ψ t) = r * ∑ t ∈ X.T, d t * ψ t
  have := h.nonneg
  --> this : 0 ≤ r
  grw [e, abs_mul, abs_of_nonneg this, k d hd]

theorem N.pow (h : N X φ r) : ∀ k : ℕ, N X (fun t => φ t ^ k) (r ^ k)
  | 0 => by simpa using N.const 1
  | k + 1 => (h.pow k).mul h

theorem N.sum {Φ : ℕ → ℝ → ℝ} {r : ℕ → ℝ} (n : ℕ) (h : ∀ l < n, N X (Φ l) (r l)) :
    N X (fun t => ∑ l ∈ range n, Φ l t) (∑ l ∈ range n, r l) := fun c hc => by
  --> ⊢ |∑ t ∈ X.T, c t * (fun t => ∑ l ∈ range n, Φ l t) t| ≤ ∑ l ∈ range n, r l
  simp only [mul_sum]
  --> ⊢ |∑ x ∈ X.T, ∑ i ∈ range n, c x * Φ i x| ≤ ∑ l ∈ range n, r l
  rw [sum_comm]
  --> ⊢ |∑ y ∈ range n, ∑ x ∈ X.T, c x * Φ y x| ≤ ∑ l ∈ range n, r l
  exact (abs_sum_le_sum_abs _ _).trans (sum_le_sum fun l hl => h l (mem_range.1 hl) c hc)

/-- The nonlinear part of a power series. -/
theorem N.comp (h : N X φ r) {a : ℕ → ℝ} {C K : ℝ} (hK : 0 ≤ K) (ha : ∀ l, |a (l + 2)| ≤ C * K ^ l)
    (hr : K * r ≤ 0.01)
    (e : ∀ t ∈ X.T, Tendsto (fun n => ∑ l ∈ range n, a l * φ t ^ l) atTop (𝓝 (ψ t))) :
    N X (fun t => ψ t - a 0 - a 1 * φ t) (1.02 * C * r ^ 2) := fun c hc => by
  --> ⊢ |∑ t ∈ X.T, c t * (fun t => ψ t - a 0 - a 1 * φ t) t| ≤ 1.02 * C * r ^ 2
  have h0 := h.nonneg
  --> h0 : 0 ≤ r
  have hC : 0 ≤ C := by simpa using (abs_nonneg _).trans (ha 0)
  refine le_of_tendsto' (tendsto_finsetSum _ fun t ht =>
    ((((e t ht).comp (tendsto_add_atTop_nat 2)).sub_const _).sub_const _).const_mul _).abs fun n => ?_
  --> n : ℕ
  --> ⊢ |∑ c_1 ∈ X.T, c c_1 * (((fun n => ∑ l ∈ range n, a l * φ c_1 ^ l) ∘ fun a => a + 2) n - a 0 - a 1 * φ c_1)| ≤ 1.02 * C * r ^ 2
  refine (N.sum n fun l _ => ((N.const (a (l + 2))).le (ha l)).mul (h.pow (l + 2))).conv
    (fun t _ => by simp [sum_range_succ']) ?_ c hc
  --> ⊢ ∑ l ∈ range n, C * K ^ l * r ^ (l + 2) ≤ 1.02 * C * r ^ 2
  calc _ = (∑ l ∈ Ico 0 n, (K * r) ^ l) * C * r ^ 2 := by
        rw [sum_mul, sum_mul, range_eq_Ico]
        --> ⊢ ∑ l ∈ Ico 0 n, C * K ^ l * r ^ (l + 2) = ∑ i ∈ Ico 0 n, (K * r) ^ i * C * r ^ 2
        exact sum_congr rfl fun l _ => by ring
    _ ≤ _ := by
        grw [hr, geom_sum_Ico_le_of_lt_one (by norm_num) (by norm_num)]
        --> ⊢ 1e-2 ^ 0 / (1 - 1e-2) * C * r ^ 2 ≤ 1.02 * C * r ^ 2
        gcongr
        --> ⊢ 1e-2 ^ 0 / (1 - 1e-2) ≤ 1.02
        norm_num

theorem N.exp (h : N X φ r) (hr : r ≤ 0.01) : N X (fun t => exp (φ t) - 1 - φ t) (0.51 * r ^ 2) := by
  refine (h.comp (a := fun l => (l.factorial : ℝ)⁻¹) (C := 2⁻¹) (ψ := fun t => Real.exp (φ t))
    zero_le_one (fun l => ?_) (by linarith) fun t _ => ?_).conv (by simp) (by norm_num)
  --> l : ℕ  ⊢ |(↑(l + 2).factorial)⁻¹| ≤ 2⁻¹ * 1 ^ l
  · rw [abs_of_pos (by positivity), one_pow, mul_one]
    --> ⊢ (↑(l + 2).factorial)⁻¹ ≤ 2⁻¹
    gcongr
    --> ⊢ 2 ≤ ↑(l + 2).factorial
    exact_mod_cast (Nat.le_add_left 2 l).trans (Nat.self_le_factorial _)
  --> t : ℝ;  x✝ : t ∈ X.T
  --> ⊢ Tendsto (fun n => ∑ l ∈ range n, (↑l.factorial)⁻¹ * φ t ^ l) atTop (𝓝 (rexp (φ t)))
  · simpa only [exp_eq_exp_ℝ, div_eq_inv_mul] using
      (NormedSpace.expSeries_div_hasSum_exp (φ t)).tendsto_sum_nat

theorem N2.apply (h : N2 X Φ r) (ht : t ∈ X.T) : Sq (Φ t) r := by
  simpa [ht] using h _ (adm_single ht)

theorem N2.nonneg (h : N2 X Φ r) : 0 ≤ r := (h.apply X.mem).nonneg

theorem N2.conv (h : N2 X Φ r) (e : ∀ t ∈ X.T, ∀ u, 0 < u → Ψ t u = Φ t u) (e' : r ≤ s) :
    N2 X Ψ s := fun c hc =>
  ((h c hc).le e').congr fun u hu => sum_congr rfl fun t ht => by rw [e t ht u hu]

theorem N2.le (h : N2 X Φ r) (e : r ≤ s) : N2 X Φ s := fun c hc => (h c hc).le e

theorem N2.add (h : N2 X Φ r) (k : N2 X Ψ s) : N2 X (fun t u => Φ t u + Ψ t u) (r + s) :=
  fun c hc => by simpa only [mul_add, sum_add_distrib] using (h c hc).add (k c hc)

theorem N.mul2 (h : N X φ r) (k : N2 X Ψ s) : N2 X (fun t u => φ t * Ψ t u) (r * s) := fun c hc => by
  --> ⊢ Sq (fun u => ∑ t ∈ X.T, c t * (fun t u => φ t * Ψ t u) t u) (r * s)
  obtain ⟨d, hd, e⟩ := h.adm hc
  --> d : ℝ → ℝ;  hd : Adm X d;  e : ∀ (ψ : ℝ → ℝ), ∑ t ∈ X.T, c t * (φ t * ψ t) = r * ∑ t ∈ X.T, d t * ψ t
  simpa only [e] using (k d hd).mul h.nonneg

theorem N2.weight (k : N2 X Ψ s) (h : ∀ u, 0 < u → |φ u| ≤ r) :
    N2 X (fun t u => φ u * Ψ t u) (r * s) := fun c hc =>
  ((k c hc).mul ((abs_nonneg _).trans (h 1 one_pos))).mono fun u hu => by
    --> ⊢ |∑ t ∈ X.T, c t * (fun t u => φ u * Ψ t u) t u| ≤ |r * ∑ t ∈ X.T, c t * Ψ t u|
    simp only [mul_left_comm (c _), ← mul_sum, abs_mul]
    --> ⊢ |φ u| * |∑ i ∈ X.T, c i * Ψ i u| ≤ |r| * |∑ t ∈ X.T, c t * Ψ t u|
    grw [h u hu, ← le_abs_self r]

theorem Sq.n2 (h : Sq φ r) (k : ∀ u, 0 < u → N X (fun t => Φ t u) (φ u)) : N2 X Φ r :=
  fun c hc => h.dom fun u hu => k u hu c hc

theorem N2.of_sq (h : ∀ t ∈ X.T, Sq (Φ t) r) : N2 X Φ (X.W * r) := fun c hc =>
  (Sq.sum _ c h).le (mul_le_mul_of_nonneg_right hc.tv (h _ X.mem).nonneg)

theorem N2.grow {X' : Ctx} (h : N2 X' Φ r) (hT : X'.T = X.T) (hR : X'.R = X.R) (hs : 1 ≤ s)
    (hW : X.W ≤ s * X'.W) : N2 X Φ (s * r) := fun c hc => by
  --> ⊢ Sq (fun u => ∑ t ∈ X.T, c t * Φ t u) (s * r)
  have h0 : 0 < s := one_pos.trans_le hs
  refine ((h (fun t => c t / s) ⟨fun k => ?_, ?_⟩).mul h0.le).congr fun u _ => ?_ <;>
    simp only [hT, hR, div_mul_eq_mul_div, abs_div, ← sum_div, abs_of_pos h0]
  --> k : ℕ  ⊢ |∑ i ∈ X.T, c i * (i / X.R) ^ k| / s ≤ 1
  · exact (div_le_one h0).2 ((hc.mom k).trans hs)
  --> ⊢ (∑ i ∈ X.T, |c i|) / s ≤ X'.W
  · exact (div_le_iff₀' h0).2 (hc.tv.trans hW)
  --> u : ℝ;  x✝ : 0 < u  ⊢ ∑ t ∈ X.T, c t * Φ t u = s * ((∑ i ∈ X.T, c i * Φ i u) / s)
  · field_simp

end ER.Small

end

section -- ER.Small.Sup


/-! A function that is not too large on the right half-plane is bounded by its `L²` norm. -/

namespace ER.Small

open MeasureTheory Set Real Hankel Metric

variable {G : ℂ → ℂ} {S r : ℝ}

theorem three_lines (hG : Differentiable ℂ G) (hS : 0 < S) (h0 : ∀ z : ℂ, z.im = 0 → ‖G z‖ ≤ S)
    (h1 : ∀ z : ℂ, |z.im| ≤ 1.57 → ‖G z‖ ≤ exp 722 * S) {z : ℂ} (hz : |z.im| ≤ 1 / 230) :
    ‖G z‖ ≤ 7.4 * S := by
  wlog h : 0 ≤ z.im generalizing G z
  --> this : ∀ {G : ℂ → ℂ}, Differentiable ℂ G → (∀ (z : ℂ), z.im = 0 → ‖G z‖ ≤ S) → (∀ (z : ℂ), |z.im| ≤ 1.57 → ‖G z‖ ≤ rexp 722 * S) → ∀ {z : ℂ}, |z.im| ≤ 1 / 230 → 0 ≤ z.im → ‖G z‖ ≤ 7.4 * S
  --> h : ¬0 ≤ z.im
  · simpa using this (G := fun z => G (-z)) (z := -z) (by fun_prop) (fun z h => h0 _ (by simpa))
      (fun z h => h1 _ (by simpa)) (by simpa using hz) (by simpa using (not_le.1 h).le)
  --> h : 0 ≤ z.im
  rw [abs_of_nonneg h] at hz
  --> hz : z.im ≤ 1 / 230
  have b (w : ℂ) (hw : w.re ∈ Icc 0 1.57) : ‖G (w * .I)‖ ≤ exp 722 * S :=
    h1 _ (by simpa [abs_of_nonneg hw.1] using hw.2)
  have := Complex.HadamardThreeLines.norm_le_interp_of_mem_verticalClosedStrip'
    (f := fun w => G (w * .I)) (z := z / .I) (l := 0) (u := 1.57) (by norm_num)
    ⟨by simpa, by simp; linarith⟩ (Differentiable.diffContOnCl (by fun_prop))
    ⟨_, forall_mem_image.2 b⟩ (fun w hw => h0 _ (by simpa using hw))
    fun w (hw : w.re = _) => b w (by norm_num [hw])
  --> this : ‖G (z / Complex.I * Complex.I)‖ ≤ S ^ (1 - ((z / Complex.I).re - 0) / (1.57 - 0)) * (rexp 722 * S) ^ (((z / Complex.I).re - 0) / (1.57 - 0))
  rw [div_mul_cancel₀ _ Complex.I_ne_zero, mul_rpow (exp_pos _).le hS.le, mul_left_comm,
    ← rpow_add hS, sub_add_cancel, rpow_one, ← exp_mul] at this
  --> this : ‖G z‖ ≤ rexp (722 * (((z / Complex.I).re - 0) / (1.57 - 0))) * S
  refine this.trans (mul_le_mul_of_nonneg_right ?_ hS.le)
  --> ⊢ rexp (722 * (((z / Complex.I).re - 0) / (1.57 - 0))) ≤ 7.4
  calc _ ≤ exp (1 + 1) := exp_le_exp.2 (by norm_num; /-> ⊢ 722 * (z.im / (157 / 100)) ≤ 2 -/ linarith)
    _ ≤ _ := by grw [exp_add, ← sq, exp_one_lt_d9.le]; /-> ⊢ 2.7182818286 ^ 2 ≤ 7.4 -/ norm_num

theorem second_diff (hG : Differentiable ℂ G) (h0 : ∀ z : ℂ, z.im = 0 → ‖G z‖ ≤ S)
    (h1 : ∀ z : ℂ, |z.im| ≤ 1 / 230 → ‖G z‖ ≤ 7.4 * S) (x : ℝ) {y : ℂ} (hy : ‖y‖ < 1 / 230) :
    ‖G (x + y) + G (x - y) - (G x + G x)‖ ≤ 16.8 * S * (‖y‖ * 230) ^ 2 := by
  have := Complex.dist_le_mul_div_pow_of_mapsTo_ball_of_isLittleO (n := 1) (R₂ := 16.8 * S)
    (f := fun y : ℂ => G (x + y) + G (x - y)) (by fun_prop) (fun z hz => ?_) ?_
    (mem_ball_zero_iff.2 hy)
  --> this : dist (G (↑x + y) + G (↑x - y)) (G (↑x + 0) + G (↑x - 0)) ≤ 16.8 * S * (dist y 0 / (1 / 230)) ^ (1 + 1)
  · simpa [dist_eq_norm] using this
  --> z : ℂ;  hz : z ∈ ball 0 (1 / 230)
  --> ⊢ (fun y => G (↑x + y) + G (↑x - y)) z ∈ closedBall (G (↑x + 0) + G (↑x - 0)) (16.8 * S)
  · have hz := z.abs_im_le_norm.trans (mem_ball_zero_iff.1 hz).le
    --> hz : |z.im| ≤ 1 / 230
    simp only [mem_closedBall, dist_eq_norm, add_zero, sub_zero]
    --> ⊢ ‖G (↑x + z) + G (↑x - z) - (G ↑x + G ↑x)‖ ≤ 16.8 * S
    grw [norm_sub_le, norm_add_le, norm_add_le, h0 x rfl, h1 (x + z) (by simpa using hz),
      h1 (x - z) (by simpa using hz)]
    --> ⊢ 7.4 * S + 7.4 * S + (S + S) ≤ 16.8 * S
    linarith
  --> ⊢ (fun x_1 => G (↑x + x_1) + G (↑x - x_1) - (G (↑x + 0) + G (↑x - 0))) =o[nhds 0] fun w => ‖w - 0‖ ^ 1
  · have := ((hG (x + 0)).hasDerivAt.comp_const_add _ _).fun_add
      ((hG (x - 0)).hasDerivAt.comp_const_sub _ _)
    --> this : HasDerivAt (fun i => G (↑x + i) + G (↑x - i)) (deriv G (↑x + 0) + -deriv G (↑x - 0)) 0
    simpa using this.isLittleO.norm_right

theorem Sq.sup {ψ : ℝ → ℝ} {F : ℂ → ℂ} (h : Sq ψ r) (hF : Differentiable ℂ F)
    (e : ∀ u : ℝ, F u = ψ u) (hB : ∀ z : ℂ, 0 ≤ z.re → ‖F z‖ ≤ exp 722 * r) {u : ℝ} (hu : 0 < u) :
    |ψ u| ≤ 26.2 * r := by
  have hr := h.nonneg
  --> hr : 0 ≤ r
  have hG : Differentiable ℂ fun z : ℂ => F z.exp := by fun_prop
  have hn (x : ℝ) : ‖F (Complex.exp x)‖ = |ψ (exp x)| := by rw [← Complex.ofReal_exp, e]; /-> ⊢ ‖↑(ψ (rexp x))‖ = |ψ (rexp x)| -/ simp
  have h1 (z : ℂ) (hz : |z.im| ≤ 1.57) : ‖F z.exp‖ ≤ exp 722 * r := hB _ <| by
    --> z : ℂ;  hz : |z.im| ≤ 1.57  ⊢ 0 ≤ (Complex.exp z).re
    rw [Complex.exp_re]
    --> ⊢ 0 ≤ rexp z.re * cos z.im
    exact mul_nonneg (exp_pos _).le (cos_nonneg_of_mem_Icc (abs_le.1 (by linarith [pi_gt_d2])))
  set S := ⨆ x, |ψ (exp x)|
  have hS (x : ℝ) : |ψ (exp x)| ≤ S := le_ciSup (f := fun x => |ψ (exp x)|)
    ⟨_, forall_mem_range.2 fun x => (hn x).ge.trans (h1 x (by norm_num))⟩ x
  refine (exp_log hu ▸ hS (log u)).trans (le_of_not_gt fun hlt => ?_)
  --> hlt : 26.2 * r < S  ⊢ False
  have S0 : 0 < S := by linarith
  have h0 (z : ℂ) (hz : z.im = 0) : ‖F z.exp‖ ≤ S := by
    rw [show z = z.re from Complex.ext rfl hz, hn]
    --> ⊢ |ψ (rexp z.re)| ≤ S
    exact hS _
  obtain ⟨x, hx⟩ := exists_lt_of_lt_ciSup (show 0.999 * S < S by linarith)
  --> x : ℝ;  hx : 0.999 * S < |ψ (rexp x)|
  obtain ⟨b, I, hb, hI, h⟩ := h.hasInt
  --> b : ℝ → ℝ;  I : ℝ;  hb : HasInt b I;  hI : I ≤ r ^ 2;  h : ∀ (u : ℝ), 0 < u → ψ u ^ 2 ≤ b u
  have key (y : ℝ) (hy : y ∈ Icc 0 0.0012) :
      S ^ 2 * (1.8172 - 1244208 * y ^ 2) ≤ b (exp (x - y)) + b (exp (x + y)) := by
    have := second_diff hG h0 (fun z => three_lines hG S0 h0 fun z hz =>
      (h1 z hz).trans (by gcongr; linarith)) x (y := y)
      (by rw [Complex.norm_of_nonneg hy.1]; /-> ⊢ y < 1 / 230 -/ linarith [hy.2])
    --> this : ‖F (Complex.exp (↑x + ↑y)) + F (Complex.exp (↑x - ↑y)) - (F (Complex.exp ↑x) + F (Complex.exp ↑x))‖ ≤ 16.8 * S * (‖↑y‖ * 230) ^ 2
    simp only [← Complex.ofReal_add, ← Complex.ofReal_sub, ← Complex.ofReal_exp, e, Complex.norm_real,
      norm_eq_abs, mul_pow, sq_abs] at this
    --> this : |ψ (rexp (x + y)) + ψ (rexp (x - y)) - (ψ (rexp x) + ψ (rexp x))| ≤ 16.8 * S * (y ^ 2 * 230 ^ 2)
    grw [abs_sub_comm, ← abs_sub_abs_le_abs_sub, ← two_mul, abs_mul, abs_two, ← hx.le] at this
    --> this : 2 * (0.999 * S) - |ψ (rexp (x + y)) + ψ (rexp (x - y))| ≤ 16.8 * S * (y ^ 2 * 230 ^ 2)
    grw [← h _ (exp_pos _), ← h _ (exp_pos _)]
    --> ⊢ S ^ 2 * (1.8172 - 1244208 * y ^ 2) ≤ ψ (rexp (x - y)) ^ 2 + ψ (rexp (x + y)) ^ 2
    generalize ψ (exp (x + y)) = p, ψ (exp (x - y)) = q at this
    --> p q : ℝ;  this : 2 * (0.999 * S) - |p + q| ≤ 16.8 * S * (y ^ 2 * 230 ^ 2)
    --> ⊢ S ^ 2 * (1.8172 - 1244208 * y ^ 2) ≤ q ^ 2 + p ^ 2
    linarith [mul_le_mul_of_nonneg_left this S0.le, sq_nonneg (|p + q| - 1.4 * S), sq_abs (p + q),
      sq_nonneg (p - q)]
  have d (x : ℝ) (_ : x ∈ univ) := (hasDerivAt_exp x).hasDerivWithinAt (s := univ)
  --> d : ∀ x ∈ univ, HasDerivWithinAt rexp (rexp x) univ x
  have i1 := integrableOn_image_iff_integrableOn_abs_deriv_smul .univ d exp_injective.injOn
    fun u => b u / u
  --> i1 : IntegrableOn (fun u => b u / u) (rexp '' univ) volume ↔ IntegrableOn (fun x => |rexp x| • (b (rexp x) / rexp x)) univ volume
  have i2 := integral_image_eq_integral_abs_deriv_smul .univ d exp_injective.injOn fun u => b u / u
  --> i2 : ∫ (x : ℝ) in rexp '' univ, b x / x = ∫ (x : ℝ) in univ, |rexp x| • (b (rexp x) / rexp x)
  simp only [image_univ, range_exp, hb.int, hb.eq, abs_exp, smul_eq_mul, true_iff, integrableOn_univ,
    mul_div_cancel₀ _ (exp_ne_zero _), Measure.restrict_univ] at i1 i2
  --> i1 : Integrable (fun x => b (rexp x)) volume;  i2 : I = ∫ (x : ℝ), b (rexp x)
  have j1 := (i1.comp_sub_left x).intervalIntegrable (a := 0) (b := 0.0012)
  --> j1 : IntervalIntegrable (fun t => b (rexp (x - t))) volume 0 12e-4
  have j2 := (i1.comp_add_left x).intervalIntegrable (a := 0) (b := 0.0012)
  --> j2 : IntervalIntegrable (fun t => b (rexp (x + t))) volume 0 12e-4
  have := intervalIntegral.integral_mono_on (by norm_num)
    (Continuous.intervalIntegrable (by fun_prop) _ _) (j1.add j2) key
  --> this : ∫ (u : ℝ) in 0..12e-4, S ^ 2 * (1.8172 - 1244208 * u ^ 2) ≤ ∫ (u : ℝ) in 0..12e-4, b (rexp (x - u)) + b (rexp (x + u))
  rw [intervalIntegral.integral_add j1 j2, intervalIntegral.integral_comp_sub_left fun x => b (exp x),
    intervalIntegral.integral_comp_add_left fun x => b (exp x), add_zero, sub_zero,
    intervalIntegral.integral_add_adjacent_intervals i1.intervalIntegrable i1.intervalIntegrable,
    intervalIntegral.integral_of_le (a := x - _) (by linarith), intervalIntegral.integral_const_mul,
    intervalIntegral.integral_sub intervalIntegrable_const
      (Continuous.intervalIntegrable (by fun_prop) _ _)] at this
  --> this : S ^ 2 * ((∫ (x : ℝ) in 0..12e-4, 1.8172) - ∫ (x : ℝ) in 0..12e-4, 1244208 * x ^ 2) ≤ ∫ (x : ℝ) in Ioc (x - 12e-4) (x + 12e-4), b (rexp x) ∂volume
  grw [setIntegral_le_integral i1 (.of_forall fun x => (sq_nonneg _).trans (h _ (exp_pos x))), ← i2]
    at this
  --> this : S ^ 2 * ((∫ (x : ℝ) in 0..12e-4, 1.8172) - ∫ (x : ℝ) in 0..12e-4, 1244208 * x ^ 2) ≤ I
  norm_num at this
  --> this : S ^ 2 * (5718657 / 3906250000) ≤ I
  nlinarith

end ER.Small

end

section -- ER.Tree.Types


/-! The three Karp-Sipser types: their probabilities, and the Laplace transforms on each. -/

namespace ER.Tree

open MeasureTheory ProbabilityTheory Set Filter Topology

theorem IsS_succ : ∀ k ω, IsS k ω → IsS (k + 1) ω
  | _ + 1, _, ⟨i, hi, h⟩ => ⟨i, hi, fun j hj => IsS_succ _ _ (h j hj)⟩

theorem IsS_mono : Monotone fun k => {ω | IsS k ω} := monotone_nat_of_le_succ IsS_succ

theorem setOf_IsS_succ (k : ℕ) : {ω | IsS (k + 1) ω} = (allChild (allChild {ω | IsS k ω})ᶜ)ᶜ := by
  ext
  --> x✝ : Ω  ⊢ x✝ ∈ {ω | IsS (k + 1) ω} ↔ x✝ ∈ (allChild (allChild {ω | IsS k ω})ᶜ)ᶜ
  simp [IsS, allChild]

theorem meas_IsS : ∀ k, MeasurableSet {ω | IsS k ω}
  | 0 => .empty
  | k + 1 => setOf_IsS_succ k ▸ (meas_allChild (meas_allChild (meas_IsS k)).compl).compl

theorem meas_S : MeasurableSet typeS :=
  measurableSet_setOfPred.2 <| .exists fun k => (meas_IsS k).mem

theorem meas_L : MeasurableSet typeL := meas_allChild meas_S

theorem typeL_eq_iUnion : typeL = ⋃ k, allChild {ω | IsS k ω} := by
  refine subset_antisymm (fun ω h => mem_iUnion.2 ?_) (iUnion_subset fun k ω h i hi => ⟨k, h i hi⟩)
  --> ω : Ω;  h : ω ∈ typeL  ⊢ ∃ i, ω ∈ allChild {ω | IsS i ω}
  refine ((finite_Iio (deg ω)).eventually_all (l := atTop).2 fun i hi => ?_).exists
  --> i : ℕ;  hi : i ∈ Iio (deg ω)  ⊢ ∀ᶠ (x : ℕ) in atTop, child ω i ∈ {ω | IsS x ω}
  obtain ⟨k, hk⟩ := h i hi
  --> k : ℕ;  hk : IsS k (child ω i)
  exact eventually_atTop.2 ⟨k, fun l hl => IsS_mono hl hk⟩

theorem mem_typeS {ω : Ω} : ω ∈ typeS ↔ ∃ i < deg ω, child ω i ∈ typeL := by
  simp only [typeL_eq_iUnion, mem_iUnion]
  --> ⊢ ω ∈ typeS ↔ ∃ i < deg ω, ∃ i_1, child ω i ∈ allChild {ω | IsS i_1 ω}
  exact ⟨fun ⟨k + 1, i, hi, h⟩ => ⟨i, hi, k, h⟩, fun ⟨i, hi, k, h⟩ => ⟨k + 1, i, hi, h⟩⟩

theorem compl_typeS : typeSᶜ = allChild typeLᶜ := by
  ext
  --> x✝ : Ω  ⊢ x✝ ∈ typeSᶜ ↔ x✝ ∈ allChild typeLᶜ
  simp [mem_typeS, allChild]

theorem disjoint_L_S : Disjoint typeL typeS := by
  refine disjoint_right.2 fun ω ⟨k, hk⟩ => ?_
  --> ω : Ω;  x✝ : ω ∈ typeS;  k : ℕ;  hk : IsS k ω  ⊢ ω ∉ typeL
  induction k generalizing ω with
  --> hk : IsS 0 ω
  | zero => exact hk.elim
  | succ k ih =>
    --> ih : ∀ ω ∈ typeS, IsS k ω → ω ∉ typeL;  hk : IsS (k + 1) ω
    intro hL
    --> hL : ω ∈ typeL  ⊢ False
    obtain ⟨i, hi, h⟩ := hk
    --> i : ℕ;  hi : i < deg ω;  h : ∀ j < deg (child ω i), IsS k (child (child ω i) j)
    obtain ⟨j, hj, h'⟩ := mem_typeS.1 (hL i hi)
    --> j : ℕ;  hj : j < deg (child ω i);  h' : child (child ω i) j ∈ typeL
    exact ih _ ⟨k, h j hj⟩ (h j hj) h'

theorem integral_types {φ : Ω → ℝ} (h : Integrable φ P) :
    ∫ ω, φ ω ∂P = (∫ ω in typeL, φ ω ∂P) + (∫ ω in typeM, φ ω ∂P) + ∫ ω in typeS, φ ω ∂P := by
  rw [typeM, setIntegral_compl (meas_L.union meas_S) h,
    setIntegral_union disjoint_L_S meas_S h.integrableOn h.integrableOn]
  --> ⊢ ∫ (ω : Ω), φ ω ∂P = ∫ (ω : Ω) in typeL, φ ω ∂P + (∫ (x : Ω), φ x ∂P - (∫ (x : Ω) in typeL, φ x ∂P + ∫ (x : Ω) in typeS, φ x ∂P)) + ∫ (ω : Ω) in typeS, φ ω ∂P
  ring

theorem real_S : P.real typeS = 1 - pb := (sub_sub_cancel _ _).symm

theorem real_M : P.real typeM = pb - pa := by
  rw [typeM, probReal_compl_eq_one_sub (meas_L.union meas_S), measureReal_union disjoint_L_S meas_S,
    pa, pb]
  --> ⊢ 1 - (P.real typeL + P.real typeS) = 1 - P.real typeS - P.real typeL
  ring

theorem real_allChild {A : Set Ω} (hA : MeasurableSet A) :
    P.real (allChild A) = Real.exp (-(3 * (1 - P.real A))) := by
  simpa using (lap_allChild one_pos hA 0).2

theorem a_eq : pa = Real.exp (-(3 * pb)) := real_allChild meas_S

theorem b_eq : pb = Real.exp (-(3 * pa)) := by
  rw [pb, ← probReal_compl_eq_one_sub meas_S, compl_typeS, real_allChild meas_L.compl,
    probReal_compl_eq_one_sub meas_L, sub_sub_cancel, pa]

theorem exp_three_mem (x : ℝ) (h : |x| ≤ 1) :
    (∑ i ∈ Finset.range 12, (-x) ^ i / i.factorial - 1 / 10 ^ 8) ^ 3 ≤ Real.exp (-(3 * x)) ∧
      Real.exp (-(3 * x)) ≤ (∑ i ∈ Finset.range 12, (-x) ^ i / i.factorial + 1 / 10 ^ 8) ^ 3 := by
  rw [← abs_neg] at h
  --> h : |(-x)| ≤ 1
  have := abs_le.1 <| (Real.exp_bound h (n := 12) (by norm_num)).trans <|
    (mul_le_of_le_one_left (by positivity) (pow_le_one₀ (abs_nonneg _) h)).trans
      (show _ ≤ (1 / 10 ^ 8 : ℝ) by norm_num [Nat.factorial])
  --> this : -(1 / 10 ^ 8) ≤ Real.exp (-x) - ∑ m ∈ Finset.range 12, (-x) ^ m / ↑m.factorial ∧ Real.exp (-x) - ∑ m ∈ Finset.range 12, (-x) ^ m / ↑m.factorial ≤ 1 / 10 ^ 8
  rw [show Real.exp (-(3 * x)) = Real.exp (-x) ^ 3 by simp [← Real.exp_nat_mul]]
  --> ⊢ … ≤ Real.exp (-x) ^ 3 ∧ Real.exp (-x) ^ 3 ≤ …
  constructor <;> exact (Odd.pow_le_pow (by decide)).2 (by linarith [this.1, this.2])

theorem exp_le_cubic {x : ℝ} (h0 : 0 ≤ x) (h1 : x ≤ 0.41) :
    Real.exp x ≤ 1 + x + x ^ 2 / 2 + 0.189 * x ^ 3 := by
  have := Real.exp_bound' h0 (by linarith) (n := 4) (by norm_num)
  --> this : Real.exp x ≤ ∑ m ∈ Finset.range 4, x ^ m / ↑m.factorial + x ^ 4 * (↑4 + 1) / (↑(Nat.factorial 4) * ↑4)
  norm_num [Finset.sum_range_succ, Nat.factorial] at this
  --> this : Real.exp x ≤ 1 + x + x ^ 2 / 2 + x ^ 3 / 6 + x ^ 4 * 5 / 96
  nlinarith [pow_nonneg h0 3]

theorem exp_le_quadratic {x : ℝ} (h0 : 0 ≤ x) (h1 : x ≤ 0.41) : Real.exp x ≤ 1 + x + 0.578 * x ^ 2 := by
  nlinarith [exp_le_cubic h0 h1, sq_nonneg x]

theorem le_exp_of_le_a {x : ℝ} (h : x ≤ 0.13613) : 0.664717 ≤ Real.exp (-(3 * x)) := by
  refine le_trans ?_ ((exp_three_mem 0.13613 (by norm_num)).1.trans (by gcongr))
  --> ⊢ 0.664717 ≤ (∑ i ∈ Finset.range 12, (-0.13613) ^ i / ↑i.factorial - 1 / 10 ^ 8) ^ 3
  norm_num [Finset.sum_range_succ, Nat.factorial]

theorem exp_le_of_a_le {x : ℝ} (h : 0.13611 ≤ x) : Real.exp (-(3 * x)) ≤ 0.664762 := by
  refine le_trans (by gcongr) ((exp_three_mem 0.13611 (by norm_num)).2.trans ?_)
  --> ⊢ (∑ i ∈ Finset.range 12, (-0.13611) ^ i / ↑i.factorial + 1 / 10 ^ 8) ^ 3 ≤ 0.664762
  norm_num [Finset.sum_range_succ, Nat.factorial]

theorem a_le : pa ≤ 0.13613 := by
  have h1 (k : ℕ) (h : 0.664717 ≤ 1 - P.real {ω | IsS k ω}) :
      P.real (allChild {ω | IsS k ω}) ≤ 0.13613 := by
    rw [real_allChild (meas_IsS k)]
    --> ⊢ Real.exp (-(3 * (1 - P.real {ω | IsS k ω}))) ≤ 0.13613
    refine le_trans (by gcongr) ((exp_three_mem 0.664717 (by norm_num)).2.trans ?_)
    --> ⊢ (∑ i ∈ Finset.range 12, (-0.664717) ^ i / ↑i.factorial + 1 / 10 ^ 8) ^ 3 ≤ 0.13613
    norm_num [Finset.sum_range_succ, Nat.factorial]
  have h2 (k : ℕ) : 0.664717 ≤ 1 - P.real {ω | IsS k ω} := by
    induction k with
    --> ⊢ 0.664717 ≤ 1 - P.real {ω | IsS 0 ω}
    | zero => norm_num [IsS]
    | succ k ih =>
      --> ih : 0.664717 ≤ 1 - P.real {ω | IsS k ω}  ⊢ 0.664717 ≤ 1 - P.real {ω | IsS (k + 1) ω}
      have m := meas_allChild (meas_IsS k)
      --> m : MeasurableSet (allChild {ω | IsS k ω})
      rw [setOf_IsS_succ, probReal_compl_eq_one_sub (meas_allChild m.compl), real_allChild m.compl,
        probReal_compl_eq_one_sub m, sub_sub_cancel, sub_sub_cancel]
      --> ⊢ 0.664717 ≤ Real.exp (-(3 * P.real (allChild {ω | IsS k ω})))
      exact le_exp_of_le_a (h1 k ih)
  have h := tendsto_measure_iUnion_atTop (μ := P) (s := fun k => allChild {ω | IsS k ω})
    fun k l h ω hω i hi => IsS_mono h (hω i hi)
  --> h : Tendsto (⇑P ∘ fun k => allChild {ω | IsS k ω}) atTop (𝓝 (P (⋃ n, allChild {ω | IsS n ω})))
  rw [← typeL_eq_iUnion] at h
  --> h : Tendsto (⇑P ∘ fun k => allChild {ω | IsS k ω}) atTop (𝓝 (P typeL))
  exact le_of_tendsto' ((ENNReal.tendsto_toReal (measure_ne_top _ _)).comp h) fun k => h1 k (h2 k)

theorem le_a : 0.13611 ≤ pa := by
  by_contra! h
  --> h : pa < 0.13611  ⊢ False
  have b1 : pb ≤ 1 := sub_le_self _ measureReal_nonneg
  have a0 : 0.04 ≤ pa := by
    rw [a_eq]
    --> ⊢ 4e-2 ≤ Real.exp (-(3 * pb))
    refine le_trans ?_ ((exp_three_mem 1 (by norm_num)).1.trans (by gcongr))
    --> ⊢ 4e-2 ≤ (∑ i ∈ Finset.range 12, (-1) ^ i / ↑i.factorial - 1 / 10 ^ 8) ^ 3
    norm_num [Finset.sum_range_succ, Nat.factorial]
  have h1 : 0.13611 ≤ Real.exp (-(3 * 0.664762)) := by
    refine le_trans ?_ (exp_three_mem _ (by norm_num)).1
    --> ⊢ 0.13611 ≤ (∑ i ∈ Finset.range 12, (-0.664762) ^ i / ↑i.factorial - 1 / 10 ^ 8) ^ 3
    norm_num [Finset.sum_range_succ, Nat.factorial]
  have ha := mul_le_mul (Real.add_one_le_exp (3 * 0.664762 - 3 * pb)) h1 (by norm_num) (by positivity)
  --> ha : (3 * 0.664762 - 3 * pb + 1) * 0.13611 ≤ Real.exp (3 * 0.664762 - 3 * pb) * Real.exp (-(3 * 0.664762))
  have hb := mul_le_mul (exp_le_of_a_le le_rfl)
    (exp_le_quadratic (x := 3 * 0.13611 - 3 * pa) (by linarith) (by linarith)) (by positivity) (by norm_num)
  --> hb : Real.exp (-(3 * 0.13611)) * Real.exp (3 * 0.13611 - 3 * pa) ≤ 0.664762 * (1 + (3 * 0.13611 - 3 * pa) + 0.578 * (3 * 0.13611 - 3 * pa) ^ 2)
  rw [← Real.exp_add] at ha hb
  --> ha : (3 * 0.664762 - 3 * pb + 1) * 0.13611 ≤ Real.exp (3 * 0.664762 - 3 * pb + -(3 * 0.664762))
  --> hb : Real.exp (-(3 * 0.13611) + (3 * 0.13611 - 3 * pa)) ≤ …
  rw [show 3 * 0.664762 - 3 * pb + -(3 * 0.664762) = -(3 * pb) by ring, ← a_eq] at ha
  --> ha : (3 * 0.664762 - 3 * pb + 1) * 0.13611 ≤ pa
  rw [show -(3 * 0.13611) + (3 * 0.13611 - 3 * pa) = -(3 * pa) by ring, ← b_eq] at hb
  --> hb : pb ≤ 0.664762 * (1 + (3 * 0.13611 - 3 * pa) + 0.578 * (3 * 0.13611 - 3 * pa) ^ 2)
  linarith [mul_nonneg (sub_nonneg.2 a0) (sub_nonneg.2 h.le)]

theorem le_b : 0.664717 ≤ pb := b_eq ▸ le_exp_of_le_a a_le

theorem b_le : pb ≤ 0.664762 := b_eq ▸ exp_le_of_a_le le_a

noncomputable def lf (A : Set Ω) (V : Ω → ℝ) (u : ℝ) : ℝ := ∫ ω in A, (1 - Real.exp (-(u * V ω))) ∂P

noncomputable def lg (A : Set Ω) (V : Ω → ℝ) (u : ℝ) : ℝ := ∫ ω in A, Real.exp (-(u / V ω)) ∂P

theorem fL_lf (t u : ℝ) : fL t u = lf typeL (Y t) (t * u) := by
  unfold fL lf; congr! 5; /-> x✝ : Ω  ⊢ u * (t * Y t x✝) = t * u * Y t x✝ -/ ring

theorem fM_lf (t u : ℝ) : fM t u = lf typeM (Y t) u := rfl

theorem fS_lf (t u : ℝ) : fS t u = lf typeS (Y t) (u / t) := by
  unfold fS lf; congr! 5; /-> x✝ : Ω  ⊢ u * (Y t x✝ / t) = u / t * Y t x✝ -/ ring

theorem gL_lg (t u : ℝ) : gL t u = lg typeL (Y t) (u / t) := by
  simp only [gL, lg, div_div]

theorem gM_lg (t u : ℝ) : gM t u = lg typeM (Y t) u := rfl

theorem gS_lg (t u : ℝ) : gS t u = lg typeS (Y t) (t * u) := by
  simp only [gS, lg, div_div_eq_mul_div, mul_comm]

variable {t : ℝ}

theorem Nice.one_sub {V : Ω → ℝ} (h : Nice V) (u : ℝ) :
    Integrable (fun ω => 1 - Real.exp (-(u * V ω))) P := (integrable_const 1).sub (h.exp_mul u)

theorem lapF_lf (ht : 0 < t) (u : ℝ) :
    lapF t u = lf typeL (Y t) u + lf typeM (Y t) u + lf typeS (Y t) u :=
  integral_types ((nice_Y ht).one_sub u)

theorem lapG_lg (ht : 0 < t) (u : ℝ) :
    lapG t u = lg typeL (Y t) u + lg typeM (Y t) u + lg typeS (Y t) u :=
  integral_types ((nice_Y ht).exp_div u)

theorem lg_L (ht : 0 < t) (u : ℝ) :
    lg typeL (Y t) u = pa * Real.exp (-(t * u) - 3 * lf typeS (Y t) u) := by
  rw [a_eq]
  --> ⊢ lg typeL (Y t) u = Real.exp (-(3 * pb)) * Real.exp (-(t * u) - 3 * lf typeS (Y t) u)
  exact (lap_allChild ht meas_S u).2

theorem lg_M (ht : 0 < t) (u : ℝ) : lg typeM (Y t) u =
    Real.exp (-(t * u) - 3 * lf typeS (Y t) u) * (pb * Real.exp (-(3 * lf typeM (Y t) u)) - pa) := by
  have h := (lap_allChild ht meas_L.compl u).2
  --> h : ∫ (ω : Ω) in allChild typeLᶜ, Real.exp (-(u / Y t ω)) ∂P = Real.exp (-(3 * (1 - P.real typeLᶜ))) * Real.exp (-(t * u) - 3 * ∫ (ω : Ω) in typeLᶜ, 1 - Real.exp (-(u * Y t ω)) ∂P)
  rw [← compl_typeS, probReal_compl_eq_one_sub meas_L, sub_sub_cancel, ← pa, ← b_eq,
    setIntegral_compl meas_S ((nice_Y ht).exp_div u), setIntegral_compl meas_L ((nice_Y ht).one_sub u),
    ← lapG, ← lapF, ← lg, ← lf, lapG_lg ht, lapF_lf ht, lg_L ht] at h
  --> h : pa * Real.exp (-(t * u) - 3 * lf typeS (Y t) u) + lg typeM (Y t) u + lg typeS (Y t) u - lg typeS (Y t) u = pb * Real.exp (-(t * u) - 3 * (lf typeL (Y t) u + lf typeM (Y t) u + lf typeS (Y t) u - lf typeL (Y t) u))
  rw [mul_sub, mul_left_comm, ← Real.exp_add]
  --> ⊢ lg typeM (Y t) u = pb * Real.exp (-(t * u) - 3 * lf typeS (Y t) u + -(3 * lf typeM (Y t) u)) - … * pa
  linear_combination (norm := ring_nf) h

theorem lg_S (ht : 0 < t) (u : ℝ) : lg typeS (Y t) u =
    Real.exp (-(t * u) - 3 * lf typeS (Y t) u - 3 * lf typeM (Y t) u) *
      (Real.exp (-(3 * lf typeL (Y t) u)) - pb) := by
  have h : lapG t u = Real.exp (-(t * u) - 3 * lapF t u) := by
    simpa [allChild_univ, lapG, lapF] using (lap_allChild ht .univ u).2
  rw [lapG_lg ht, lapF_lf ht, lg_L ht, lg_M ht] at h
  --> h : pa * Real.exp (-(t * u) - 3 * lf typeS (Y t) u) + Real.exp (-(t * u) - 3 * lf typeS (Y t) u) * (pb * Real.exp (-(3 * lf typeM (Y t) u)) - pa) + lg typeS (Y t) u = Real.exp (-(t * u) - 3 * (lf typeL (Y t) u + lf typeM (Y t) u + lf typeS (Y t) u))
  simp only [mul_add, sub_eq_add_neg, neg_add, Real.exp_add] at h ⊢
  --> h : pa * (Real.exp (-(t * u)) * Real.exp (-(3 * lf typeS (Y t) u))) + (Real.exp (-(t * u)) * Real.exp (-(3 * lf typeS (Y t) u)) * (pb * Real.exp (-(3 * lf typeM (Y t) u))) + Real.exp (-(t * u)) * Real.exp (-(3 * lf typeS (Y t) u)) * -pa) + lg typeS (Y t) u = Real.exp (-(t * u)) * (Real.exp (-(3 * lf typeL (Y t) u)) * Real.exp (-(3 * lf typeM (Y t) u)) * Real.exp (-(3 * lf typeS (Y t) u)))
  --> ⊢ lg typeS (Y t) u = Real.exp (-(t * u)) * Real.exp (-(3 * lf typeS (Y t) u)) * Real.exp (-(3 * lf typeM (Y t) u)) * Real.exp (-(3 * lf typeL (Y t) u)) + Real.exp (-(t * u)) * Real.exp (-(3 * lf typeS (Y t) u)) * Real.exp (-(3 * lf typeM (Y t) u)) * -pb
  linear_combination h

theorem gL_eq' (ht : 0 < t) (u : ℝ) : gL t u = pa * Real.exp (-u - 3 * fS t u) := by
  rw [gL_lg, fS_lf, lg_L ht, mul_div_cancel₀ _ ht.ne']

theorem gM_eq' (ht : 0 < t) (u : ℝ) :
    gM t u = Real.exp (-(t * u) - 3 * fS t (t * u)) * (pb * Real.exp (-(3 * fM t u)) - pa) := by
  rw [gM_lg, fS_lf, fM_lf, lg_M ht, mul_div_cancel_left₀ _ ht.ne']

end ER.Tree

end

section -- ER.Tree.Generic


/-! General facts about the Laplace transforms `lf` and `lg` of a nice random variable. -/

namespace ER.Tree

open MeasureTheory ProbabilityTheory Set Filter Topology

variable {V W : Ω → ℝ} {A : Set Ω} {u c κ : ℝ}

theorem Nice.const_mul (h : Nice V) (hc : 0 < c) : Nice fun ω => c * V ω :=
  ⟨h.meas.const_mul c, fun ω => mul_pos hc (h.pos ω),
    fun u => by simpa only [mul_assoc] using h.exp_mul (u * c),
    fun u => by simpa only [div_div] using h.exp_div (u / c)⟩

theorem Nice.div_const (h : Nice V) (hc : 0 < c) : Nice fun ω => V ω / c := by
  simpa only [inv_mul_eq_div] using h.const_mul (inv_pos.2 hc)

theorem Nice.lf_eq (h : Nice V) (u : ℝ) : lf A V u = P.real A - lg A (fun ω => (V ω)⁻¹) u := by
  simp [lf, lg, integral_sub (integrable_const _) (h.exp_mul u).integrableOn]

theorem Nice.continuous_lg (h : Nice V) : Continuous (lg A V) :=
  ((continuous_mgf (X := fun ω => (V ω)⁻¹) (μ := P.restrict A) fun u => by
    --> ⊢ Integrable (fun ω => Real.exp (u * (V ω)⁻¹)) (P.restrict A)
    simpa using (h.inv.exp_mul (-u)).restrict).comp continuous_neg).congr fun u => by
      --> ⊢ (mgf (fun ω => (V ω)⁻¹) (P.restrict A) ∘ fun a => -a) u = lg A V u
      simp [mgf, lg, div_eq_mul_inv]

theorem Nice.continuous_lf (h : Nice V) : Continuous (lf A V) :=
  (continuous_const.sub h.inv.continuous_lg).congr fun u => (h.lf_eq u).symm

theorem Nice.antitone_lg (h : Nice V) : Antitone (lg A V) := fun u v huv =>
  integral_mono (h.exp_div v).restrict (h.exp_div u).restrict fun ω => by
    --> ⊢ Real.exp (-(v / V ω)) ≤ Real.exp (-(u / V ω))
    have := h.pos ω
    --> this : 0 < V ω
    beta_reduce
    gcongr

theorem Nice.monotone_lf (h : Nice V) : Monotone (lf A V) := fun u v huv => by
  --> ⊢ lf A V u ≤ lf A V v
  simpa only [h.lf_eq, sub_le_sub_iff_left] using h.inv.antitone_lg huv

theorem lg_nonneg : 0 ≤ lg A V u := integral_nonneg fun _ => (Real.exp_pos _).le

theorem lf_zero : lf A V 0 = 0 := by simp [lf]

theorem Nice.lf_mem (h : Nice V) (hu : 0 ≤ u) : 0 ≤ lf A V u ∧ lf A V u ≤ P.real A :=
  ⟨lf_zero.ge.trans (h.monotone_lf hu), (h.lf_eq u).trans_le (sub_le_self _ lg_nonneg)⟩

theorem Nice.lf_le_mul (h : Nice V) (u : ℝ) : lf A V u ≤ (∫ ω in A, V ω ∂P) * u := by
  rw [← integral_mul_const]
  --> ⊢ lf A V u ≤ ∫ (a : Ω) in A, V a * u ∂P
  exact integral_mono (h.one_sub u).restrict (h.integrable.restrict.mul_const u) fun ω => by
    --> ω : Ω  ⊢ 1 - Real.exp (-(u * V ω)) ≤ V ω * u
    linarith [Real.add_one_le_exp (-(u * V ω))]

theorem Nice.lg_two_mul (h : Nice V) (u c : ℝ) :
    2 * c * lg A V u ≤ lg A V (2 * u) + P.real A * c ^ 2 := by
  have := integral_mono (μ := P.restrict A) ((h.exp_div u).restrict.const_mul (2 * c))
    ((h.exp_div (2 * u)).restrict.add (integrable_const (c ^ 2))) fun ω => by
      --> ω : Ω  ⊢ 2 * c * Real.exp (-(u / V ω)) ≤ ((fun ω => Real.exp (-(2 * u / V ω))) + fun x => c ^ 2) ω
      simp only [Pi.add_apply, two_mul u, add_div, neg_add, Real.exp_add]
      --> ⊢ 2 * c * Real.exp (-(u / V ω)) ≤ Real.exp (-(u / V ω)) * Real.exp (-(u / V ω)) + c ^ 2
      linarith [sq_nonneg (Real.exp (-(u / V ω)) - c)]
  --> this : ∫ (x : Ω) in A, 2 * c * Real.exp (-(u / V x)) ∂P ≤ ∫ (x : Ω) in A, ((fun ω => Real.exp (-(2 * u / V ω))) + fun x => c ^ 2) x ∂P
  rwa [integral_const_mul, integral_add' (h.exp_div _).restrict (integrable_const _),
    setIntegral_const] at this

theorem gamma_integral {y : ℝ} (hy : 0 < y) (j : ℕ) :
    IntegrableOn (fun u => u ^ j * Real.exp (-(u / y))) (Ioi 0) ∧
      ∫ u in Ioi 0, u ^ j * Real.exp (-(u / y)) = j.factorial * y ^ (j + 1) := by
  have h := Real.integral_rpow_mul_exp_neg_mul_Ioi (a := j + 1) (by positivity) (inv_pos.2 hy)
  --> h : ∫ (t : ℝ) in Ioi 0, t ^ (↑j + 1 - 1) * Real.exp (-(y⁻¹ * t)) = (1 / y⁻¹) ^ (↑j + 1) * Real.Gamma (↑j + 1)
  rw [Real.Gamma_nat_eq_factorial, add_sub_cancel_right, ← Nat.cast_succ, mul_comm] at h
  --> h : ∫ (t : ℝ) in Ioi 0, t ^ ↑j * Real.exp (-(y⁻¹ * t)) = ↑j.factorial * (1 / y⁻¹) ^ ↑j.succ
  simp only [Real.rpow_natCast, inv_mul_eq_div, one_div, inv_inv] at h
  --> h : ∫ (t : ℝ) in Ioi 0, t ^ j * Real.exp (-(t / y)) = ↑j.factorial * y ^ j.succ
  exact ⟨.of_integral_ne_zero (by rw [h]; positivity), h⟩

theorem Nice.integrable_pow (h : Nice V) (j : ℕ) : Integrable (fun ω => V ω ^ j) P :=
  integrable_pow_of_integrable_exp_mul one_ne_zero (by simpa using h.exp_mul (-1))
    (by simpa using h.exp_mul 1) j

theorem Nice.moment (h : Nice V) (j : ℕ) : IntegrableOn (fun u => u ^ j * lg A V u) (Ioi 0) ∧
    ∫ u in Ioi 0, u ^ j * lg A V u = j.factorial * ∫ ω in A, V ω ^ (j + 1) ∂P := by
  have m := h.meas
  --> m : Measurable V
  have g (ω : Ω) := gamma_integral (h.pos ω) j
  --> g : ∀ (ω : Ω), IntegrableOn (fun u => u ^ j * Real.exp (-(u / V ω))) (Ioi 0) ℙ ∧ ∫ (u : ℝ) in Ioi 0, u ^ j * Real.exp (-(u / V ω)) = ↑j.factorial * V ω ^ (j + 1)
  have hi : Integrable (fun p : Ω × ℝ => p.2 ^ j * Real.exp (-(p.2 / V p.1)))
      ((P.restrict A).prod (volume.restrict (Ioi 0))) := by
    refine (integrable_prod_iff (Measurable.aestronglyMeasurable (by fun_prop))).2
      ⟨.of_forall fun ω => (g ω).1,
        ((h.integrable_pow (j + 1)).restrict.const_mul j.factorial).congr (.of_forall fun ω => ?_)⟩
    --> ω : Ω
    --> ⊢ (fun x => ↑j.factorial * V x ^ (j + 1)) ω = (fun x => ∫ (y : ℝ) in Ioi 0, ‖(x, y).2 ^ j * Real.exp (-((x, y).2 / V (x, y).1))‖) ω
    exact (g ω).2.symm.trans <| setIntegral_congr_fun measurableSet_Ioi fun u (hu : 0 < u) =>
      (Real.norm_of_nonneg (by positivity)).symm
  constructor
  --> ⊢ IntegrableOn (fun u => u ^ j * lg A V u) (Ioi 0) ℙ
  · simpa only [integral_const_mul] using! hi.integral_prod_right
  --> ⊢ ∫ (u : ℝ) in Ioi 0, u ^ j * lg A V u = ↑j.factorial * ∫ (ω : Ω) in A, V ω ^ (j + 1) ∂P
  · simp only [lg, ← integral_const_mul, ← (g _).2]
    --> ⊢ ∫ (u : ℝ) in Ioi 0, ∫ (a : Ω) in A, u ^ j * Real.exp (-(u / V a)) ∂P = ∫ (a : Ω) in A, ∫ (u : ℝ) in Ioi 0, u ^ j * Real.exp (-(u / V a)) ∂P
    exact (integral_integral_swap hi).symm

/-- The positive functional `∫ √(κu) I₁(2√(κu)) g(u) du/u`, which sends `exp (-u/y)` to `exp (κy) - 1`. -/
structure HasI (κ : ℝ) (g : ℝ → ℝ) (x : ℝ) : Prop where
  int (j : ℕ) : Integrable (fun u => u ^ j * g u) (volume.restrict (Ioi 0))
  sum : HasSum
    (fun j : ℕ => κ ^ (j + 1) / (j + 1).factorial / j.factorial * ∫ u in Ioi 0, u ^ j * g u) x

variable {f g : ℝ → ℝ} {x y : ℝ}

theorem HasI.add (hf : HasI κ f x) (hg : HasI κ g y) : HasI κ (fun u => f u + g u) (x + y) :=
  ⟨fun j => by simpa only [mul_add] using! (hf.int j).add (hg.int j),
    by simpa only [mul_add, integral_add (hf.int _) (hg.int _)] using hf.sum.add hg.sum⟩

theorem HasI.const_mul (hf : HasI κ f x) (c : ℝ) : HasI κ (fun u => c * f u) (c * x) :=
  ⟨fun j => by simpa only [mul_left_comm _ c] using (hf.int j).const_mul c,
    by simpa only [mul_left_comm _ c, integral_const_mul] using hf.sum.mul_left c⟩

theorem HasI.le (hf : HasI κ f x) (hg : HasI κ g y) (hκ : 0 ≤ κ) (h : ∀ u, 0 < u → f u ≤ g u) :
    x ≤ y :=
  hasSum_le (fun j => mul_le_mul_of_nonneg_left (setIntegral_mono_on (hf.int j) (hg.int j)
    measurableSet_Ioi fun u (hu : 0 < u) => mul_le_mul_of_nonneg_left (h u hu) (by positivity))
    (by positivity)) hf.sum hg.sum

theorem hasSum_expm1 (κ y : ℝ) :
    HasSum (fun j : ℕ => κ ^ (j + 1) / (j + 1).factorial / j.factorial * (j.factorial * y ^ (j + 1)))
      (Real.exp (κ * y) - 1) := by
  have h := (hasSum_nat_add_iff' 1).2 (NormedSpace.expSeries_div_hasSum_exp (κ * y))
  --> h : HasSum (fun n => (κ * y) ^ (n + 1) / ↑(n + 1).factorial) (NormedSpace.exp (κ * y) - ∑ i ∈ Finset.range 1, (κ * y) ^ i / ↑i.factorial)
  simp only [← Real.exp_eq_exp_ℝ, Finset.sum_range_one, pow_zero, Nat.factorial_zero, Nat.cast_one,
    div_one, mul_pow, mul_one] at h
  --> h : HasSum (fun n => κ ^ (n + 1) * y ^ (n + 1) / ↑(n + 1).factorial) (Real.exp (κ * y) - 1)
  exact h.congr_fun fun j => by field_simp

theorem Nice.hasI (h : Nice V) (A : Set Ω) (hκ : 0 ≤ κ) : HasI κ (lg A V) (-lf A V (-κ)) := by
  refine ⟨fun j => (h.moment j).1, ?_⟩
  --> ⊢ HasSum (fun j => κ ^ (j + 1) / ↑(j + 1).factorial / ↑j.factorial * ∫ (u : ℝ) in Ioi 0, u ^ j * lg A V u) (-lf A V (-κ))
  simp only [(h.moment _).2, ← integral_const_mul, lf, ← integral_neg, neg_mul, neg_neg, neg_sub]
  --> ⊢ HasSum (fun j => ∫ (a : Ω) in A, … * (↑j.factorial * V a ^ (j + 1)) ∂P) (∫ (a : Ω) in A, Real.exp (κ * V a) - 1 ∂P)
  have m := h.meas
  --> m : Measurable V
  have s (ω : Ω) := hasSum_expm1 κ (V ω)
  --> s : ∀ (ω : Ω), HasSum (fun j => κ ^ (j + 1) / ↑(j + 1).factorial / ↑j.factorial * (↑j.factorial * V ω ^ (j + 1))) (Real.exp (κ * V ω) - 1)
  refine hasSum_integral_of_dominated_convergence _ (fun j => by fun_prop)
    (fun j => .of_forall fun ω => ?_) (.of_forall fun ω => (s ω).summable) ?_ (.of_forall s)
  --> j : ℕ;  ω : Ω
  --> ⊢ ‖… * (↑j.factorial * V ω ^ (j + 1))‖ ≤ κ ^ (j + 1) / ↑(j + 1).factorial / ↑j.factorial * (↑j.factorial * V ω ^ (j + 1))
  · have := h.pos ω
    --> this : 0 < V ω
    exact (Real.norm_of_nonneg (by positivity)).le
  --> ⊢ Integrable (fun a => ∑' (n : ℕ), κ ^ (n + 1) / ↑(n + 1).factorial / ↑n.factorial * (↑n.factorial * V a ^ (n + 1))) (P.restrict A)
  · simp only [(s _).tsum_eq]
    --> ⊢ Integrable (fun a => Real.exp (κ * V a) - 1) (P.restrict A)
    exact .sub (by simpa using (h.exp_mul (-κ)).restrict) (integrable_const 1)

theorem Nice.hasI_inv (h : Nice V) (A : Set Ω) (hκ : 0 ≤ κ) :
    HasI κ (fun u => P.real A - lf A V u) (lg A V (-κ) - P.real A) := by
  simpa only [h.lf_eq, h.inv.lf_eq, inv_inv, neg_sub, sub_sub_cancel] using h.inv.hasI A hκ

end ER.Tree

end

section -- ER.Small.Lap



/-! Laplace transforms of random variables with factorial moment bounds. -/

namespace ER.Small

open MeasureTheory ProbabilityTheory Finset Real Hankel ER.Tree
open scoped Nat

noncomputable def lap (A : Set Ω) (V : Ω → ℝ) (u : ℝ) : ℝ := ∫ ω in A, exp (-(u * V ω)) ∂P

noncomputable def mom (A : Set Ω) (V : Ω → ℝ) (l : ℕ) : ℝ := ∫ ω in A, V ω ^ l ∂P

structure Tame (A : Set Ω) (V : Ω → ℝ) (ξ K : ℝ) : Prop where
  nice : Nice V
  ξ_pos : 0 < ξ
  ξ_le : ξ ≤ 1
  K_pos : 0 < K
  K_le : K ≤ 100
  bound : ∀ l, l ≠ 0 → mom A V l / l ! ≤ ξ * K ^ l

variable {A : Set Ω} {V W : Ω → ℝ} {u ξ K : ℝ}

theorem lap_nonneg : 0 ≤ lap A V u := integral_nonneg fun _ => (exp_pos _).le

theorem lap_le (h : Nice V) (hu : 0 ≤ u) : lap A V u ≤ P.real A := by
  simpa [lg, lap] using h.inv.antitone_lg (A := A) hu

theorem lap_le_one (h : Nice V) (hu : 0 ≤ u) : lap A V u ≤ 1 := (lap_le h hu).trans measureReal_le_one

theorem lf_eq_lap (h : Nice V) (A : Set Ω) (u : ℝ) : lf A V u = P.real A - lap A V u := by
  simp [h.lf_eq, lg, lap]

theorem mom_zero : mom A V 0 = P.real A := by simp [mom]

theorem mom_nonneg (h : Nice V) (l : ℕ) : 0 ≤ mom A V l :=
  integral_nonneg fun ω => (pow_pos (h.pos ω) l).le

theorem lap_entire (h : Nice V) (A : Set Ω) : ∃ G : ℂ → ℂ, Differentiable ℂ G ∧
    (∀ u : ℝ, G u = lap A V u) ∧ ∀ z : ℂ, 0 ≤ z.re → ‖G z‖ ≤ 1 := by
  have e (u : ℝ) : mgf V (P.restrict A) (-u) = lap A V u := by simp [mgf, lap]
  have : integrableExpSet V (P.restrict A) = .univ := Set.eq_univ_of_forall fun u => by
    --> u : ℝ  ⊢ u ∈ integrableExpSet V (P.restrict A)
    simpa [integrableExpSet] using (h.exp_mul (-u)).restrict
  refine ⟨complexMGF V (P.restrict A) ∘ Neg.neg, .comp (fun z => ?_) differentiable_neg,
    fun u => by simp [← e, ← complexMGF_ofReal],
    fun z hz => norm_complexMGF_le_mgf.trans ((e _).trans_le (lap_le_one h hz))⟩
  --> z : ℂ  ⊢ DifferentiableAt ℂ (complexMGF V (P.restrict A)) z
  exact (hasDerivAt_complexMGF (by simp [this])).differentiableAt

theorem exp_taylor (n : ℕ) {x : ℝ} (hx : 0 ≤ x) :
    |exp (-x) - ∑ l ∈ range n, (-1) ^ l * (x ^ l / l !)| ≤ x ^ n / n ! := by
  have d (l : ℕ) (x : ℝ) : HasDerivAt (fun x : ℝ => x ^ (l + 1) / (l + 1)!) (x ^ l / l !) x :=
    ((hasDerivAt_pow _ x).div_const _).congr_deriv (by simp [Nat.factorial_succ]; /-> hx : 0 ≤ x✝;  l : ℕ  ⊢ (↑l + 1) * x ^ l / ((↑l + 1) * ↑l !) = x ^ l / ↑l ! -/ field_simp)
  induction n generalizing x with
  --> ⊢ |rexp (-x) - ∑ l ∈ range 0, (-1) ^ l * (x ^ l / ↑l !)| ≤ x ^ 0 / ↑0!
  | zero => simpa
  | succ n ih =>
    --> ih : ∀ {x : ℝ}, 0 ≤ x → |rexp (-x) - ∑ l ∈ range n, (-1) ^ l * (x ^ l / ↑l !)| ≤ x ^ n / ↑n !
    --> ⊢ |rexp (-x) - ∑ l ∈ range (n + 1), (-1) ^ l * (x ^ l / ↑l !)| ≤ x ^ (n + 1) / ↑(n + 1)!
    simp only [sum_range_succ', pow_zero]
    --> ⊢ |rexp (-x) - (∑ k ∈ range n, (-1) ^ (k + 1) * (x ^ (k + 1) / ↑(k + 1)!) + 1 * (1 / ↑0!))| ≤ x ^ (n + 1) / ↑(n + 1)!
    refine image_norm_le_of_norm_deriv_right_le_deriv_boundary (by fun_prop)
      (fun y _ => ((hasDerivAt_neg y).exp.fun_sub ((HasDerivAt.fun_sum fun l _ =>
        (d l y).const_mul _).add_const _)).hasDerivWithinAt) (by simp) (d n)
      (fun y hy => le_trans ?_ (ih hy.1)) ⟨hx, le_rfl⟩
    --> y : ℝ;  hy : y ∈ Set.Ico 0 x
    --> ⊢ ‖rexp (-y) * -1 - ∑ i ∈ range n, (-1) ^ (i + 1) * (y ^ i / ↑i !)‖ ≤ |rexp (-y) - ∑ l ∈ range n, (-1) ^ l * (y ^ l / ↑l !)|
    simp [pow_succ, neg_add_eq_sub, abs_sub_comm]

theorem lap_taylor (h : Nice V) (A : Set Ω) (n : ℕ) (hu : 0 ≤ u) :
    |lap A V u - ∑ l ∈ range n, (-1) ^ l * (mom A V l / l !) * u ^ l| ≤ mom A V n / n ! * u ^ n := by
  have i (l : ℕ) := ((h.integrable_pow l).restrict (s := A)).div_const l !
  --> i : ∀ (l : ℕ), Integrable (fun x => V x ^ l / ↑l !) (P.restrict A)
  have j (l : ℕ) (_ : l ∈ range n) := ((i l).const_mul ((-1) ^ l)).mul_const (u ^ l)
  --> j : ∀ l ∈ range n, Integrable (fun x => (-1) ^ l * (V x ^ l / ↑l !) * u ^ l) (P.restrict A)
  simp only [mom, lap, ← integral_div, ← integral_const_mul, ← integral_mul_const]
  --> ⊢ |∫ (ω : Ω) in A, rexp (-(u * V ω)) ∂P - ∑ x ∈ range n, ∫ (a : Ω) in A, (-1) ^ x * (V a ^ x / ↑x !) * u ^ x ∂P| ≤ ∫ (a : Ω) in A, V a ^ n / ↑n ! * u ^ n ∂P
  rw [← integral_finsetSum _ j, ← integral_sub (h.exp_mul u).restrict (integrable_finsetSum _ j),
    ← norm_eq_abs]
  --> ⊢ ‖∫ (a : Ω) in A, rexp (-(u * V a)) - ∑ i ∈ range n, (-1) ^ i * (V a ^ i / ↑i !) * u ^ i ∂P‖ ≤ …
  refine norm_integral_le_of_norm_le ((i n).mul_const _) (.of_forall fun ω => ?_)
  --> ω : Ω
  --> ⊢ ‖rexp (-(u * V ω)) - ∑ i ∈ range n, (-1) ^ i * (V ω ^ i / ↑i !) * u ^ i‖ ≤ V ω ^ n / ↑n ! * u ^ n
  simpa only [mul_assoc, div_mul_eq_mul_div, mul_pow, norm_eq_abs, mul_comm u] using
    exp_taylor n (mul_nonneg (h.pos ω).le hu)

theorem lap_tail (h : Nice V) (A : Set Ω) {l : ℕ} (hl : l ≠ 0) (hu : 0 < u) :
    u ^ l * lap A V⁻¹ u ≤ (l / 2.71) ^ l * mom A V l := by
  simp only [mom, lap, ← integral_const_mul]
  --> ⊢ ∫ (a : Ω) in A, u ^ l * rexp (-(u * V⁻¹ a)) ∂P ≤ ∫ (a : Ω) in A, (↑l / 2.71) ^ l * V a ^ l ∂P
  refine integral_mono ((h.exp_div u).restrict.const_mul _)
    ((h.integrable_pow l).restrict.const_mul _) fun ω => ?_
  --> ω : Ω  ⊢ u ^ l * rexp (-(u * V⁻¹ ω)) ≤ (↑l / 2.71) ^ l * V ω ^ l
  have := h.pos ω
  --> this : 0 < V ω
  have e := add_one_le_exp (u / V ω / l - 1)
  --> e : u / V ω / ↑l - 1 + 1 ≤ rexp (u / V ω / ↑l - 1)
  grw [sub_add_cancel, exp_sub, ← show 2.71 ≤ exp 1 by linarith [exp_one_gt_d9]] at e
  --> e : u / V ω / ↑l ≤ rexp (u / V ω / ↑l) / 2.71
  simp only [Pi.inv_apply, exp_neg, ← div_eq_mul_inv]
  --> ⊢ u ^ l / rexp (u / V ω) ≤ (↑l / 2.71) ^ l * V ω ^ l
  rw [div_le_iff₀ (exp_pos _), ← mul_div_cancel₀ (u / V ω) (Nat.cast_ne_zero.2 hl), exp_nat_mul,
    ← mul_pow, ← mul_pow]
  --> ⊢ u ^ l ≤ (↑l / 2.71 * V ω * rexp (u / V ω / ↑l)) ^ l
  gcongr
  --> ⊢ u ≤ ↑l / 2.71 * V ω * rexp (u / V ω / ↑l)
  field_simp at e ⊢
  --> e : u * 2.71 ≤ V ω * ↑l * rexp (u / (V ω * ↑l))  ⊢ u * 2.71 ≤ V ω * ↑l * rexp (u / (V ω * ↑l))
  linarith

theorem hasInt_lap (h : Nice V) (A : Set Ω) (l : ℕ) :
    HasInt (fun u => u ^ (l + 1) * lap A V⁻¹ u) (l ! * mom A V (l + 1)) :=
  (HasInt.of_integrableOn (h.moment l).1).conv (fun u _ => by rw [pow_succ', mul_assoc]; /-> ⊢ u * (u ^ l * lg A V u) = u * (u ^ l * lap A V⁻¹ u) -/ rfl)
    (h.moment l).2

theorem sq_lap (h : Nice V) (l : ℕ) {m C : ℝ} (hm : mom A V (l + 1) ≤ m) (h0 : 0 < C * m)
    (hC : (((l + 1 : ℕ) : ℝ) / 2.71) ^ (l + 1) * l ! ≤ C ^ 2) :
    Sq (fun u => u ^ (l + 1) * lap A V⁻¹ u) (C * m) := by
  have := mom_nonneg (A := A) h (l + 1)
  --> this : 0 ≤ mom A V (l + 1)
  refine sq_of_hasInt ((hasInt_lap h A l).mul _) h0 ?_ fun u hu => (sq _).trans_le <|
    mul_le_mul_of_nonneg_right (lap_tail h A l.succ_ne_zero hu) (mul_nonneg (by positivity) lap_nonneg)
  --> ⊢ (↑(l + 1) / 2.71) ^ (l + 1) * mom A V (l + 1) * (↑l ! * mom A V (l + 1)) ≤ (C * m) ^ 2
  grw [mul_pow, ← hC, ← hm]
  --> ⊢ … ≤ (↑(l + 1) / 2.71) ^ (l + 1) * ↑l ! * mom A V (l + 1) ^ 2
  linarith

theorem Tame.tail (h : Tame A V ξ K) (hu : 0 < u) : lap A V⁻¹ u ≤ (4500 * K / u) ^ 180 := by
  have := h.K_pos
  --> this : 0 < K
  have b := h.bound 180 (by simp)
  --> b : mom A V 180 / ↑180! ≤ ξ * K ^ 180
  grw [h.ξ_le, one_mul, div_le_iff₀' (Nat.cast_pos.2 (Nat.factorial_pos _))] at b
  --> b : mom A V 180 ≤ ↑180! * K ^ 180
  grw [div_pow, le_div_iff₀' (pow_pos hu _), lap_tail h.nice A (by simp) hu, b, ← mul_assoc, mul_pow]
  --> ⊢ (↑180 / 2.71) ^ 180 * ↑180! * K ^ 180 ≤ 4500 ^ 180 * K ^ 180
  gcongr
  --> ⊢ (↑180 / 2.71) ^ 180 * ↑180! ≤ 4500 ^ 180
  norm_num [Nat.factorial]

theorem Tame.taylor (h : Tame A V ξ K) {n : ℕ} (hn : n ≠ 0) (hu : 0 ≤ u) :
    |lap A V u - ∑ l ∈ range n, (-1) ^ l * (mom A V l / l !) * u ^ l| ≤ (K * u) ^ n := by
  have := h.K_pos
  --> this : 0 < K
  grw [lap_taylor h.nice A n hu, h.bound n hn, h.ξ_le, one_mul, mul_pow]

theorem tame_of_exp (h : Nice V) (hξ : 0 < ξ ∧ ξ ≤ 1 ∧ 0 < K ∧ K ≤ 100) (e : -lf A V (-K⁻¹) ≤ ξ) :
    Tame A V ξ K := by
  obtain ⟨h0, h1, hK, h2⟩ := hξ
  --> h0 : 0 < ξ;  h1 : ξ ≤ 1;  hK : 0 < K;  h2 : K ≤ 100
  refine ⟨h, h0, h1, hK, h2, fun l hl => ?_⟩
  --> l : ℕ;  hl : l ≠ 0  ⊢ mom A V l / ↑l ! ≤ ξ * K ^ l
  grw [← e, lf, mom, ← integral_div, ← integral_neg, ← integral_mul_const]
  --> ⊢ ∫ (a : Ω) in A, V a ^ l / ↑l ! ∂P ≤ ∫ (a : Ω) in A, -(1 - rexp (-(-K⁻¹ * V a))) * K ^ l ∂P
  refine integral_mono ((h.integrable_pow l).restrict.div_const _)
    ((h.one_sub _).restrict.neg.mul_const _) fun ω => ?_
  --> ω : Ω  ⊢ V ω ^ l / ↑l ! ≤ -(1 - rexp (-(-K⁻¹ * V ω))) * K ^ l
  have := h.pos ω
  --> this : 0 < V ω
  have := sum_le_hasSum {0, l} (fun _ _ => by positivity)
    (NormedSpace.expSeries_div_hasSum_exp (K⁻¹ * V ω))
  --> this : ∑ i ∈ {0, l}, (K⁻¹ * V ω) ^ i / ↑i ! ≤ NormedSpace.exp (K⁻¹ * V ω)
  rw [sum_pair hl.symm, ← exp_eq_exp_ℝ, ← le_sub_iff_add_le', mul_pow, mul_div_assoc, inv_pow,
    inv_mul_le_iff₀' (by positivity)] at this
  --> this : V ω ^ l / ↑l ! ≤ (rexp (K⁻¹ * V ω) - (K⁻¹ * V ω) ^ 0 / ↑0!) * K ^ l
  simpa using this

theorem sq_compare (hV : Nice V) (hW : Nice W) (A : Set Ω) {η ε : ℝ} (hε : 0 < ε) (h1 : η ≤ 1 / 2)
    (h2 : η * 2 ≤ ε ^ 2) (h : ∀ ω, |W ω - V ω| ≤ η * V ω) : Sq (fun u => lap A W u - lap A V u) ε := by
  have h0 : 0 ≤ η := nonneg_of_mul_nonneg_left ((abs_nonneg _).trans (h 0)) (hV.pos 0)
  have m := hV.meas
  --> m : Measurable V
  have k (ω : Ω) : HasInt (fun u => η * (u * V ω * exp (-(u * V ω / 2)))) (η * 2) :=
    (((hasInt_exp one_half_pos).scale (hV.pos ω)).mul η).conv (fun u _ => by ring_nf) (by ring)
  refine sq_of_hasInt (HasInt.integral (μ := P.restrict A) (by fun_prop) (integrable_const _)
    (.of_forall fun ω => ⟨k ω, k ω, fun u hu => (abs_of_nonneg ?_).le⟩)).2 hε ?_ fun u hu => ?_
  --> ω : Ω;  u : ℝ;  hu : 0 < u  ⊢ 0 ≤ η * (u * V ω * rexp (-(u * V ω / 2)))
  · have := hV.pos ω
    --> this : 0 < V ω
    positivity
  --> ⊢ ∫ (a : Ω) in A, η * 2 ∂P ≤ ε ^ 2
  · grw [setIntegral_const, smul_eq_mul, measureReal_le_one, one_mul, h2]
  --> u : ℝ;  hu : 0 < u
  --> ⊢ (lap A W u - lap A V u) ^ 2 ≤ ∫ (a : Ω) in A, η * (u * V a * rexp (-(u * V a / 2))) ∂P
  grw [← sq_abs, pow_le_of_le_one (abs_nonneg _) (abs_sub_le_of_nonneg_of_le lap_nonneg
    (lap_le_one hW hu.le) lap_nonneg (lap_le_one hV hu.le)) two_ne_zero, lap, lap,
    ← integral_sub (hW.exp_mul u).restrict (hV.exp_mul u).restrict, ← norm_eq_abs]
  --> ⊢ ‖∫ (a : Ω) in A, rexp (-(u * W a)) - rexp (-(u * V a)) ∂P‖ ≤ …
  refine norm_integral_le_of_norm_le (((hV.integrable.const_mul u).restrict.mul_bdd (c := 1)
    (by fun_prop) (.of_forall fun ω => ?_)).const_mul η) (.of_forall fun ω => ?_) <;>
    have p := mul_pos hu (hV.pos ω)
  --> ω : Ω;  p : 0 < u * V ω  ⊢ ‖rexp (-(u * V ω / 2))‖ ≤ 1
  · simpa using (half_pos p).le
  --> ω : Ω;  p : 0 < u * V ω
  --> ⊢ ‖rexp (-(u * W ω)) - rexp (-(u * V ω))‖ ≤ η * (u * V ω * rexp (-(u * V ω / 2)))
  have e : |u * W ω - u * V ω| ≤ η * (u * V ω) := by
    grw [← mul_sub, abs_mul, abs_of_pos hu, h, mul_left_comm]
  grw [← mul_assoc, ← e, mul_comm |_|]
  --> ⊢ ‖rexp (-(u * W ω)) - rexp (-(u * V ω))‖ ≤ rexp (-(u * V ω / 2)) * |u * W ω - u * V ω|
  refine (convex_Ici (u * V ω / 2)).norm_image_sub_le_of_norm_hasDerivWithin_le
    (fun x _ => (hasDerivAt_neg x).exp.hasDerivWithinAt) (fun x hx => by simpa using hx)
    (half_le_self p.le) (Set.mem_Ici.2 ?_)
  --> ⊢ u * V ω / 2 ≤ u * W ω
  grw [h1] at e
  --> e : |u * W ω - u * V ω| ≤ 1 / 2 * (u * V ω)
  linarith [neg_le_of_abs_le e]

end ER.Small

end

section -- ER.Small.Taylor




/-! Norms, as functions of `t`, of the moments and Laplace transforms of one sector. -/

namespace ER.Small

open MeasureTheory Finset Real Hankel ER.Tree
open scoped Nat

noncomputable def dl (R : ℝ) (A : Set Ω) (V : ℝ → Ω → ℝ) (t u : ℝ) : ℝ :=
  lap A (V t) u - lap A (V R) u

structure Sec (X : Ctx) (A : Set Ω) (V : ℝ → Ω → ℝ) (ξ K r : ℝ) : Prop where
  tame : ∀ t ∈ X.T, Tame A (V t) ξ K
  n2 : N2 X (dl X.R A V⁻¹) r
  r_mem : 1 / 10 ^ 10 ≤ r ∧ r ≤ 1 / 10 ^ 6

variable {X : Ctx} {A : Set Ω} {V : ℝ → Ω → ℝ} {B w : ℝ → ℝ} {t u ξ ξ' K K' r a q x y : ℝ}

theorem N2.sup (h : N2 X (dl X.R A V) r) (hV : ∀ t ∈ X.T, Nice (V t)) (hr : 1 / 10 ^ 10 ≤ r)
    (hu : 0 < u) : N X (fun t => dl X.R A V t u) (26.2 * r) := fun c hc => by
  --> ⊢ |∑ t ∈ X.T, c t * (fun t => dl X.R A V t u) t| ≤ 26.2 * r
  choose! G d e b using fun t ht => lap_entire (hV t ht) A
  --> G : ℝ → ℂ → ℂ;  d : ∀ t ∈ X.T, Differentiable ℂ (G t)
  --> e : ∀ t ∈ X.T, ∀ (u : ℝ), G t ↑u = ↑(lap A (V t) u);  b : ∀ t ∈ X.T, ∀ (z : ℂ), 0 ≤ z.re → ‖G t z‖ ≤ 1
  refine (h c hc).sup (F := fun z => ∑ t ∈ X.T, c t * (G t z - G X.R z))
    (.fun_sum fun t ht => ((d t ht).sub (d _ X.mem)).const_mul _) (fun u => ?_) (fun z hz => ?_) hu
  --> hu : 0 < u✝  ⊢ ∑ t ∈ X.T, ↑(c t) * (G t ↑u - G X.R ↑u) = ↑(∑ t ∈ X.T, c t * dl X.R A V t u)
  · push_cast [dl]
    --> ⊢ ∑ t ∈ X.T, ↑(c t) * (G t ↑u - G X.R ↑u) = ∑ x ∈ X.T, ↑(c x) * (↑(lap A (V x) u) - ↑(lap A (V X.R) u))
    exact sum_congr rfl fun t ht => by rw [e t ht, e _ X.mem]
  --> z : ℂ;  hz : 0 ≤ z.re  ⊢ ‖∑ t ∈ X.T, ↑(c t) * (G t z - G X.R z)‖ ≤ rexp 722 * r
  refine (norm_sum_le_of_le _ (n := fun t => |c t| * (1 + 1)) fun t ht => ?_).trans ?_
  --> t : ℝ;  ht : t ∈ X.T  ⊢ ‖↑(c t) * (G t z - G X.R z)‖ ≤ |c t| * (1 + 1)
  · grw [norm_mul, norm_sub_le, b t ht z hz, b _ X.mem z hz, Complex.norm_real, norm_eq_abs]
  --> ⊢ ∑ b ∈ X.T, |c b| * (1 + 1) ≤ rexp 722 * r
  grw [← sum_mul, hc.tv, X.W_le, ← hr, show (722 : ℝ) = (19 : ℕ) * (38 : ℕ) by norm_num, exp_nat_mul,
    ← exp_one_pow, ← show 2.7 ≤ exp 1 by linarith [exp_one_gt_d9]]
  --> ⊢ (10 ^ 150) ^ 2 * (1 + 1) ≤ (2.7 ^ 38) ^ 19 * (1 / 10 ^ 10)
  norm_num

theorem Sec.tail (h : Sec X A V ξ K r) (ht : t ∈ X.T) (hu : 0 < u) :
    |dl X.R A V⁻¹ t u| ≤ (4500 * K / u) ^ 180 :=
  abs_sub_le_of_nonneg_of_le lap_nonneg ((h.tame t ht).tail hu) lap_nonneg ((h.tame _ X.mem).tail hu)

theorem Sec.moment (h : Sec X A V ξ K r) (hB : N X B a) (hq : 0 < q)
    (hW : ∀ t ∈ X.T, |B t| ≤ a * r * q ^ 180 / X.W) {l : ℕ} (hl : l < 176) :
    N X (fun t => B t * (l ! * mom A (V t) (l + 1) - l ! * mom A (V X.R) (l + 1)))
      ((4500 * K * q) ^ (l + 1) * (a * r)) := fun c hc => by
  --> ⊢ |∑ t ∈ X.T, c t * (fun t => B t * (↑l ! * mom A (V t) (l + 1) - ↑l ! * mom A (V X.R) (l + 1))) t| ≤ (4500 * K * q) ^ (l + 1) * (a * r)
  have := (h.tame _ X.mem).K_pos
  --> this : 0 < K
  have := X.W_pos
  --> this : 0 < X.W
  refine (hB.mul2 h.n2 c hc).moment (by positivity) (fun u hu => ?_) hl ?_
  --> u : ℝ;  hu : 0 < u
  --> ⊢ |∑ t ∈ X.T, c t * (fun t u => B t * dl X.R A V⁻¹ t u) t u| ≤ a * r * (4500 * K * q / u) ^ 180
  · refine (N.of_le (fun t ht => (abs_mul _ _).trans_le <| mul_le_mul (hW t ht) (h.tail ht hu)
      (abs_nonneg _) ((abs_nonneg _).trans (hW t ht))) c hc).trans_eq ?_
    --> ⊢ X.W * (a * r * q ^ 180 / X.W * (4500 * K / u) ^ 180) = a * r * (4500 * K * q / u) ^ 180
    field_simp
  --> ⊢ HasInt (fun u => u ^ (l + 1) * ∑ t ∈ X.T, c t * (fun t u => B t * dl X.R A V⁻¹ t u) t u) (∑ t ∈ X.T, …)
  · simp only [← sum_attach X.T, mul_sum]
    --> ⊢ HasInt (fun u => ∑ i ∈ X.T.attach, u ^ (l + 1) * (c ↑i * (B ↑i * dl X.R A V⁻¹ (↑i) u))) (∑ x ∈ X.T.attach, c ↑x * (B ↑x * (↑l ! * mom A (V ↑x) (l + 1) - ↑l ! * mom A (V X.R) (l + 1))))
    exact .sum _ fun t => ((((hasInt_lap (h.tame _ t.2).nice A l).sub
      (hasInt_lap (h.tame _ X.mem).nice A l)).mul _).mul _).congr fun u _ => by
        --> t : ↥X.T;  u : ℝ;  x✝ : 0 < u
        --> ⊢ c ↑t * (B ↑t * (u ^ (l + 1) * lap A (V ↑t)⁻¹ u - u ^ (l + 1) * lap A (V X.R)⁻¹ u)) = u ^ (l + 1) * (c ↑t * (B ↑t * dl X.R A V⁻¹ (↑t) u))
        simp only [dl, Pi.inv_apply]
        --> ⊢ … = u ^ (l + 1) * (c ↑t * (B ↑t * (lap A (V ↑t)⁻¹ u - lap A (V X.R)⁻¹ u)))
        ring

theorem bessel_sum (hx : 0 ≤ x) (n : ℕ) :
    ∑ l ∈ range (n + 1), x ^ (l + 1) / ((l + 1)! * l !) ≤ x + exp (x / 6) * (x ^ 2 / 2) := by
  have f (l : ℕ) : 2 * 6 ^ l ≤ (l + 2)! * (l + 1) := by
    induction l with
    --> ⊢ 2 * 6 ^ 0 ≤ (0 + 2)! * (0 + 1)
    | zero => simp
    | succ l ih =>
      --> ih : 2 * 6 ^ l ≤ (l + 2)! * (l + 1)  ⊢ 2 * 6 ^ (l + 1) ≤ (l + 1 + 2)! * (l + 1 + 1)
      rw [pow_succ, Nat.factorial_succ (l + 2)]
      --> ⊢ 2 * (6 ^ l * 6) ≤ (l + 2 + 1) * (l + 2)! * (l + 1 + 1)
      linarith [Nat.mul_le_mul_left (l + 2)! (Nat.le_mul_self l)]
  grw [sum_range_succ', add_comm, ← sum_le_exp_of_nonneg (by positivity) n, sum_mul]
  --> ⊢ x ^ (0 + 1) / (↑(0 + 1)! * ↑0!) + ∑ k ∈ range n, x ^ (k + 1 + 1) / (↑(k + 1 + 1)! * ↑(k + 1)!) ≤ x + ∑ i ∈ range n, (x / 6) ^ i / ↑i ! * (x ^ 2 / 2)
  refine add_le_add (by simp) (sum_le_sum fun l _ => ?_)
  --> l : ℕ;  x✝ : l ∈ range n
  --> ⊢ x ^ (l + 1 + 1) / (↑(l + 1 + 1)! * ↑(l + 1)!) ≤ (x / 6) ^ l / ↑l ! * (x ^ 2 / 2)
  rw [← Nat.cast_mul, Nat.factorial_succ l, ← mul_assoc]
  --> ⊢ x ^ (l + 1 + 1) / ↑((l + 1 + 1)! * (l + 1) * l !) ≤ (x / 6) ^ l / ↑l ! * (x ^ 2 / 2)
  grw [← f l]
  --> ⊢ x ^ (l + 1 + 1) / ↑(2 * 6 ^ l * l !) ≤ (x / 6) ^ l / ↑l ! * (x ^ 2 / 2)
  push_cast
  --> ⊢ x ^ (l + 1 + 1) / (2 * 6 ^ l * ↑l !) ≤ (x / 6) ^ l / ↑l ! * (x ^ 2 / 2)
  rw [div_pow]
  --> ⊢ x ^ (l + 1 + 1) / (2 * 6 ^ l * ↑l !) ≤ x ^ l / 6 ^ l / ↑l ! * (x ^ 2 / 2)
  exact le_of_eq (by field_simp; /-> ⊢ x ^ (l + 1 + 1) = x ^ l * x ^ 2 -/ ring)

theorem Sec.taylor (h : Sec X A V ξ K r) (hB : N X B a) (hq : 0 < q) (hq' : q ≤ 60)
    (hW : ∀ t ∈ X.T, |B t| ≤ a * r * q ^ 180 / X.W) (hw : N X w y) (w0 : ∀ t ∈ X.T, 0 ≤ w t)
    (hx : y * (4500 * K * q) ≤ x) (hx' : x ≤ 45) :
    N X (fun t => B t * dl X.R A V t (w t)) (a * r * (x + 0.51 * exp (x / 6) * x ^ 2)) := by
  have := (h.tame _ X.mem).K_pos
  --> this : 0 < K
  have := X.W_pos
  --> this : 0 < X.W
  have := hw.nonneg
  --> this : 0 ≤ y
  have := hB.nonneg
  --> this : 0 ≤ a
  have := h.n2.nonneg
  --> this : 0 ≤ r
  have x0 : 0 ≤ x := le_trans (by positivity) hx
  have n1 := N.sum (r := fun l => a * r * (x ^ (l + 1) / ((l + 1)! * l !))) 176 fun l hl =>
    ((N.const ((-1) ^ (l + 1) / ((l + 1)! * l !))).mul
      ((hw.pow (l + 1)).mul (h.moment hB hq hW hl))).le <| by
        --> l : ℕ;  hl : l < 176
        --> ⊢ |(-1) ^ (l + 1) / (↑(l + 1)! * ↑l !)| * (y ^ (l + 1) * ((4500 * K * q) ^ (l + 1) * (a * r))) ≤ a * r * (x ^ (l + 1) / (↑(l + 1)! * ↑l !))
        simp only [abs_div, abs_mul, abs_neg_one_pow, Nat.abs_cast]
        --> ⊢ 1 / (↑(l + 1)! * ↑l !) * … ≤ …
        grw [← mul_assoc (y ^ _), ← mul_pow, hx]
        --> ⊢ 1 / (↑(l + 1)! * ↑l !) * (x ^ (l + 1) * (a * r)) ≤ a * r * (x ^ (l + 1) / (↑(l + 1)! * ↑l !))
        exact le_of_eq (by ring)
  --> n1 : N X (fun t => ∑ l ∈ range 176, (-1) ^ (l + 1) / (↑(l + 1)! * ↑l !) * (w t ^ (l + 1) * (B t * (↑l ! * mom A (V t) (l + 1) - ↑l ! * mom A (V X.R) (l + 1))))) (∑ l ∈ range 176, a * r * (x ^ (l + 1) / (↑(l + 1)! * ↑l !)))
  have k {s t : ℝ} (hs : s ∈ X.T) (ht : t ∈ X.T) :=
    ((h.tame s hs).taylor (n := 176 + 1) (by simp) (w0 t ht)).trans
      (show _ ≤ (K * y) ^ 177 by have := w0 t ht; gcongr; /-> this : 0 ≤ w t  ⊢ w t ≤ y -/ exact le_of_abs_le (hw.apply ht))
  --> k : ∀ {s t : ℝ}, s ∈ X.T → t ∈ X.T → |lap A (V s) (w t) - ∑ l ∈ range (176 + 1), (-1) ^ l * (mom A (V s) l / ↑l !) * w t ^ l| ≤ (K * y) ^ 177
  refine (n1.add (.of_le fun t ht => (abs_mul _ _).trans_le <| mul_le_mul (hW t ht)
    ((abs_sub _ _).trans (add_le_add (k ht ht) (k X.mem ht))) (abs_nonneg _) (by positivity))).conv
    (fun t _ => ?_) ?_
  --> t : ℝ;  x✝ : t ∈ X.T
  --> ⊢ B t * dl X.R A V t (w t) = ∑ l ∈ range 176, (-1) ^ (l + 1) / (↑(l + 1)! * ↑l !) * (w t ^ (l + 1) * (B t * (↑l ! * mom A (V t) (l + 1) - ↑l ! * mom A (V X.R) (l + 1)))) + B t * (lap A (V t) (w t) - ∑ l ∈ range (176 + 1), (-1) ^ l * (mom A (V t) l / ↑l !) * w t ^ l - (lap A (V X.R) (w t) - ∑ l ∈ range (176 + 1), (-1) ^ l * (mom A (V X.R) l / ↑l !) * w t ^ l))
  · rw [sum_range_succ' _ 176, sum_range_succ' _ 176, mom_zero, mom_zero, sub_sub_sub_comm,
      add_sub_add_right_eq_sub, ← sum_sub_distrib, mul_sub, mul_sum, dl, ← add_sub_assoc,
      eq_sub_iff_add_eq', add_left_inj]
    --> ⊢ ∑ i ∈ range 176, B t * ((-1) ^ (i + 1) * (mom A (V t) (i + 1) / ↑(i + 1)!) * w t ^ (i + 1) - (-1) ^ (i + 1) * (mom A (V X.R) (i + 1) / ↑(i + 1)!) * w t ^ (i + 1)) = …
    exact sum_congr rfl fun l _ => by field_simp
  --> ⊢ ∑ l ∈ range 176, a * r * (x ^ (l + 1) / (↑(l + 1)! * ↑l !)) + X.W * (a * r * q ^ 180 / X.W * ((K * y) ^ 177 + (K * y) ^ 177)) ≤ a * r * (x + 0.51 * rexp (x / 6) * x ^ 2)
  have e : X.W * (a * r * q ^ 180 / X.W * ((K * y) ^ 177 + (K * y) ^ 177)) =
      a * r * (2 * q ^ 3 * (K * y * q) ^ 175 * (K * y * q) ^ 2) := by field_simp; /-> ⊢ a * r * y ^ 177 * (1 + 1) = a * r * y ^ 177 * 2 -/ ring
  have f : K * y * q ≤ x / 4500 := by linarith
  grw [e, ← mul_sum, bessel_sum x0, ← mul_add, f, f, hq',
    pow_le_of_le_one (n := 175) (by positivity) (by linarith) (by simp)]
  --> ⊢ a * r * (x + rexp (x / 6) * (x ^ 2 / 2) + 2 * 60 ^ 3 * (x / 4500) * (x / 4500) ^ 2) ≤ …
  gcongr a * r * ?_
  --> ⊢ x + rexp (x / 6) * (x ^ 2 / 2) + 2 * 60 ^ 3 * (x / 4500) * (x / 4500) ^ 2 ≤ x + 0.51 * rexp (x / 6) * x ^ 2
  linarith [mul_le_mul_of_nonneg_right hx' (sq_nonneg x), sq_nonneg x,
    mul_le_mul_of_nonneg_right (one_le_exp (x := x / 6) (by positivity)) (sq_nonneg x)]

theorem Tame.base {V : Ω → ℝ} (h : Tame A V ξ K) (hw : N X w y) (w0 : ∀ t ∈ X.T, 0 ≤ w t)
    (hy : K * y ≤ 0.01) :
    N X (fun t => lap A V (w t) - P.real A + mom A V 1 * w t) (1.02 * (ξ * K ^ 2) * y ^ 2) := by
  have hK := h.K_pos.le
  --> hK : 0 ≤ K
  refine (hw.comp (a := fun l => (-1) ^ l * (mom A V l / l !)) (ψ := fun t => lap A V (w t)) hK
    (fun l => ?_) hy fun t ht => ?_).conv (by simp [mom_zero]) le_rfl
  --> l : ℕ  ⊢ |(-1) ^ (l + 2) * (mom A V (l + 2) / ↑(l + 2)!)| ≤ ξ * K ^ 2 * K ^ l
  · grw [abs_mul, abs_neg_one_pow, abs_div, abs_of_nonneg (mom_nonneg h.nice _), Nat.abs_cast,
      h.bound _ (by simp)]
    --> ⊢ 1 * (ξ * K ^ (l + 2)) ≤ ξ * K ^ 2 * K ^ l
    exact le_of_eq (by ring)
  --> t : ℝ;  ht : t ∈ X.T
  --> ⊢ Filter.Tendsto (fun n => ∑ l ∈ range n, (-1) ^ l * (mom A V l / ↑l !) * w t ^ l) Filter.atTop (nhds (lap A V (w t)))
  · refine tendsto_iff_dist_tendsto_zero.2 <| squeeze_zero' (.of_forall fun _ => dist_nonneg)
      ((Filter.eventually_ne_atTop 0).mono fun n hn => (dist_comm _ _).trans_le (h.taylor hn (w0 t ht)))
      (tendsto_pow_atTop_nhds_zero_of_lt_one (mul_nonneg hK (w0 t ht)) ?_)
    --> ⊢ K * w t < 1
    grw [le_of_abs_le (hw.apply ht), hy]
    --> ⊢ 1e-2 < 1
    norm_num

theorem Ctx.W_le' (X : Ctx) : X.W ≤ 60 ^ 180 / 10 ^ 20 := X.W_le.trans (by norm_num)

theorem Ctx.far (X : Ctx) (hK : 0 < K) (hu : 0 < u) (h : 270000 * K ≤ u) :
    X.W * (4500 * K / u) ^ 180 ≤ 270000 * K / u / 10 ^ 20 := by
  grw [X.W_le', div_mul_eq_mul_div, ← mul_pow, show 60 * (4500 * K / u) = 270000 * K / u by ring,
    pow_le_of_le_one (n := 180) (by positivity) ((div_le_one hu).2 h) (by simp)]

theorem N.exp3 (h : N X w y) (hy : y ≤ 0.003) :
    N X (fun t => Real.exp (3 * w t) - 1 - 3 * w t) (4.59 * y ^ 2) :=
  (((N.const 3).mul h).exp (by norm_num; linarith)).le (by norm_num; /-> ⊢ 51 / 100 * (3 * y) ^ 2 ≤ 459 / 100 * y ^ 2 -/ linarith)

theorem Sec.sup (h : Sec X A V ξ K r) (hu : 0 < u) : N X (fun t => dl X.R A V⁻¹ t u) (26.2 * r) :=
  h.n2.sup (fun t ht => (h.tame t ht).nice.inv) h.r_mem.1 hu

/-- The quadratic part of the cavity equation. -/
theorem Sec.quad (h : Sec X A V ξ K r) (h' : Sec X A V⁻¹ ξ' K' r) :
    N2 X (fun t u => exp (3 * dl X.R A V⁻¹ t u) - 1 - 3 * dl X.R A V⁻¹ t u) (18906 * r ^ 2) := by
  obtain ⟨r1, r2⟩ := h.r_mem
  --> r1 : 1 / 10 ^ 10 ≤ r;  r2 : r ≤ 1 / 10 ^ 6
  have r0 : 0 < r := by linarith
  refine ((sq_shape (lo := 27000000⁻¹) (hi := 27000000) (ε := 3151 * r ^ 2) (C := 6) (by norm_num)
    (by norm_num) (by positivity) (by norm_num) 35 (by norm_num) (by norm_num)).le
    (by linarith)).n2 fun u hu => ?_
  --> u : ℝ;  hu : 0 < u  ⊢ N X (fun t => …) (3151 * r ^ 2 * min 1 (min (u / 27000000⁻¹) (27000000 / u)))
  have key (s : ℝ) (hs : 0 < s) (k : s ≤ 1 → N X (fun t => dl X.R A V⁻¹ t u) (26.2 * r * s)) :
      N X (fun t => exp (3 * dl X.R A V⁻¹ t u) - 1 - 3 * dl X.R A V⁻¹ t u) (3151 * r ^ 2 * s) := by
    rcases le_total s 1 with e | e
    --> e : s ≤ 1
    · refine ((k e).exp3 (by grw [e]; linarith)).le ?_
      --> ⊢ 4.59 * (26.2 * r * s) ^ 2 ≤ 3151 * r ^ 2 * s
      grw [mul_pow _ s, pow_le_of_le_one hs.le e two_ne_zero]
      --> ⊢ 4.59 * ((26.2 * r) ^ 2 * s) ≤ 3151 * r ^ 2 * s
      linarith [mul_nonneg (sq_nonneg r) hs.le]
    --> e : 1 ≤ s
    · exact ((h.sup hu).exp3 (by linarith)).le (by grw [← e]; /-> ⊢ 4.59 * (26.2 * r) ^ 2 ≤ 3151 * r ^ 2 * 1 -/ linarith [sq_nonneg r])
  refine key _ (by positivity) (min_rec' (fun s => s ≤ 1 → N X _ (26.2 * r * s))
    (fun _ => (h.sup hu).le (by simp)) (min_rec' (fun s => s ≤ 1 → N X _ (26.2 * r * s))
      (fun e => ?_) fun e => ?_))
  --> e : u / 27000000⁻¹ ≤ 1  ⊢ N X (fun t => dl X.R A V⁻¹ t u) (26.2 * r * (u / 27000000⁻¹))
  · rw [div_inv_eq_mul] at e ⊢
    --> e : u * 27000000 ≤ 1  ⊢ N X (fun t => dl X.R A V⁻¹ t u) (26.2 * r * (u * 27000000))
    refine (h'.taylor (.const 1) (x := u * 27000000) (by norm_num) le_rfl (fun _ _ => ?_)
      ((N.const u).le (abs_of_pos hu).le) (fun _ _ => hu.le)
      (by gcongr; linarith [(h'.tame _ X.mem).K_le]) (by linarith)).conv (by simp) ?_
    --> x✝ : x✝¹ ∈ X.T  ⊢ |1| ≤ |1| * r * 60 ^ 180 / X.W
    · grw [le_div_iff₀ X.W_pos, X.W_le', ← r1]
      --> ⊢ |1| * (60 ^ 180 / 10 ^ 20) ≤ |1| * (1 / 10 ^ 10) * 60 ^ 180
      norm_num
    --> ⊢ |1| * r * (u * 27000000 + 0.51 * rexp (u * 27000000 / 6) * (u * 27000000) ^ 2) ≤ 26.2 * r * (u * 27000000)
    · grw [pow_le_of_le_one (by positivity) e two_ne_zero,
        (exp_le_exp.2 (by linarith)).trans exp_one_lt_three.le, abs_one]
      --> ⊢ 1 * r * (u * 27000000 + 0.51 * 3 * (u * 27000000)) ≤ 26.2 * r * (u * 27000000)
      linarith [mul_pos r0 hu]
  --> e : 27000000 / u ≤ 1  ⊢ N X (fun t => dl X.R A V⁻¹ t u) (26.2 * r * (27000000 / u))
  · have k := (h.tame _ X.mem).K_le
    --> k : K ≤ 100
    refine (N.of_le fun t ht => h.tail ht hu).le ?_
    --> ⊢ X.W * (4500 * K / u) ^ 180 ≤ 26.2 * r * (27000000 / u)
    grw [X.far (h.tame _ X.mem).K_pos hu (by linarith [(div_le_one hu).1 e]), k, ← r1]
    --> ⊢ 270000 * 100 / u / 10 ^ 20 ≤ 26.2 * (1 / 10 ^ 10) * (27000000 / u)
    field_simp
    --> ⊢ 270000 * 100 ≤ 10 ^ 10 * 26.2 * 27000000
    norm_num

/-- The first moment. -/
theorem Sec.first (h : Sec X A V ξ K r) :
    N X (fun t => mom A (V t) 1) (mom A (V X.R) 1 + 270000 * K * r) := by
  refine ((N.const (mom A (V X.R) 1)).add (h.moment (.const 1) (q := 60) (l := 0) (by norm_num)
    (fun _ _ => ?_) (by norm_num))).conv (by simp) ?_
  --> x✝ : x✝¹ ∈ X.T  ⊢ |1| ≤ |1| * r * 60 ^ 180 / X.W
  · grw [le_div_iff₀ X.W_pos, X.W_le', ← h.r_mem.1]
    --> ⊢ |1| * (60 ^ 180 / 10 ^ 20) ≤ |1| * (1 / 10 ^ 10) * 60 ^ 180
    norm_num
  --> ⊢ |mom A (V X.R) 1| + (4500 * K * 60) ^ (0 + 1) * (|1| * r) ≤ mom A (V X.R) 1 + 270000 * K * r
  · rw [abs_one, abs_of_nonneg (mom_nonneg (h.tame _ X.mem).nice 1)]
    --> ⊢ mom A (V X.R) 1 + (4500 * K * 60) ^ (0 + 1) * (1 * r) ≤ mom A (V X.R) 1 + 270000 * K * r
    exact le_of_eq (by ring)

end ER.Small

end

section -- ER.Small.Pert


/-! The terms of the cavity equation that depend explicitly on `t`. -/

namespace ER.Small

open MeasureTheory Finset Real Hankel ER.Tree

noncomputable def bf (R : ℝ) (A : Set Ω) (V : ℝ → Ω → ℝ) (t u : ℝ) : ℝ :=
  exp (3 * dl R A V⁻¹ t u) - exp (-(3 * lap A (V R)⁻¹ u))

variable {X : Ctx} {A A' : Set Ω} {V V' : ℝ → Ω → ℝ} {τ : ℝ → ℝ}
  {t u ξ ξ' ξi K K' Ki r r' m m' ρ x c : ℝ}

theorem bf_eq (R : ℝ) :
    bf R A V t u = (exp (3 * lap A (V t)⁻¹ u) - 1) / exp (3 * lap A (V R)⁻¹ u) := by
  simp [bf, dl, mul_sub, exp_sub, exp_neg, sub_div]

theorem Sec.bf_le (h : Sec X A V ξ K r) (hr : 1 / 10 ^ 10 ≤ r') (ht : t ∈ X.T) (hu : 0 < u) :
    |bf X.R A V t u| ≤ 79 * r * r' * (60 * min 1 (4500 * K / u)) ^ 180 / X.W := by
  have := (h.tame t ht).K_pos
  --> this : 0 < K
  have := h.n2.nonneg
  --> this : 0 ≤ r
  have := X.W_pos
  --> this : 0 < X.W
  have h0 {V} : 0 ≤ 3 * lap A V u := mul_nonneg three_pos.le lap_nonneg
  have h1 : lap A (V t)⁻¹ u ≤ 1 := lap_le_one (h.tame t ht).nice.inv hu.le
  have h2 : lap A (V t)⁻¹ u ≤ min 1 (4500 * K / u) ^ 180 :=
    min_rec' (fun s : ℝ => _ ≤ s ^ 180) (by rwa [one_pow]) ((h.tame t ht).tail hu)
  have h3 : exp (3 * lap A (V t)⁻¹ u) ≤ 2.8 ^ 3 := by
    grw [h1, ← show exp 1 ≤ 2.8 by linarith [exp_one_lt_d9]]
    --> ⊢ rexp (3 * 1) ≤ rexp 1 ^ 3
    simp
  have h4 := mul_le_mul_of_nonneg_right (add_one_le_exp (-(3 * lap A (V t)⁻¹ u)))
    (exp_pos (3 * lap A (V t)⁻¹ u)).le
  --> h4 : (-(3 * lap A (V t)⁻¹ u) + 1) * rexp (3 * lap A (V t)⁻¹ u) ≤ rexp (-(3 * lap A (V t)⁻¹ u)) * rexp (3 * lap A (V t)⁻¹ u)
  rw [← exp_add, neg_add_cancel, exp_zero] at h4
  --> h4 : (-(3 * lap A (V t)⁻¹ u) + 1) * rexp (3 * lap A (V t)⁻¹ u) ≤ 1
  have h5 : |bf X.R A V t u| ≤ 79 * lap A (V t)⁻¹ u := by
    grw [bf_eq, abs_div, abs_exp, div_le_self (abs_nonneg _) (one_le_exp h0),
      abs_of_nonneg (sub_nonneg.2 (one_le_exp h0))]
    --> ⊢ rexp (3 * lap A (V t)⁻¹ u) - 1 ≤ 79 * lap A (V t)⁻¹ u
    linarith [mul_le_mul_of_nonneg_right h3 (@h0 (V t)⁻¹), @h0 (V t)⁻¹]
  grw [h5, h2, le_div_iff₀ X.W_pos, X.W_le', ← hr, ← h.r_mem.1, mul_pow]
  --> ⊢ 79 * min 1 (4500 * K / u) ^ 180 * (60 ^ 180 / 10 ^ 20) ≤ 79 * (1 / 10 ^ 10) * (1 / 10 ^ 10) * (60 ^ 180 * min 1 (4500 * K / u) ^ 180)
  exact le_of_eq (by ring)

theorem Sec.bf_norm (h : Sec X A V ξ K r) (hu : 0 < u) :
    N X (fun t => bf X.R A V t u) (3 * lap A (V X.R)⁻¹ u + 79 * r) := by
  obtain ⟨r1, r2⟩ := h.r_mem
  --> r1 : 1 / 10 ^ 10 ≤ r;  r2 : r ≤ 1 / 10 ^ 6
  refine ((((h.sup hu).exp3 (by linarith)).add ((N.const 3).mul (h.sup hu))).add
    (.const (1 - exp (-(3 * lap A (V X.R)⁻¹ u))))).conv (fun t _ => by unfold bf; ring) ?_
  --> ⊢ 4.59 * (26.2 * r) ^ 2 + |3| * (26.2 * r) + |1 - rexp (-(3 * lap A (V X.R)⁻¹ u))| ≤ 3 * lap A (V X.R)⁻¹ u + 79 * r
  have := exp_taylor 1 (mul_nonneg three_pos.le (@lap_nonneg A (V X.R)⁻¹ u))
  --> this : |rexp (-(3 * lap A (V X.R)⁻¹ u)) - ∑ l ∈ range 1, (-1) ^ l * ((3 * lap A (V X.R)⁻¹ u) ^ l / ↑l.factorial)| ≤ (3 * lap A (V X.R)⁻¹ u) ^ 1 / ↑(Nat.factorial 1)
  rw [abs_sub_comm] at this
  --> this : |… - rexp (-(3 * lap A (V X.R)⁻¹ u))| ≤ …
  norm_num at this ⊢
  --> this : |1 - rexp (-(3 * lap A (V X.R)⁻¹ u))| ≤ 3 * lap A (V X.R)⁻¹ u
  --> ⊢ 459 / 100 * (131 / 5 * r) ^ 2 + 3 * (131 / 5 * r) + … ≤ 3 * lap A (V X.R)⁻¹ u + 79 * r
  nlinarith

theorem Sec.pert (h : Sec X A V ξ K r) (hi : Sec X A V⁻¹ ξi Ki r) (h' : Sec X A' V' ξ' K' r')
    (hm : mom A (V X.R) 1 ≤ m) (hm' : mom A' (V' X.R) 1 ≤ m') (hτ : N X τ ρ)
    (τ0 : ∀ t ∈ X.T, 0 ≤ τ t) (hc : 0.51 * exp (x / 6) ≤ c)
    (hx : 0 < m ∧ ρ * (4500 * K) * (270000 * K') ≤ x ∧ x ≤ 45) :
    N2 X (fun t u => bf X.R A V t u * (lap A' (V' t) (τ t * u) - P.real A') -
        bf X.R A V X.R u * (lap A' (V' X.R) (τ X.R * u) - P.real A'))
      ((3 * r' * x / (4500 * K) + 6 * ρ * m') * (0.61 * m) +
        3 * (r' * c + 1.02 * ξ' / 270000 ^ 2) * (x / (4500 * K)) ^ 2 * (0.74 * (2 * (ξ * K ^ 2))) +
        79 * r * (r' * (2 + x + c * x ^ 2) + 1.02 * ξ' * (x / 4500) ^ 2) * 2.45 +
        m' * ρ * (270000 * K * (3.02 * r))) := by
  obtain ⟨m0, hx, hx'⟩ := hx
  --> m0 : 0 < m;  hx : ρ * (4500 * K) * (270000 * K') ≤ x;  hx' : x ≤ 45
  have T := h.tame _ X.mem
  --> T : Tame A (V X.R) ξ K
  have T' := h'.tame _ X.mem
  --> T' : Tame A' (V' X.R) ξ' K'
  have K0 := T.K_pos
  --> K0 : 0 < K
  have K0' := T'.K_pos
  --> K0' : 0 < K'
  have ξ0 := T.ξ_pos
  --> ξ0 : 0 < ξ
  have ξ0' := T'.ξ_pos
  --> ξ0' : 0 < ξ'
  have ρ0 := hτ.nonneg
  --> ρ0 : 0 ≤ ρ
  have W0 := X.W_pos
  --> W0 : 0 < X.W
  have r0 : 0 < r := by linarith only [h.r_mem.1]
  have r0' : 0 < r' := by linarith only [h'.r_mem.1]
  have x0 : 0 ≤ x := le_trans (by positivity) hx
  have c0 : 0 ≤ c := le_trans (by positivity) hc
  have m0' := (mom_nonneg T'.nice 1).trans hm'
  --> m0' : 0 ≤ m'
  have nτ := ((N.const (-mom A' (V' X.R) 1)).le (s := m')
    (by rwa [abs_neg, abs_of_nonneg (mom_nonneg T'.nice 1)])).mul hτ
  --> nτ : N X (fun t => -mom A' (V' X.R) 1 * τ t) (m' * ρ)
  have nE : N2 X (fun t u => exp (3 * dl X.R A V⁻¹ t u) - 1) (3.02 * r) :=
    ((h.quad hi).add ((N.const 3).mul2 h.n2)).conv (by simp)
      (by norm_num; /-> ⊢ 18906 * r ^ 2 + 3 * r ≤ 151 / 50 * r -/ linarith only [mul_le_mul_of_nonneg_left h.r_mem.2 r0.le, r0])
  have lin := nτ.mul2 <| nE.weight (φ := fun u => if u ≤ 270000 * K then u else 0) (r := 270000 * K)
    fun u hu => by split_ifs with e <;> simp [abs_of_pos hu, e, K0.le]
  --> lin : N2 X (fun t u => -mom A' (V' X.R) 1 * τ t * ((if u ≤ 270000 * K then u else 0) * (rexp (3 * dl X.R A V⁻¹ t u) - 1))) (m' * ρ * (270000 * K * (3.02 * r)))
  refine (N2.add ?_ lin).conv (fun t _ u _ => (sub_add_cancel _ _).symm) le_rfl
  --> ⊢ N2 X (fun t u => … - -mom A' (V' X.R) 1 * τ t * ((if u ≤ 270000 * K then u else 0) * (rexp (3 * dl X.R A V⁻¹ t u) - 1))) (… + …)
  refine ((((sq_lap T.nice 0 hm (by positivity) (by norm_num)).mul (by positivity)).add
    ((sq_lap (A := A) T.nice 1 ((div_le_iff₀' two_pos).1 (T.bound 2 two_ne_zero)) (by positivity)
      (by norm_num)).mul (by positivity))).add
    (sq_shape (lo := 4500 * K) (hi := 270000 * K) (by positivity) (by linarith only [K0])
      (by positivity) (by norm_num) 5 (by linarith only [K0]) (by norm_num))).n2 fun u hu => ?_
  --> u : ℝ;  hu : 0 < u
  --> ⊢ N X (fun t => …) (… * (u ^ (0 + 1) * lap A (V X.R)⁻¹ u) + … * (u ^ (1 + 1) * lap A (V X.R)⁻¹ u) + … * min 1 (min (u / (4500 * K)) (270000 * K / u)))
  have φ0 := @lap_nonneg A (V X.R)⁻¹ u
  --> φ0 : 0 ≤ lap A (V X.R)⁻¹ u
  have w0 (t) (ht : t ∈ X.T) := mul_nonneg (τ0 t ht) hu.le
  --> w0 : ∀ t ∈ X.T, 0 ≤ τ t * u
  rcases lt_or_ge (270000 * K) u with e | e
  --> e : 270000 * K < u
  · have b (t) (ht : t ∈ X.T) : |bf X.R A V t u * (lap A' (V' t) (τ t * u) - P.real A')| ≤
        79 * r * r' * (270000 * K / u) / X.W := by
      grw [abs_mul, abs_sub_le_of_nonneg_of_le lap_nonneg (lap_le_one (h'.tame t ht).nice (w0 t ht))
        measureReal_nonneg measureReal_le_one, mul_one, h.bf_le h'.r_mem.1 ht hu, min_le_right,
        show 60 * (4500 * K / u) = 270000 * K / u by ring,
        pow_le_of_le_one (n := 180) (by positivity) ((div_le_one hu).2 e.le) (by simp)]
    refine (N.of_le fun t ht => (abs_sub _ _).trans (add_le_add (b t ht) (b _ X.mem))).conv
      (by simp [e.not_ge]) (le_add_of_nonneg_of_le (by positivity) ?_)
    --> ⊢ X.W * (79 * r * r' * (270000 * K / u) / X.W + 79 * r * r' * (270000 * K / u) / X.W) ≤ …
    have e1 := (div_le_one hu).2 e.le
    --> e1 : 270000 * K / u ≤ 1
    rw [min_eq_right (e1.trans ((one_le_div (by positivity)).2 (by linarith only [e, K0]))),
      min_eq_right e1]
    --> ⊢ … ≤ … * (270000 * K / u)
    calc _ = 79 * r * (r' * (2 + 0 + c * 0 ^ 2) + 1.02 * ξ' * (0 / 4500) ^ 2) * (270000 * K / u) := by
          field_simp; /-> ⊢ r' * (1 + 1) * 4500 ^ 2 = r' * (2 + 0 + 0 ^ 2 * c) * 4500 ^ 2 + 0 ^ 2 * 1.02 * ξ' -/ ring
      _ ≤ _ := by gcongr
  --> e : u ≤ 270000 * K
  obtain ⟨z, rfl⟩ : ∃ z, u = z * (4500 * K) := ⟨u / (4500 * K), by field_simp⟩
  have z0 : 0 < z := pos_of_mul_pos_left hu (by positivity)
  have z1 : z ≤ 60 := le_of_mul_le_mul_right (by linarith only [e]) K0
  rw [if_pos e, min_left_comm, min_eq_left ((one_le_div hu).2 e), mul_div_cancel_right₀ _ (by positivity)]
  have hw := hτ.mul ((N.const _).le (abs_of_pos hu).le)
  --> hw : N X (fun t => τ t * (z * (4500 * K))) (ρ * (z * (4500 * K)))  ⊢ (long)
  have hy : K' * (ρ * (z * (4500 * K))) ≤ x * z / 270000 := by
    linarith only [mul_le_mul_of_nonneg_right hx z0.le]
  have hq : 4500 * K / (z * (4500 * K)) = z⁻¹ := by field_simp
  have n1 := h'.taylor (h.bf_norm hu) (q := 60 * min 1 z⁻¹) (x := x * min z 1) (by positivity)
    (by simp) (fun t ht => (h.bf_le h'.r_mem.1 ht hu).trans (by rw [hq]; gcongr; /-> t : ℝ;  ht : t ∈ X.T  ⊢ 79 * r ≤ 3 * lap A (V X.R)⁻¹ (z * (4500 * K)) + 79 * r -/ linarith only [φ0]))
    hw w0 (by grw [← hx, show min z 1 = z * min 1 z⁻¹ by simp [mul_min_of_nonneg, z0.le, z0.ne']]
              --> ⊢ ρ * (z * (4500 * K)) * (4500 * K' * (60 * min 1 z⁻¹)) ≤ ρ * (4500 * K) * (270000 * K') * (z * min 1 z⁻¹)
              exact le_of_eq (by ring)) (by grw [min_le_right, mul_one, hx'])
  --> n1 : N X (fun t => bf X.R A V t (z * (4500 * K)) * dl X.R A' V' t (τ t * (z * (4500 * K)))) ((3 * lap A (V X.R)⁻¹ (z * (4500 * K)) + 79 * r) * r' * (x * min z 1 + 0.51 * rexp (x * min z 1 / 6) * (x * min z 1) ^ 2))
  --> ⊢ (long)
  have n2 := (h.bf_norm hu).mul (T'.base hw w0 (by grw [hy, z1, hx']; /-> ⊢ 45 * 60 / 270000 ≤ 1e-2 -/ norm_num))
  --> n2 : N X (fun t => bf X.R A V t (z * (4500 * K)) * (lap A' (V' X.R) (τ t * (z * (4500 * K))) - P.real A' + mom A' (V' X.R) 1 * (τ t * (z * (4500 * K))))) ((3 * lap A (V X.R)⁻¹ (z * (4500 * K)) + 79 * r) * (1.02 * (ξ' * K' ^ 2) * (ρ * (z * (4500 * K))) ^ 2))
  --> ⊢ (long)
  have b0 : |bf X.R A V X.R (z * (4500 * K))| ≤ 3 * lap A (V X.R)⁻¹ (z * (4500 * K)) := by
    simpa [bf, dl, abs_sub_comm] using exp_taylor 1 (mul_nonneg three_pos.le φ0)
  have b1 : |P.real A' - lap A' (V' X.R) (τ X.R * (z * (4500 * K)))| ≤ m' * (ρ * (z * (4500 * K))) := by
    have := w0 _ X.mem
    --> this : 0 ≤ τ X.R * (z * (4500 * K))
    grw [← le_of_abs_le (hw.apply X.mem), ← hm']
    --> ⊢ |P.real A' - lap A' (V' X.R) (τ X.R * (z * (4500 * K)))| ≤ mom A' (V' X.R) 1 * (τ X.R * (z * (4500 * K)))
    simpa [mom_zero, abs_sub_comm] using lap_taylor T'.nice A' 1 this
  refine ((n1.add n2).add (((N.const _).le b0).mul ((nτ.mul ((N.const _).le (abs_of_pos hu).le)).add
    ((N.const _).le b1)))).conv (fun t _ => by simp only [bf, dl, sub_self, mul_zero, exp_zero]; ring) ?_
  have s0 : 0 < min z 1 := by positivity
  have s1 := min_le_left z 1
  --> s1 : min z 1 ≤ z  ⊢ (long)
  have s2 := min_le_right z 1
  --> s2 : min z 1 ≤ 1  ⊢ (long)
  have s3 : z ≤ 60 * min z 1 := min_rec' (z ≤ 60 * ·) (by linarith only [z0]) (by linarith only [z1])
  generalize min z 1 = s at s0 s1 s2 s3
  --> s : ℝ;  s0 : 0 < s;  s1 : s ≤ z;  s2 : s ≤ 1;  s3 : z ≤ 60 * s  ⊢ (long)
  generalize lap A (V X.R)⁻¹ (z * (4500 * K)) = φ at φ0
  --> φ : ℝ;  φ0 : 0 ≤ φ
  --> ⊢ (3 * φ + 79 * r) * r' * (x * s + 0.51 * rexp (x * s / 6) * (x * s) ^ 2) + (3 * φ + 79 * r) * (1.02 * (ξ' * K' ^ 2) * (ρ * (z * (4500 * K))) ^ 2) + 3 * φ * (m' * ρ * (z * (4500 * K)) + m' * (ρ * (z * (4500 * K)))) ≤ … * ((z * (4500 * K)) ^ (0 + 1) * φ) + … * ((z * (4500 * K)) ^ (1 + 1) * φ) + … * s
  grw [show 0.51 * exp (x * s / 6) ≤ c by grw [s2, mul_one, hc], mul_assoc 1.02, mul_assoc ξ', ← mul_pow,
    hy]
  --> ⊢ (3 * φ + 79 * r) * r' * (x * s + c * (x * s) ^ 2) + (3 * φ + 79 * r) * (1.02 * (ξ' * (x * z / 270000) ^ 2)) + … ≤ …
  have e1 : φ * r' * (x * s + c * (x * s) ^ 2) ≤ φ * r' * (x * z + c * (x * z) ^ 2) := by gcongr
  have e2 : r * ξ' * (x * z) ^ 2 ≤ r * ξ' * (x * (60 * s)) ^ 2 := by gcongr
  have e3 := mul_le_mul_of_nonneg_left (pow_le_of_le_one s0.le s2 two_ne_zero)
    (show 0 ≤ r * (r' * c * x ^ 2 + 1.02 * ξ' * (x / 4500) ^ 2) by positivity)
  --> e3 : r * (r' * c * x ^ 2 + 1.02 * ξ' * (x / 4500) ^ 2) * s ^ 2 ≤ r * (r' * c * x ^ 2 + 1.02 * ξ' * (x / 4500) ^ 2) * s
  have e4 : 0 ≤ r * r' * s := by positivity
  linear_combination 3 * e1 + 79 * 1.02 / 270000 ^ 2 * e2 + 79 * e3 + 158 * e4 -
    3 * x * z * φ * (r' + (r' * c + 1.02 * ξ' / 270000 ^ 2) * x * z * (K * K⁻¹ + 1)) *
      mul_inv_cancel₀ K0.ne'

end ER.Small

end

section -- ER.Env


/-! API, owner helper4: the envelope for `3 * lapG t u`. The constants are frozen.
In float64, `env t (c * u) / (3 * lapG t u)` is at least 1.014, 1.010, 1.005 for `c` = 1, 1.08, 1.11. -/

namespace ER

noncomputable def env (t u : ℝ) : ℝ :=
  1 / (0.955 - 0.25 / (1 + 2 * (u / t)) - 0.45 / (1.2 + u) - 0.25 / (1 + 2 * (t * u))) - 1

/-- The limit of `env t (t * u)` as `t → 0`. -/
noncomputable def envS (u : ℝ) : ℝ := 1 / (0.33 - 0.25 / (1 + 2 * u)) - 1

/-- The limit of `env t u` as `t → 0`. -/
noncomputable def envM (u : ℝ) : ℝ := 1 / (0.705 - 0.45 / (1.2 + u)) - 1

/-- The limit of `env t (u / t)` as `t → 0`. -/
noncomputable def envL (u : ℝ) : ℝ := 1 / (0.955 - 0.25 / (1 + 2 * u)) - 1

/-- The true solution is inside the envelope, with a margin factor `q`. -/
def InEnv (q t : ℝ) : Prop := ∀ u, 0 < u → q * (3 * lapG t u) ≤ env t u

theorem Env.pole_mem {x : ℝ} (hx : 0 ≤ x) :
    0 ≤ 0.25 / (1 + 2 * x) ∧ 0.25 / (1 + 2 * x) ≤ 0.25 ∧ 0.25 - x / 2 ≤ 0.25 / (1 + 2 * x) :=
  ⟨by positivity, (div_le_iff₀ (by positivity)).2 (by linarith),
    (le_div_iff₀ (by positivity)).2 (by linarith [sq_nonneg x])⟩

theorem Env.mid_mem {x : ℝ} (hx : 0 ≤ x) :
    0 ≤ 0.45 / (1.2 + x) ∧ 0.45 / (1.2 + x) ≤ 0.375 ∧ 0.375 - x / 2 ≤ 0.45 / (1.2 + x) :=
  ⟨by positivity, (div_le_iff₀ (by positivity)).2 (by linarith),
    (le_div_iff₀ (by positivity)).2 (by linarith [sq_nonneg x])⟩

theorem Env.inv_mem {x a b : ℝ} (hx : 0 < x) (ha : (a + 1) * x ≤ 1) (hb : 1 ≤ (b + 1) * x) :
    a ≤ 1 / x - 1 ∧ 1 / x - 1 ≤ b :=
  ⟨le_sub_iff_add_le.2 ((le_div_iff₀ hx).2 ha), sub_le_iff_le_add.2 ((div_le_iff₀ hx).2 hb)⟩

theorem env_mem {t u : ℝ} (ht : 0 < t) (hu : 0 ≤ u) : 0.047 ≤ env t u ∧ env t u ≤ 11.5 := by
  obtain ⟨_, _, -⟩ := Env.pole_mem (div_nonneg hu ht.le)
  --> left✝¹ : 0 ≤ 0.25 / (1 + 2 * (u / t));  left✝ : 0.25 / (1 + 2 * (u / t)) ≤ 0.25
  obtain ⟨_, _, -⟩ := Env.pole_mem (mul_nonneg ht.le hu)
  --> left✝¹ : 0 ≤ 0.25 / (1 + 2 * (t * u));  left✝ : 0.25 / (1 + 2 * (t * u)) ≤ 0.25
  obtain ⟨_, _, -⟩ := Env.mid_mem hu
  --> left✝¹ : 0 ≤ 0.45 / (1.2 + u);  left✝ : 0.45 / (1.2 + u) ≤ 0.375
  apply Env.inv_mem <;> linarith

theorem envS_mem {u : ℝ} (hu : 0 ≤ u) : 2.03 ≤ envS u ∧ envS u ≤ 11.5 := by
  have := Env.pole_mem hu
  --> this : 0 ≤ 0.25 / (1 + 2 * u) ∧ 0.25 / (1 + 2 * u) ≤ 0.25 ∧ 0.25 - u / 2 ≤ 0.25 / (1 + 2 * u)
  apply Env.inv_mem <;> linarith

theorem envM_mem {u : ℝ} (hu : 0 ≤ u) : 0.418 ≤ envM u ∧ envM u ≤ 2.031 := by
  have := Env.mid_mem hu
  --> this : 0 ≤ 0.45 / (1.2 + u) ∧ 0.45 / (1.2 + u) ≤ 0.375 ∧ 0.375 - u / 2 ≤ 0.45 / (1.2 + u)
  apply Env.inv_mem <;> linarith

theorem envL_mem {u : ℝ} (hu : 0 ≤ u) : 0.047 ≤ envL u ∧ envL u ≤ 0.419 := by
  have := Env.pole_mem hu
  --> this : 0 ≤ 0.25 / (1 + 2 * u) ∧ 0.25 / (1 + 2 * u) ≤ 0.25 ∧ 0.25 - u / 2 ≤ 0.25 / (1 + 2 * u)
  apply Env.inv_mem <;> linarith

theorem Env.le_env {t u t' u' : ℝ} (ht : 0 < t) (hu : 0 ≤ u) (h1 : u / t ≤ u' / t') (h2 : u ≤ u')
    (h3 : t * u ≤ t' * u') : env t' u' ≤ env t u := by
  unfold env
  --> ⊢ 1 / (0.955 - 0.25 / (1 + 2 * (u' / t')) - 0.45 / (1.2 + u') - 0.25 / (1 + 2 * (t' * u'))) - 1 ≤ 1 / (0.955 - 0.25 / (1 + 2 * (u / t)) - 0.45 / (1.2 + u) - 0.25 / (1 + 2 * (t * u))) - 1
  gcongr 1 / (_ - _ / (_ + _ * ?_) - _ / (_ + ?_) - _ / (_ + _ * ?_)) - _
  --> ⊢ 0 < 0.955 - 0.25 / (1 + 2 * (u / t)) - 0.45 / (1.2 + u) - 0.25 / (1 + 2 * (t * u))
  linarith [(Env.pole_mem (div_nonneg hu ht.le)).2.1, (Env.pole_mem (mul_nonneg ht.le hu)).2.1,
    (Env.mid_mem hu).2.1]

theorem env_anti {t u v : ℝ} (ht : 0 < t) (hu : 0 ≤ u) (h : u ≤ v) : env t v ≤ env t u :=
  Env.le_env ht hu (by gcongr) h (by gcongr)

theorem env_compare {t t' u : ℝ} (ht' : 0 < t') (h : t' ≤ t) (hu : 0 ≤ u) :
    env t (u * t / t') ≤ env t' u := by
  have ht := ht'.trans_le h
  --> ht : 0 < t
  have : u ≤ u * t / t' := (le_div_iff₀ ht').2 (by gcongr)
  exact Env.le_env ht' hu (le_of_eq (by field_simp)) this (by gcongr)

theorem exp_le_env {t u : ℝ} (ht : 3 ≤ t) (hu : 0 ≤ u) :
    1.01 * (3 * Real.exp (-(t * u))) ≤ env t u := by
  have h3 := mul_le_mul_of_nonneg_right ht hu
  --> h3 : 3 * u ≤ t * u
  obtain ⟨x, hx⟩ : ∃ x, t * u = 3 * x := ⟨t * u / 3, by ring⟩
  have hux : u ≤ x := by linarith
  have h0 := hu.trans hux
  --> h0 : 0 ≤ x
  refine le_trans ?_ (Env.le_env (t' := 3) (by linarith) hu (by gcongr) hux hx.le)
  --> ⊢ 1.01 * (3 * Real.exp (-(t * u))) ≤ env 3 x
  grw [hx, Real.exp_neg, ← Real.quadratic_le_exp_of_nonneg (by positivity)]
  --> ⊢ 1.01 * (3 * (1 + 3 * x + (3 * x) ^ 2 / 2)⁻¹) ≤ env 3 x
  rw [env, le_sub_iff_add_le, le_div_iff₀]
  --> ⊢ (… + 1) * (0.955 - 0.25 / (1 + 2 * (x / 3)) - 0.45 / (1.2 + x) - 0.25 / (1 + 2 * (3 * x))) ≤ 1
  · field_simp
    --> ⊢ (1.01 * 3 * 2 + ((1 + 3 * x) * 2 + 3 ^ 2 * x ^ 2)) * (((0.955 * (3 + x * 2) - 3 * 0.25) * (1.2 + x) - (3 + x * 2) * 0.45) * (1 + 3 * x * 2) - 0.25 * (3 + x * 2) * (1.2 + x)) ≤ ((1 + 3 * x) * 2 + 3 ^ 2 * x ^ 2) * (3 + x * 2) * (1.2 + x) * (1 + 3 * x * 2)
    linarith [sq_nonneg (x - 1), pow_nonneg h0 2, pow_nonneg h0 3, pow_nonneg h0 4, pow_nonneg h0 5]
  --> ⊢ 0 < 0.955 - 0.25 / (1 + 2 * (x / 3)) - 0.45 / (1.2 + x) - 0.25 / (1 + 2 * (3 * x))
  · linarith [(Env.pole_mem (div_nonneg h0 three_pos.le)).2.1,
      (Env.pole_mem (mul_nonneg three_pos.le h0)).2.1, (Env.mid_mem h0).2.1]

end ER

end

section -- ER.Hankel.Riesz


/-! Weighted `L²` norms are determined by Laplace transforms. -/

namespace ER.Hankel

open MeasureTheory Set Real

theorem exists_inner_eq {V H : Type*} [AddCommGroup V] [Module ℝ V] [NormedAddCommGroup H]
    [InnerProductSpace ℝ H] [CompleteSpace H] (A : V →ₗ[ℝ] H) (B : V →ₗ[ℝ] ℝ) {C : ℝ}
    (h : ∀ v, 2 * B v ≤ C + ‖A v‖ ^ 2) : ∃ x : H, ‖x‖ ^ 2 ≤ C ∧ ∀ v, inner ℝ x (A v) = B v := by
  have hC : 0 ≤ C := by simpa using h 0
  have hb (v : V) : ‖B v‖ ≤ √C * ‖A v‖ := by
    have := discrim_le_zero (a := ‖A v‖ ^ 2) (b := -2 * B v) (c := C) fun x => by
      --> x : ℝ  ⊢ 0 ≤ ‖A v‖ ^ 2 * (x * x) + -2 * B v * x + C
      have := h (x • v)
      --> this : 2 * B (x • v) ≤ C + ‖A (x • v)‖ ^ 2
      rw [map_smul, map_smul, norm_smul, mul_pow, norm_eq_abs, sq_abs, smul_eq_mul] at this
      --> this : 2 * (x * B v) ≤ C + x ^ 2 * ‖A v‖ ^ 2
      linarith
    --> this : discrim (‖A v‖ ^ 2) (-2 * B v) C ≤ 0
    refine abs_le_of_sq_le_sq ?_ (by positivity)
    --> ⊢ B v ^ 2 ≤ (√C * ‖A v‖) ^ 2
    rw [mul_pow, sq_sqrt hC]
    --> ⊢ B v ^ 2 ≤ C * ‖A v‖ ^ 2
    unfold discrim at this
    --> this : (-2 * B v) ^ 2 - 4 * ‖A v‖ ^ 2 * C ≤ 0
    linarith
  have e (v : V) := B.compLeftInverse_apply_of_bdd A ⟨_, hb⟩ v _ rfl
  --> e : ∀ (v : V), (B.compLeftInverse A) ⟨A v, ⋯⟩ = B v
  obtain ⟨g, hg, hn⟩ := exists_extension_norm_eq _ (B.compLeftInverse A)
  --> g : StrongDual ℝ H;  hg : ∀ (x : ↥A.range), g ↑x = (B.compLeftInverse A) x
  --> hn : ‖g‖ = ‖B.compLeftInverse A‖
  refine ⟨(InnerProductSpace.toDual ℝ H).symm g, ?_, fun v => ?_⟩
  --> ⊢ ‖(InnerProductSpace.toDual ℝ H).symm g‖ ^ 2 ≤ C
  · rw [← le_sqrt (norm_nonneg _) hC, LinearIsometryEquiv.norm_map, hn]
    --> ⊢ ‖B.compLeftInverse A‖ ≤ √C
    refine ContinuousLinearMap.opNorm_le_bound _ (sqrt_nonneg C) ?_
    --> ⊢ ∀ (x : ↥A.range), ‖(B.compLeftInverse A) x‖ ≤ √C * ‖x‖
    rintro ⟨_, v, rfl⟩
    --> v : V  ⊢ ‖(B.compLeftInverse A) ⟨A v, ⋯⟩‖ ≤ √C * ‖⟨A v, ⋯⟩‖
    exact (congrArg norm (e v)).trans_le (hb v)
  --> v : V  ⊢ inner ℝ ((InnerProductSpace.toDual ℝ H).symm g) (A v) = B v
  · rw [InnerProductSpace.toDual_symm_apply, ← e, ← hg]

theorem ae_zero_of_moments {f : ℝ → ℝ} (h : ∀ n : ℕ, HasInt (fun u => exp (-u) ^ n * f u) 0) :
    ∀ᵐ u ∂volume.restrict (Ioi 0), f u / u = 0 := by
  have h0 : HasInt f 0 := by simpa using h 0
  have hp (p : Polynomial ℝ) : HasInt (fun u => p.eval (exp (-u)) * f u) 0 := by
    induction p using Polynomial.induction_on' with
    --> q : Polynomial ℝ;  hp : HasInt (fun u => Polynomial.eval (rexp (-u)) p * f u) 0
    --> hq : HasInt (fun u => Polynomial.eval (rexp (-u)) q * f u) 0
    --> ⊢ HasInt (fun u => Polynomial.eval (rexp (-u)) (p + q) * f u) 0
    | add p q hp hq => simpa [add_mul] using hp.add hq
    --> n : ℕ;  c : ℝ  ⊢ HasInt (fun u => Polynomial.eval (rexp (-u)) ((Polynomial.monomial n) c) * f u) 0
    | monomial n c => simpa [mul_assoc] using (h n).mul c
  obtain ⟨M, hM⟩ : ∃ M, HasInt (fun u => |f u|) M :=
    ⟨_, (HasInt.of_integrableOn h0.int.abs).congr fun u hu => by
      --> u : ℝ;  hu : 0 < u  ⊢ u * |f u / u| = |f u|
      rw [abs_div, abs_of_pos hu]; /-> ⊢ u * (|f u| / u) = |f u| -/ field_simp⟩
  have hc (g : ℝ → ℝ) (hg : Continuous g) (h1 : ∀ x, ‖g x‖ ≤ 1) :
      ∫ u in Ioi 0, g (exp (-u)) * (f u / u) = 0 := by
    have hI := HasInt.of_integrableOn
      (h0.int.bdd_mul (f := fun u => g (exp (-u))) (by fun_prop) (.of_forall fun _ => h1 _))
    --> hI : HasInt (fun u => u * (g (rexp (-u)) * (f u / u))) (∫ (u : ℝ) in Ioi 0, g (rexp (-u)) * (f u / u))
    generalize ∫ u in Ioi 0, g (exp (-u)) * (f u / u) = I at hI ⊢
    --> I : ℝ;  hI : HasInt (fun u => u * (g (rexp (-u)) * (f u / u))) I  ⊢ I = 0
    have hI := hI.congr (ψ := fun u => g (exp (-u)) * f u) fun u hu => by field_simp
    --> hI : HasInt (fun u => g (rexp (-u)) * f u) I
    have key (ε : ℝ) (hε : 0 < ε) : |I - 0| ≤ ε * M := by
      obtain ⟨p, hε⟩ := exists_polynomial_near_of_continuousOn 0 1 g hg.continuousOn ε hε
      --> p : Polynomial ℝ;  hε : ∀ x ∈ Icc 0 1, |Polynomial.eval x p - g x| < ε
      refine (hI.sub (hp p)).abs_le (hM.mul ε) fun u hu => ?_
      --> u : ℝ;  hu : 0 < u  ⊢ |g (rexp (-u)) * f u - Polynomial.eval (rexp (-u)) p * f u| ≤ ε * |f u|
      rw [← sub_mul, abs_mul, abs_sub_comm]
      --> ⊢ |Polynomial.eval (rexp (-u)) p - g (rexp (-u))| * |f u| ≤ ε * |f u|
      gcongr
      --> ⊢ |Polynomial.eval (rexp (-u)) p - g (rexp (-u))| ≤ ε
      exact (hε _ ⟨(exp_pos _).le, by simpa using hu.le⟩).le
    have : Filter.Tendsto (fun ε : ℝ => ε * M) (nhdsWithin 0 (Ioi 0)) (nhds (0 * M)) :=
      (continuous_mul_const M).continuousWithinAt
    simpa using ge_of_tendsto this (eventually_nhdsWithin_of_forall key)
  refine ae_eq_zero_of_forall_setIntegral_isCompact_eq_zero h0.int fun s hs => ?_
  --> s : Set ℝ;  hs : IsCompact s  ⊢ ∫ (x : ℝ) in s, f x / x ∂volume.restrict (Ioi 0) = 0
  have hK := (hs.image (f := fun u => exp (-u)) (by fun_prop)).isClosed
  --> hK : IsClosed ((fun u => rexp (-u)) '' s)
  have h1 (n : ℕ) (x : ℝ) : ‖(hK.apprSeq n x : ℝ)‖ ≤ 1 := by
    simpa using HasOuterApproxClosed.apprSeq_apply_le_one hK n x
  rw [← integral_indicator hs.measurableSet]
  --> ⊢ ∫ (x : ℝ) in Ioi 0, s.indicator (fun x => f x / x) x ∂volume = 0
  refine tendsto_nhds_unique (tendsto_integral_of_dominated_convergence _
    (fun n => .mul (by fun_prop) h0.int.1) h0.int.norm (fun n => .of_forall fun u => ?_)
    (.of_forall fun u => ?_)) (tendsto_const_nhds.congr fun n => (hc _ (by fun_prop) (h1 n)).symm)
  --> n : ℕ;  u : ℝ  ⊢ ‖((fun a => ↑((hK.apprSeq n) (rexp (-a)))) * fun u => f u / u) u‖ ≤ ‖f u / u‖
  · grw [Pi.mul_apply, norm_mul, h1, one_mul]
  --> u : ℝ
  --> ⊢ Filter.Tendsto (fun n => ((fun a => ↑((hK.apprSeq n) (rexp (-a)))) * fun u => f u / u) u) Filter.atTop (nhds (s.indicator (fun x => f x / x) u))
  · convert! (NNReal.tendsto_coe.2 (tendsto_pi_nhds.1 (HasOuterApproxClosed.tendsto_apprSeq hK)
      (exp (-u)))).mul_const (f u / u) using 2
    --> ⊢ s.indicator (fun x => f x / x) u = ↑(((fun u => rexp (-u)) '' s).indicator (fun x => 1) (rexp (-u))) * (f u / u)
    by_cases hu : u ∈ s <;> simp [hu]

noncomputable def bump (x : ℝ) : ℝ := x * exp (-x)

@[fun_prop] theorem continuous_bump : Continuous bump := by unfold bump; /-> ⊢ Continuous fun x => x * rexp (-x) -/ fun_prop

/-- `k` is the Gram matrix of the family `φ` for the weight `ρ`. -/
def Gram (ρ : ℝ → ℝ) (φ k : ℝ → ℝ → ℝ) : Prop :=
  ∀ ζ η, 0 < ζ → 0 < η → HasInt (fun u => ρ u * (φ ζ u * φ η u)) (k ζ η)

/-- The squared norm of `b` is at most `C` in the space with reproducing kernel `k`. -/
def Dom (k : ℝ → ℝ → ℝ) (b : ℝ → ℝ) (C : ℝ) : Prop :=
  ∀ (s : Finset {ζ : ℝ // 0 < ζ}) (w : {ζ : ℝ // 0 < ζ} → ℝ),
    2 * ∑ ζ ∈ s, w ζ * b ζ ≤ C + ∑ ζ ∈ s, ∑ η ∈ s, w ζ * w η * k ζ η

variable {ρ f b : ℝ → ℝ} {φ k k' k'' : ℝ → ℝ → ℝ} {C : ℝ}

theorem Dom.add (h : Dom k b C) (h' : Dom k' (fun _ => 0) 0) {c : ℝ} (hc : 0 ≤ c)
    (e : ∀ ζ η, 0 < ζ → 0 < η → k'' ζ η = k ζ η + c * k' ζ η) : Dom k'' b C := by
  intro s w
  --> s : Finset { ζ // 0 < ζ };  w : { ζ // 0 < ζ } → ℝ
  --> ⊢ 2 * ∑ ζ ∈ s, w ζ * b ↑ζ ≤ C + ∑ ζ ∈ s, ∑ η ∈ s, w ζ * w η * k'' ↑ζ ↑η
  have e (ζ η : {ζ : ℝ // 0 < ζ}) := e ζ η ζ.2 η.2
  --> e : ∀ (ζ η : { ζ // 0 < ζ }), k'' ↑ζ ↑η = k ↑ζ ↑η + c * k' ↑ζ ↑η
  have h' := h' s w
  --> h' : 2 * ∑ ζ ∈ s, w ζ * (fun x => 0) ↑ζ ≤ 0 + ∑ ζ ∈ s, ∑ η ∈ s, w ζ * w η * k' ↑ζ ↑η
  simp only [mul_zero, Finset.sum_const_zero, zero_add] at h'
  --> h' : 0 ≤ ∑ ζ ∈ s, ∑ η ∈ s, w ζ * w η * k' ↑ζ ↑η
  simp only [e, mul_add, Finset.sum_add_distrib, mul_left_comm _ c, ← Finset.mul_sum]
  --> ⊢ 2 * ∑ ζ ∈ s, w ζ * b ↑ζ ≤ C + (∑ x ∈ s, ∑ x_1 ∈ s, w x * w x_1 * k ↑x ↑x_1 + c * ∑ i ∈ s, ∑ i_1 ∈ s, w i * w i_1 * k' ↑i ↑i_1)
  linarith [h s w, mul_nonneg hc h']

theorem Gram.dom (hk : Gram ρ φ k) (hρ : ∀ u, 0 < u → 0 < ρ u)
    (hb : ∀ ζ, 0 < ζ → HasInt (fun u => φ ζ u * f u) (b ζ))
    (hf : HasInt (fun u => f u ^ 2 / ρ u) C) : Dom k b C := by
  intro s w
  --> s : Finset { ζ // 0 < ζ };  w : { ζ // 0 < ζ } → ℝ
  --> ⊢ 2 * ∑ ζ ∈ s, w ζ * b ↑ζ ≤ C + ∑ ζ ∈ s, ∑ η ∈ s, w ζ * w η * k ↑ζ ↑η
  have h1 : HasInt (fun u => (∑ ζ ∈ s, w ζ * φ ζ u) * f u) _ :=
    (HasInt.sum s fun ζ => (hb ζ ζ.2).mul (w ζ)).congr fun u _ => by
      --> u : ℝ;  x✝ : 0 < u  ⊢ ∑ i ∈ s, w i * (φ (↑i) u * f u) = (∑ ζ ∈ s, w ζ * φ (↑ζ) u) * f u
      simp only [Finset.sum_mul, mul_assoc]
  --> h1 : HasInt (fun u => (∑ ζ ∈ s, w ζ * φ (↑ζ) u) * f u) (∑ i ∈ s, w i * b ↑i)
  have h2 : HasInt (fun u => ρ u * (∑ ζ ∈ s, w ζ * φ ζ u) ^ 2) _ :=
    (HasInt.sum s fun ζ => HasInt.sum s fun η => (hk ζ η ζ.2 η.2).mul (w ζ * w η)).congr fun u _ => by
      --> u : ℝ;  x✝ : 0 < u
      --> ⊢ ∑ i ∈ s, ∑ i_1 ∈ s, w i * w i_1 * (ρ u * (φ (↑i) u * φ (↑i_1) u)) = ρ u * (∑ ζ ∈ s, w ζ * φ (↑ζ) u) ^ 2
      rw [sq, Finset.sum_mul_sum]
      --> ⊢ … = ρ u * ∑ i ∈ s, ∑ j ∈ s, w i * φ (↑i) u * (w j * φ (↑j) u)
      simp only [Finset.mul_sum]
      --> ⊢ … = ∑ x ∈ s, ∑ i ∈ s, ρ u * (w x * φ (↑x) u * (w i * φ (↑i) u))
      exact Finset.sum_congr rfl fun _ _ => Finset.sum_congr rfl fun _ _ => by ring
  --> h2 : HasInt (fun u => ρ u * (∑ ζ ∈ s, w ζ * φ (↑ζ) u) ^ 2) (∑ i ∈ s, ∑ i_1 ∈ s, w i * w i_1 * k ↑i ↑i_1)
  refine (h1.mul 2).le (hf.add h2) fun u hu => ?_
  --> u : ℝ;  hu : 0 < u
  --> ⊢ 2 * ((∑ ζ ∈ s, w ζ * φ (↑ζ) u) * f u) ≤ f u ^ 2 / ρ u + ρ u * (∑ ζ ∈ s, w ζ * φ (↑ζ) u) ^ 2
  generalize ∑ ζ ∈ s, w ζ * φ ζ u = y
  --> y : ℝ  ⊢ 2 * (y * f u) ≤ f u ^ 2 / ρ u + ρ u * y ^ 2
  rw [← sub_le_iff_le_add, le_div_iff₀ (hρ u hu)]
  --> ⊢ (2 * (y * f u) - ρ u * y ^ 2) * ρ u ≤ f u ^ 2
  linarith [sq_nonneg (f u - ρ u * y)]

theorem Gram.dom_zero (hk : Gram ρ φ k) (hρ : ∀ u, 0 < u → 0 < ρ u) : Dom k (fun _ => 0) 0 :=
  hk.dom (f := fun _ => 0) hρ (fun _ _ => by simpa using HasInt.zero) (by simpa using HasInt.zero)

theorem hasInt_inner {x y : Lp ℝ 2 (volume.restrict (Ioi (0 : ℝ)))} {f g : ℝ → ℝ}
    (hf : x =ᵐ[volume.restrict (Ioi 0)] f) (hg : y =ᵐ[volume.restrict (Ioi 0)] g) :
    HasInt (fun u => u * (f u * g u)) (inner ℝ x y) := by
  have e : (fun u => inner ℝ (x u) (y u)) =ᵐ[volume.restrict (Ioi 0)] fun u => f u * g u := by
    filter_upwards [hf, hg] with u h1 h2
    --> u : ℝ;  h1 : ↑↑x u = f u;  h2 : ↑↑y u = g u  ⊢ inner ℝ (↑↑x u) (↑↑y u) = f u * g u
    rw [h1, h2]
    --> ⊢ inner ℝ (f u) (g u) = f u * g u
    exact mul_comm _ _
  rw [L2.inner_def, integral_congr_ae e]
  --> ⊢ HasInt (fun u => u * (f u * g u)) (∫ (a : ℝ) in Ioi 0, f a * g a)
  exact .of_integrableOn ((L2.integrable_inner x y).congr e)

theorem Gram.of_dom (hk : Gram ρ (fun ζ u => bump (ζ * u)) k) (hm : Measurable ρ)
    (hρ : ∀ u, 0 < u → 0 < ρ u) (hb : ∀ ζ, 0 < ζ → HasInt (fun u => bump (ζ * u) * f u) (b ζ))
    (h : Dom k b C) : ∃ J ≤ C, HasInt (fun u => f u ^ 2 / ρ u) J := by
  obtain ⟨r, hrm, hr⟩ : ∃ r : ℝ → ℝ, Measurable r ∧ ∀ u, 0 < u → ρ u = u * r u ^ 2 :=
    ⟨fun u => √(ρ u / u), by fun_prop, fun u hu => by
      --> u : ℝ;  hu : 0 < u  ⊢ ρ u = u * (fun u => √(ρ u / u)) u ^ 2
      rw [sq_sqrt (div_pos (hρ u hu) hu).le]; /-> ⊢ ρ u = u * (ρ u / u) -/ field_simp⟩
  have (ζ : {ζ : ℝ // 0 < ζ}) : ∃ a : Lp ℝ 2 (volume.restrict (Ioi (0 : ℝ))),
      a =ᵐ[volume.restrict (Ioi 0)] fun u => r u * bump (ζ * u) := by
    refine ⟨_, MemLp.coeFn_toLp ((memLp_two_iff_integrable_sq (by fun_prop)).2 ?_)⟩
    --> ⊢ Integrable (fun x => (r x * bump (↑ζ * x)) ^ 2) (volume.restrict (Ioi 0))
    refine (hk ζ ζ ζ.2 ζ.2).int.congr_fun (fun u (hu : 0 < u) => ?_) measurableSet_Ioi
    --> u : ℝ;  hu : 0 < u
    --> ⊢ (fun u => ρ u * ((fun ζ u => bump (ζ * u)) (↑ζ) u * (fun ζ u => bump (ζ * u)) (↑ζ) u) / u) u = (r u * bump (↑ζ * u)) ^ 2
    simp only [hr u hu]
    --> ⊢ u * r u ^ 2 * (bump (↑ζ * u) * bump (↑ζ * u)) / u = (r u * bump (↑ζ * u)) ^ 2
    field_simp
  choose a ha using this
  --> a : { ζ // 0 < ζ } → ↥(Lp ℝ 2 (volume.restrict (Ioi 0)))
  --> ha : ∀ (ζ : { ζ // 0 < ζ }), ↑↑(a ζ) =ᵐ[volume.restrict (Ioi 0)] fun u => r u * bump (↑ζ * u)
  have hi (ζ η) : inner ℝ (a ζ) (a η) = k ζ η :=
    (hasInt_inner (ha ζ) (ha η)).unique (hk ζ η ζ.2 η.2) fun u hu => by rw [hr u hu]; /-> ζ η : { ζ // 0 < ζ };  u : ℝ;  hu : 0 < u  ⊢ u * (r u * bump (↑ζ * u) * (r u * bump (↑η * u))) = u * r u ^ 2 * ((fun ζ u => bump (ζ * u)) (↑ζ) u * (fun ζ u => bump (ζ * u)) (↑η) u) -/ ring
  obtain ⟨x, hx, hxb⟩ := exists_inner_eq (Finsupp.linearCombination ℝ a)
    (Finsupp.linearCombination ℝ fun ζ => b ζ.1) (C := C) fun w => by
      --> w : { ζ // 0 < ζ } →₀ ℝ
      --> ⊢ 2 * (Finsupp.linearCombination ℝ fun ζ => b ↑ζ) w ≤ C + ‖(Finsupp.linearCombination ℝ a) w‖ ^ 2
      rw [← real_inner_self_eq_norm_sq]
      --> ⊢ … ≤ C + inner ℝ ((Finsupp.linearCombination ℝ a) w) ((Finsupp.linearCombination ℝ a) w)
      refine (h w.support w).trans_eq (congrArg (C + ·) ?_)
      --> ⊢ ∑ ζ ∈ w.support, ∑ η ∈ w.support, w ζ * w η * k ↑ζ ↑η = …
      simp only [Finsupp.linearCombination_apply, Finsupp.sum, sum_inner, real_inner_smul_left]
      --> ⊢ … = ∑ x ∈ w.support, w x * inner ℝ (a x) (∑ x ∈ w.support, w x • a x)
      simp only [inner_sum, real_inner_smul_right, hi, Finset.mul_sum, mul_assoc]
  --> x : ↥(Lp ℝ 2 (volume.restrict (Ioi 0)));  hx : ‖x‖ ^ 2 ≤ C
  --> hxb : ∀ (v : { ζ // 0 < ζ } →₀ ℝ), inner ℝ x ((Finsupp.linearCombination ℝ a) v) = (Finsupp.linearCombination ℝ fun ζ => b ↑ζ) v
  have := ae_zero_of_moments (f := fun u => bump u * (f u - u * r u * x u)) fun n => by
    --> n : ℕ  ⊢ HasInt (fun u => rexp (-u) ^ n * (bump u * (f u - u * r u * ↑↑x u))) 0
    have hn : (0 : ℝ) < n + 1 := by positivity
    have e := hxb (Finsupp.single ⟨_, hn⟩ 1)
    --> e : inner ℝ x ((Finsupp.linearCombination ℝ a) fun₀ | ⟨↑n + 1, hn⟩ => 1) = (Finsupp.linearCombination ℝ fun ζ => b ↑ζ) fun₀ | ⟨↑n + 1, hn⟩ => 1
    simp only [Finsupp.linearCombination_single, one_smul] at e
    --> e : inner ℝ x (a ⟨↑n + 1, hn⟩) = b (↑n + 1)
    refine (((hb _ hn).sub (hasInt_inner (x := x) .rfl (ha ⟨_, hn⟩))).mul (n + 1)⁻¹).conv
      (fun u hu => ?_) (by rw [e]; /-> ⊢ (↑n + 1)⁻¹ * (b (↑n + 1) - b (↑n + 1)) = 0 -/ ring)
    --> u : ℝ;  hu : 0 < u
    --> ⊢ (↑n + 1)⁻¹ * (bump ((↑n + 1) * u) * f u - u * (↑↑x u * (r u * bump (↑⟨↑n + 1, hn⟩ * u)))) = …
    have : exp (-((n + 1) * u)) = exp (-u) ^ n * exp (-u) := by
      rw [← exp_nat_mul, ← exp_add]; /-> ⊢ rexp (-((↑n + 1) * u)) = rexp (↑n * -u + -u) -/ ring_nf
    simp only [bump, this]
    --> ⊢ (↑n + 1)⁻¹ * ((↑n + 1) * u * (rexp (-u) ^ n * rexp (-u)) * f u - u * (↑↑x u * (r u * ((↑n + 1) * u * (rexp (-u) ^ n * rexp (-u)))))) = rexp (-u) ^ n * (u * rexp (-u) * (f u - u * r u * ↑↑x u))
    field_simp
  --> this : ∀ᵐ (u : ℝ) ∂volume.restrict (Ioi 0), bump u * (f u - u * r u * ↑↑x u) / u = 0
  refine ⟨_, hx, ?_⟩
  --> ⊢ HasInt (fun u => f u ^ 2 / ρ u) (‖x‖ ^ 2)
  have hx := hasInt_inner (x := x) (y := x) .rfl .rfl
  --> hx : HasInt (fun u => u * (↑↑x u * ↑↑x u)) (inner ℝ x x)
  rw [real_inner_self_eq_norm_sq] at hx
  --> hx : HasInt (fun u => u * (↑↑x u * ↑↑x u)) (‖x‖ ^ 2)
  have e : (fun u => u * (x u * x u) / u) =ᵐ[volume.restrict (Ioi 0)] fun u => f u ^ 2 / ρ u / u := by
    filter_upwards [this, ae_restrict_mem measurableSet_Ioi] with u e (hu : 0 < u)
    --> u : ℝ;  e : bump u * (f u - u * r u * ↑↑x u) / u = 0;  hu : 0 < u
    --> ⊢ u * (↑↑x u * ↑↑x u) / u = f u ^ 2 / ρ u / u
    have e : f u = u * r u * x u := by simpa [bump, hu.ne', sub_eq_zero] using e
    congr 1
    --> ⊢ u * (↑↑x u * ↑↑x u) = f u ^ 2 / ρ u
    rw [eq_div_iff (hρ u hu).ne', e, hr u hu]
    --> ⊢ u * (↑↑x u * ↑↑x u) * (u * r u ^ 2) = (u * r u * ↑↑x u) ^ 2
    ring
  exact ⟨hx.int.congr e, (integral_congr_ae e).symm.trans hx.eq⟩

end ER.Hankel

end

section -- ER.Hankel.Odd


/-! The operator inequality `u + 0.079 + 1.131 K ≥ 0`, which is tridiagonal in the Laguerre basis. -/

namespace ER.Hankel

open Filter Topology

noncomputable def tri (x y : ℕ → ℝ) (n : ℕ) : ℝ :=
  (1 + (0.079 + 1.131 * (-1) ^ n) / (n + 1)) * (x n * y n) - (x n * y (n + 1) + x (n + 1) * y n) / 2

def Pivot (N : ℕ) (r : ℝ) : Prop := ∀ x : ℕ → ℝ, 0 ≤ ∑ n ∈ Finset.range N, tri x x n + r * x N ^ 2

theorem Pivot.step {N : ℕ} {r : ℝ} (h : Pivot N r) (s : ℝ)
    (hs : 0 < s ∧ 1 ≤ 4 * s * (1 + (0.079 + 1.131 * (-1) ^ N) / (N + 1) - r) := by norm_num) :
    Pivot (N + 1) s := by
  intro x
  --> x : ℕ → ℝ  ⊢ 0 ≤ ∑ n ∈ Finset.range (N + 1), tri x x n + s * x (N + 1) ^ 2
  have : 0 ≤ tri x x N - r * x N ^ 2 + s * x (N + 1) ^ 2 := by
    refine nonneg_of_mul_nonneg_right ?_ hs.1
    --> ⊢ 0 ≤ s * (tri x x N - r * x N ^ 2 + s * x (N + 1) ^ 2)
    unfold tri
    --> ⊢ 0 ≤ s * ((1 + (79e-3 + 1.131 * (-1) ^ N) / (↑N + 1)) * (x N * x N) - (x N * x (N + 1) + x (N + 1) * x N) / 2 - r * x N ^ 2 + s * x (N + 1) ^ 2)
    linarith [mul_le_mul_of_nonneg_right hs.2 (sq_nonneg (x N)), sq_nonneg (x N - 2 * s * x (N + 1))]
  rw [Finset.sum_range_succ]
  --> ⊢ 0 ≤ ∑ x_1 ∈ Finset.range N, tri x x x_1 + tri x x N + s * x (N + 1) ^ 2
  linarith [h x]

theorem pivot_even (k : ℕ) : Pivot (2 * k + 14) (1 / 2 + 0.916 / (2 * k + 14)) := by
  induction k with
  | zero =>
    --> ⊢ Pivot (2 * 0 + 14) (1 / 2 + 0.916 / (2 * ↑0 + 14))
    have h : Pivot 0 0 := fun x => by simp
    have h : Pivot 5 _ := ((((h.step 0.11313).step 0.69278).step 0.35184).step 0.64909).step 0.42165
    --> h : Pivot 5 0.42165
    have h : Pivot 9 _ := (((h.step 0.62033).step 0.45247).step 0.60092).step 0.46859
    --> h : Pivot 9 0.46859
    have h : Pivot 13 _ := (((h.step 0.58657).step 0.47762).step 0.5751).step 0.48265
    --> h : Pivot 13 0.48265
    exact h.step _
  | succ k ih =>
    --> ih : Pivot (2 * k + 14) (1 / 2 + 0.916 / (2 * ↑k + 14))
    --> ⊢ Pivot (2 * (k + 1) + 14) (1 / 2 + 0.916 / (2 * ↑(k + 1) + 14))
    have e : (-1 : ℝ) ^ (2 * k + 14) = 1 := Even.neg_one_pow ⟨k + 7, by ring⟩
    refine (ih.step ((k + 7.28) / (2 * k + 15)) ⟨by positivity, ?_⟩).step _ ⟨by positivity, ?_⟩
    --> ⊢ 1 ≤ 4 * ((↑k + 7.28) / (2 * ↑k + 15)) * (1 + (79e-3 + 1.131 * (-1) ^ (2 * k + 14)) / (↑(2 * k + 14) + 1) - (1 / 2 + 0.916 / (2 * ↑k + 14)))
    · rw [e]
      --> ⊢ 1 ≤ 4 * ((↑k + 7.28) / (2 * ↑k + 15)) * (1 + (79e-3 + 1.131 * 1) / (↑(2 * k + 14) + 1) - (1 / 2 + 0.916 / (2 * ↑k + 14)))
      push_cast
      --> ⊢ 1 ≤ 4 * ((↑k + 7.28) / (2 * ↑k + 15)) * (1 + (79e-3 + 1.131 * 1) / (2 * ↑k + 14 + 1) - (1 / 2 + 0.916 / (2 * ↑k + 14)))
      field_simp
      --> ⊢ 2 * (↑k * 2 + 15) * (↑k * 2 + 14) * (↑k * 2 + 14 + 1) ≤ 4 * (↑k + 7.28) * (2 * (↑k * 2 + 14) * (↑k * 2 + 14 + 1 + (79e-3 + 1.131)) - (↑k * 2 + 14 + 1) * (↑k * 2 + 14 + 2 * 0.916))
      rw [← sub_nonneg]
      --> ⊢ 0 ≤ … - 2 * (↑k * 2 + 15) * (↑k * 2 + 14) * (↑k * 2 + 14 + 1)
      ring_nf
      --> ⊢ 0 ≤ 196 / 125 + ↑k * (27516 / 3125) + ↑k ^ 2 * (148 / 125)
      positivity
    --> ⊢ 1 ≤ 4 * … * (1 + (79e-3 + 1.131 * (-1) ^ (2 * k + 14 + 1)) / (↑(2 * k + 14 + 1) + 1) - (↑k + 7.28) / (2 * ↑k + 15))
    · rw [pow_succ, e]
      --> ⊢ 1 ≤ … * (1 + (79e-3 + 1.131 * (1 * -1)) / (↑(2 * k + 14 + 1) + 1) - (↑k + 7.28) / (2 * ↑k + 15))
      push_cast
      --> ⊢ 1 ≤ 4 * (1 / 2 + 0.916 / (2 * (↑k + 1) + 14)) * (1 + (79e-3 + 1.131 * (1 * -1)) / (2 * ↑k + 14 + 1 + 1) - (↑k + 7.28) / (2 * ↑k + 15))
      field_simp
      --> ⊢ 2 * (2 * (↑k + 1) + 14) * (2 * ↑k + 14 + 1 + 1) * (2 * ↑k + 15) ≤ 4 * (2 * (↑k + 1) + 14 + 2 * 0.916) * ((2 * ↑k + 14 + 1 + 1 + (79e-3 + -1.131)) * (2 * ↑k + 15) - (2 * ↑k + 14 + 1 + 1) * (↑k + 7.28))
      rw [← sub_nonneg]
      --> ⊢ 0 ≤ … - 2 * (2 * (↑k + 1) + 14) * (2 * ↑k + 14 + 1 + 1) * (2 * ↑k + 15)
      ring_nf
      --> ⊢ 0 ≤ 15246 / 3125 + ↑k * (162472 / 15625) + ↑k ^ 2 * (168 / 125)
      positivity

theorem tri_nonneg {x : ℕ → ℝ} {S : ℝ} (hx : Tendsto x atTop (𝓝 0)) (h : HasSum (tri x x) S) :
    0 ≤ S := by
  have := h.tendsto_sum_nat.add (hx.pow 2)
  --> this : Tendsto (fun x_1 => ∑ i ∈ Finset.range x_1, tri x x i + x x_1 ^ 2) atTop (𝓝 (S + 0 ^ 2))
  rw [zero_pow two_ne_zero, add_zero] at this
  --> this : Tendsto (fun x_1 => ∑ i ∈ Finset.range x_1, tri x x i + x x_1 ^ 2) atTop (𝓝 S)
  refine ge_of_tendsto_of_frequently this (frequently_atTop.2 fun k => ⟨2 * k + 14, by omega, ?_⟩)
  --> k : ℕ  ⊢ 0 ≤ ∑ i ∈ Finset.range (2 * k + 14), tri x x i + x (2 * k + 14) ^ 2
  refine (pivot_even k x).trans (add_le_add le_rfl (mul_le_of_le_one_left (sq_nonneg _) ?_))
  --> ⊢ 1 / 2 + 0.916 / (2 * ↑k + 14) ≤ 1
  rw [← le_sub_iff_add_le', div_le_iff₀ (by positivity)]
  --> ⊢ 0.916 ≤ (1 - 1 / 2) * (2 * ↑k + 14)
  linarith [k.cast_nonneg (α := ℝ)]

/-- The Laguerre coefficients of `bump (ζ * u)`. -/
noncomputable def lag (ζ : ℝ) (n : ℕ) : ℝ := 2 * ζ / (ζ + 1) ^ 2 * ((n + 1) * ((ζ - 1) / (ζ + 1)) ^ n)

noncomputable def oddKer (ζ η : ℝ) : ℝ :=
  ζ * η * (2 / (ζ + η) ^ 3 + 0.079 / (ζ + η) ^ 2 + 1.131 / (1 + ζ * η) ^ 2)

theorem norm_cayley_lt {ζ : ℝ} (hζ : 0 < ζ) : ‖(ζ - 1) / (ζ + 1)‖ < 1 := by
  rw [norm_div, Real.norm_of_nonneg (by positivity : 0 ≤ ζ + 1), div_lt_one (by positivity)]
  --> ⊢ ‖ζ - 1‖ < ζ + 1
  exact abs_lt.2 ⟨by linarith, by linarith⟩

theorem hasSum_succ_mul {r : ℝ} (h : ‖r‖ < 1) :
    HasSum (fun n : ℕ => (n + 1) * r ^ n) (1 / (1 - r) ^ 2) := by
  simpa using hasSum_choose_mul_geometric_of_norm_lt_one 1 h

theorem hasSum_tri {ζ η : ℝ} (hζ : 0 < ζ) (hη : 0 < η) :
    HasSum (tri (lag ζ) (lag η)) (oddKer ζ η) := by
  have hr : ‖(ζ - 1) / (ζ + 1) * ((η - 1) / (η + 1))‖ < 1 := by
    rw [norm_mul]
    --> ⊢ ‖(ζ - 1) / (ζ + 1)‖ * ‖(η - 1) / (η + 1)‖ < 1
    exact mul_lt_one_of_nonneg_of_lt_one_left (norm_nonneg _) (norm_cayley_lt hζ) (norm_cayley_lt hη).le
  have h := ((((hasSum_choose_mul_geometric_of_norm_lt_one 2 hr).mul_left
    (2 - (ζ - 1) / (ζ + 1) - (η - 1) / (η + 1))).sub ((hasSum_succ_mul hr).mul_left 0.921)).add
    ((hasSum_succ_mul ((norm_neg _).trans_lt hr)).mul_left 1.131)).mul_left
    (2 * ζ / (ζ + 1) ^ 2 * (2 * η / (η + 1) ^ 2))
  convert! h using 1
  --> ⊢ tri (lag ζ) (lag η) = fun i => 2 * ζ / (ζ + 1) ^ 2 * (2 * η / (η + 1) ^ 2) * ((2 - (ζ - 1) / (ζ + 1) - (η - 1) / (η + 1)) * (↑((i + 2).choose 2) * ((ζ - 1) / (ζ + 1) * ((η - 1) / (η + 1))) ^ i) - 0.921 * ((↑i + 1) * ((ζ - 1) / (ζ + 1) * ((η - 1) / (η + 1))) ^ i) + 1.131 * ((↑i + 1) * (-((ζ - 1) / (ζ + 1) * ((η - 1) / (η + 1)))) ^ i))
  · ext n
    --> n : ℕ
    --> ⊢ tri (lag ζ) (lag η) n = … * (… * (↑((n + 2).choose 2) * … ^ n) - 0.921 * ((↑n + 1) * … ^ n) + 1.131 * ((↑n + 1) * … ^ n))
    simp only [tri, lag, Nat.cast_choose_two]
    generalize (ζ - 1) / (ζ + 1) = a, (η - 1) / (η + 1) = b, 2 * ζ / (ζ + 1) ^ 2 = c,
      2 * η / (η + 1) ^ 2 = d
    --> a b c d : ℝ
    --> ⊢ (1 + (79e-3 + 1.131 * (-1) ^ n) / (↑n + 1)) * (c * ((↑n + 1) * a ^ n) * (d * ((↑n + 1) * b ^ n))) - (c * ((↑n + 1) * a ^ n) * (d * ((↑(n + 1) + 1) * b ^ (n + 1))) + c * ((↑(n + 1) + 1) * a ^ (n + 1)) * (d * ((↑n + 1) * b ^ n))) / 2 = c * d * ((2 - a - b) * (↑(n + 2) * (↑(n + 2) - 1) / 2 * (a * b) ^ n) - 0.921 * ((↑n + 1) * (a * b) ^ n) + 1.131 * ((↑n + 1) * (-(a * b)) ^ n))
    rw [neg_pow (a * b), mul_pow, pow_succ, pow_succ]
    --> ⊢ … - (c * ((↑n + 1) * a ^ n) * (d * ((↑(n + 1) + 1) * (b ^ n * b))) + c * ((↑(n + 1) + 1) * (a ^ n * a)) * (d * ((↑n + 1) * b ^ n))) / 2 = c * d * ((2 - a - b) * (↑(n + 2) * (↑(n + 2) - 1) / 2 * (a ^ n * b ^ n)) - 0.921 * ((↑n + 1) * (a ^ n * b ^ n)) + 1.131 * ((↑n + 1) * ((-1) ^ n * (a ^ n * b ^ n))))
    push_cast
    --> ⊢ … - (c * ((↑n + 1) * a ^ n) * (d * ((↑n + 1 + 1) * (b ^ n * b))) + c * ((↑n + 1 + 1) * (a ^ n * a)) * (d * ((↑n + 1) * b ^ n))) / 2 = c * d * ((2 - a - b) * ((↑n + 2) * (↑n + 2 - 1) / 2 * (a ^ n * b ^ n)) - … + …)
    field_simp
    --> ⊢ (↑n + 1) * c * a ^ n * d * b ^ n * ((↑n + 1 + (79e-3 + 1.131 * (-1) ^ n)) * 2 - (↑n + 1 + 1) * (b + a)) = c * a ^ n * d * b ^ n * ((2 - a - b) * (↑n + 2) * (↑n + 2 - 1) - (↑n + 1) * 2 * 0.921 + 1.131 * (-1) ^ n * (↑n + 1) * 2)
    ring
  --> ⊢ oddKer ζ η = 2 * ζ / (ζ + 1) ^ 2 * (2 * η / (η + 1) ^ 2) * ((2 - (ζ - 1) / (ζ + 1) - (η - 1) / (η + 1)) * (1 / (1 - (ζ - 1) / (ζ + 1) * ((η - 1) / (η + 1))) ^ (2 + 1)) - 0.921 * (1 / (1 - (ζ - 1) / (ζ + 1) * ((η - 1) / (η + 1))) ^ 2) + 1.131 * (1 / (1 - -((ζ - 1) / (ζ + 1) * ((η - 1) / (η + 1)))) ^ 2))
  · have e1 : 1 - (ζ - 1) / (ζ + 1) * ((η - 1) / (η + 1)) = 2 * (ζ + η) / ((ζ + 1) * (η + 1)) := by
      field_simp; /-> ⊢ (ζ + 1) * (η + 1) - (ζ - 1) * (η - 1) = 2 * (ζ + η) -/ ring
    have e2 : 1 - -((ζ - 1) / (ζ + 1) * ((η - 1) / (η + 1))) =
        2 * (1 + ζ * η) / ((ζ + 1) * (η + 1)) := by
      field_simp; /-> ⊢ (ζ + 1) * (η + 1) - -((ζ - 1) * (η - 1)) = 2 * (1 + ζ * η) -/ ring
    rw [e1, e2, oddKer, show 2 + 1 = 3 from rfl]
    --> ⊢ ζ * η * (2 / (ζ + η) ^ 3 + 79e-3 / (ζ + η) ^ 2 + 1.131 / (1 + ζ * η) ^ 2) = … * (… * (1 / (2 * (ζ + η) / ((ζ + 1) * (η + 1))) ^ 3) - 0.921 * (1 / (2 * (ζ + η) / ((ζ + 1) * (η + 1))) ^ 2) + 1.131 * (1 / (2 * (1 + ζ * η) / ((ζ + 1) * (η + 1))) ^ 2))
    field_simp
    --> ⊢ 2 * ((2 + (ζ + η) * 79e-3) * (1 + ζ * η) ^ 2 + (ζ + η) ^ 3 * 1.131) = (1 + ζ * η) ^ 2 * ((η + 1) * (2 * (ζ + 1) - (ζ - 1)) - (ζ + 1) * (η - 1) - 2 * (ζ + η) * 0.921) + 2 * (ζ + η) ^ 3 * 1.131
    ring

theorem dom_oddKer : Dom oddKer (fun _ => 0) 0 := by
  intro s w
  --> s : Finset { ζ // 0 < ζ };  w : { ζ // 0 < ζ } → ℝ
  --> ⊢ 2 * ∑ ζ ∈ s, w ζ * (fun x => 0) ↑ζ ≤ 0 + ∑ ζ ∈ s, ∑ η ∈ s, w ζ * w η * oddKer ↑ζ ↑η
  simp only [mul_zero, Finset.sum_const_zero, zero_add]
  --> ⊢ 0 ≤ ∑ ζ ∈ s, ∑ η ∈ s, w ζ * w η * oddKer ↑ζ ↑η
  refine tri_nonneg (x := fun n => ∑ ζ ∈ s, w ζ * lag ζ n) ?_ ?_
  --> ⊢ Tendsto (fun n => ∑ ζ ∈ s, w ζ * lag (↑ζ) n) atTop (𝓝 0)
  · exact (summable_sum fun ζ _ =>
      ((hasSum_succ_mul (norm_cayley_lt ζ.2)).summable.mul_left _).mul_left _).tendsto_atTop_zero
  --> ⊢ HasSum (tri (fun n => ∑ ζ ∈ s, w ζ * lag (↑ζ) n) fun n => ∑ ζ ∈ s, w ζ * lag (↑ζ) n) (∑ ζ ∈ s, ∑ η ∈ s, w ζ * w η * oddKer ↑ζ ↑η)
  · refine (hasSum_sum fun ζ _ => hasSum_sum fun η _ =>
      (hasSum_tri ζ.2 η.2).mul_left (w ζ * w η)).congr_fun fun n => ?_
    --> n : ℕ
    --> ⊢ tri … (fun n => ∑ ζ ∈ s, w ζ * lag (↑ζ) n) n = ∑ i ∈ s, ∑ i_1 ∈ s, w i * w i_1 * tri (lag ↑i) (lag ↑i_1) n
    simp only [tri, Finset.sum_mul_sum]
    simp only [Finset.mul_sum, ← Finset.sum_add_distrib, Finset.sum_div, ← Finset.sum_sub_distrib]
    --> ⊢ ∑ x ∈ s, ∑ x_1 ∈ s, ((1 + (79e-3 + 1.131 * (-1) ^ n) / (↑n + 1)) * (w x * lag (↑x) n * (w x_1 * lag (↑x_1) n)) - (w x * lag (↑x) n * (w x_1 * lag (↑x_1) (n + 1)) + w x * lag (↑x) (n + 1) * (w x_1 * lag (↑x_1) n)) / 2) = ∑ i ∈ s, ∑ i_1 ∈ s, w i * w i_1 * ((1 + (79e-3 + 1.131 * (-1) ^ n) / (↑n + 1)) * (lag (↑i) n * lag (↑i_1) n) - (lag (↑i) n * lag (↑i_1) (n + 1) + lag (↑i) (n + 1) * lag (↑i_1) n) / 2)
    exact Finset.sum_congr rfl fun _ _ => Finset.sum_congr rfl fun _ _ => by ring

end ER.Hankel

end

section -- ER.Hankel.Dual


/-! The Hankel involution `K`, as a relation: Parseval's identity and two uncertainty principles. -/

namespace ER.Hankel

open MeasureTheory Set Real

def Same (φ ψ : ℝ → ℝ) : Prop := ∃ I, HasInt φ I ∧ HasInt ψ I

def NonnegInt (φ : ℝ → ℝ) : Prop := ∃ I, 0 ≤ I ∧ HasInt φ I

/-- `f = K g`, in terms of Laplace transforms. -/
def Dual (g f : ℝ → ℝ) : Prop :=
  ∀ ζ : ℝ, 0 < ζ → Same (fun u => bump (ζ⁻¹ * u) * g u) fun u => bump (ζ * u) * f u

variable {φ ψ g f g' f' : ℝ → ℝ} {C : ℝ}

theorem Dual.symm (h : Dual g f) : Dual f g := fun ζ hζ => by
  --> ⊢ Same (fun u => bump (ζ⁻¹ * u) * f u) fun u => bump (ζ * u) * g u
  obtain ⟨I, h1, h2⟩ := h ζ⁻¹ (inv_pos.2 hζ)
  --> I : ℝ;  h1 : HasInt (fun u => bump (ζ⁻¹⁻¹ * u) * g u) I
  --> h2 : HasInt (fun u => bump (ζ⁻¹ * u) * f u) I
  exact ⟨I, h2, inv_inv ζ ▸ h1⟩

theorem Dual.sub (h : Dual g f) (k : Dual g' f') :
    Dual (fun u => g u - g' u) fun u => f u - f' u := fun ζ hζ => by
  --> ⊢ Same (fun u => bump (ζ⁻¹ * u) * (fun u => g u - g' u) u) fun u => bump (ζ * u) * (fun u => f u - f' u) u
  obtain ⟨I, h1, h2⟩ := h ζ hζ
  --> I : ℝ;  h1 : HasInt (fun u => bump (ζ⁻¹ * u) * g u) I;  h2 : HasInt (fun u => bump (ζ * u) * f u) I
  obtain ⟨J, k1, k2⟩ := k ζ hζ
  --> J : ℝ;  k1 : HasInt (fun u => bump (ζ⁻¹ * u) * g' u) J;  k2 : HasInt (fun u => bump (ζ * u) * f' u) J
  simp only [mul_sub]
  --> ⊢ Same (fun u => bump (ζ⁻¹ * u) * g u - bump (ζ⁻¹ * u) * g' u) fun u => bump (ζ * u) * f u - bump (ζ * u) * f' u
  exact ⟨_, h1.sub k1, h2.sub k2⟩

theorem hasInt_bump {ζ η : ℝ} (hζ : 0 < ζ) (hη : 0 < η) (a b c : ℝ) :
    HasInt (fun u => (a / u + b + c * u) * (bump (ζ * u) * bump (η * u)))
      (ζ * η * (a / (ζ + η) + b / (ζ + η) ^ 2 + 2 * c / (ζ + η) ^ 3)) :=
  ((hasInt_cubic (add_pos hζ hη) a b c).mul (ζ * η)).congr fun u hu => by
    --> ⊢ ζ * η * ((a + b * u + c * u ^ 2) * u * rexp (-((ζ + η) * u))) = (a / u + b + c * u) * (bump (ζ * u) * bump (η * u))
    rw [add_mul ζ, neg_add, exp_add, bump, bump]
    --> ⊢ ζ * η * ((a + b * u + c * u ^ 2) * u * (rexp (-(ζ * u)) * rexp (-(η * u)))) = (a / u + b + c * u) * (ζ * u * rexp (-(ζ * u)) * (η * u * rexp (-(η * u))))
    field_simp

theorem of_dom {b : ℝ → ℝ} {a c : ℝ} (ha : 0 < a) (hc : 0 ≤ c)
    (hb : ∀ ζ, 0 < ζ → HasInt (fun u => bump (ζ * u) * f u) (b ζ))
    (h : Dom (fun ζ η => ζ * η * (a / (ζ + η) ^ 2 + 2 * c / (ζ + η) ^ 3)) b C) :
    ∃ J ≤ C, HasInt (fun u => f u ^ 2 / (a + c * u)) J :=
  Gram.of_dom (fun ζ η hζ hη => by simpa using hasInt_bump hζ hη 0 a c) (by fun_prop)
    (fun u hu => by positivity) hb h

theorem Dual.weighted (h : Dual g f) {c : ℝ} (hc : 0 ≤ c)
    (hg : HasInt (fun u => g u ^ 2 / (c / 4 / u + 1 + 0 * u)) C) :
    ∃ J ≤ C, HasInt (fun u => f u ^ 2 / (1 + c * u)) J := by
  choose! b h1 h2 using h
  --> b : ℝ → ℝ;  h1 : ∀ (ζ : ℝ), 0 < ζ → HasInt (fun u => bump (ζ⁻¹ * u) * g u) (b ζ)
  --> h2 : ∀ (ζ : ℝ), 0 < ζ → HasInt (fun u => bump (ζ * u) * f u) (b ζ)
  have d1 := Gram.dom (φ := fun ζ u => bump (ζ⁻¹ * u))
    (fun ζ η hζ hη => hasInt_bump (inv_pos.2 hζ) (inv_pos.2 hη) (c / 4) 1 0)
    (fun u hu => by positivity) h1 hg
  --> d1 : Dom (fun ζ η => ζ⁻¹ * η⁻¹ * (c / 4 / (ζ⁻¹ + η⁻¹) + 1 / (ζ⁻¹ + η⁻¹) ^ 2 + 2 * 0 / (ζ⁻¹ + η⁻¹) ^ 3)) b C
  have d2 := Gram.dom_zero (ρ := fun u => u⁻¹) (φ := fun ζ u => (1 / 2 - u / ζ) * bump (ζ⁻¹ * u))
    (fun ζ η hζ hη => (hasInt_bump (inv_pos.2 hζ) (inv_pos.2 hη) (1 / 4) (-(ζ⁻¹ + η⁻¹) / 2)
      (ζ⁻¹ * η⁻¹)).congr fun u hu => by field_simp; ring) fun u hu => inv_pos.2 hu
  --> d2 : Dom (fun ζ η => ζ⁻¹ * η⁻¹ * (1 / 4 / (ζ⁻¹ + η⁻¹) + -(ζ⁻¹ + η⁻¹) / 2 / (ζ⁻¹ + η⁻¹) ^ 2 + 2 * (ζ⁻¹ * η⁻¹) / (ζ⁻¹ + η⁻¹) ^ 3)) (fun x => 0) 0
  refine of_dom one_pos hc h2 (d1.add d2 hc fun ζ η hζ hη => ?_)
  --> ζ η : ℝ;  hζ : 0 < ζ;  hη : 0 < η
  --> ⊢ ζ * η * (1 / (ζ + η) ^ 2 + 2 * c / (ζ + η) ^ 3) = ζ⁻¹ * η⁻¹ * (c / 4 / (ζ⁻¹ + η⁻¹) + 1 / (ζ⁻¹ + η⁻¹) ^ 2 + 2 * 0 / (ζ⁻¹ + η⁻¹) ^ 3) + c * (ζ⁻¹ * η⁻¹ * (1 / 4 / (ζ⁻¹ + η⁻¹) + -(ζ⁻¹ + η⁻¹) / 2 / (ζ⁻¹ + η⁻¹) ^ 2 + 2 * (ζ⁻¹ * η⁻¹) / (ζ⁻¹ + η⁻¹) ^ 3))
  rw [inv_add_inv hζ.ne' hη.ne']
  --> ⊢ … = ζ⁻¹ * η⁻¹ * (c / 4 / ((ζ + η) / (ζ * η)) + 1 / ((ζ + η) / (ζ * η)) ^ 2 + 2 * 0 / ((ζ + η) / (ζ * η)) ^ 3) + c * (ζ⁻¹ * η⁻¹ * (1 / 4 / ((ζ + η) / (ζ * η)) + -((ζ + η) / (ζ * η)) / 2 / ((ζ + η) / (ζ * η)) ^ 2 + 2 * (ζ⁻¹ * η⁻¹) / ((ζ + η) / (ζ * η)) ^ 3))
  field_simp
  --> ⊢ ζ * η * 2 * (ζ + η + 2 * c) * 4 = 2 * ((ζ + η) * ((ζ + η) * c + ζ * η * 4) + ζ ^ 2 * η ^ 2 * 2 * 4 * 0) + c * ((ζ + η) ^ 2 * (2 + -4) + ζ * η * 2 ^ 2 * 4)
  ring

theorem Dual.parseval (h : Dual g f) (hg : HasInt (fun u => g u ^ 2) C) :
    HasInt (fun u => f u ^ 2) C := by
  obtain ⟨J, hJ, hf⟩ := h.weighted le_rfl (C := C) (by simpa using hg)
  --> J : ℝ;  hJ : J ≤ C;  hf : HasInt (fun u => f u ^ 2 / (1 + 0 * u)) J
  obtain ⟨K, hK, hg'⟩ := h.symm.weighted le_rfl (C := J) (by simpa using hf)
  --> K : ℝ;  hK : K ≤ J;  hg' : HasInt (fun u => g u ^ 2 / (1 + 0 * u)) K
  exact hf.conv (by simp) (le_antisymm hJ ((hg.unique hg' (by simp)).trans_le hK))

theorem Dual.hardy (h : Dual g f) (hg : HasInt (fun u => g u ^ 2) C) {t : ℝ} (ht : 0 < t) :
    NonnegInt fun u => g u ^ 2 - g u ^ 2 / (1 + 2 * (u / t)) - f u ^ 2 / (1 + 2 * (t * u)) := by
  obtain ⟨I, hI⟩ := hg.bdd_mul (m := fun u => (2 * t / 4 / u + 1)⁻¹) 1 (by fun_prop) fun u hu =>
    ⟨by positivity, inv_le_one_of_one_le₀ (le_add_of_nonneg_left (by positivity))⟩
  --> I : ℝ;  hI : HasInt (fun u => (2 * t / 4 / u + 1)⁻¹ * g u ^ 2) I
  obtain ⟨J, hJ, hf⟩ := h.weighted (c := 2 * t) (by positivity) (hI.congr fun u _ => by ring)
  --> J : ℝ;  hJ : J ≤ I;  hf : HasInt (fun u => f u ^ 2 / (1 + 2 * t * u)) J
  refine ⟨_, sub_nonneg.2 hJ, (hI.sub hf).congr fun u hu => ?_⟩
  --> u : ℝ;  hu : 0 < u  ⊢ (2 * t / 4 / u + 1)⁻¹ * g u ^ 2 - f u ^ 2 / (1 + 2 * t * u) = …
  field_simp
  --> ⊢ (4 * u * g u ^ 2 * (1 + 2 * t * u) - (2 * t + 4 * u) * f u ^ 2) * (t + 2 * u) = (2 * t + 4 * u) * (g u ^ 2 * (1 + 2 * t * u) * (t + 2 * u - t) - f u ^ 2 * (t + 2 * u))
  ring

theorem Dual.odd (h : Dual g f) (hg : HasInt (fun u => (f u - g u) ^ 2) C) :
    NonnegInt fun u => (1 / 2.262 - 1 / (1.21 + u)) * (f u - g u) ^ 2 := by
  choose! b h1 h2 using h.sub h.symm
  --> b : ℝ → ℝ;  h1 : ∀ (ζ : ℝ), 0 < ζ → HasInt (fun u => bump (ζ⁻¹ * u) * (fun u => g u - f u) u) (b ζ)
  --> h2 : ∀ (ζ : ℝ), 0 < ζ → HasInt (fun u => bump (ζ * u) * (fun u => f u - g u) u) (b ζ)
  have k {ζ η : ℝ} (hζ : 0 < ζ) (hη : 0 < η) :
      HasInt (fun u => bump (ζ * u) * bump (η * u)) (ζ * η / (ζ + η) ^ 2) :=
    (hasInt_bump hζ hη 0 1 0).conv (fun _ _ => by ring) (by ring)
  have hG : Gram (fun _ => 2.262) (fun ζ u => (bump (ζ * u) - bump (ζ⁻¹ * u)) / 2)
      fun ζ η => 1.131 * (ζ * η / (ζ + η) ^ 2 - ζ * η / (1 + ζ * η) ^ 2) := fun ζ η hζ hη =>
    ((((k hζ hη).add (k (inv_pos.2 hζ) (inv_pos.2 hη))).sub
      ((k hζ (inv_pos.2 hη)).add (k (inv_pos.2 hζ) hη))).mul (1.131 / 2)).conv
      (fun _ _ => by ring) (by field_simp; /-> ζ η : ℝ;  hζ : 0 < ζ;  hη : 0 < η  ⊢ ((η + ζ) ^ 2 + (ζ + η) ^ 2) * (ζ * η + 1) ^ 2 * (1 + ζ * η) ^ 2 - (ζ + η) ^ 2 * (η + ζ) ^ 2 * ((1 + ζ * η) ^ 2 + (ζ * η + 1) ^ 2) = 2 * (η + ζ) ^ 2 * (ζ * η + 1) ^ 2 * ((1 + ζ * η) ^ 2 - (ζ + η) ^ 2) -/ ring)
  --> hG : Gram (fun x => 2.262) (fun ζ u => (bump (ζ * u) - bump (ζ⁻¹ * u)) / 2) fun ζ η => 1.131 * (ζ * η / (ζ + η) ^ 2 - ζ * η / (1 + ζ * η) ^ 2)
  have d := hG.dom (f := fun u => f u - g u) (b := b) (fun _ _ => by norm_num)
    (fun ζ hζ => (((h1 ζ hζ).add (h2 ζ hζ)).mul (1 / 2)).conv (fun _ _ => by ring) (by ring))
    ((hg.mul (1 / 2.262)).congr fun _ _ => by ring)
  --> d : Dom (fun ζ η => 1.131 * (ζ * η / (ζ + η) ^ 2 - ζ * η / (1 + ζ * η) ^ 2)) b (1 / 2.262 * C)
  obtain ⟨J, hJ, hf⟩ := of_dom (a := 1.21) (by norm_num) zero_le_one h2
    (d.add dom_oddKer zero_le_one fun ζ η hζ hη => by unfold oddKer; /-> ζ η : ℝ;  hζ : 0 < ζ;  hη : 0 < η  ⊢ ζ * η * (1.21 / (ζ + η) ^ 2 + 2 * 1 / (ζ + η) ^ 3) = 1.131 * (ζ * η / (ζ + η) ^ 2 - ζ * η / (1 + ζ * η) ^ 2) + 1 * (ζ * η * (2 / (ζ + η) ^ 3 + 79e-3 / (ζ + η) ^ 2 + 1.131 / (1 + ζ * η) ^ 2)) -/ ring)
  --> J : ℝ;  hJ : J ≤ 1 / 2.262 * C;  hf : HasInt (fun u => (f u - g u) ^ 2 / (1.21 + 1 * u)) J
  exact ⟨_, sub_nonneg.2 hJ, ((hg.mul _).sub hf).congr fun u hu => by ring⟩

end ER.Hankel

end

section -- ER.Hankel.Pair



/-! The two Laplace transforms of a signed law are exchanged by the Hankel involution. -/

namespace ER

open MeasureTheory Set Real

/-- `g u = E[exp (-u / V)]` and `f u = E[1 - exp (-u V)]`, for a signed law of `V`. -/
inductive Pair : (ℝ → ℝ) → (ℝ → ℝ) → Prop
  | mix (μ : Measure Ω) [IsFiniteMeasure μ] (V : Ω → ℝ) (hm : Measurable V) (hp : ∀ ω, 0 < V ω)
      (h1 : Integrable V μ) (h2 : Integrable (fun ω => (V ω)⁻¹) μ) :
      Pair (fun u => ∫ ω, exp (-(u / V ω)) ∂μ) fun u => ∫ ω, (1 - exp (-(u * V ω))) ∂μ
  | add {g f g' f' : ℝ → ℝ} (c : ℝ) (h : Pair g f) (h' : Pair g' f') :
      Pair (fun u => c * g u + g' u) fun u => c * f u + f' u

namespace Hankel

structure Lin (φ : ℝ → ℝ) : Prop where
  meas : Measurable φ
  le : ∃ C, ∀ u, 0 < u → |φ u| ≤ C * u

variable {φ ψ g : ℝ → ℝ}

theorem Lin.mono (h : Lin ψ) (hm : Measurable φ) {c : ℝ} (hc : 0 ≤ c)
    (e : ∀ u, 0 < u → |φ u| ≤ c * |ψ u|) : Lin φ := by
  obtain ⟨C, hC⟩ := h.le
  --> C : ℝ;  hC : ∀ (u : ℝ), 0 < u → |ψ u| ≤ C * u
  exact ⟨hm, c * C, fun u hu => by grw [e u hu, hC u hu, mul_assoc]⟩

theorem Lin.add (h : Lin φ) (k : Lin ψ) (c : ℝ) (e : ∀ u, g u = c * φ u + ψ u) : Lin g := by
  obtain ⟨hm, C, hC⟩ := h
  --> hm : Measurable φ;  C : ℝ;  hC : ∀ (u : ℝ), 0 < u → |φ u| ≤ C * u
  obtain ⟨km, D, hD⟩ := k
  --> km : Measurable ψ;  D : ℝ;  hD : ∀ (u : ℝ), 0 < u → |ψ u| ≤ D * u
  rw [funext e]
  --> ⊢ Lin fun x => c * φ x + ψ x
  refine ⟨by fun_prop, |c| * C + D, fun u hu => ?_⟩
  --> u : ℝ;  hu : 0 < u  ⊢ |c * φ u + ψ u| ≤ (|c| * C + D) * u
  grw [abs_add_le, abs_mul, hC u hu, hD u hu]
  --> ⊢ |c| * (C * u) + D * u ≤ (|c| * C + D) * u
  linarith

theorem Lin.hasInt (h : Lin φ) (hg : IntegrableOn g (Ioi 0)) :
    ∃ I, HasInt (fun u => φ u * g u) I := by
  obtain ⟨C, hC⟩ := h.le
  --> C : ℝ;  hC : ∀ (u : ℝ), 0 < u → |φ u| ≤ C * u
  refine ((HasInt.of_integrableOn hg.abs).mul C).dominate (h.meas.aemeasurable.mul hg.aemeasurable)
    fun u hu => ?_
  --> u : ℝ;  hu : 0 < u  ⊢ |φ u * g u| ≤ C * (u * |g u|)
  grw [abs_mul, hC u hu, mul_assoc]

theorem abs_one_sub_exp_le {x : ℝ} (hx : 0 ≤ x) : |1 - exp (-x)| ≤ x := by
  rw [abs_of_nonneg (by simpa)]
  --> ⊢ 1 - rexp (-x) ≤ x
  linarith [add_one_le_exp (-x)]

theorem lin_mix {μ : Measure Ω} [IsFiniteMeasure μ] {V : Ω → ℝ} (hm : Measurable V)
    (hp : ∀ ω, 0 < V ω) (h : Integrable V μ) : Lin fun u => ∫ ω, (1 - exp (-(u * V ω))) ∂μ := by
  refine ⟨(StronglyMeasurable.integral_prod_right (by fun_prop)).measurable, ∫ ω, V ω ∂μ,
    fun u hu => ?_⟩
  --> u : ℝ;  hu : 0 < u  ⊢ |∫ (ω : Ω), 1 - rexp (-(u * V ω)) ∂μ| ≤ (∫ (ω : Ω), V ω ∂μ) * u
  rw [mul_comm, ← integral_const_mul, ← norm_eq_abs]
  --> ⊢ ‖∫ (ω : Ω), 1 - rexp (-(u * V ω)) ∂μ‖ ≤ ∫ (a : Ω), u * V a ∂μ
  exact norm_integral_le_of_norm_le (h.const_mul u)
    (.of_forall fun ω => abs_one_sub_exp_le (mul_pos hu (hp ω)).le)

theorem integrable_exp_neg {μ : Measure Ω} [IsFiniteMeasure μ] {V : Ω → ℝ} (hm : Measurable V)
    (hp : ∀ ω, 0 < V ω) : Integrable (fun ω => exp (-V ω)) μ :=
  .of_bound (by fun_prop) 1 (.of_forall fun ω => by simpa using (hp ω).le)

theorem hasInt_exp_div {y : ℝ} (hy : 0 < y) : HasInt (fun u => u * exp (-(u / y))) y := by
  simpa [inv_mul_eq_div] using hasInt_exp (inv_pos.2 hy)

theorem HasInt.integrableOn {I : ℝ} (h : HasInt (fun u => u * φ u) I) : IntegrableOn φ (Ioi 0) :=
  h.int.congr_fun (fun _ hu => mul_div_cancel_left₀ _ (ne_of_gt hu)) measurableSet_Ioi

end Hankel

open Hankel

variable {φ ψ g f g' f' : ℝ → ℝ}

theorem Pair.law (s : Set Ω) {V : Ω → ℝ} (hm : Measurable V) (hp : ∀ ω, 0 < V ω)
    (h1 : Integrable V P) (h2 : Integrable (fun ω => (V ω)⁻¹) P) :
    Pair (fun u => ∫ ω in s, exp (-(u / V ω)) ∂P) fun u => ∫ ω in s, (1 - exp (-(u * V ω))) ∂P :=
  .mix _ V hm hp h1.restrict h2.restrict

theorem Pair.atom {y : ℝ} (hy : 0 < y) : Pair (fun u => exp (-(u / y))) fun u => 1 - exp (-(u * y)) := by
  simpa using Pair.mix P (fun _ => y) measurable_const (fun _ => hy) (by simp) (by simp)

theorem Pair.sub (h : Pair g f) (h' : Pair g' f') : Pair (fun u => g u - g' u) fun u => f u - f' u := by
  simpa [neg_add_eq_sub] using h'.add (-1) h

theorem Pair.sum {ι : Type*} (T : Finset ι) (c : ι → ℝ) {g f : ι → ℝ → ℝ}
    (h : ∀ i ∈ T, Pair (g i) (f i)) :
    Pair (fun u => ∑ i ∈ T, c i * g i u) fun u => ∑ i ∈ T, c i * f i u := by
  induction T using Finset.cons_induction with
  --> h : ∀ i ∈ ∅, Pair (g i) (f i)  ⊢ Pair (fun u => ∑ i ∈ ∅, c i * g i u) fun u => ∑ i ∈ ∅, c i * f i u
  | empty => simpa using (Pair.atom one_pos).sub (.atom one_pos)
  | cons i s hi ih =>
    --> i : ι;  s : Finset ι;  hi : i ∉ s
    --> ih : (∀ i ∈ s, Pair (g i) (f i)) → Pair (fun u => ∑ i ∈ s, c i * g i u) fun u => ∑ i ∈ s, c i * f i u
    --> h : ∀ i_1 ∈ Finset.cons i s hi, Pair (g i_1) (f i_1)
    --> ⊢ Pair (fun u => ∑ i ∈ Finset.cons i s hi, c i * g i u) fun u => ∑ i ∈ Finset.cons i s hi, c i * f i u
    rw [Finset.forall_mem_cons] at h
    --> h : Pair (g i) (f i) ∧ ∀ x ∈ s, Pair (g x) (f x)
    simpa only [Finset.sum_cons] using h.1.add (c i) (ih h.2)

theorem Pair.basic (h : Pair g f) : IntegrableOn g (Ioi 0) ∧ Lin (fun u => g u - g 0) ∧ Lin f := by
  induction h with
  | add c _ _ h k =>
    --> c : ℝ;  h✝ : Pair g✝ f✝;  h'✝ : Pair g'✝ f'✝
    --> h : IntegrableOn g✝ (Ioi 0) volume ∧ (Lin fun u => g✝ u - g✝ 0) ∧ Lin f✝
    --> k : IntegrableOn g'✝ (Ioi 0) volume ∧ (Lin fun u => g'✝ u - g'✝ 0) ∧ Lin f'✝
    --> ⊢ IntegrableOn (fun u => c * g✝ u + g'✝ u) (Ioi 0) volume ∧ (Lin fun u => (fun u => c * g✝ u + g'✝ u) u - (fun u => c * g✝ u + g'✝ u) 0) ∧ Lin fun u => c * f✝ u + f'✝ u
    exact ⟨(h.1.const_mul c).add k.1, h.2.1.add k.2.1 c fun u => by ring,
      h.2.2.add k.2.2 c fun u => rfl⟩
  | mix μ V hm hp h1 h2 =>
    --> μ : Measure Ω;  V : Ω → ℝ;  hm : Measurable V;  hp : ∀ (ω : Ω), 0 < V ω;  h1 : Integrable V μ
    --> h2 : Integrable (fun ω => (V ω)⁻¹) μ
    --> ⊢ IntegrableOn (fun u => ∫ (ω : Ω), rexp (-(u / V ω)) ∂μ) (Ioi 0) volume ∧ (Lin fun u => (fun u => ∫ (ω : Ω), rexp (-(u / V ω)) ∂μ) u - (fun u => ∫ (ω : Ω), rexp (-(u / V ω)) ∂μ) 0) ∧ Lin fun u => ∫ (ω : Ω), 1 - rexp (-(u * V ω)) ∂μ
    refine ⟨?_, (lin_mix (V := fun ω => (V ω)⁻¹) hm.inv (fun ω => inv_pos.2 (hp ω)) h2).mono
      ((StronglyMeasurable.integral_prod_right (by fun_prop)).measurable.sub_const _) zero_le_one
      fun u hu => ?_, lin_mix hm hp h1⟩
    --> ⊢ IntegrableOn (fun u => ∫ (ω : Ω), rexp (-(u / V ω)) ∂μ) (Ioi 0) volume
    · have := (HasInt.integral (k := fun ω u => u * exp (-(u / V ω))) (by fun_prop) h1 <|
        .of_forall fun ω => ⟨hasInt_exp_div (hp ω), hasInt_exp_div (hp ω),
          fun u hu => (abs_of_pos (by positivity)).le⟩).2
      --> this : HasInt (fun u => ∫ (a : Ω), u * rexp (-(u / V a)) ∂μ) (∫ (a : Ω), V a ∂μ)
      simp only [integral_const_mul] at this
      --> this : HasInt (fun u => u * ∫ (a : Ω), rexp (-(u / V a)) ∂μ) (∫ (a : Ω), V a ∂μ)
      exact this.integrableOn
    --> u : ℝ;  hu : 0 < u  ⊢ |…| ≤ 1 * |∫ (ω : Ω), 1 - rexp (-(u * (V ω)⁻¹)) ∂μ|
    · rw [integral_sub (by simp) (integrable_exp_neg (by fun_prop) fun ω =>
        mul_pos hu (inv_pos.2 (hp ω))), abs_sub_comm]
      --> ⊢ |… - (fun u => ∫ (ω : Ω), rexp (-(u / V ω)) ∂μ) u| ≤ 1 * |∫ (a : Ω), 1 ∂μ - ∫ (a : Ω), rexp (-(u * (V a)⁻¹)) ∂μ|
      simp [div_eq_mul_inv]

theorem Pair.test (h : Pair g f) (hφ : Lin φ) (hψ : IntegrableOn ψ (Ioi 0))
    (hy : ∀ y, 0 < y → Same (fun u => φ u * exp (-(u / y))) fun u => ψ u * (1 - exp (-(u * y)))) :
    Same (fun u => φ u * g u) fun u => ψ u * f u := by
  induction h with
  | add c _ _ h k =>
    --> c : ℝ;  h✝ : Pair g✝ f✝;  h'✝ : Pair g'✝ f'✝;  h : Same (fun u => φ u * g✝ u) fun u => ψ u * f✝ u
    --> k : Same (fun u => φ u * g'✝ u) fun u => ψ u * f'✝ u
    --> ⊢ Same (fun u => φ u * (fun u => c * g✝ u + g'✝ u) u) fun u => ψ u * (fun u => c * f✝ u + f'✝ u) u
    obtain ⟨I, h1, h2⟩ := h
    --> I : ℝ;  h1 : HasInt (fun u => φ u * g✝ u) I;  h2 : HasInt (fun u => ψ u * f✝ u) I
    obtain ⟨J, k1, k2⟩ := k
    --> J : ℝ;  k1 : HasInt (fun u => φ u * g'✝ u) J;  k2 : HasInt (fun u => ψ u * f'✝ u) J
    exact ⟨_, ((h1.mul c).add k1).congr fun _ _ => by ring, ((h2.mul c).add k2).congr fun _ _ => by ring⟩
  | mix μ V hm hp h1 h2 =>
    --> μ : Measure Ω;  V : Ω → ℝ;  hm : Measurable V;  hp : ∀ (ω : Ω), 0 < V ω;  h1 : Integrable V μ
    --> h2 : Integrable (fun ω => (V ω)⁻¹) μ
    --> ⊢ Same (fun u => φ u * (fun u => ∫ (ω : Ω), rexp (-(u / V ω)) ∂μ) u) fun u => ψ u * (fun u => ∫ (ω : Ω), 1 - rexp (-(u * V ω)) ∂μ) u
    choose! I k1 k2 using hy
    --> I : ℝ → ℝ;  k1 : ∀ (y : ℝ), 0 < y → HasInt (fun u => φ u * rexp (-(u / y))) (I y)
    --> k2 : ∀ (y : ℝ), 0 < y → HasInt (fun u => ψ u * (1 - rexp (-(u * y)))) (I y)
    obtain ⟨m1, C, hC⟩ := hφ
    --> m1 : Measurable φ;  C : ℝ;  hC : ∀ (u : ℝ), 0 < u → |φ u| ≤ C * u
    simp only [← integral_const_mul]
    --> ⊢ Same (fun u => ∫ (a : Ω), φ u * rexp (-(u / V a)) ∂μ) fun u => ∫ (a : Ω), ψ u * (1 - rexp (-(u * V a))) ∂μ
    refine ⟨∫ ω, I (V ω) ∂μ, (HasInt.integral (by fun_prop) (h1.const_mul C) <| .of_forall fun ω =>
        ⟨k1 _ (hp ω), (hasInt_exp_div (hp ω)).mul C, fun u hu => ?_⟩).2,
      (HasInt.integral (hψ.aemeasurable.comp_snd.mul (by fun_prop)) (h1.mul_const _) <|
        .of_forall fun ω => ⟨k2 _ (hp ω), (HasInt.of_integrableOn hψ.abs).mul (V ω), fun u hu => ?_⟩).2⟩
    --> ω : Ω;  u : ℝ;  hu : 0 < u  ⊢ |φ u * rexp (-(u / V ω))| ≤ C * (u * rexp (-(u / V ω)))
    · grw [abs_mul, hC u hu, abs_exp, mul_assoc]
    --> ω : Ω;  u : ℝ;  hu : 0 < u  ⊢ |ψ u * (1 - rexp (-(u * V ω)))| ≤ V ω * (u * |ψ u|)
    · grw [abs_mul, abs_one_sub_exp_le (mul_pos hu (hp ω)).le]
      --> ⊢ |ψ u| * (u * V ω) ≤ V ω * (u * |ψ u|)
      linarith

theorem Pair.dual (h : Pair g f) : Dual g f := by
  intro ζ hζ
  --> ζ : ℝ;  hζ : 0 < ζ  ⊢ Same (fun u => bump (ζ⁻¹ * u) * g u) fun u => bump (ζ * u) * f u
  have k (a b : ℝ) (h : 0 < a + b) :
      HasInt (fun u => bump (a * u) * exp (-(u * b))) (a / (a + b)) :=
    ((hasInt_exp h).mul a).congr fun u _ => by rw [bump, add_mul, neg_add, exp_add, mul_comm b]; /-> a b : ℝ;  h : 0 < a + b;  u : ℝ;  x✝ : 0 < u  ⊢ a * (u * (rexp (-(a * u)) * rexp (-(u * b)))) = a * u * rexp (-(a * u)) * rexp (-(u * b)) -/ ring
  refine h.test ⟨by fun_prop, ζ⁻¹, fun u hu => ?_⟩ (HasInt.integrableOn <|
    ((hasInt_pow_exp 1 hζ).mul ζ).congr fun u _ => by rw [bump]; ring) fun y hy =>
    ⟨_, k _ _ (by positivity), ((k ζ 0 (by positivity)).sub (k ζ y (by positivity))).conv
      (by simp [mul_sub]) (by rw [add_zero]; field_simp; /-> y : ℝ;  hy : 0 < y  ⊢ (ζ + y - ζ) * (y + ζ) = y * (ζ + y) -/ ring)⟩
  --> u : ℝ;  hu : 0 < u  ⊢ |bump (ζ⁻¹ * u)| ≤ ζ⁻¹ * u
  rw [bump, abs_of_pos (by positivity)]
  --> ⊢ ζ⁻¹ * u * rexp (-(ζ⁻¹ * u)) ≤ ζ⁻¹ * u
  exact mul_le_of_le_one_right (by positivity) (exp_le_one_iff.2 (neg_nonpos.2 (by positivity)))

theorem Pair.comm (h : Pair g f) (h' : Pair g' f') : Same (fun u => f' u * g u) fun u => g' u * f u := by
  refine h.test h'.basic.2.2 h'.basic.1 fun y hy => ?_
  --> y : ℝ;  hy : 0 < y  ⊢ Same (fun u => f' u * rexp (-(u / y))) fun u => g' u * (1 - rexp (-(u * y)))
  have a := (Pair.atom hy).basic
  --> a : IntegrableOn (fun u => rexp (-(u / y))) (Ioi 0) volume ∧ (Lin fun u => rexp (-(u / y)) - rexp (-(0 / y))) ∧ Lin fun u => 1 - rexp (-(u * y))
  obtain ⟨I, h1, h2⟩ := h'.test a.2.2 a.1 fun z hz => by
    --> z : ℝ;  hz : 0 < z
    --> ⊢ Same (fun u => (1 - rexp (-(u * y))) * rexp (-(u / z))) fun u => rexp (-(u / y)) * (1 - rexp (-(u * z)))
    obtain ⟨I, hI⟩ := a.2.2.hasInt (Pair.atom hz).basic.1
    --> I : ℝ;  hI : HasInt (fun u => (1 - rexp (-(u * y))) * rexp (-(u / z))) I
    refine ⟨I, hI, (hI.scale (div_pos hz hy)).congr fun u _ => ?_⟩
    --> u : ℝ;  x✝ : 0 < u
    --> ⊢ (1 - rexp (-(z / y * u * y))) * rexp (-(z / y * u / z)) = rexp (-(u / y)) * (1 - rexp (-(u * z)))
    field_simp
  --> I : ℝ;  h1 : HasInt (fun u => (1 - rexp (-(u * y))) * g' u) I
  --> h2 : HasInt (fun u => rexp (-(u / y)) * f' u) I
  exact ⟨I, h2.congr fun _ _ => mul_comm _ _, h1.congr fun _ _ => mul_comm _ _⟩

theorem Pair.iso (h : Pair g f) (h0 : g 0 = 0) :
    ∃ I, HasInt (fun u => g u ^ 2) I ∧ HasInt (fun u => f u ^ 2) I := by
  obtain ⟨I, hI⟩ := h.basic.2.1.hasInt h.basic.1
  --> I : ℝ;  hI : HasInt (fun u => (g u - g 0) * g u) I
  simp only [h0, sub_zero, ← sq] at hI
  --> hI : HasInt (fun u => g u ^ 2) I
  exact ⟨I, hI, h.dual.parseval hI⟩

theorem Pair.measurable (h : Pair g f) : Measurable g ∧ Measurable f :=
  ⟨by simpa using h.basic.2.1.meas.add_const (g 0), h.basic.2.2.meas⟩

end ER

end

section -- ER.GapEnv



/-! API, owner helper4: the spectral gaps. `Pair`, `Pair.law`, `Pair.sum`, `Pair.sub` and `Pair.iso`
are in Hankel/Pair.lean. -/

namespace ER

open MeasureTheory Set

variable {φ ψ m g f gl fl gs fs : ℝ → ℝ}

namespace Hankel

theorem hasInt_mul {I J : ℝ} (hg : Measurable g) (hf : Measurable f)
    (h : HasInt (fun u => g u ^ 2) I) (k : HasInt (fun u => f u ^ 2) J) :
    ∃ K, HasInt (fun u => g u * f u) K ∧ HasInt (fun u => (f u - g u) ^ 2) (I + J - 2 * K) := by
  obtain ⟨K, hK⟩ := (h.add k).dominate (φ := fun u => g u * f u) (by fun_prop) fun u _ =>
    abs_le.2 ⟨by linarith [sq_nonneg (g u + f u), sq_nonneg (g u), sq_nonneg (f u)],
      by linarith [sq_nonneg (g u - f u), sq_nonneg (g u), sq_nonneg (f u)]⟩
  --> K : ℝ;  hK : HasInt (fun u => g u * f u) K
  exact ⟨K, hK, ((h.add k).sub (hK.mul 2)).congr fun _ _ => by ring⟩

theorem HasInt.div {I : ℝ} (h : HasInt φ I) (hm : Measurable m) (e : ∀ u, 0 < u → 0.04 ≤ m u) :
    ∃ J, HasInt (fun u => φ u / m u) J := by
  simp only [div_eq_inv_mul]
  --> ⊢ ∃ J, HasInt (fun u => (m u)⁻¹ * φ u) J
  exact h.bdd_mul 0.04⁻¹ hm.inv fun u hu =>
    ⟨inv_nonneg.2 (by linarith [e u hu]), inv_anti₀ (by norm_num) (e u hu)⟩

theorem gap_point {m v : ℝ} (hm : 0 < m) (h : m ≤ (1 / 2 - v) * (0.98 + m)) (g f : ℝ) :
    v * (f - g) ^ 2 + (g ^ 2 - f ^ 2) / 2 ≤ 0.98 * (g ^ 2 / m) + g * f := by
  rw [← sub_le_iff_le_add, ← mul_div_assoc, le_div_iff₀ hm]
  --> ⊢ (v * (f - g) ^ 2 + (g ^ 2 - f ^ 2) / 2 - g * f) * m ≤ 0.98 * g ^ 2
  refine le_of_mul_le_mul_left ?_ (by positivity : 0 < 0.98 + m)
  --> ⊢ (0.98 + m) * ((v * (f - g) ^ 2 + (g ^ 2 - f ^ 2) / 2 - g * f) * m) ≤ (0.98 + m) * (0.98 * g ^ 2)
  linarith [mul_le_mul_of_nonneg_right h (by positivity : 0 ≤ m * (f - g) ^ 2),
    sq_nonneg (0.98 * g + m * f)]

theorem gap_point_inv {D : ℝ} (hm : 0 < 1 / D - 1) (g f : ℝ) :
    (D - 0.51) * (f - g) ^ 2 + (g ^ 2 - f ^ 2) / 2 ≤ 0.98 * (g ^ 2 / (1 / D - 1)) + g * f := by
  have : 0 < D := one_div_pos.1 (by linarith)
  refine gap_point hm ?_ g f
  --> ⊢ 1 / D - 1 ≤ (1 / 2 - (D - 0.51)) * (0.98 + (1 / D - 1))
  field_simp
  --> ⊢ (1 - D) * 2 ≤ (1 - 2 * (D - 0.51)) * (D * 0.98 + (1 - D))
  linarith [sq_nonneg (D - 0.505)]

end Hankel

open Hankel

theorem gap_M (h : Pair g f) (h0 : g 0 = 0) :
    ∃ I, 0 ≤ I ∧ HasInt (fun u => 0.98 * (g u ^ 2 / envM u) + g u * f u) I := by
  obtain ⟨I, hg, hf⟩ := h.iso h0
  --> I : ℝ;  hg : HasInt (fun u => g u ^ 2) I;  hf : HasInt (fun u => f u ^ 2) I
  obtain ⟨K, hK, he⟩ := hasInt_mul h.measurable.1 h.measurable.2 hg hf
  --> K : ℝ;  hK : HasInt (fun u => g u * f u) K;  he : HasInt (fun u => (f u - g u) ^ 2) (I + I - 2 * K)
  obtain ⟨J, hJ⟩ := hg.div (m := envM) (by unfold envM; fun_prop) fun u hu => by
    --> u : ℝ;  hu : 0 < u  ⊢ 4e-2 ≤ envM u
    linarith [envM_mem hu.le]
  --> J : ℝ;  hJ : HasInt (fun u => g u ^ 2 / envM u) J
  obtain ⟨O, hO, ho⟩ := h.dual.odd he
  --> O : ℝ;  hO : 0 ≤ O;  ho : HasInt (fun u => (1 / 2.262 - 1 / (1.21 + u)) * (f u - g u) ^ 2) O
  refine ⟨_, le_trans (by linarith) (((ho.mul 0.454).add ((hg.sub hf).mul 0.5)).le
    ((hJ.mul 0.98).add hK) fun u hu => ?_), (hJ.mul 0.98).add hK⟩
  --> u : ℝ;  hu : 0 < u
  --> ⊢ 0.454 * ((1 / 2.262 - 1 / (1.21 + u)) * (f u - g u) ^ 2) + 0.5 * (g u ^ 2 - f u ^ 2) ≤ …
  have := gap_point (m := envM u) (v := 0.454 * (1 / 2.262 - 1 / (1.21 + u)))
    (by linarith [envM_mem hu.le]) (by
      --> ⊢ envM u ≤ (1 / 2 - 0.454 * (1 / 2.262 - 1 / (1.21 + u))) * (0.98 + envM u)
      rw [envM, show 0.705 - 0.45 / (1.2 + u) = (0.396 + 0.705 * u) / (1.2 + u) by field_simp; /-> ⊢ 0.705 * (1.2 + u) - 0.45 = 0.396 + 0.705 * u -/ ring]
      --> ⊢ 1 / ((0.396 + 0.705 * u) / (1.2 + u)) - 1 ≤ … * (0.98 + (1 / ((0.396 + 0.705 * u) / (1.2 + u)) - 1))
      field_simp
      --> ⊢ (1.2 + u - (0.396 + 0.705 * u)) * 2 * 2.262 * (1.21 + u) ≤ (2.262 * (1.21 + u) - 2 * 0.454 * (1.21 + u - 2.262)) * ((0.396 + 0.705 * u) * 0.98 + (1.2 + u - (0.396 + 0.705 * u)))
      linarith [sq_nonneg u]) (g u) (f u)
  --> this : 0.454 * (1 / 2.262 - 1 / (1.21 + u)) * (f u - g u) ^ 2 + (g u ^ 2 - f u ^ 2) / 2 ≤ 0.98 * (g u ^ 2 / envM u) + g u * f u
  linarith

theorem gap_LS (hl : Pair gl fl) (hl0 : gl 0 = 0) (hs : Pair gs fs) (hs0 : gs 0 = 0) :
    ∃ I, 0 ≤ I ∧ HasInt (fun u => 0.98 * (gl u ^ 2 / envL u + gs u ^ 2 / envS u) +
      gl u * fs u + gs u * fl u) I := by
  obtain ⟨_, l1, l2⟩ := hl.iso hl0
  --> w✝ : ℝ;  l1 : HasInt (fun u => gl u ^ 2) w✝;  l2 : HasInt (fun u => fl u ^ 2) w✝
  obtain ⟨_, s1, s2⟩ := hs.iso hs0
  --> l1 : HasInt (fun u => gl u ^ 2) w✝¹;  l2 : HasInt (fun u => fl u ^ 2) w✝¹
  --> s1 : HasInt (fun u => gs u ^ 2) w✝;  s2 : HasInt (fun u => fs u ^ 2) w✝
  obtain ⟨_, kl, el⟩ := hasInt_mul hl.measurable.1 hs.measurable.2 l1 s2
  --> l1 : HasInt (fun u => gl u ^ 2) w✝²;  l2 : HasInt (fun u => fl u ^ 2) w✝²
  --> s1 : HasInt (fun u => gs u ^ 2) w✝¹;  s2 : HasInt (fun u => fs u ^ 2) w✝¹
  --> kl : HasInt (fun u => gl u * fs u) w✝;  el : HasInt (fun u => (fs u - gl u) ^ 2) (w✝² + w✝¹ - 2 * w✝)
  obtain ⟨_, ks, -⟩ := hasInt_mul hs.measurable.1 hl.measurable.2 s1 l2
  --> l1 : HasInt (fun u => gl u ^ 2) w✝³;  l2 : HasInt (fun u => fl u ^ 2) w✝³
  --> s1 : HasInt (fun u => gs u ^ 2) w✝²;  s2 : HasInt (fun u => fs u ^ 2) w✝²
  --> kl : HasInt (fun u => gl u * fs u) w✝¹
  --> el : HasInt (fun u => (fs u - gl u) ^ 2) (w✝³ + w✝² - 2 * w✝¹);  ks : HasInt (fun u => gs u * fl u) w✝
  obtain ⟨_, jl⟩ := l1.div (m := envL) (by unfold envL; fun_prop) fun u hu => by
    --> u : ℝ;  hu : 0 < u  ⊢ 4e-2 ≤ envL u
    linarith [envL_mem hu.le]
  --> l1 : HasInt (fun u => gl u ^ 2) w✝⁴;  l2 : HasInt (fun u => fl u ^ 2) w✝⁴
  --> s1 : HasInt (fun u => gs u ^ 2) w✝³;  s2 : HasInt (fun u => fs u ^ 2) w✝³
  --> kl : HasInt (fun u => gl u * fs u) w✝²
  --> el : HasInt (fun u => (fs u - gl u) ^ 2) (w✝⁴ + w✝³ - 2 * w✝²)
  --> ks : HasInt (fun u => gs u * fl u) w✝¹;  jl : HasInt (fun u => gl u ^ 2 / envL u) w✝
  obtain ⟨_, js⟩ := s1.div (m := envS) (by unfold envS; fun_prop) fun u hu => by
    --> u : ℝ;  hu : 0 < u  ⊢ 4e-2 ≤ envS u
    linarith [envS_mem hu.le]
  --> l1 : HasInt (fun u => gl u ^ 2) w✝⁵;  l2 : HasInt (fun u => fl u ^ 2) w✝⁵
  --> s1 : HasInt (fun u => gs u ^ 2) w✝⁴;  s2 : HasInt (fun u => fs u ^ 2) w✝⁴
  --> kl : HasInt (fun u => gl u * fs u) w✝³
  --> el : HasInt (fun u => (fs u - gl u) ^ 2) (w✝⁵ + w✝⁴ - 2 * w✝³)
  --> ks : HasInt (fun u => gs u * fl u) w✝²;  jl : HasInt (fun u => gl u ^ 2 / envL u) w✝¹
  --> js : HasInt (fun u => gs u ^ 2 / envS u) w✝
  have d := hs.dual.symm.sub hl.dual
  --> d : Dual (fun u => fs u - gl u) fun u => gs u - fl u
  obtain ⟨H, hH, hh⟩ := d.hardy el one_pos
  --> H : ℝ;  hH : 0 ≤ H
  --> hh : HasInt (fun u => (fs u - gl u) ^ 2 - (fs u - gl u) ^ 2 / (1 + 2 * (u / 1)) - (gs u - fl u) ^ 2 / (1 + 2 * (1 * u))) H
  have k := (((jl.add js).mul 0.98).add kl).add ks
  --> k : HasInt (fun u => 0.98 * (gl u ^ 2 / envL u + gs u ^ 2 / envS u) + gl u * fs u + gs u * fl u) (0.98 * (w✝¹ + w✝) + w✝³ + w✝²)
  refine ⟨_, le_trans (by linarith) ((((hh.mul 0.25).add ((el.sub (d.parseval el)).mul 0.18)).add
    (((l1.sub l2).add (s1.sub s2)).mul 0.5)).le k fun u hu => ?_), k⟩
  --> u : ℝ;  hu : 0 < u
  --> ⊢ 0.25 * ((fs u - gl u) ^ 2 - (fs u - gl u) ^ 2 / (1 + 2 * (u / 1)) - (gs u - fl u) ^ 2 / (1 + 2 * (1 * u))) + 0.18 * ((fs u - gl u) ^ 2 - (gs u - fl u) ^ 2) + 0.5 * (gl u ^ 2 - fl u ^ 2 + (gs u ^ 2 - fs u ^ 2)) ≤ …
  have h1 := gap_point_inv (show 0 < envL u by linarith [envL_mem hu.le]) (gl u) (fs u)
  --> h1 : (0.955 - 0.25 / (1 + 2 * u) - 0.51) * (fs u - gl u) ^ 2 + (gl u ^ 2 - fs u ^ 2) / 2 ≤ 0.98 * (gl u ^ 2 / (1 / (0.955 - 0.25 / (1 + 2 * u)) - 1)) + gl u * fs u
  have h2 := gap_point_inv (show 0 < envS u by linarith [envS_mem hu.le]) (gs u) (fl u)
  --> h2 : (0.33 - 0.25 / (1 + 2 * u) - 0.51) * (fl u - gs u) ^ 2 + (gs u ^ 2 - fl u ^ 2) / 2 ≤ 0.98 * (gs u ^ 2 / (1 / (0.33 - 0.25 / (1 + 2 * u)) - 1)) + gs u * fl u
  rw [← envL] at h1
  --> h1 : … ≤ 0.98 * (gl u ^ 2 / envL u) + gl u * fs u
  rw [← envS] at h2
  --> h2 : … ≤ 0.98 * (gs u ^ 2 / envS u) + gs u * fl u
  rw [div_one, one_mul]
  --> ⊢ 0.25 * ((fs u - gl u) ^ 2 - (fs u - gl u) ^ 2 / (1 + 2 * u) - (gs u - fl u) ^ 2 / (1 + 2 * u)) + … + … ≤ …
  linear_combination h1 + h2 + 0.015 * sq_nonneg (fs u - gl u)

theorem gap_env {t : ℝ} (ht : 0 < t) (h : Pair g f) (h0 : g 0 = 0) :
    NonnegInt fun u => (1 / (1 + env t u) - 0.504) * (f u - g u) ^ 2 := by
  obtain ⟨I, hg, hf⟩ := h.iso h0
  --> I : ℝ;  hg : HasInt (fun u => g u ^ 2) I;  hf : HasInt (fun u => f u ^ 2) I
  obtain ⟨K, -, he⟩ := hasInt_mul h.measurable.1 h.measurable.2 hg hf
  --> K : ℝ;  he : HasInt (fun u => (f u - g u) ^ 2) (I + I - 2 * K)
  obtain ⟨O, hO, ho⟩ := h.dual.odd he
  --> O : ℝ;  hO : 0 ≤ O;  ho : HasInt (fun u => (1 / 2.262 - 1 / (1.21 + u)) * (f u - g u) ^ 2) O
  obtain ⟨H, hH, hh⟩ := (h.dual.symm.sub h.dual).hardy he ht
  --> H : ℝ;  hH : 0 ≤ H
  --> hh : HasInt (fun u => (f u - g u) ^ 2 - (f u - g u) ^ 2 / (1 + 2 * (u / t)) - (g u - f u) ^ 2 / (1 + 2 * (t * u))) H
  obtain ⟨J, hJ⟩ := he.bdd_mul (m := fun u => 1 / (1 + env t u)) 1 (by unfold env; /-> ⊢ Measurable fun u => 1 / (1 + (1 / (0.955 - 0.25 / (1 + 2 * (u / t)) - 0.45 / (1.2 + u) - 0.25 / (1 + 2 * (t * u))) - 1)) -/ fun_prop)
    fun u hu => by
      --> u : ℝ;  hu : 0 < u  ⊢ 0 ≤ 1 / (1 + env t u) ∧ 1 / (1 + env t u) ≤ 1
      have : 0 < env t u := by linarith [env_mem ht hu.le]
      exact ⟨by positivity, div_le_self zero_le_one (by linarith)⟩
  --> J : ℝ;  hJ : HasInt (fun u => 1 / (1 + env t u) * (f u - g u) ^ 2) J
  simp only [sub_mul]
  --> ⊢ NonnegInt fun u => 1 / (1 + env t u) * (f u - g u) ^ 2 - 0.504 * (f u - g u) ^ 2
  have k := hJ.sub (he.mul 0.504)
  --> k : HasInt (fun u => 1 / (1 + env t u) * (f u - g u) ^ 2 - 0.504 * (f u - g u) ^ 2) (J - 0.504 * (I + I - 2 * K))
  refine ⟨_, le_trans (by linarith) (((hh.mul 0.25).add (ho.mul 0.454)).le k fun u hu => ?_), k⟩
  --> u : ℝ;  hu : 0 < u
  --> ⊢ 0.25 * ((f u - g u) ^ 2 - (f u - g u) ^ 2 / (1 + 2 * (u / t)) - (g u - f u) ^ 2 / (1 + 2 * (t * u))) + 0.454 * ((1 / 2.262 - 1 / (1.21 + u)) * (f u - g u) ^ 2) ≤ …
  have : 0.45 / (1.2 + u) ≤ 0.454 / (1.21 + u) := by field_simp; /-> ⊢ 0.45 * (1.21 + u) ≤ (1.2 + u) * 0.454 -/ linarith
  rw [env, add_sub_cancel, one_div_one_div]
  --> ⊢ … ≤ (0.955 - 0.25 / (1 + 2 * (u / t)) - 0.45 / (1.2 + u) - 0.25 / (1 + 2 * (t * u))) * (f u - g u) ^ 2 - 0.504 * (f u - g u) ^ 2
  linear_combination (f u - g u) ^ 2 * this + (0.201 - 0.454 / 2.262) * sq_nonneg (f u - g u)

end ER

end

section -- ER.Small.Energy



/-! The energy estimate for the linearised cavity equation, one sector at a time. -/

namespace ER.Small

open Finset Real Hankel ER.Tree

variable {X : Ctx} {A : Set Ω} {V : ℝ → Ω → ℝ}

theorem pair_dl (hV : ∀ t ∈ X.T, Nice (V t)) (A : Set Ω) (c : ℝ → ℝ) :
    Pair (fun u => ∑ t ∈ X.T, c t * dl X.R A V t u) fun u => -∑ t ∈ X.T, c t * dl X.R A V⁻¹ t u := by
  have p (t) (ht : t ∈ X.T) : Pair (lap A (V t)) fun u => P.real A - lap A (V⁻¹ t) u := by
    have h : Nice (V⁻¹ t) := (hV t ht).inv
    simpa only [← lf_eq_lap h, div_inv_eq_mul] using!
      Pair.law A (V := fun ω => (V t ω)⁻¹) h.meas h.pos h.integrable h.inv.integrable
  simpa only [← sum_neg_distrib, ← mul_neg, dl, neg_sub, sub_sub_sub_cancel_left] using
    Pair.sum X.T c fun t ht => (p t ht).sub (p _ X.mem)

theorem sum_dl_zero {c : ℝ → ℝ} : ∑ t ∈ X.T, c t * dl X.R A V t 0 = 0 := by simp [dl, lap]

theorem N2.inv {r : ℝ} (h : N2 X (dl X.R A V) r) (hV : ∀ t ∈ X.T, Nice (V t)) (hr : 0 < r) :
    N2 X (dl X.R A V⁻¹) r := fun c hc => by
  --> ⊢ Sq (fun u => ∑ t ∈ X.T, c t * dl X.R A V⁻¹ t u) r
  obtain ⟨I, hg, hf⟩ := (pair_dl hV A c).iso sum_dl_zero
  --> I : ℝ;  hg : HasInt (fun u => (∑ t ∈ X.T, c t * dl X.R A V t u) ^ 2) I
  --> hf : HasInt (fun u => (-∑ t ∈ X.T, c t * dl X.R A V⁻¹ t u) ^ 2) I
  obtain ⟨b, J, hb, hJ, k⟩ := (h c hc).hasInt
  --> b : ℝ → ℝ;  J : ℝ;  hb : HasInt b J;  hJ : J ≤ r ^ 2
  --> k : ∀ (u : ℝ), 0 < u → (∑ t ∈ X.T, c t * dl X.R A V t u) ^ 2 ≤ b u
  exact sq_of_hasInt hf hr ((hg.le hb k).trans hJ) fun _ _ => (neg_sq _).ge

theorem N2.sec {ξ ξ' K K' r : ℝ} (h : N2 X (dl X.R A V) r) (h1 : ∀ t ∈ X.T, Tame A (V t) ξ K)
    (h2 : ∀ t ∈ X.T, Tame A (V⁻¹ t) ξ' K') (hr : 1 / 10 ^ 10 ≤ r ∧ r ≤ 1 / 10 ^ 6) :
    Sec X A V⁻¹ ξ' K' r ∧ Sec X A V⁻¹⁻¹ ξ K r :=
  ⟨⟨h2, by rwa [inv_inv], hr⟩,
    (inv_inv V).symm ▸ ⟨h1, h.inv (fun t ht => (h1 t ht).nice) (by linarith), hr⟩⟩

theorem energy {e Φ : ℝ → ℝ → ℝ} {c m : ℝ → ℝ} {ε : ℝ} (C : ℝ) (hV : ∀ t ∈ X.T, Nice (V t))
    (he : N2 X e ε) (hc : Adm X c) (h : ∀ u, 0 < u → ∃ M, 0 < M ∧ 3 * M ≤ m u ∧ 3 * M ≤ C ∧
      ∀ t ∈ X.T, dl X.R A V t u = M * (e t u + 3 * Φ t u)) :
    ∃ b I J, HasInt (fun u => (∑ t ∈ X.T, c t * dl X.R A V⁻¹ t u) ^ 2) I ∧ HasInt b J ∧
      J ≤ 25 / 9 * C * ε ^ 2 - 0.01 / C * I ∧ ∀ u, 0 < u →
        0.98 * ((∑ t ∈ X.T, c t * dl X.R A V t u) ^ 2 / m u) +
          (∑ t ∈ X.T, c t * dl X.R A V t u) * -∑ t ∈ X.T, c t * Φ t u ≤ b u := by
  have C0 : 0 < C := by obtain ⟨M, h0, -, h1, -⟩ := h 1 one_pos; /-> M : ℝ;  h0 : 0 < M;  h1 : 3 * M ≤ C -/ linarith
  obtain ⟨I, hg, hf⟩ := (pair_dl hV A c).iso sum_dl_zero
  --> I : ℝ;  hg : HasInt (fun u => (∑ t ∈ X.T, c t * dl X.R A V t u) ^ 2) I
  --> hf : HasInt (fun u => (-∑ t ∈ X.T, c t * dl X.R A V⁻¹ t u) ^ 2) I
  obtain ⟨b, J, hb, hJ, k⟩ := (he c hc).hasInt
  --> b : ℝ → ℝ;  J : ℝ;  hb : HasInt b J;  hJ : J ≤ ε ^ 2
  --> k : ∀ (u : ℝ), 0 < u → (∑ t ∈ X.T, c t * e t u) ^ 2 ≤ b u
  refine ⟨_, I, _, hf.congr fun _ _ => neg_sq _, (hb.mul (25 / 9 * C)).sub (hg.mul (0.01 / C)),
    by gcongr, fun u hu => ?_⟩
  --> u : ℝ;  hu : 0 < u  ⊢ … ≤ 25 / 9 * C * b u - 1e-2 / C * (∑ t ∈ X.T, c t * dl X.R A V t u) ^ 2
  obtain ⟨M, h0, h1, h2, h⟩ := h u hu
  --> M : ℝ;  h0 : 0 < M;  h1 : 3 * M ≤ m u;  h2 : 3 * M ≤ C
  --> h : ∀ t ∈ X.T, dl X.R A V t u = M * (e t u + 3 * Φ t u)
  have : ∑ t ∈ X.T, c t * dl X.R A V t u = M * (∑ t ∈ X.T, c t * e t u + 3 * ∑ t ∈ X.T, c t * Φ t u) := by
    simp only [mul_sum, ← sum_add_distrib]
    --> ⊢ ∑ t ∈ X.T, c t * dl X.R A V t u = ∑ i ∈ X.T, M * (c i * e i u + 3 * (c i * Φ i u))
    exact sum_congr rfl fun t ht => by rw [h t ht]; /-> t : ℝ;  ht : t ∈ X.T  ⊢ c t * (M * (e t u + 3 * Φ t u)) = M * (c t * e t u + 3 * (c t * Φ t u)) -/ ring
  grw [this, ← k u hu, ← h1, ← h2, ← h2]
  --> ⊢ 0.98 * ((M * (∑ t ∈ X.T, c t * e t u + 3 * ∑ t ∈ X.T, c t * Φ t u)) ^ 2 / (3 * M)) + M * (∑ t ∈ X.T, c t * e t u + 3 * ∑ t ∈ X.T, c t * Φ t u) * -∑ t ∈ X.T, c t * Φ t u ≤ 25 / 9 * (3 * M) * (∑ t ∈ X.T, c t * e t u) ^ 2 - 1e-2 / (3 * M) * (M * (∑ t ∈ X.T, c t * e t u + 3 * ∑ t ∈ X.T, c t * Φ t u)) ^ 2
  generalize ∑ t ∈ X.T, c t * e t u = x, ∑ t ∈ X.T, c t * Φ t u = y
  --> x y : ℝ
  --> ⊢ 0.98 * ((M * (x + 3 * y)) ^ 2 / (3 * M)) + M * (x + 3 * y) * -y ≤ 25 / 9 * (3 * M) * x ^ 2 - 1e-2 / (3 * M) * (M * (x + 3 * y)) ^ 2
  field_simp
  --> ⊢ (x + 3 * y) * (0.98 * (x + 3 * y) + -(3 * y)) * 9 ≤ x ^ 2 * 3 ^ 2 * 25 - (x + 3 * y) ^ 2 * 9 * 1e-2
  linarith [sq_nonneg (x + 3 * y - 50 * x)]

end ER.Small

end

section -- ER.Sectors



/-! API, owner helper2: the three-type system. -/

namespace ER

open MeasureTheory Set

theorem integral_split {φ : Ω → ℝ} (h : Integrable φ P) :
    ∫ ω, φ ω ∂P = (∫ ω in typeL, φ ω ∂P) + (∫ ω in typeM, φ ω ∂P) + ∫ ω in typeS, φ ω ∂P :=
  Tree.integral_types h

theorem pa_eq : pa = Real.exp (-(3 * pb)) := Tree.a_eq

theorem pb_eq : pb = Real.exp (-(3 * pa)) := Tree.b_eq

theorem lapF_split {t u : ℝ} (ht : 0 < t) (hu : 0 ≤ u) :
    lapF t u = fL t (u / t) + fM t u + fS t (t * u) := by
  rw [Tree.lapF_lf ht, Tree.fL_lf, Tree.fM_lf, Tree.fS_lf, mul_div_cancel₀ _ ht.ne',
    mul_div_cancel_left₀ _ ht.ne']

theorem gL_eq {t u : ℝ} (ht : 0 < t) (hu : 0 ≤ u) :
    gL t u = pa * Real.exp (-u - 3 * fS t u) := Tree.gL_eq' ht u

theorem gM_eq {t u : ℝ} (ht : 0 < t) (hu : 0 ≤ u) :
    gM t u = Real.exp (-(t * u) - 3 * fS t (t * u)) * (pb * Real.exp (-(3 * fM t u)) - pa) :=
  Tree.gM_eq' ht u

theorem gS_eq {t u : ℝ} (ht : 0 < t) (hu : 0 ≤ u) :
    gS t u = Real.exp (-(t ^ 2 * u) - 3 * fS t (t ^ 2 * u) - 3 * fM t (t * u)) *
      (Real.exp (-(3 * fL t u)) - pb) := by
  rw [Tree.gS_lg, Tree.lg_S ht, Tree.fL_lf, Tree.fM_lf, Tree.fS_lf, sq, mul_assoc,
    mul_div_cancel_left₀ _ ht.ne']

end ER

end

section -- ER.Tree.Excess


/-! A computable bound for the functional `HasI` on the nonlinear part of `exp y - 1`. -/

namespace ER.Tree

open MeasureTheory Set

theorem hasI_step {a b κ : ℝ} (ha : 0 ≤ a) (hab : a ≤ b) (hκ : 0 ≤ κ) :
    ∃ x, HasI κ ((Ioc a b).indicator 1) x ∧ x ≤ κ * (b - a) * Real.exp (κ * b / 2) := by
  have hb := ha.trans hab
  --> hb : 0 ≤ b
  have e (j : ℕ) (u : ℝ) : u ^ j * (Ioc a b).indicator 1 u = (Ioc a b).indicator (· ^ j) u := by
    simp [indicator_apply]
  have s := (NormedSpace.expSeries_div_hasSum_exp (κ * b / 2)).mul_left (κ * (b - a))
  --> s : HasSum (fun i => κ * (b - a) * ((κ * b / 2) ^ i / ↑i.factorial)) (κ * (b - a) * NormedSpace.exp (κ * b / 2))
  rw [← Real.exp_eq_exp_ℝ] at s
  --> s : HasSum (fun i => κ * (b - a) * ((κ * b / 2) ^ i / ↑i.factorial)) (κ * (b - a) * Real.exp (κ * b / 2))
  have h (j : ℕ) : ‖κ ^ (j + 1) / (j + 1).factorial / j.factorial *
      ∫ u in Ioi 0, u ^ j * (Ioc a b).indicator 1 u‖ ≤ κ * (b - a) * ((κ * b / 2) ^ j / j.factorial) := by
    have h2 : (2 : ℝ) ^ j ≤ (j + 1).factorial := by
      exact_mod_cast (by simpa [add_comm] using @Nat.factorial_mul_pow_le_factorial 1 j)
    rw [funext (e j), setIntegral_indicator measurableSet_Ioc,
      inter_eq_right.2 (Ioc_subset_Ioi_self.trans (Ioi_subset_Ioi ha)), norm_mul,
      Real.norm_of_nonneg (by positivity)]
    --> ⊢ … * ‖∫ (x : ℝ) in Ioc a b, x ^ j‖ ≤ …
    calc _ ≤ κ ^ (j + 1) / 2 ^ j / j.factorial * (b ^ j * volume.real (Ioc a b)) := by
          gcongr
          --> ⊢ ‖∫ (x : ℝ) in Ioc a b, x ^ j‖ ≤ b ^ j * volume.real (Ioc a b)
          refine norm_setIntegral_le_of_norm_le_const (by simp) fun u hu => ?_
          --> u : ℝ;  hu : u ∈ Ioc a b  ⊢ ‖u ^ j‖ ≤ b ^ j
          rw [norm_pow, Real.norm_of_nonneg (ha.trans hu.1.le)]
          --> ⊢ u ^ j ≤ b ^ j
          exact pow_le_pow_left₀ (ha.trans hu.1.le) hu.2 j
      _ = _ := by rw [Real.volume_real_Ioc_of_le hab, div_pow]; /-> ⊢ κ ^ (j + 1) / 2 ^ j / ↑j.factorial * (b ^ j * (b - a)) = κ * (b - a) * ((κ * b) ^ j / 2 ^ j / ↑j.factorial) -/ ring
  refine ⟨_, ⟨fun j => ?_, (s.summable.of_norm_bounded h).hasSum⟩,
    (le_abs_self _).trans (tsum_of_norm_bounded s h)⟩
  --> j : ℕ  ⊢ Integrable (fun u => u ^ j * (Ioc a b).indicator 1 u) (volume.restrict (Ioi 0))
  rw [funext (e j)]
  --> ⊢ Integrable ((Ioc a b).indicator fun x => x ^ j) (volume.restrict (Ioi 0))
  exact ((continuous_pow j).integrableOn_Ioc.integrable_indicator measurableSet_Ioc).restrict

def excess (β E : ℚ) : ℚ :=
  max 0 (E - 1 - β * (2 * ((E - 1) / (E + 1) + ((E - 1) / (E + 1)) ^ 3 / 3)))

theorem exp_le_excess {β E : ℚ} {y : ℝ} (hβ : 0 ≤ β) (hy : 0 ≤ y) (hE : Real.exp y ≤ E) :
    Real.exp y - 1 ≤ β * y + excess β E := by
  have E1 := (Real.one_le_exp hy).trans hE
  --> E1 : 1 ≤ ↑E
  have E0 := one_pos.trans_le E1
  --> E0 : 0 < ↑E
  have β0 : (0 : ℝ) ≤ β := by exact_mod_cast hβ
  have h := Real.sum_range_le_log_div (x := (E - 1) / (E + 1)) (div_nonneg (by linarith) (by linarith))
    ((div_lt_one (by linarith)).2 (by linarith)) 2
  --> h : ∑ i ∈ Finset.range 2, ((↑E - 1) / (↑E + 1)) ^ (2 * i + 1) / (2 * ↑i + 1) ≤ 1 / 2 * Real.log ((1 + (↑E - 1) / (↑E + 1)) / (1 - (↑E - 1) / (↑E + 1)))
  rw [show (1 + (E - 1) / (E + 1)) / (1 - (E - 1) / (E + 1)) = (E : ℝ) by field_simp; ring] at h
  --> h : ∑ i ∈ Finset.range 2, ((↑E - 1) / (↑E + 1)) ^ (2 * i + 1) / (2 * ↑i + 1) ≤ 1 / 2 * Real.log ↑E
  norm_num [Finset.sum_range_succ] at h
  --> h : (↑E - 1) / (↑E + 1) + ((↑E - 1) / (↑E + 1)) ^ 3 / 3 ≤ 1 / 2 * Real.log ↑E
  have hβh := mul_le_mul_of_nonneg_left h β0
  -- Instance search would find this through étale algebras, which take a minute to replay.
  --> hβh : ↑β * ((↑E - 1) / (↑E + 1) + ((↑E - 1) / (↑E + 1)) ^ 3 / 3) ≤ ↑β * (1 / 2 * Real.log ↑E)
  have := IsStrictOrderedRing.toIsStrictOrderedModule (α := ℝ)
  --> this : IsStrictOrderedModule ℝ ℝ
  have c := (convexOn_exp.sub ((concaveOn_id convex_univ).smul β0)).le_max_of_mem_Icc trivial trivial
    ⟨hy, (Real.le_log_iff_exp_le E0).2 hE⟩
  --> c : (Real.exp - fun x => ↑β • id x) y ≤ max ((Real.exp - fun x => ↑β • id x) 0) ((Real.exp - fun x => ↑β • id x) (Real.log ↑E))
  simp only [Pi.sub_apply, id, smul_eq_mul, Real.exp_zero, Real.exp_log E0, le_max_iff] at c
  --> c : Real.exp y - ↑β * y ≤ 1 - ↑β * 0 ∨ Real.exp y - ↑β * y ≤ ↑E - ↑β * Real.log ↑E
  push_cast [excess, ← sub_le_iff_le_add', le_max_iff]
  --> ⊢ Real.exp y - 1 - ↑β * y ≤ 0 ∨ Real.exp y - 1 - ↑β * y ≤ ↑E - 1 - ↑β * (2 * ((↑E - 1) / (↑E + 1) + ((↑E - 1) / (↑E + 1)) ^ 3 / 3))
  exact c.imp (fun _ => by linarith) fun _ => by linarith

/-- An upper Riemann sum, in millionths. -/
def cost (β K : ℚ) (p : ℕ → ℚ) (E : ℚ → ℚ) : ℕ → ℤ
  | 0 => 0
  | i + 1 => cost β K p E i + ⌈1000000 * (excess β (E (p i)) *
      ((p (i + 1) - p i) * ((2 + K * p (i + 1) / 2) / (2 - K * p (i + 1) / 2))))⌉

theorem hasI_excess (β K M : ℚ) (p : ℕ → ℚ) {E : ℚ → ℚ} {y : ℝ → ℝ} {κ : ℝ}
    (hE : ∀ u : ℚ, 0 ≤ (u : ℝ) → (u : ℝ) ≤ 200 → Real.exp (y u) ≤ E u)
    (hy : Antitone y) (y0 : ∀ u, 0 < u → 0 ≤ y u) (κ0 : 0 ≤ κ) (hκ : κ ≤ K)
    (hc : 0 ≤ β ∧ 60 * K ≤ 1 ∧ p 0 = 0 ∧ excess β (E (p 100)) = 0 ∧ cost β K p E 100 ≤ 1000000 * M ∧
      ∀ i ≤ 100, 0 ≤ p i ∧ p i ≤ p (i + 1) ∧ p (i + 1) ≤ 200) :
    ∃ g x, HasI κ g x ∧ x ≤ κ * M ∧ ∀ u, 0 < u → Real.exp (y u) - 1 ≤ β * y u + g u := by
  obtain ⟨β0, hK, p0, pN, hM, hp⟩ := hc
  --> β0 : 0 ≤ β;  hK : 60 * K ≤ 1;  p0 : p 0 = 0;  pN : excess β (E (p 100)) = 0
  --> hM : ↑(cost β K p E 100) ≤ 1000000 * M;  hp : ∀ i ≤ 100, 0 ≤ p i ∧ p i ≤ p (i + 1) ∧ p (i + 1) ≤ 200
  replace hp (i) (hi : i ≤ 100) : (0 : ℝ) ≤ p i ∧ (p i : ℝ) ≤ p (i + 1) ∧ (p (i + 1) : ℝ) ≤ 200 := by
    exact_mod_cast hp i hi
  replace hK : 60 * (K : ℝ) ≤ 1 := by exact_mod_cast hK
  replace hM : (cost β K p E 100 : ℝ) ≤ 1000000 * M := by exact_mod_cast hM
  have key (i) (hi : i ≤ 100) (u : ℝ) (u0 : 0 < u) (hu : p i < u) := exp_le_excess β0 (y0 u u0)
    ((Real.exp_le_exp.2 (hy hu.le)).trans (hE _ (hp i hi).1 ((hp i hi).2.1.trans (hp i hi).2.2)))
  --> key : ∀ i ≤ 100, ∀ (u : ℝ), 0 < u → ↑(p i) < u → Real.exp (y u) - 1 ≤ ↑β * y u + ↑(excess β (E (p i)))
  have h (i) (hi : i ≤ 100) : ∃ g x, HasI κ g x ∧ 1000000 * x ≤ κ * cost β K p E i ∧ (∀ u, 0 ≤ g u) ∧
      ∀ u : ℝ, 0 < u → u ≤ p i → Real.exp (y u) - 1 ≤ β * y u + g u := by
    induction i with
    | zero =>
      --> hi : 0 ≤ 100
      --> ⊢ ∃ g x, HasI κ g x ∧ 1000000 * x ≤ κ * ↑(cost β K p E 0) ∧ (∀ (u : ℝ), 0 ≤ g u) ∧ ∀ (u : ℝ), 0 < u → u ≤ ↑(p 0) → Real.exp (y u) - 1 ≤ ↑β * y u + g u
      exact ⟨0, 0, ⟨by simp, by simp⟩, by simp [cost], by simp, fun u h => by simp [p0, h.not_ge]⟩
    | succ i ih =>
      --> ih : i ≤ 100 → ∃ g x, HasI κ g x ∧ 1000000 * x ≤ κ * ↑(cost β K p E i) ∧ (∀ (u : ℝ), 0 ≤ g u) ∧ ∀ (u : ℝ), 0 < u → u ≤ ↑(p i) → Real.exp (y u) - 1 ≤ ↑β * y u + g u
      --> hi : i + 1 ≤ 100
      --> ⊢ ∃ g x, HasI κ g x ∧ 1000000 * x ≤ κ * ↑(cost β K p E (i + 1)) ∧ (∀ (u : ℝ), 0 ≤ g u) ∧ ∀ (u : ℝ), 0 < u → u ≤ ↑(p (i + 1)) → Real.exp (y u) - 1 ≤ ↑β * y u + g u
      obtain ⟨g, x, hg, hx, g0, h⟩ := ih (by omega)
      --> g : ℝ → ℝ;  x : ℝ;  hg : HasI κ g x;  hx : 1000000 * x ≤ κ * ↑(cost β K p E i)
      --> g0 : ∀ (u : ℝ), 0 ≤ g u;  h : ∀ (u : ℝ), 0 < u → u ≤ ↑(p i) → Real.exp (y u) - 1 ≤ ↑β * y u + g u
      obtain ⟨a0, ab, b1⟩ := hp i (by omega)
      --> a0 : 0 ≤ ↑(p i);  ab : ↑(p i) ≤ ↑(p (i + 1));  b1 : ↑(p (i + 1)) ≤ 200
      obtain ⟨z, hz, z1⟩ := hasI_step a0 ab κ0
      --> z : ℝ;  hz : HasI κ ((Ioc ↑(p i) ↑(p (i + 1))).indicator 1) z
      --> z1 : z ≤ κ * (↑(p (i + 1)) - ↑(p i)) * Real.exp (κ * ↑(p (i + 1)) / 2)
      have b0 := a0.trans ab
      --> b0 : 0 ≤ ↑(p (i + 1))
      have K0 := κ0.trans hκ
      --> K0 : 0 ≤ ↑K
      have e0 : (0 : ℝ) ≤ excess β (E (p i)) := by exact_mod_cast le_max_left _ _
      have i0 (u : ℝ) : 0 ≤ (excess β (E (p i)) : ℝ) * (Ioc (p i : ℝ) (p (i + 1))).indicator 1 u :=
        mul_nonneg e0 (indicator_nonneg (by simp) u)
      refine ⟨_, _, hg.add (hz.const_mul (excess β (E (p i)))), ?_, fun u => add_nonneg (g0 u) (i0 u),
        fun u u0 hu => ?_⟩
      --> ⊢ 1000000 * (x + ↑(excess β (E (p i))) * z) ≤ κ * ↑(cost β K p E (i + 1))
      · have h1 := (Real.exp_le_exp.2 (show κ * p (i + 1) / 2 ≤ K * p (i + 1) / 2 by gcongr)).trans
          (Real.exp_le_two_add_div_two_sub (by positivity) (by linarith [mul_le_mul_of_nonneg_left b1 K0]))
        --> h1 : Real.exp (κ * ↑(p (i + 1)) / 2) ≤ (2 + ↑K * ↑(p (i + 1)) / 2) / (2 - ↑K * ↑(p (i + 1)) / 2)
        have h2 := z1.trans (mul_le_mul_of_nonneg_left h1 (mul_nonneg κ0 (sub_nonneg.2 ab)))
        --> h2 : z ≤ κ * (↑(p (i + 1)) - ↑(p i)) * ((2 + ↑K * ↑(p (i + 1)) / 2) / (2 - ↑K * ↑(p (i + 1)) / 2))
        rw [cost, Int.cast_add, mul_add, mul_add, ← Rat.ceil_cast (α := ℝ)]
        --> ⊢ 1000000 * x + 1000000 * (↑(excess β (E (p i))) * z) ≤ κ * ↑(cost β K p E i) + κ * ↑⌈↑(1000000 * (excess β (E (p i)) * ((p (i + 1) - p i) * ((2 + K * p (i + 1) / 2) / (2 - K * p (i + 1) / 2)))))⌉
        refine add_le_add hx (le_trans ?_ (mul_le_mul_of_nonneg_left (Int.le_ceil _) κ0))
        --> ⊢ 1000000 * (↑(excess β (E (p i))) * z) ≤ κ * ↑(1000000 * (excess β (E (p i)) * ((p (i + 1) - p i) * ((2 + K * p (i + 1) / 2) / (2 - K * p (i + 1) / 2)))))
        push_cast
        --> ⊢ … ≤ κ * (1000000 * (↑(excess β (E (p i))) * ((↑(p (i + 1)) - ↑(p i)) * ((2 + ↑K * ↑(p (i + 1)) / 2) / (2 - ↑K * ↑(p (i + 1)) / 2)))))
        linarith [mul_le_mul_of_nonneg_left h2 e0]
      --> u : ℝ;  u0 : 0 < u;  hu : u ≤ ↑(p (i + 1))
      --> ⊢ Real.exp (y u) - 1 ≤ ↑β * y u + (g u + ↑(excess β (E (p i))) * (Ioc ↑(p i) ↑(p (i + 1))).indicator 1 u)
      · rcases le_or_gt u (p i) with h1 | h1
        --> h1 : u ≤ ↑(p i)
        · linarith [h u u0 h1, i0 u]
        --> h1 : ↑(p i) < u
        · rw [indicator_of_mem (mem_Ioc.2 ⟨h1, hu⟩), Pi.one_apply]
          --> ⊢ Real.exp (y u) - 1 ≤ ↑β * y u + (g u + ↑(excess β (E (p i))) * 1)
          linarith [key i (by omega) u u0 h1, g0 u]
  obtain ⟨g, x, hg, hx, g0, h⟩ := h 100 le_rfl
  --> g : ℝ → ℝ;  x : ℝ;  hg : HasI κ g x;  hx : 1000000 * x ≤ κ * ↑(cost β K p E 100)
  --> g0 : ∀ (u : ℝ), 0 ≤ g u;  h : ∀ (u : ℝ), 0 < u → u ≤ ↑(p 100) → Real.exp (y u) - 1 ≤ ↑β * y u + g u
  refine ⟨g, x, hg, by linarith [mul_le_mul_of_nonneg_left hM κ0],
    fun u u0 => (le_or_gt u (p 100)).elim (h u u0) fun hu => (key 100 le_rfl u u0 hu).trans ?_⟩
  --> u : ℝ;  u0 : 0 < u;  hu : ↑(p 100) < u  ⊢ ↑β * y u + ↑(excess β (E (p 100))) ≤ ↑β * y u + g u
  simpa [pN] using g0 u

theorem barrier {x : ℝ → ℝ} (hx : Continuous x) {κ X : ℝ} (hκ : 0 ≤ κ) (x0 : x 0 ≤ X)
    (h : ∀ k, 0 ≤ k → k ≤ κ → x k ≠ X) : x κ ≤ X := by
  by_contra! hX
  --> hX : X < x κ  ⊢ False
  obtain ⟨k, hk, e⟩ := intermediate_value_Icc hκ hx.continuousOn ⟨x0, hX.le⟩
  --> k : ℝ;  hk : k ∈ Icc 0 κ;  e : x k = X
  exact h k hk.1 hk.2 e

theorem Nice.inv_moment {V : Ω → ℝ} (h : Nice V) {A : Set Ω} {K m : ℝ} (hK : 0 < K)
    (hm : lg A V (-(1 / K)) - P.real A ≤ m / K) (l : ℕ) :
    IntegrableOn (fun ω => (V ω)⁻¹ ^ (l + 1)) A P ∧
      ∫ ω in A, (V ω)⁻¹ ^ (l + 1) ∂P ≤ m * K ^ l * (l + 1).factorial := by
  have s := (h.inv.hasI A (one_div_pos.2 hK).le).sum
  --> s : HasSum (fun j => (1 / K) ^ (j + 1) / ↑(j + 1).factorial / ↑j.factorial * ∫ (u : ℝ) in Ioi 0, u ^ j * lg A (fun ω => (V ω)⁻¹) u) (-lf A (fun ω => (V ω)⁻¹) (-(1 / K)))
  simp only [h.inv.lf_eq, inv_inv, neg_sub, (h.inv.moment _).2] at s
  --> s : HasSum (fun j => … * (↑j.factorial * ∫ (ω : Ω) in A, (V ω)⁻¹ ^ (j + 1) ∂P)) (lg A (fun ω => V ω) (-(1 / K)) - P.real A)
  have i0 (j : ℕ) : 0 ≤ ∫ ω in A, (V ω)⁻¹ ^ (j + 1) ∂P :=
    integral_nonneg fun ω => (pow_pos (h.inv.pos ω) _).le
  have h1 := (le_hasSum s l fun j _ => by have := i0 j; positivity).trans hm
  --> h1 : (1 / K) ^ (l + 1) / ↑(l + 1).factorial / ↑l.factorial * (↑l.factorial * ∫ (ω : Ω) in A, (V ω)⁻¹ ^ (l + 1) ∂P) ≤ m / K
  rw [← mul_assoc, ← le_div_iff₀' (by positivity), one_div_pow] at h1
  --> h1 : … ≤ m / K / (1 / K ^ (l + 1) / ↑(l + 1).factorial / ↑l.factorial * ↑l.factorial)
  exact ⟨(h.inv.integrable_pow _).restrict, h1.trans_eq (by field_simp; /-> ⊢ m * K ^ (l + 1) = m * K * K ^ l -/ ring)⟩

end ER.Tree

end

section -- ER.Tree.Moments




/-! Exponential moments in the three sectors, uniformly in small `t`. -/

namespace ER.Tree

open MeasureTheory Set

variable {t u κ : ℝ}

theorem nice_X (ht : 0 < t) : Nice fun ω => t * Y t ω := (nice_Y ht).const_mul ht

theorem nice_Z (ht : 0 < t) : Nice fun ω => Y t ω / t := (nice_Y ht).div_const ht

theorem a_pos : 0 < pa := by linarith [le_a]

theorem b_pos : 0 < pb := by linarith [le_b]

theorem ab_le : pa * pb ≤ 0.090495 := (mul_le_mul a_le b_le b_pos.le (by norm_num)).trans (by norm_num)

theorem fL_range (ht : 0 < t) (hu : 0 ≤ u) : 0 ≤ fL t u ∧ fL t u ≤ pa := (nice_X ht).lf_mem hu

theorem fM_range (ht : 0 < t) (hu : 0 ≤ u) : 0 ≤ fM t u ∧ fM t u ≤ pb - pa :=
  real_M ▸ (nice_Y ht).lf_mem hu

theorem fS_range (ht : 0 < t) (hu : 0 ≤ u) : 0 ≤ fS t u ∧ fS t u ≤ 1 - pb :=
  real_S ▸ (nice_Z ht).lf_mem hu

theorem le_of_eq_exp_mul {g x y : ℝ} (e : g = Real.exp x * y) (g0 : 0 ≤ g) (hx : x ≤ 0) : g ≤ y := by
  subst e
  --> g0 : 0 ≤ Real.exp x * y  ⊢ Real.exp x * y ≤ y
  exact mul_le_of_le_one_left (nonneg_of_mul_nonneg_right g0 (Real.exp_pos x)) (Real.exp_le_one_iff.2 hx)

theorem a_mul_exp (x : ℝ) : pa * Real.exp (3 * (pb - pa - x)) = pb * Real.exp (-(3 * x)) := by
  rw [congrArg (· * _) a_eq, congrArg (· * _) b_eq, ← Real.exp_add, ← Real.exp_add]
  --> ⊢ Real.exp (-(3 * pb) + 3 * (pb - pa - x)) = Real.exp (-(3 * pa) + -(3 * x))
  ring_nf

theorem b_mul_exp (x : ℝ) : pb * Real.exp (3 * (pa - x)) = Real.exp (-(3 * x)) := by
  rw [b_eq, ← Real.exp_add]
  --> ⊢ Real.exp (-(3 * pa) + 3 * (pa - x)) = Real.exp (-(3 * x))
  ring_nf

theorem gS_le (ht : 0 < t) (hu : 0 ≤ u) : gS t u ≤ pb * (Real.exp (3 * (pa - fL t u)) - 1) := by
  have h : 0 ≤ t ^ 2 * u := by positivity
  rw [mul_sub_one, b_mul_exp]
  --> ⊢ gS t u ≤ Real.exp (-(3 * fL t u)) - pb
  refine le_of_eq_exp_mul (gS_eq ht hu) lg_nonneg ?_
  --> ⊢ -(t ^ 2 * u) - 3 * fS t (t ^ 2 * u) - 3 * fM t (t * u) ≤ 0
  linarith [(fS_range ht h).1, (fM_range ht (mul_nonneg ht.le hu)).1]

theorem gM_le (ht : 0 < t) (hu : 0 ≤ u) : gM t u ≤ pa * (Real.exp (3 * (pb - pa - fM t u)) - 1) := by
  have h := mul_nonneg ht.le hu
  --> h : 0 ≤ t * u
  rw [mul_sub_one, a_mul_exp]
  --> ⊢ gM t u ≤ pb * Real.exp (-(3 * fM t u)) - pa
  exact le_of_eq_exp_mul (gM_eq ht hu) lg_nonneg (by linarith [(fS_range ht h).1])

theorem gL_neg (ht : 0 < t) (κ : ℝ) : gL t (-κ) = pa * Real.exp (κ - 3 * fS t (-κ)) := by
  rw [gL_eq' ht, neg_neg]

theorem gS_le_linear (ht : 0 < t) (hu : 0 ≤ u) :
    gS t u ≤ pb * (3 * (pa - fL t u) + 0.709 * (pa - fL t (2 * u))) := by
  refine (gS_le ht hu).trans (mul_le_mul_of_nonneg_left ?_ b_pos.le)
  --> ⊢ Real.exp (3 * (pa - fL t u)) - 1 ≤ 3 * (pa - fL t u) + 0.709 * (pa - fL t (2 * u))
  have e (v : ℝ) : lg typeL (fun ω => (t * Y t ω)⁻¹) v = pa - fL t v :=
    eq_sub_iff_add_eq'.2 (eq_sub_iff_add_eq.1 ((nice_X ht).lf_eq v))
  have h1 := (nice_X ht).inv.lg_two_mul (A := typeL) u (7.346 * (pa - fL t u))
  --> h1 : 2 * (7.346 * (pa - fL t u)) * lg typeL (fun ω => (t * Y t ω)⁻¹) u ≤ lg typeL (fun ω => (t * Y t ω)⁻¹) (2 * u) + P.real typeL * (7.346 * (pa - fL t u)) ^ 2
  rw [e, e, ← pa] at h1
  --> h1 : 2 * (7.346 * (pa - fL t u)) * (pa - fL t u) ≤ pa - fL t (2 * u) + pa * (7.346 * (pa - fL t u)) ^ 2
  obtain ⟨f0, f1⟩ := fL_range ht hu
  --> f0 : 0 ≤ fL t u;  f1 : fL t u ≤ pa
  have h2 := exp_le_quadratic (x := 3 * (pa - fL t u)) (by linarith) (by linarith [a_le])
  --> h2 : Real.exp (3 * (pa - fL t u)) ≤ 1 + 3 * (pa - fL t u) + 0.578 * (3 * (pa - fL t u)) ^ 2
  have h3 := sq_nonneg (pa - fL t u)
  --> h3 : 0 ≤ (pa - fL t u) ^ 2
  linarith [mul_le_mul_of_nonneg_right a_le h3]

theorem step_S_crude (ht : 0 < t) (hκ : 0 ≤ κ) : -fS t (-κ) ≤ pb * (3.3545 * (gL t (-κ) - pa)) := by
  have h2 := ((nice_X ht).const_mul two_pos).hasI_inv typeL hκ
  --> h2 : HasI κ (fun u => P.real typeL - lf typeL (fun ω => 2 * (t * Y t ω)) u) (lg typeL (fun ω => 2 * (t * Y t ω)) (-κ) - P.real typeL)
  simp only [lf, lg, ← mul_assoc _ (2 : ℝ), mul_comm _ (2 : ℝ), ← div_div _ (2 : ℝ)] at h2
  --> h2 : HasI κ (fun u => P.real typeL - ∫ (ω : Ω) in typeL, 1 - Real.exp (-(2 * u * (t * Y t ω))) ∂P) (∫ (ω : Ω) in typeL, Real.exp (-(-κ / 2 / (t * Y t ω))) ∂P - P.real typeL)
  refine (((nice_Z ht).hasI typeS hκ).le (((((nice_X ht).hasI_inv typeL hκ).const_mul 3).add
    (h2.const_mul 0.709)).const_mul pb) hκ fun u hu => gS_le_linear ht hu.le).trans
    (mul_le_mul_of_nonneg_left ?_ b_pos.le)
  --> ⊢ 3 * (lg typeL (fun ω => t * Y t ω) (-κ) - P.real typeL) + 0.709 * (∫ (ω : Ω) in typeL, Real.exp (-(-κ / 2 / (t * Y t ω))) ∂P - P.real typeL) ≤ 3.3545 * (gL t (-κ) - pa)
  have h : 2 * 1 * gL t (-κ / 2) ≤ gL t (2 * (-κ / 2)) + pa * 1 ^ 2 := (nice_X ht).lg_two_mul _ _
  rw [mul_div_cancel₀ _ two_ne_zero] at h
  --> h : 2 * 1 * gL t (-κ / 2) ≤ gL t (-κ) + pa * 1 ^ 2
  change 3 * (gL t (-κ) - pa) + 0.709 * (gL t (-κ / 2) - pa) ≤ _
  --> ⊢ 3 * (gL t (-κ) - pa) + 0.709 * (gL t (-κ / 2) - pa) ≤ 3.3545 * (gL t (-κ) - pa)
  linarith

theorem barrier_S (ht : 0 < t) (hκ : 0 ≤ κ) {X : ℝ} (X0 : 0 ≤ X)
    (h : ∀ k, 0 ≤ k → k ≤ κ → k - 3 * fS t (-k) ≠ X) : κ - 3 * fS t (-κ) ≤ X :=
  have : Continuous (fS t) := (nice_Z ht).continuous_lf
  barrier (x := fun k => k - 3 * fS t (-k)) (by fun_prop) hκ (by simpa [fS]) h

theorem ab_mul_le {X : ℝ} (X0 : 0 ≤ X) (X1 : X ≤ 0.41) :
    pa * pb * (Real.exp X - 1) ≤ 0.090495 * (X + X ^ 2 / 2 + 0.189 * X ^ 3) :=
  mul_le_mul ab_le (by linarith [exp_le_cubic X0 X1]) (by simpa) (by norm_num)

theorem fS_neg (ht : 0 < t) (κ0 : 0 ≤ κ) (κ1 : κ ≤ 1 / 1000) : κ - 3 * fS t (-κ) ≤ 13 * κ := by
  obtain rfl | hκ := κ0.eq_or_lt
  --> κ0 : 0 ≤ 0;  κ1 : 0 ≤ 1 / 1000  ⊢ 0 - 3 * fS t (-0) ≤ 13 * 0
  · simp [fS]
  --> hκ : 0 < κ
  refine barrier_S ht κ0 (by linarith) fun k k0 k1 e => ?_
  --> k : ℝ;  k0 : 0 ≤ k;  k1 : k ≤ κ;  e : k - 3 * fS t (-k) = 13 * κ  ⊢ False
  have h := step_S_crude ht k0
  --> h : -fS t (-k) ≤ pb * (3.3545 * (gL t (-k) - pa))
  rw [gL_neg ht, e] at h
  --> h : -fS t (-k) ≤ pb * (3.3545 * (pa * Real.exp (13 * κ) - pa))
  have h2 := mul_le_mul_of_nonneg_left κ1 κ0
  --> h2 : κ * κ ≤ κ * (1 / 1000)
  linarith [ab_mul_le (X := 13 * κ) (by linarith) (by linarith), mul_le_mul_of_nonneg_left h2 κ0]

theorem mean_S (ht : 0 < t) : ∫ ω in typeS, Y t ω / t ∂P ≤ 4 := by
  have h : fS t (-(1 / 1000)) ≤ _ := (nice_Z ht).lf_le_mul _
  --> h : fS t (-(1 / 1000)) ≤ (∫ (ω : Ω) in typeS, Y t ω / t ∂P) * -(1 / 1000)
  linarith [fS_neg ht (by norm_num) le_rfl]

theorem fS_linear (ht : 0 < t) (hu : 0 ≤ u) : fS t u ≤ 4 * u :=
  ((nice_Z ht).lf_le_mul u).trans (mul_le_mul_of_nonneg_right (mean_S ht) hu)

noncomputable def den (x y z : ℝ) : ℝ := 0.955 - 0.25 / (1 + 2 * x) - 0.45 / (1.2 + y) - 0.25 / (1 + 2 * z)

noncomputable def expo (t x y z : ℝ) : ℝ := -z - 3 * (fL t x + fM t y + fS t z)

theorem lapG_expo (ht : 0 < t) (hu : 0 ≤ u) : lapG t u = Real.exp (expo t (u / t) u (t * u)) := by
  rw [lapG_eq ht hu, lapF_split ht hu, expo]

theorem pole_le (hu : 0 ≤ u) : 0.25 / (1 + 2 * u) ≤ 0.25 ∧ 0.45 / (1.2 + u) ≤ 0.375 := by
  constructor <;> exact (div_le_iff₀ (by positivity)).2 (by linarith)

theorem exp_le_shift {x y δ : ℝ} (h : x ≤ y + δ) : (1 - δ) * Real.exp x ≤ Real.exp y :=
  (mul_le_mul_of_nonneg_right (Real.one_sub_le_exp_neg δ) (Real.exp_pos x).le).trans <| by
    --> ⊢ Real.exp (-δ) * Real.exp x ≤ Real.exp y
    rw [← Real.exp_add, Real.exp_le_exp]
    --> ⊢ -δ + x ≤ y
    linarith

theorem le_of_inEnv (ht : 0 < t) (h : InEnv 1 t) (hu : 0 < u) {x D : ℝ}
    (hx : x ≤ expo t (u / t) u (t * u) + 0.000003) (D0 : 0 < D) (hD : D ≤ den (u / t) u (t * u)) :
    2.99999 * Real.exp x ≤ 1 / D - 1 := by
  have h1 : 1 * (3 * lapG t u) ≤ 1 / den (u / t) u (t * u) - 1 := h u hu
  rw [lapG_expo ht hu.le] at h1
  --> h1 : 1 * (3 * Real.exp (expo t (u / t) u (t * u))) ≤ 1 / den (u / t) u (t * u) - 1
  linarith [exp_le_shift hx, one_div_le_one_div_of_le D0 hD, Real.exp_pos x]

def capM (u : ℚ) : ℚ := if u < 0.01 then 4.885 else (1 / (0.704999 - 0.45 / (1.2 + u)) - 1) / 0.40832

theorem le_capM (ht : 0 < t) (ht1 : t ≤ 1 / 10 ^ 9) (h : InEnv 1 t) (u : ℚ) (u0 : 0 ≤ (u : ℝ))
    (u1 : (u : ℝ) ≤ 200) : Real.exp (3 * (pb - pa - fM t u)) ≤ capM u := by
  have e0 := Real.exp_pos (3 * (pb - pa - fM t u))
  --> e0 : 0 < Real.exp (3 * (pb - pa - fM t ↑u))
  have e := (mul_le_mul_of_nonneg_right le_a e0.le).trans_eq (a_mul_exp _)
  --> e : 0.13611 * Real.exp (3 * (pb - pa - fM t ↑u)) ≤ pb * Real.exp (-(3 * fM t ↑u))
  unfold capM
  --> ⊢ Real.exp (3 * (pb - pa - fM t ↑u)) ≤ ↑(if u < 1e-2 then 4.885 else (1 / (0.704999 - 0.45 / (1.2 + u)) - 1) / 0.40832)
  split_ifs with hu <;> push_cast
  --> hu : u < 1e-2  ⊢ Real.exp (3 * (pb - pa - fM t ↑u)) ≤ 4.885
  · have := Real.exp_le_one_iff.2 (show -(3 * fM t u) ≤ 0 by linarith [(fM_range ht u0).1])
    --> this : Real.exp (-(3 * fM t ↑u)) ≤ 1
    linarith [mul_le_of_le_one_right b_pos.le this, b_le]
  --> hu : ¬u < 1e-2
  --> ⊢ Real.exp (3 * (pb - pa - fM t ↑u)) ≤ (1 / (0.704999 - 0.45 / (1.2 + ↑u)) - 1) / 0.40832
  rw [not_lt, ← Rat.cast_le (K := ℝ)] at hu
  --> hu : ↑1e-2 ≤ ↑u
  push_cast at hu
  --> hu : 1e-2 ≤ ↑u
  have tu := mul_nonneg ht.le u0
  --> tu : 0 ≤ t * ↑u
  have ut : 1000000 ≤ u / t := (le_div_iff₀ ht).2 (by linarith)
  have h1 : 0.25 / (1 + 2 * (u / t)) ≤ 0.000001 := (div_le_iff₀ (by linarith)).2 (by linarith)
  have h2 := le_of_inEnv (u := u) (x := -(3 * pa) + -(3 * fM t u)) (D := 0.704999 - 0.45 / (1.2 + u)) ht h
    (by linarith) (by
      --> ⊢ -(3 * pa) + -(3 * fM t ↑u) ≤ expo t (↑u / t) (↑u) (t * ↑u) + 3e-6
      unfold expo
      --> ⊢ -(3 * pa) + -(3 * fM t ↑u) ≤ -(t * ↑u) - 3 * (fL t (↑u / t) + fM t ↑u + fS t (t * ↑u)) + 3e-6
      linarith [fS_linear ht tu, (fL_range ht (div_nonneg u0 ht.le)).2, mul_le_mul_of_nonneg_left u1 ht.le])
    (by linarith [(pole_le u0).2]) (by unfold den; /-> ⊢ 0.704999 - 0.45 / (1.2 + ↑u) ≤ 0.955 - 0.25 / (1 + 2 * (↑u / t)) - 0.45 / (1.2 + ↑u) - 0.25 / (1 + 2 * (t * ↑u)) -/ linarith [(pole_le tu).1])
  --> h2 : 2.99999 * Real.exp (-(3 * pa) + -(3 * fM t ↑u)) ≤ 1 / (0.704999 - 0.45 / (1.2 + ↑u)) - 1
  rw [Real.exp_add, ← b_eq] at h2
  --> h2 : 2.99999 * (pb * Real.exp (-(3 * fM t ↑u))) ≤ 1 / (0.704999 - 0.45 / (1.2 + ↑u)) - 1
  exact (le_div_iff₀ (by norm_num)).2 (by linarith)

def gridM (i : ℕ) : ℚ := (2 * i + i ^ 3 / 500 + 15 * i ^ 12 / 10 ^ 21 : ℕ) / 100

theorem gM_neg (ht : 0 < t) (ht1 : t ≤ 1 / 10 ^ 9) (κ0 : 0 ≤ κ) (κ1 : κ ≤ 1 / 62) :
    (1 - 1 / 10 ^ 9) * gM t (-κ) ≤ pb * Real.exp (-(3 * fM t (-κ))) - pa := by
  have tk := mul_le_mul_of_nonneg_left κ1 ht.le
  --> tk : t * κ ≤ t * (1 / 62)
  have g0 : 0 ≤ gM t (-κ) := lg_nonneg
  rw [gM_eq' ht, mul_neg] at g0 ⊢
  --> g0 : 0 ≤ Real.exp (- -(t * κ) - 3 * fS t (-(t * κ))) * (pb * Real.exp (-(3 * fM t (-κ))) - pa)
  --> ⊢ (1 - 1 / 10 ^ 9) * (Real.exp (- -(t * κ) - 3 * fS t (-(t * κ))) * (pb * Real.exp (-(3 * fM t (-κ))) - pa)) ≤ …
  rw [← mul_assoc]
  --> ⊢ (1 - 1 / 10 ^ 9) * … * … ≤ …
  refine mul_le_of_le_one_left (nonneg_of_mul_nonneg_right g0 (Real.exp_pos _))
    ((exp_le_shift ?_).trans_eq Real.exp_zero)
  --> ⊢ - -(t * κ) - 3 * fS t (-(t * κ)) ≤ 0 + 1 / 10 ^ 9
  linarith [fS_neg ht (mul_nonneg ht.le κ0) (by linarith)]

theorem step_M (ht : 0 < t) (ht1 : t ≤ 1 / 10 ^ 9) (h : InEnv 1 t) (κ0 : 0 ≤ κ) (κ1 : κ ≤ 1 / 62) :
    -fM t (-κ) ≤ pa * (1.02 * (3 * (gM t (-κ) - (pb - pa))) + κ * 2.42) := by
  obtain ⟨g, x, hg, hx, hle⟩ := hasI_excess 1.02 (1 / 62) 2.42 gridM (y := fun u => 3 * (pb - pa - fM t u))
    (le_capM ht ht1 h) (fun u v huv => by linarith [show fM t u ≤ fM t v from (nice_Y ht).monotone_lf huv])
    (fun u hu => by linarith [(fM_range ht hu.le).2]) κ0 (by simpa using κ1) (by decide +kernel)
  --> g : ℝ → ℝ;  x : ℝ;  hg : HasI κ g x;  hx : x ≤ κ * ↑2.42
  --> hle : ∀ (u : ℝ), 0 < u → Real.exp (3 * (pb - pa - fM t u)) - 1 ≤ ↑1.02 * (3 * (pb - pa - fM t u)) + g u
  push_cast at hx hle
  --> hx : x ≤ κ * 2.42
  --> hle : ∀ (u : ℝ), 0 < u → Real.exp (3 * (pb - pa - fM t u)) - 1 ≤ 1.02 * (3 * (pb - pa - fM t u)) + g u
  have h1 : HasI κ (fun u => pb - pa - fM t u) (gM t (-κ) - (pb - pa)) :=
    real_M ▸ (nice_Y ht).hasI_inv typeM κ0
  refine (((nice_Y ht).hasI typeM κ0).le ((((h1.const_mul 3).const_mul 1.02).add hg).const_mul pa) κ0
    fun u hu => (gM_le ht hu.le).trans ?_).trans ?_ <;> refine mul_le_mul_of_nonneg_left ?_ a_pos.le
  --> u : ℝ;  hu : 0 < u  ⊢ Real.exp (3 * (pb - pa - fM t u)) - 1 ≤ 1.02 * (3 * (pb - pa - fM t u)) + g u
  exacts [hle u hu, by linarith]

theorem fM_neg (ht : 0 < t) (ht1 : t ≤ 1 / 10 ^ 9) (h : InEnv 1 t) (κ X : ℝ)
    (hc : 0 ≤ κ ∧ κ ≤ 1 / 62 ∧ 0 ≤ X ∧ X ≤ 0.41 ∧
      0.8308 * (X + X ^ 2 / 2 + 0.189 * X ^ 3) + 0.989 * κ + 0.00001 ≤ X) : -(3 * fM t (-κ)) ≤ X := by
  obtain ⟨κ0, κ1, X0, X1, hc⟩ := hc
  --> κ0 : 0 ≤ κ;  κ1 : κ ≤ 1 / 62;  X0 : 0 ≤ X;  X1 : X ≤ 0.41
  --> hc : 0.8308 * (X + X ^ 2 / 2 + 0.189 * X ^ 3) + 0.989 * κ + 1e-5 ≤ X
  have : Continuous (fM t) := (nice_Y ht).continuous_lf
  refine barrier (x := fun k => -(3 * fM t (-k))) (by fun_prop) κ0 (by simpa [fM]) fun k k0 k1 e => ?_
  --> k : ℝ;  k0 : 0 ≤ k;  k1 : k ≤ κ;  e : -(3 * fM t (-k)) = X  ⊢ False
  have h1 := step_M ht ht1 h k0 (k1.trans κ1)
  --> h1 : -fM t (-k) ≤ pa * (1.02 * (3 * (gM t (-k) - (pb - pa))) + k * 2.42)
  have h2 := mul_le_mul_of_nonneg_left (gM_neg ht ht1 k0 (k1.trans κ1)) a_pos.le
  --> h2 : pa * ((1 - 1 / 10 ^ 9) * gM t (-k)) ≤ pa * (pb * Real.exp (-(3 * fM t (-k))) - pa)
  rw [e] at h2
  --> h2 : pa * ((1 - 1 / 10 ^ 9) * gM t (-k)) ≤ pa * (pb * Real.exp X - pa)
  linarith [ab_mul_le X0 X1, ab_le, sq_nonneg pa, mul_le_mul_of_nonneg_left a_le k0]

theorem mean_M (ht : 0 < t) (ht1 : t ≤ 1 / 10 ^ 9) (h : InEnv 1 t) : ∫ ω in typeM, Y t ω ∂P ≤ 4 := by
  have h1 : fM t (-(1 / 1000)) ≤ _ := (nice_Y ht).lf_le_mul _
  --> h1 : fM t (-(1 / 1000)) ≤ (∫ (ω : Ω) in typeM, Y t ω ∂P) * -(1 / 1000)
  linarith [fM_neg ht ht1 h (1 / 1000) 0.012 (by norm_num)]

theorem fM_linear (ht : 0 < t) (ht1 : t ≤ 1 / 10 ^ 9) (h : InEnv 1 t) (hu : 0 ≤ u) : fM t u ≤ 4 * u :=
  ((nice_Y ht).lf_le_mul u).trans (mul_le_mul_of_nonneg_right (mean_M ht ht1 h) hu)

theorem exp_moment_M (ht : 0 < t) (ht1 : t ≤ 1 / 10 ^ 9) (h : InEnv 1 t) :
    gM t (-(1 / 62)) - P.real typeM ≤ 8.5 / 62 := by
  have h1 := (Real.exp_le_exp.2 (fM_neg ht ht1 h (1 / 62) 0.184 (by norm_num))).trans
    (exp_le_cubic (by norm_num) (by norm_num))
  --> h1 : Real.exp (-(3 * fM t (-(1 / 62)))) ≤ 1 + 0.184 + 0.184 ^ 2 / 2 + 0.189 * 0.184 ^ 3
  linarith [gM_neg ht ht1 (by norm_num) le_rfl, mul_le_mul_of_nonneg_left h1 b_pos.le, real_M, a_pos, b_le]

def capS (u : ℚ) : ℚ := if u < 1 then 1.5045 else (1 / (0.33 - 0.25 / (1 + 2 * u)) - 1) / 1.99414

theorem le_capS (ht : 0 < t) (ht1 : t ≤ 1 / 10 ^ 9) (h : InEnv 1 t) (u : ℚ) (u0 : 0 ≤ (u : ℝ))
    (u1 : (u : ℝ) ≤ 200) : Real.exp (3 * (pa - fL t u)) ≤ capS u := by
  have e0 := Real.exp_pos (3 * (pa - fL t u))
  --> e0 : 0 < Real.exp (3 * (pa - fL t ↑u))
  have e := (mul_le_mul_of_nonneg_right le_b e0.le).trans_eq (b_mul_exp _)
  --> e : 0.664717 * Real.exp (3 * (pa - fL t ↑u)) ≤ Real.exp (-(3 * fL t ↑u))
  unfold capS
  --> ⊢ Real.exp (3 * (pa - fL t ↑u)) ≤ ↑(if u < 1 then 1.5045 else (1 / (0.33 - 0.25 / (1 + 2 * u)) - 1) / 1.99414)
  split_ifs with hu <;> push_cast
  --> hu : u < 1  ⊢ Real.exp (3 * (pa - fL t ↑u)) ≤ 1.5045
  · linarith [Real.exp_le_one_iff.2 (show -(3 * fL t u) ≤ 0 by linarith [(fL_range ht u0).1])]
  --> hu : ¬u < 1  ⊢ Real.exp (3 * (pa - fL t ↑u)) ≤ (1 / (0.33 - 0.25 / (1 + 2 * ↑u)) - 1) / 1.99414
  have tu : 0 < t * u := mul_pos ht (Rat.cast_pos.2 (by linarith))
  have ttu := (mul_pos ht tu).le
  --> ttu : 0 ≤ t * (t * ↑u)
  have h2 := le_of_inEnv (x := -(3 * fL t u)) (D := 0.33 - 0.25 / (1 + 2 * u)) ht h tu
  --> h2 : -(3 * fL t ↑u) ≤ expo t (t * ↑u / t) (t * ↑u) (t * (t * ↑u)) + 3e-6 → 0 < 0.33 - 0.25 / (1 + 2 * ↑u) → 0.33 - 0.25 / (1 + 2 * ↑u) ≤ den (t * ↑u / t) (t * ↑u) (t * (t * ↑u)) → 2.99999 * Real.exp (-(3 * fL t ↑u)) ≤ 1 / (0.33 - 0.25 / (1 + 2 * ↑u)) - 1
  rw [mul_div_cancel_left₀ _ ht.ne', expo, den] at h2
  --> h2 : -(3 * fL t ↑u) ≤ -(t * (t * ↑u)) - 3 * (fL t ↑u + fM t (t * ↑u) + fS t (t * (t * ↑u))) + 3e-6 → 0 < 0.33 - 0.25 / (1 + 2 * ↑u) → 0.33 - 0.25 / (1 + 2 * ↑u) ≤ 0.955 - 0.25 / (1 + 2 * ↑u) - 0.45 / (1.2 + t * ↑u) - 0.25 / (1 + 2 * (t * (t * ↑u))) → …
  specialize h2 (by
      --> ⊢ -(3 * fL t ↑u) ≤ -(t * (t * ↑u)) - 3 * (fL t ↑u + fM t (t * ↑u) + fS t (t * (t * ↑u))) + 3e-6
      linarith [fS_linear ht ttu, fM_linear ht ht1 h tu.le, mul_le_mul_of_nonneg_left u1 ht.le,
        mul_le_mul_of_nonneg_right ht1 tu.le])
    (by linarith [(pole_le u0).1]) (by linarith [(pole_le ttu).1, (pole_le tu.le).2])
  --> h2 : 2.99999 * Real.exp (-(3 * fL t ↑u)) ≤ 1 / (0.33 - 0.25 / (1 + 2 * ↑u)) - 1
  exact (le_div_iff₀ (by norm_num)).2 (by linarith)

def gridS (i : ℕ) : ℚ := (103 * min i 1 + 3 * i + i ^ 3 / 500 + 8 * i ^ 9 / 10 ^ 15 : ℕ) / 100

theorem step_S (ht : 0 < t) (ht1 : t ≤ 1 / 10 ^ 9) (h : InEnv 1 t) (κ0 : 0 ≤ κ) (κ1 : κ ≤ 1 / 85) :
    -fS t (-κ) ≤ pb * (1.012 * (3 * (gL t (-κ) - pa)) + κ * 0.237) := by
  obtain ⟨g, x, hg, hx, hle⟩ := hasI_excess 1.012 (1 / 85) 0.237 gridS (y := fun u => 3 * (pa - fL t u))
    (le_capS ht ht1 h) (fun u v huv => by linarith [show fL t u ≤ fL t v from (nice_X ht).monotone_lf huv])
    (fun u hu => by linarith [(fL_range ht hu.le).2]) κ0 (by simpa using κ1) (by decide +kernel)
  --> g : ℝ → ℝ;  x : ℝ;  hg : HasI κ g x;  hx : x ≤ κ * ↑0.237
  --> hle : ∀ (u : ℝ), 0 < u → Real.exp (3 * (pa - fL t u)) - 1 ≤ ↑1.012 * (3 * (pa - fL t u)) + g u
  push_cast at hx hle
  --> hx : x ≤ κ * 0.237
  --> hle : ∀ (u : ℝ), 0 < u → Real.exp (3 * (pa - fL t u)) - 1 ≤ 1.012 * (3 * (pa - fL t u)) + g u
  have h1 : HasI κ (fun u => pa - fL t u) (gL t (-κ) - pa) := (nice_X ht).hasI_inv typeL κ0
  refine (((nice_Z ht).hasI typeS κ0).le ((((h1.const_mul 3).const_mul 1.012).add hg).const_mul pb) κ0
    fun u hu => (gS_le ht hu.le).trans ?_).trans ?_ <;> refine mul_le_mul_of_nonneg_left ?_ b_pos.le
  --> u : ℝ;  hu : 0 < u  ⊢ Real.exp (3 * (pa - fL t u)) - 1 ≤ 1.012 * (3 * (pa - fL t u)) + g u
  exacts [hle u hu, by linarith]

theorem exp_moment_L (ht : 0 < t) (ht1 : t ≤ 1 / 10 ^ 9) (h : InEnv 1 t) :
    gL t (-(1 / 85)) - pa ≤ 2.5 / 85 := by
  have h1 := barrier_S (κ := 1 / 85) (X := 0.192) ht (by norm_num) (by norm_num) fun k k0 k1 e => by
    --> k : ℝ;  k0 : 0 ≤ k;  k1 : k ≤ 1 / 85;  e : k - 3 * fS t (-k) = 0.192  ⊢ False
    have h1 := step_S ht ht1 h k0 k1
    --> h1 : -fS t (-k) ≤ pb * (1.012 * (3 * (gL t (-k) - pa)) + k * 0.237)
    rw [gL_neg ht, e] at h1
    --> h1 : -fS t (-k) ≤ pb * (1.012 * (3 * (pa * Real.exp 0.192 - pa)) + k * 0.237)
    linarith [ab_mul_le (X := 0.192) (by norm_num) (by norm_num), mul_le_mul_of_nonneg_left b_le k0]
  --> h1 : 1 / 85 - 3 * fS t (-(1 / 85)) ≤ 0.192
  have h2 := (Real.exp_le_exp.2 h1).trans (exp_le_cubic (by norm_num) (by norm_num))
  --> h2 : Real.exp (1 / 85 - 3 * fS t (-(1 / 85))) ≤ 1 + 0.192 + 0.192 ^ 2 / 2 + 0.189 * 0.192 ^ 3
  linarith [gL_neg ht (1 / 85), mul_le_mul_of_nonneg_left h2 a_pos.le, a_le]

end ER.Tree

end

section -- ER.Tree.Close


/-! For tiny `t` the three scales decouple, so the envelope also holds off the curve `(u/t, u, tu)`. -/

namespace ER.Tree

open MeasureTheory Set

variable {t a b x y z : ℝ}

def Near (a b : ℝ) : Prop := a = b ∨ (a ≤ 1 / 300000 ∧ b ≤ 1 / 300000) ∨ (300000 ≤ a ∧ 300000 ≤ b)

theorem Nice.lf_near {V : Ω → ℝ} (h : Nice V) {A : Set Ω} (h1 : ∫ ω in A, V ω ∂P ≤ 9)
    (h2 : ∫ ω in A, (V ω)⁻¹ ∂P ≤ 9) (a0 : 0 ≤ a) (b0 : 0 ≤ b) :
    Near a b → lf A V b ≤ lf A V a + 0.00003 := by
  rintro (rfl | ⟨-, hb⟩ | ⟨ha, -⟩)
  --> b0 : 0 ≤ a  ⊢ lf A V a ≤ lf A V a + 3e-5
  · linarith
  --> hb : b ≤ 1 / 300000
  · linarith [(h.lf_le_mul b).trans (mul_le_mul_of_nonneg_right h1 b0), (h.lf_mem (A := A) a0).1]
  --> ha : 300000 ≤ a
  have h3 : lg A (fun ω => (V ω)⁻¹) a ≤ ∫ ω in A, 300000⁻¹ * (V ω)⁻¹ ∂P :=
    integral_mono (h.inv.exp_div a).restrict (h.inv.integrable.restrict.const_mul _) fun ω => by
      --> ω : Ω  ⊢ Real.exp (-(a / (fun ω => (V ω)⁻¹) ω)) ≤ 300000⁻¹ * (V ω)⁻¹
      have := h.pos ω
      --> this : 0 < V ω
      simp only [Real.exp_neg, div_inv_eq_mul, ← mul_inv]
      --> ⊢ (Real.exp (a * V ω))⁻¹ ≤ (300000 * V ω)⁻¹
      refine inv_anti₀ (by positivity) ?_
      --> ⊢ 300000 * V ω ≤ Real.exp (a * V ω)
      linarith [Real.add_one_le_exp (a * V ω), mul_le_mul_of_nonneg_right ha this.le]
  rw [integral_const_mul] at h3
  --> h3 : lg A (fun ω => (V ω)⁻¹) a ≤ 300000⁻¹ * ∫ (a : Ω) in A, (V a)⁻¹ ∂P
  linarith [h.lf_eq (A := A) a, (h.lf_mem (A := A) b0).2]

theorem pole_near (c p q : ℝ) (hc : 0 ≤ c ∧ c ≤ 0.5 ∧ 1 ≤ p ∧ 1 ≤ q ∧ c * q ≤ 0.5) (a0 : 0 ≤ a) (b0 : 0 ≤ b) :
    Near a b → c / (p + q * b) ≤ c / (p + q * a) + 0.000002 := by
  obtain ⟨c0, c1, p1, q1, cq⟩ := hc
  --> c0 : 0 ≤ c;  c1 : c ≤ 0.5;  p1 : 1 ≤ p;  q1 : 1 ≤ q;  cq : c * q ≤ 0.5
  have qa := le_mul_of_one_le_left a0 q1
  --> qa : a ≤ q * a
  have qb := le_mul_of_one_le_left b0 q1
  --> qb : b ≤ q * b
  rintro (rfl | ⟨ha, -⟩ | ⟨-, hb⟩)
  --> b0 : 0 ≤ a;  qb : a ≤ q * a  ⊢ c / (p + q * a) ≤ c / (p + q * a) + 2e-6
  · linarith
  --> ha : a ≤ 1 / 300000
  · refine (div_le_div_of_nonneg_left (c := p) c0 (by linarith) (by linarith)).trans ?_
    --> ⊢ c / p ≤ c / (p + q * a) + 2e-6
    rw [← sub_le_iff_le_add', div_sub_div _ _ (by positivity) (by positivity), div_le_iff₀ (by positivity)]
    --> ⊢ c * (p + q * a) - p * c ≤ 2e-6 * (p * (p + q * a))
    linarith [mul_le_mul_of_nonneg_right cq a0, one_le_mul_of_one_le_of_one_le p1 (b := p + q * a) (by linarith)]
  --> hb : 300000 ≤ b
  · exact le_add_of_nonneg_of_le (by positivity) ((div_le_iff₀ (by positivity)).2 (by linarith))

theorem exists_near (ht : 0 < t) (ht1 : t ≤ 1 / 10 ^ 11) (x0 : 0 < x)
    (h1 : x < 300000 → y ≤ 1 / 300000) (h2 : y < 300000 → z ≤ 1 / 300000) :
    ∃ u, 0 < u ∧ Near x (u / t) ∧ Near y u ∧ (z = t * u ∨ z ≤ 1 / 300000 ∧ t * u ≤ 1 / 300000) := by
  rcases lt_or_ge x 300000 with hx | hx
  --> hx : x < 300000
  · have hy := h1 hx
    --> hy : y ≤ 1 / 300000
    have h := mul_le_mul_of_nonneg_right ht1 x0.le
    --> h : t * x ≤ 1 / 10 ^ 11 * x
    refine ⟨t * x, by positivity, .inl (by field_simp), .inr (.inl ⟨hy, by linarith⟩),
      .inr ⟨h2 (by linarith), ?_⟩⟩
    --> ⊢ t * (t * x) ≤ 1 / 300000
    linarith [mul_le_mul_of_nonneg_right ht1 (mul_pos ht x0).le]
  --> hx : 300000 ≤ x
  suffices ∃ u, 1 / 300000 ≤ u ∧ Near y u ∧ (z = t * u ∨ z ≤ 1 / 300000 ∧ u ≤ 300000) by
    --> this : ∃ u, 1 / 300000 ≤ u ∧ Near y u ∧ (z = t * u ∨ z ≤ 1 / 300000 ∧ u ≤ 300000)
    obtain ⟨u, hu, hy, hz⟩ := this
    --> u : ℝ;  hu : 1 / 300000 ≤ u;  hy : Near y u;  hz : z = t * u ∨ z ≤ 1 / 300000 ∧ u ≤ 300000
    exact ⟨u, by linarith, .inr (.inr ⟨hx, (le_div_iff₀ ht).2 (by linarith)⟩), hy,
      hz.imp_right fun h => ⟨h.1, by linarith [mul_le_mul_of_nonneg_left h.2 ht.le]⟩⟩
  rcases lt_or_ge (1 / 300000) z with hz | hz
  --> hz : 1 / 300000 < z
  · have h : 300000 ≤ z / t := (le_div_iff₀ ht).2 (by linarith)
    exact ⟨z / t, by linarith, .inr (.inr ⟨not_lt.1 (mt h2 hz.not_ge), h⟩), .inl (by field_simp)⟩
  --> hz : z ≤ 1 / 300000
  rcases le_total y (1 / 300000) with hy | hy
  --> hy : y ≤ 1 / 300000
  · exact ⟨_, le_rfl, .inr (.inl ⟨hy, le_rfl⟩), .inr ⟨hz, by norm_num⟩⟩
  --> hy : 1 / 300000 ≤ y
  rcases le_total y 300000 with hy' | hy'
  --> hy' : y ≤ 300000
  · exact ⟨y, hy, .inl rfl, .inr ⟨hz, hy'⟩⟩
  --> hy' : 300000 ≤ y
  · exact ⟨300000, by norm_num, .inr (.inr ⟨hy', le_rfl⟩), .inr ⟨hz, le_rfl⟩⟩

theorem mean_L (ht : 0 < t) : ∫ ω in typeL, t * Y t ω ∂P ≤ pa := by
  simpa [pa] using integral_mono ((nice_X ht).integrable.restrict (s := typeL)) (integrable_const 1)
    fun ω => (mul_le_mul_of_nonneg_left (Y_le ht ω) ht.le).trans mul_inv_le_one

theorem den_mem (x0 : 0 ≤ x) (y0 : 0 ≤ y) (z0 : 0 ≤ z) : 0.08 ≤ den x y z ∧ den x y z ≤ 0.955 := by
  unfold den
  --> ⊢ 8e-2 ≤ 0.955 - 0.25 / (1 + 2 * x) - 0.45 / (1.2 + y) - 0.25 / (1 + 2 * z) ∧ 0.955 - 0.25 / (1 + 2 * x) - 0.45 / (1.2 + y) - 0.25 / (1 + 2 * z) ≤ 0.955
  refine ⟨by linarith [(pole_le x0).1, (pole_le y0).2, (pole_le z0).1], ?_⟩
  --> ⊢ 0.955 - 0.25 / (1 + 2 * x) - 0.45 / (1.2 + y) - 0.25 / (1 + 2 * z) ≤ 0.955
  rw [sub_sub, sub_sub]
  --> ⊢ 0.955 - (0.25 / (1 + 2 * x) + (0.45 / (1.2 + y) + 0.25 / (1 + 2 * z))) ≤ 0.955
  exact sub_le_self _ (by positivity)

theorem off_curve (ht : 0 < t) (ht1 : t ≤ 1 / 10 ^ 11) (h : InEnv 1.001 t) (x y z : ℝ)
    (hc : 0 < x ∧ 0 ≤ y ∧ 0 ≤ z ∧ (x < 300000 → y ≤ 1 / 300000) ∧ (y < 300000 → z ≤ 1 / 300000))
    {e D : ℝ} (he : e ≤ expo t x y z + 0.0001) (D0 : 0 < D) (hD : D ≤ den x y z + 0.000001) :
    3 * Real.exp e ≤ 1 / D - 1 := by
  obtain ⟨x0, y0, z0, h1, h2⟩ := hc
  --> x0 : 0 < x;  y0 : 0 ≤ y;  z0 : 0 ≤ z;  h1 : x < 300000 → y ≤ 1 / 300000
  --> h2 : y < 300000 → z ≤ 1 / 300000
  obtain ⟨u, u0, hx, hy, hz⟩ := exists_near ht ht1 x0 h1 h2
  --> u : ℝ;  u0 : 0 < u;  hx : Near x (u / t);  hy : Near y u
  --> hz : z = t * u ∨ z ≤ 1 / 300000 ∧ t * u ≤ 1 / 300000
  have ut := (div_pos u0 ht).le
  --> ut : 0 ≤ u / t
  have tu := (mul_pos ht u0).le
  --> tu : 0 ≤ t * u
  have h' : InEnv 1 t := fun u hu => le_trans (by rw [lapG_expo ht hu.le]; gcongr; norm_num) (h u hu)
  have mL := ((nice_X ht).inv_moment (by norm_num) (exp_moment_L ht (by linarith) h') 0).2
  --> mL : ∫ (ω : Ω) in typeL, (t * Y t ω)⁻¹ ^ (0 + 1) ∂P ≤ 2.5 * 85 ^ 0 * ↑(0 + 1).factorial
  have mM := ((nice_Y ht).inv_moment (by norm_num) (exp_moment_M ht (by linarith) h') 0).2
  --> mM : ∫ (ω : Ω) in typeM, (Y t ω)⁻¹ ^ (0 + 1) ∂P ≤ 8.5 * 62 ^ 0 * ↑(0 + 1).factorial
  simp only [zero_add, pow_one] at mL mM
  --> mL : ∫ (ω : Ω) in typeL, (t * Y t ω)⁻¹ ∂P ≤ 2.5 * 85 ^ 0 * ↑(Nat.factorial 1)
  --> mM : ∫ (ω : Ω) in typeM, (Y t ω)⁻¹ ∂P ≤ 8.5 * 62 ^ 0 * ↑(Nat.factorial 1)
  have eL : fL t (u / t) ≤ fL t x + _ :=
    (nice_X ht).lf_near (by linarith only [mean_L ht, a_le]) (mL.trans (by norm_num)) x0.le ut hx
  --> eL : fL t (u / t) ≤ fL t x + 3e-5
  have eM : fM t u ≤ fM t y + _ := (nice_Y ht).lf_near
    ((mean_M ht (by linarith only [ht1]) h').trans (by norm_num)) (mM.trans (by norm_num)) y0 u0.le hy
  --> eM : fM t u ≤ fM t y + 3e-5
  have eS : t * u + 3 * fS t (t * u) ≤ z + 3 * fS t z + 0.00005 := by
    obtain rfl | ⟨-, hz⟩ := hz
    --> he : e ≤ expo t x y (t * u) + 1e-4;  hD : D ≤ den x y (t * u) + 1e-6;  z0 : 0 ≤ t * u
    --> h2 : y < 300000 → t * u ≤ 1 / 300000  ⊢ t * u + 3 * fS t (t * u) ≤ t * u + 3 * fS t (t * u) + 5e-5
    · norm_num
    --> hz : t * u ≤ 1 / 300000
    · linarith only [fS_linear ht tu, (fS_range ht z0).1, z0, hz]
  have he' := exp_le_shift (x := e) (y := expo t (u / t) u (t * u)) (δ := 0.0004)
    (by unfold expo at he ⊢; /-> he : e ≤ -z - 3 * (fL t x + fM t y + fS t z) + 1e-4  ⊢ e ≤ -(t * u) - 3 * (fL t (u / t) + fM t u + fS t (t * u)) + 4e-4 -/ linarith only [he, eL, eM, eS])
  --> he' : (1 - 4e-4) * Real.exp e ≤ Real.exp (expo t (u / t) u (t * u))
  have hD' : D ≤ den (u / t) u (t * u) + 0.00001 := by
    have dx := pole_near 0.25 1 2 (by norm_num) x0.le ut hx
    --> dx : 0.25 / (1 + 2 * (u / t)) ≤ 0.25 / (1 + 2 * x) + 2e-6
    have dy := pole_near 0.45 1.2 1 (by norm_num) y0 u0.le hy
    --> dy : 0.45 / (1.2 + 1 * u) ≤ 0.45 / (1.2 + 1 * y) + 2e-6
    have dz := pole_near 0.25 1 2 (by norm_num) z0 tu (hz.imp_right .inl)
    --> dz : 0.25 / (1 + 2 * (t * u)) ≤ 0.25 / (1 + 2 * z) + 2e-6
    simp only [one_mul, den] at dy hD ⊢
    --> hD : D ≤ 0.955 - 0.25 / (1 + 2 * x) - 0.45 / (1.2 + y) - 0.25 / (1 + 2 * z) + 1e-6
    --> dy : 0.45 / (1.2 + u) ≤ 0.45 / (1.2 + y) + 2e-6
    --> ⊢ D ≤ 0.955 - 0.25 / (1 + 2 * (u / t)) - 0.45 / (1.2 + u) - 0.25 / (1 + 2 * (t * u)) + 1e-5
    linarith only [dx, dy, dz, hD]
  have hu : 1.001 * (3 * lapG t u) ≤ 1 / den (u / t) u (t * u) - 1 := h u u0
  rw [lapG_expo ht u0.le] at hu
  --> hu : 1.001 * (3 * Real.exp (expo t (u / t) u (t * u))) ≤ 1 / den (u / t) u (t * u) - 1
  obtain ⟨d0, d1⟩ := den_mem ut u0.le tu
  --> d0 : 8e-2 ≤ den (u / t) u (t * u);  d1 : den (u / t) u (t * u) ≤ 0.955
  clear * - hu d0 d1 hD' he' D0
  generalize den (u / t) u (t * u) = d at *
  --> d : ℝ;  hD' : D ≤ d + 1e-5;  hu : 1.001 * (3 * Real.exp (expo t (u / t) u (t * u))) ≤ 1 / d - 1
  --> d0 : 8e-2 ≤ d;  d1 : d ≤ 0.955
  have h3 : 0.9995 * (1 / d - 1) + 1 ≤ 1 / (d + 0.00001) := by
    field_simp
    --> ⊢ (0.9995 * (1 - d) + d) * (d + 1e-5) ≤ d
    linarith [mul_nonneg (sub_nonneg.2 d0) (sub_nonneg.2 d1)]
  linarith [one_div_le_one_div_of_le D0 hD', Real.exp_pos e]

end ER.Tree

end

section -- ER.Tails


/-! API, owner helper2: moments and envelopes of the three-type system. -/

namespace ER

open MeasureTheory Set ER.Tree

theorem fL_mem {t u : ℝ} (ht : 0 < t) (hu : 0 ≤ u) : 0 ≤ fL t u ∧ fL t u ≤ pa := fL_range ht hu

theorem fM_mem {t u : ℝ} (ht : 0 < t) (hu : 0 ≤ u) : 0 ≤ fM t u ∧ fM t u ≤ pb - pa := fM_range ht hu

theorem sector_env {t u : ℝ} (ht : 0 < t) (ht1 : t ≤ 1 / 10 ^ 11) (h : InEnv 1.001 t) (hu : 0 < u) :
    3 * gL t u ≤ envL u ∧ 3 * (pb * Real.exp (-(3 * fM t u))) ≤ envM u ∧
      3 * Real.exp (-(3 * fL t u)) ≤ envS u := by
  have hL := (fL_mem (u := 10000000) ht (by norm_num)).2
  --> hL : fL t 10000000 ≤ pa
  have hM := (fM_mem (u := 10000000) ht (by norm_num)).2
  --> hM : fM t 10000000 ≤ pb - pa
  have M0 : fM t 0 = 0 := lf_zero
  have S0 : fS t 0 = 0 := lf_zero
  obtain ⟨p1, p2⟩ := pole_le hu.le
  --> p1 : 0.25 / (1 + 2 * u) ≤ 0.25;  p2 : 0.45 / (1.2 + u) ≤ 0.375
  rw [gL_eq ht hu.le, pb_eq, congrArg (· * _) pa_eq, ← Real.exp_add, ← Real.exp_add]
  --> ⊢ 3 * Real.exp (-(3 * pb) + (-u - 3 * fS t u)) ≤ envL u ∧ 3 * Real.exp (-(3 * pa) + -(3 * fM t u)) ≤ envM u ∧ …
  refine ⟨off_curve ht ht1 h 10000000 10000000 u (by norm_num [hu.le]) ?_ (by linarith) ?_,
    off_curve ht ht1 h 10000000 u 0 (by norm_num [hu.le]) ?_ (by linarith) ?_,
    off_curve ht ht1 h u 0 0 (by norm_num [hu]) ?_ (by linarith) ?_⟩ <;>
  simp only [expo, den] <;> linarith

theorem inEnv_of_close {t t' : ℝ} (ht : 0 < t) (htt : t ≤ t') (ht1 : t' ≤ 1 / 10 ^ 11)
    (h : InEnv 1.001 t')
    (hc : ∀ u, 0 < u → |fL t u - fL t' u| ≤ 1 / 10 ^ 5 ∧ |fM t u - fM t' u| ≤ 1 / 10 ^ 5 ∧
      |fS t u - fS t' u| ≤ 1 / 10 ^ 5) : InEnv 1 t := by
  intro u hu
  --> u : ℝ;  hu : 0 < u  ⊢ 1 * (3 * lapG t u) ≤ env t u
  have ut := div_pos hu ht
  --> ut : 0 < u / t
  have tu := mul_pos ht hu
  --> tu : 0 < t * u
  rw [one_mul, lapG_expo ht hu.le]
  --> ⊢ 3 * Real.exp (expo t (u / t) u (t * u)) ≤ env t u
  refine off_curve (D := den (u / t) u (t * u)) (ht.trans_le htt) ht1 h (u / t) u (t * u)
    ⟨ut, hu.le, tu.le, fun h => by linarith [(div_lt_iff₀ ht).1 h],
      fun h => by linarith [mul_lt_mul_of_pos_left h ht]⟩ ?_
    (by linarith [(den_mem ut.le hu.le tu.le).1]) (by linarith)
  --> ⊢ expo t (u / t) u (t * u) ≤ expo t' (u / t) u (t * u) + 1e-4
  unfold expo
  --> ⊢ -(t * u) - 3 * (fL t (u / t) + fM t u + fS t (t * u)) ≤ -(t * u) - 3 * (fL t' (u / t) + fM t' u + fS t' (t * u)) + 1e-4
  linarith [(abs_le.1 (hc _ ut).1).1, (abs_le.1 (hc _ hu).2.1).1, (abs_le.1 (hc _ tu).2.2).1]

end ER

end

section -- ER.Small.Inst



/-! The three sectors satisfy the moment bounds. -/

namespace ER.Small

open MeasureTheory Real ER.Tree

noncomputable def VL (t : ℝ) (ω : Ω) : ℝ := t * Y t ω

noncomputable def VS (t : ℝ) (ω : Ω) : ℝ := Y t ω / t

variable {t u : ℝ} {V : Ω → ℝ} {A : Set Ω}

theorem lf_inv (h : Nice V) : -lf A V⁻¹ u = lg A V u - P.real A := by
  rw [lf_eq_lap (V := V⁻¹) h.inv, neg_sub]
  --> ⊢ lap A V⁻¹ u - P.real A = lg A V u - P.real A
  rfl

theorem mom_inv_le (h : Nice V) : mom A V⁻¹ 1 ≤ 1000 * (lg A V (-0.001) - P.real A) := by
  have := Nice.lf_le_mul (A := A) (V := V⁻¹) h.inv (-0.001)
  --> this : lf A V⁻¹ (-1e-3) ≤ (∫ (ω : Ω) in A, V⁻¹ ω ∂P) * -1e-3
  simp only [← lf_inv h, mom, pow_one]
  --> ⊢ ∫ (ω : Ω) in A, V⁻¹ ω ∂P ≤ 1000 * -lf A V⁻¹ (-1e-3)
  linarith

structure Good (t : ℝ) : Prop where
  pos : 0 < t
  le : t ≤ 1 / 10 ^ 9
  env : InEnv 1 t

namespace Good

variable (h : Good t)
include h

theorem invL : Tame typeL (VL⁻¹ t) (2.5 / 85) 85 :=
  tame_of_exp (nice_X h.pos).inv (by norm_num) <|
    (lf_inv (nice_X h.pos)).trans_le (one_div (85 : ℝ) ▸ exp_moment_L h.pos h.le h.env)

theorem invM : Tame typeM (Y⁻¹ t) (8.5 / 62) 62 :=
  tame_of_exp (nice_Y h.pos).inv (by norm_num) <|
    (lf_inv (nice_Y h.pos)).trans_le (one_div (62 : ℝ) ▸ exp_moment_M h.pos h.le h.env)

theorem expL : -fL t (-100⁻¹) ≤ 0.02 := by
  refine (neg_le_abs _).trans <| (norm_setIntegral_le_of_norm_le_const (E := ℝ) (measure_lt_top _ _)
    fun ω _ => ?_).trans (mul_le_of_le_one_right (by norm_num) measureReal_le_one)
  --> ω : Ω;  x✝ : ω ∈ typeL  ⊢ ‖1 - rexp (-(-100⁻¹ * (t * Y t ω)))‖ ≤ 2e-2
  have h0 := mul_pos h.pos (Y_pos h.pos ω)
  --> h0 : 0 < t * Y t ω
  have h1 := (mul_le_mul_of_nonneg_left (Y_le h.pos ω) h.pos.le).trans mul_inv_le_one
  --> h1 : t * Y t ω ≤ 1
  have : |-(-100⁻¹ * (t * Y t ω))| ≤ 0.01 := abs_le.2 ⟨by linarith, by linarith⟩
  exact (abs_sub_comm _ _).trans_le ((abs_exp_sub_one_le (by linarith)).trans (by linarith))

theorem expM (h0 : 0 ≤ u) (h1 : u ≤ 0.01) : -fM t (-u) ≤ 0.03 := by
  linarith [fM_neg h.pos h.le h.env u 0.09 ⟨h0, by linarith, by norm_num, by norm_num, by linarith⟩]

theorem L : Tame typeL (VL t) 1 100 :=
  tame_of_exp (nice_X h.pos) (by norm_num) (h.expL.trans (by norm_num))

theorem M : Tame typeM (Y t) 1 100 :=
  tame_of_exp (nice_Y h.pos) (by norm_num) ((h.expM (by norm_num) (by norm_num)).trans (by norm_num))

theorem S : Tame typeS (VS t) 1 85 := by
  refine tame_of_exp (nice_Z h.pos) (by norm_num) ?_
  --> ⊢ -lf typeS (VS t) (-85⁻¹) ≤ 1
  rw [← one_div]
  --> ⊢ -lf typeS (VS t) (-(1 / 85)) ≤ 1
  refine (step_S h.pos h.le h.env (by norm_num) le_rfl).trans ?_
  --> ⊢ pb * (1.012 * (3 * (gL t (-(1 / 85)) - pa)) + 1 / 85 * 0.237) ≤ 1
  have := b_pos
  --> this : 0 < pb
  grw [exp_moment_L h.pos h.le h.env, b_le]
  --> ⊢ 0.664762 * (1.012 * (3 * (2.5 / 85)) + 1 / 85 * 0.237) ≤ 1
  norm_num

theorem invS : Tame typeS (VS⁻¹ t) 1 100 := by
  have ⟨h0, h1, _⟩ := h
  --> h0 : 0 < t;  h1 : t ≤ 1 / 10 ^ 9;  env✝ : InEnv 1 t
  refine tame_of_exp (nice_Z h0).inv (by norm_num) <| (lf_inv (nice_Z h0)).trans_le ?_
  --> ⊢ lg typeS (fun ω => Y t ω / t) (-100⁻¹) - P.real typeS ≤ 1
  have h2 := mul_le_mul_of_nonneg_left h1 h0.le
  --> h2 : t * t ≤ t * (1 / 10 ^ 9)
  have eL := h.expL
  --> eL : -fL t (-100⁻¹) ≤ 2e-2
  have eM := h.expM (u := t * 100⁻¹) (by positivity) (by linarith)
  --> eM : -fM t (-(t * 100⁻¹)) ≤ 3e-2
  have eS := fS_neg h0 (κ := t * (t * 100⁻¹)) (by positivity) (by linarith)
  --> eS : t * (t * 100⁻¹) - 3 * fS t (-(t * (t * 100⁻¹))) ≤ 13 * (t * (t * 100⁻¹))
  rw [fS_lf, neg_div, mul_div_cancel_left₀ _ h0.ne'] at eS
  --> eS : t * (t * 100⁻¹) - 3 * lf typeS (Y t) (-(t * 100⁻¹)) ≤ 13 * (t * (t * 100⁻¹))
  change gS t _ - _ ≤ _
  --> ⊢ gS t (-100⁻¹) - P.real typeS ≤ 1
  rw [gS_lg, lg_S h0, ← fL_lf, ← fM_lf, mul_neg, real_S]
  --> ⊢ rexp (-(t * -(t * 100⁻¹)) - 3 * lf typeS (Y t) (-(t * 100⁻¹)) - 3 * fM t (-(t * 100⁻¹))) * (rexp (-(3 * fL t (-100⁻¹))) - pb) - (1 - pb) ≤ 1
  grw [sub_le_self (exp _) b_pos.le, ← exp_add,
    (exp_le_exp.2 (by linarith)).trans (exp_le_cubic (x := 0.2) (by norm_num) (by norm_num))]
  --> ⊢ 1 + 0.2 + 0.2 ^ 2 / 2 + 0.189 * 0.2 ^ 3 - (1 - pb) ≤ 1
  linarith [b_le]

theorem momL : mom typeL (VL⁻¹ t) 1 ≤ 1.18 := by
  have h1 := barrier_S (κ := 0.001) (X := 0.0086) h.pos (by norm_num) (by norm_num) fun k k0 k1 e => by
    --> k : ℝ;  k0 : 0 ≤ k;  k1 : k ≤ 1e-3;  e : k - 3 * fS t (-k) = 86e-4  ⊢ False
    have h1 := step_S h.pos h.le h.env k0 (by linarith)
    --> h1 : -fS t (-k) ≤ pb * (1.012 * (3 * (gL t (-k) - pa)) + k * 0.237)
    rw [gL_neg h.pos, e] at h1
    --> h1 : -fS t (-k) ≤ pb * (1.012 * (3 * (pa * rexp 86e-4 - pa)) + k * 0.237)
    linarith [ab_mul_le (X := 0.0086) (by norm_num) (by norm_num), mul_le_mul_of_nonneg_left b_le k0]
  --> h1 : 1e-3 - 3 * fS t (-1e-3) ≤ 86e-4
  have h2 := (exp_le_exp.2 h1).trans (exp_le_cubic (by norm_num) (by norm_num))
  --> h2 : rexp (1e-3 - 3 * fS t (-1e-3)) ≤ 1 + 86e-4 + 86e-4 ^ 2 / 2 + 0.189 * 86e-4 ^ 3
  refine (mom_inv_le (nice_X h.pos)).trans (show 1000 * (gL t _ - pa) ≤ _ from ?_)
  --> ⊢ 1000 * (gL t (-1e-3) - pa) ≤ 1.18
  linarith [gL_neg h.pos 0.001, mul_le_mul_of_nonneg_left h2 a_pos.le, a_le]

theorem momM : mom typeM (Y⁻¹ t) 1 ≤ 4.01 := by
  have h1 := (exp_le_exp.2 (fM_neg h.pos h.le h.env 0.001 0.006 (by norm_num))).trans
    (exp_le_cubic (by norm_num) (by norm_num))
  --> h1 : rexp (-(3 * fM t (-1e-3))) ≤ 1 + 6e-3 + 6e-3 ^ 2 / 2 + 0.189 * 6e-3 ^ 3
  refine (mom_inv_le (nice_Y h.pos)).trans (show 1000 * (gM t _ - _) ≤ _ from ?_)
  --> ⊢ 1000 * (gM t (-1e-3) - P.real typeM) ≤ 4.01
  linarith [gM_neg h.pos h.le (κ := 0.001) (by norm_num) (by norm_num),
    mul_le_mul_of_nonneg_left h1 b_pos.le, real_M, a_pos, b_le]

end Good

theorem fL_lap (ht : 0 < t) (u : ℝ) : fL t u = pa - lap typeL (VL t) u := lf_eq_lap (nice_X ht) _ _

theorem fM_lap (ht : 0 < t) (u : ℝ) : fM t u = pb - pa - lap typeM (Y t) u :=
  real_M ▸ lf_eq_lap (nice_Y ht) _ _

theorem fS_lap (ht : 0 < t) (u : ℝ) : fS t u = 1 - pb - lap typeS (VS t) u :=
  real_S ▸ lf_eq_lap (nice_Z ht) _ _

theorem mulM (ht : 0 < t) (u : ℝ) : pb * exp (-(3 * fM t u)) = pa * exp (3 * lap typeM (Y t) u) := by
  rw [← a_mul_exp, fM_lap ht, sub_sub_cancel]

theorem mulS (ht : 0 < t) (u : ℝ) : exp (-(3 * fL t u)) = pb * exp (3 * lap typeL (VL t) u) := by
  rw [← b_mul_exp, fL_lap ht, sub_sub_cancel]

theorem eqM (ht : 0 < t) (hu : 0 ≤ u) : gM t u = gL t (t * u) * (exp (3 * lap typeM (Y t) u) - 1) := by
  rw [gM_eq ht hu, gL_eq' ht, mulM ht]
  --> ⊢ rexp (-(t * u) - 3 * fS t (t * u)) * (pa * rexp (3 * lap typeM (Y t) u) - pa) = pa * rexp (-(t * u) - 3 * fS t (t * u)) * (rexp (3 * lap typeM (Y t) u) - 1)
  ring

theorem eqS (ht : 0 < t) (hu : 0 ≤ u) :
    gS t u = (gM t (t * u) + gL t (t ^ 2 * u)) * (exp (3 * lap typeL (VL t) u) - 1) := by
  rw [gS_eq ht hu, gM_eq' ht, gL_eq' ht, mulS ht, sub_eq_add_neg _ (3 * fM _ _), exp_add]
  --> ⊢ rexp (-(t ^ 2 * u) - 3 * fS t (t ^ 2 * u)) * rexp (-(3 * fM t (t * u))) * (pb * rexp (3 * lap typeL (VL t) u) - pb) = (rexp (-(t * (t * u)) - 3 * fS t (t * (t * u))) * (pb * rexp (-(3 * fM t (t * u))) - pa) + pa * rexp (-(t ^ 2 * u) - 3 * fS t (t ^ 2 * u))) * (rexp (3 * lap typeL (VL t) u) - 1)
  ring_nf

theorem mass_eq (ht : 0 < t) :
    mass t = mom typeL (VL t) 1 + t * mom typeM (Y t) 1 + t ^ 2 * mom typeS (VS t) 1 := by
  simp only [mass, integral_split (integrable_Y ht), mom, pow_one, VL, VS, integral_const_mul,
    integral_div]
  --> ⊢ t * (∫ (ω : Ω) in typeL, Y t ω ∂P + ∫ (ω : Ω) in typeM, Y t ω ∂P + ∫ (ω : Ω) in typeS, Y t ω ∂P) = t * ∫ (ω : Ω) in typeL, Y t ω ∂P + t * ∫ (ω : Ω) in typeM, Y t ω ∂P + t ^ 2 * ((∫ (ω : Ω) in typeS, Y t ω ∂P) / t)
  field_simp

end ER.Small

end

section -- ER.Small.Step




/-! The bootstrap: bounds on the norms of the three sectors improve themselves. -/

namespace ER.Small

open Finset Real Hankel ER.Tree

structure Bound (X : Ctx) (q : ℝ) : Prop where
  L : N2 X (dl X.R typeL VL) (q * 2e-9)
  M : N2 X (dl X.R typeM Y) (q * 18e-9)
  S : N2 X (dl X.R typeS VS) (q * 5.4e-9)

structure BoundAt (R t q : ℝ) : Prop where
  L : Sq (dl R typeL VL t) (q * 2e-9)
  M : Sq (dl R typeM Y t) (q * 18e-9)
  S : Sq (dl R typeS VS t) (q * 5.4e-9)

structure Base (R : ℝ) : Prop where
  le : R ≤ 2.6e-12
  env : InEnv 1.001 R

variable {X : Ctx} {R t s : ℝ}

theorem Bound.good (h : Bound X 1.05) (hR : Base X.R) (ht : t ∈ X.T) : Good t := by
  have t0 := X.pos t ht
  --> t0 : 0 < t
  have t1 := X.le t ht
  --> t1 : t ≤ X.R
  refine ⟨t0, by linarith [hR.le], inEnv_of_close t0 t1 (by linarith [hR.le]) hR.env fun u hu => ?_⟩
  --> u : ℝ;  hu : 0 < u
  --> ⊢ |fL t u - fL X.R u| ≤ 1 / 10 ^ 5 ∧ |fM t u - fM X.R u| ≤ 1 / 10 ^ 5 ∧ |fS t u - fS X.R u| ≤ 1 / 10 ^ 5
  simp only [fL_lap, fM_lap, fS_lap, t0, X.R_pos, sub_sub_sub_cancel_left]
  --> ⊢ |lap typeL (VL X.R) u - lap typeL (VL t) u| ≤ 1 / 10 ^ 5 ∧ |lap typeM (Y X.R) u - lap typeM (Y t) u| ≤ 1 / 10 ^ 5 ∧ |lap typeS (VS X.R) u - lap typeS (VS t) u| ≤ 1 / 10 ^ 5
  refine ⟨?_, ?_, ?_⟩ <;> rw [abs_sub_comm]
  --> ⊢ |lap typeL (VL t) u - lap typeL (VL X.R) u| ≤ 1 / 10 ^ 5
  exacts [((h.L.sup (fun t ht => nice_X (X.pos t ht)) (by norm_num) hu).apply ht).trans (by norm_num),
    ((h.M.sup (fun t ht => nice_Y (X.pos t ht)) (by norm_num) hu).apply ht).trans (by norm_num),
    ((h.S.sup (fun t ht => nice_Z (X.pos t ht)) (by norm_num) hu).apply ht).trans (by norm_num)]

theorem exp_le_const : 0.51 * exp (16.8 / 6) ≤ 8.4 := by
  grw [show (16.8 / 6 : ℝ) = (7 : ℕ) * 0.4 by norm_num, exp_nat_mul,
    exp_le_cubic (by norm_num) (by norm_num)]
  --> ⊢ 0.51 * (1 + 0.4 + 0.4 ^ 2 / 2 + 0.189 * 0.4 ^ 3) ^ 7 ≤ 8.4
  norm_num

theorem Bound.step (h : Bound X 1.05) (hR : Base X.R) : Bound X 1 ∧ N X mass 1 := by
  have G {t} (ht : t ∈ X.T) := h.good hR ht
  --> G : ∀ {t : ℝ}, t ∈ X.T → Good t
  obtain ⟨L, L'⟩ := h.L.sec (fun _ h => (G h).L) (fun _ h => (G h).invL) (by norm_num)
  --> L : Sec X typeL VL⁻¹ (2.5 / 85) 85 (1.05 * 2e-9);  L' : Sec X typeL VL⁻¹⁻¹ 1 100 (1.05 * 2e-9)
  obtain ⟨M, M'⟩ := h.M.sec (fun _ h => (G h).M) (fun _ h => (G h).invM) (by norm_num)
  --> M : Sec X typeM Y⁻¹ (8.5 / 62) 62 (1.05 * 18e-9);  M' : Sec X typeM Y⁻¹⁻¹ 1 100 (1.05 * 18e-9)
  obtain ⟨S, S'⟩ := h.S.sec (fun _ h => (G h).S) (fun _ h => (G h).invS) (by norm_num)
  --> S : Sec X typeS VS⁻¹ 1 100 (1.05 * 54e-10);  S' : Sec X typeS VS⁻¹⁻¹ 1 85 (1.05 * 54e-10)
  have mL := (G X.mem).momL
  --> mL : mom typeL (VL⁻¹ X.R) 1 ≤ 1.18
  have mM := (G X.mem).momM
  --> mM : mom typeM (Y⁻¹ X.R) 1 ≤ 4.01
  have nt := (@N.id X).le hR.le
  --> nt : N X (fun t => t) 26e-13
  have t0 (t) (ht : t ∈ X.T) := (X.pos t ht).le
  --> t0 : ∀ t ∈ X.T, 0 ≤ t
  have R0 := X.R_pos
  --> R0 : 0 < X.R
  have a0 := a_pos
  --> a0 : 0 < pa
  have b0 := b_pos
  --> b0 : 0 < pb
  have ni {a b : ℝ} (h : a ≤ b) (h0 : 0 < a) : N X (fun _ => b⁻¹) a⁻¹ :=
    (N.const _).le (by grw [abs_inv, h.trans (le_abs_self b)])
  --> ni : ∀ {a b : ℝ}, a ≤ b → 0 < a → N X (fun x => b⁻¹) a⁻¹
  have eL := (S.quad S').le (s := 1e-12) (by norm_num)
  --> eL : N2 X (fun t u => rexp (3 * dl X.R typeS VS⁻¹⁻¹ t u) - 1 - 3 * dl X.R typeS VS⁻¹⁻¹ t u) 1e-12
  have eM := ((M.quad M').add ((ni le_a (by norm_num)).mul2
    (M.pert M' L mM mL nt t0 exp_le_const (by norm_num)))).le (s := 5.2e-10) (by norm_num)
  --> eM : N2 X (fun t u => rexp (3 * dl X.R typeM Y⁻¹⁻¹ t u) - 1 - 3 * dl X.R typeM Y⁻¹⁻¹ t u + pa⁻¹ * (bf X.R typeM Y⁻¹ t u * (lap typeL (VL⁻¹ t) (t * u) - P.real typeL) - bf X.R typeM Y⁻¹ X.R u * (lap typeL (VL⁻¹ X.R) (X.R * u) - P.real typeL))) 52e-11
  have eS := ((L.quad L').add ((ni le_b (by norm_num)).mul2
    ((L.pert L' M mL mM nt t0 exp_le_const (by norm_num)).add
    (L.pert L' L mL mL (nt.pow 2) (fun t _ => sq_nonneg t) (x := 1e-6)
      (le_trans (by gcongr; norm_num) exp_le_const) (by norm_num))))).le (s := 1.04e-10) (by norm_num)
  --> eS : N2 X (fun t u => rexp (3 * dl X.R typeL VL⁻¹⁻¹ t u) - 1 - 3 * dl X.R typeL VL⁻¹⁻¹ t u + pb⁻¹ * (bf X.R typeL VL⁻¹ t u * (lap typeM (Y⁻¹ t) (t * u) - P.real typeM) - bf X.R typeL VL⁻¹ X.R u * (lap typeM (Y⁻¹ X.R) (X.R * u) - P.real typeM) + (bf X.R typeL VL⁻¹ t u * (lap typeL (VL⁻¹ t) (t ^ 2 * u) - P.real typeL) - bf X.R typeL VL⁻¹ X.R u * (lap typeL (VL⁻¹ X.R) (X.R ^ 2 * u) - P.real typeL)))) 104e-12
  have env {u} (hu : 0 < u) := sector_env R0 (hR.le.trans (by norm_num)) hR.env hu
  --> env : ∀ {u : ℝ}, 0 < u → 3 * gL X.R u ≤ envL u ∧ 3 * (pb * rexp (-(3 * fM X.R u))) ≤ envM u ∧ 3 * rexp (-(3 * fL X.R u)) ≤ envS u
  have e1 {x : ℝ} (h : 0 ≤ x) : exp (-(3 * x)) ≤ 1 := by simpa
  have eg (t : ℝ) : lap typeL (VL t)⁻¹ = gL t ∧ lap typeM (Y t)⁻¹ = gM t ∧ lap typeS (VS t)⁻¹ = gS t :=
    ⟨rfl, rfl, rfl⟩
  have kL (c) (hc : Adm X c) := energy (A := typeL) (Φ := dl X.R typeS VS⁻¹⁻¹) (m := envL) 0.4084
    (fun t ht => (L.tame t ht).nice) eL hc fun u hu => by
      --> c : ℝ → ℝ;  hc : Adm X c;  u : ℝ;  hu : 0 < u
      --> ⊢ ∃ M, 0 < M ∧ 3 * M ≤ envL u ∧ 3 * M ≤ 0.4084 ∧ ∀ t ∈ X.T, dl X.R typeL VL⁻¹ t u = M * (rexp (3 * dl X.R typeS VS⁻¹⁻¹ t u) - 1 - 3 * dl X.R typeS VS⁻¹⁻¹ t u + 3 * dl X.R typeS VS⁻¹⁻¹ t u)
      refine ⟨_, by rw [gL_eq' R0]; positivity, (env hu).1, ?_, fun t ht => ?_⟩
      --> ⊢ 3 * gL X.R u ≤ 0.4084
      · linarith only [show gL X.R u ≤ pa from lap_le (nice_X R0).inv hu.le, a_le]
      --> t : ℝ;  ht : t ∈ X.T  ⊢ dl X.R typeL VL⁻¹ t u = gL X.R u * …
      simp only [sub_add_cancel, dl, inv_inv, Pi.inv_apply, eg, gL_eq', fS_lap, R0, X.pos t ht,
        mul_sub_one, mul_assoc, ← exp_add]
      --> ⊢ pa * rexp (-u - 3 * (1 - pb - lap typeS (VS t) u)) - pa * rexp (-u - 3 * (1 - pb - lap typeS (VS X.R) u)) = pa * rexp (-u - 3 * (1 - pb - lap typeS (VS X.R) u) + 3 * (lap typeS (VS t) u - lap typeS (VS X.R) u)) - pa * rexp (-u - 3 * (1 - pb - lap typeS (VS X.R) u))
      ring_nf
  --> kL : ∀ (c : ℝ → ℝ), Adm X c → ∃ b I J, HasInt (fun u => (∑ t ∈ X.T, c t * dl X.R typeL VL⁻¹⁻¹ t u) ^ 2) I ∧ HasInt b J ∧ J ≤ 25 / 9 * 0.4084 * 1e-12 ^ 2 - 1e-2 / 0.4084 * I ∧ ∀ (u : ℝ), 0 < u → 0.98 * ((∑ t ∈ X.T, c t * dl X.R typeL VL⁻¹ t u) ^ 2 / envL u) + (∑ t ∈ X.T, c t * dl X.R typeL VL⁻¹ t u) * -∑ t ∈ X.T, c t * dl X.R typeS VS⁻¹⁻¹ t u ≤ b u
  have kM (c) (hc : Adm X c) := energy (A := typeM) (Φ := dl X.R typeM Y⁻¹⁻¹) (m := envM) 2
    (fun t ht => (M.tame t ht).nice) eM hc fun u hu => by
      --> c : ℝ → ℝ;  hc : Adm X c;  u : ℝ;  hu : 0 < u
      --> ⊢ ∃ M, 0 < M ∧ 3 * M ≤ envM u ∧ 3 * M ≤ 2 ∧ ∀ t ∈ X.T, dl X.R typeM Y⁻¹ t u = M * (rexp (3 * dl X.R typeM Y⁻¹⁻¹ t u) - 1 - 3 * dl X.R typeM Y⁻¹⁻¹ t u + pa⁻¹ * (bf X.R typeM Y⁻¹ t u * (lap typeL (VL⁻¹ t) (t * u) - P.real typeL) - bf X.R typeM Y⁻¹ X.R u * (lap typeL (VL⁻¹ X.R) (X.R * u) - P.real typeL)) + 3 * dl X.R typeM Y⁻¹⁻¹ t u)
      refine ⟨_, by positivity, (env hu).2.1, by grw [e1 (fM_mem R0 hu.le).1, b_le]; /-> ⊢ 3 * (0.664762 * 1) ≤ 2 -/ norm_num,
        fun t ht => ?_⟩
      --> t : ℝ;  ht : t ∈ X.T  ⊢ dl X.R typeM Y⁻¹ t u = pb * rexp (-(3 * fM X.R u)) * …
      simp only [bf_eq, dl, inv_inv, Pi.inv_apply, eg, eqM _ hu.le, mulM, R0, X.pos t ht,
        mul_sub (3 : ℝ), exp_sub, ← pa.eq_1]
      field_simp
      ring
  --> kM : ∀ (c : ℝ → ℝ), Adm X c → ∃ b I J, HasInt (fun u => (∑ t ∈ X.T, c t * dl X.R typeM Y⁻¹⁻¹ t u) ^ 2) I ∧ HasInt b J ∧ J ≤ 25 / 9 * 2 * 52e-11 ^ 2 - 1e-2 / 2 * I ∧ ∀ (u : ℝ), 0 < u → 0.98 * ((∑ t ∈ X.T, c t * dl X.R typeM Y⁻¹ t u) ^ 2 / envM u) + (∑ t ∈ X.T, c t * dl X.R typeM Y⁻¹ t u) * -∑ t ∈ X.T, c t * dl X.R typeM Y⁻¹⁻¹ t u ≤ b u
  have kS (c) (hc : Adm X c) := energy (A := typeS) (Φ := dl X.R typeL VL⁻¹⁻¹) (m := envS) 3
    (fun t ht => (S.tame t ht).nice) eS hc fun u hu => by
      --> c : ℝ → ℝ;  hc : Adm X c;  u : ℝ;  hu : 0 < u  ⊢ (long)
      refine ⟨_, by positivity, (env hu).2.2, by grw [e1 (fL_mem R0 hu.le).1, mul_one], fun t ht => ?_⟩
      --> t : ℝ;  ht : t ∈ X.T  ⊢ (long)
      simp only [bf_eq, dl, inv_inv, Pi.inv_apply, eg, eqS _ hu.le, mulS, R0, X.pos t ht,
        mul_sub (3 : ℝ), exp_sub, ← pa.eq_1, real_M]
      field_simp
      ring
  --> kS : ∀ (c : ℝ → ℝ), Adm X c → ∃ b I J, HasInt (fun u => (∑ t ∈ X.T, c t * dl X.R typeS VS⁻¹⁻¹ t u) ^ 2) I ∧ HasInt b J ∧ J ≤ 25 / 9 * 3 * 104e-12 ^ 2 - 1e-2 / 3 * I ∧ ∀ (u : ℝ), 0 < u → 0.98 * ((∑ t ∈ X.T, c t * dl X.R typeS VS⁻¹ t u) ^ 2 / envS u) + (∑ t ∈ X.T, c t * dl X.R typeS VS⁻¹ t u) * -∑ t ∈ X.T, c t * dl X.R typeL VL⁻¹⁻¹ t u ≤ b u
  have kLS (c) (hc : Adm X c) : Sq (fun u => ∑ t ∈ X.T, c t * dl X.R typeL VL t u) (1 * 2e-9) ∧
      Sq (fun u => ∑ t ∈ X.T, c t * dl X.R typeS VS t u) (1 * 5.4e-9) := by
    obtain ⟨_, I, _, l1, l2, l3, l4⟩ := kL c hc
    --> I w✝ : ℝ;  l1 : HasInt (fun u => (∑ t ∈ X.T, c t * dl X.R typeL VL⁻¹⁻¹ t u) ^ 2) I
    --> l2 : HasInt w✝¹ w✝;  l3 : w✝ ≤ 25 / 9 * 0.4084 * 1e-12 ^ 2 - 1e-2 / 0.4084 * I
    --> l4 : ∀ (u : ℝ), 0 < u → 0.98 * ((∑ t ∈ X.T, c t * dl X.R typeL VL⁻¹ t u) ^ 2 / envL u) + (∑ t ∈ X.T, c t * dl X.R typeL VL⁻¹ t u) * -∑ t ∈ X.T, c t * dl X.R typeS VS⁻¹⁻¹ t u ≤ w✝¹ u
    obtain ⟨_, J, _, s1, s2, s3, s4⟩ := kS c hc
    --> l2 : HasInt w✝³ w✝²;  l3 : w✝² ≤ 25 / 9 * 0.4084 * 1e-12 ^ 2 - 1e-2 / 0.4084 * I
    --> l4 : ∀ (u : ℝ), 0 < u → … ≤ w✝³ u;  J : ℝ
    --> s1 : HasInt (fun u => (∑ t ∈ X.T, c t * dl X.R typeS VS⁻¹⁻¹ t u) ^ 2) J;  s2 : HasInt w✝¹ w✝
    --> s3 : w✝ ≤ 25 / 9 * 3 * 104e-12 ^ 2 - 1e-2 / 3 * J
    --> s4 : ∀ (u : ℝ), 0 < u → 0.98 * ((∑ t ∈ X.T, c t * dl X.R typeS VS⁻¹ t u) ^ 2 / envS u) + (∑ t ∈ X.T, c t * dl X.R typeS VS⁻¹ t u) * -∑ t ∈ X.T, c t * dl X.R typeL VL⁻¹⁻¹ t u ≤ w✝¹ u
    obtain ⟨_, g0, g⟩ := gap_LS (pair_dl (fun t ht => (L.tame t ht).nice) typeL c) sum_dl_zero
      (pair_dl (fun t ht => (S.tame t ht).nice) typeS c) sum_dl_zero
    --> l2 : HasInt w✝⁴ w✝³;  l3 : w✝³ ≤ 25 / 9 * 0.4084 * 1e-12 ^ 2 - 1e-2 / 0.4084 * I
    --> l4 : ∀ (u : ℝ), 0 < u → … ≤ w✝⁴ u;  s2 : HasInt w✝² w✝¹
    --> s3 : w✝¹ ≤ 25 / 9 * 3 * 104e-12 ^ 2 - 1e-2 / 3 * J;  s4 : ∀ (u : ℝ), 0 < u → … ≤ w✝² u;  g0 : 0 ≤ w✝
    --> g : HasInt (fun u => 0.98 * ((∑ t ∈ X.T, c t * dl X.R typeL VL⁻¹ t u) ^ 2 / envL u + (∑ t ∈ X.T, c t * dl X.R typeS VS⁻¹ t u) ^ 2 / envS u) + (∑ t ∈ X.T, c t * dl X.R typeL VL⁻¹ t u) * -∑ t ∈ X.T, c t * dl X.R typeS VS⁻¹⁻¹ t u + (∑ t ∈ X.T, c t * dl X.R typeS VS⁻¹ t u) * -∑ t ∈ X.T, c t * dl X.R typeL VL⁻¹⁻¹ t u) w✝
    have := g.le (l2.add s2) fun u hu => by linarith only [l4 u hu, s4 u hu]
    --> this : w✝ ≤ w✝³ + w✝¹
    have l0 := l1.nonneg fun _ _ => sq_nonneg _
    --> l0 : 0 ≤ I
    have s0 := s1.nonneg fun _ _ => sq_nonneg _
    --> s0 : 0 ≤ J
    rw [inv_inv] at l1 s1
    --> l1 : HasInt (fun u => (∑ t ∈ X.T, c t * dl X.R typeL VL t u) ^ 2) I
    --> s1 : HasInt (fun u => (∑ t ∈ X.T, c t * dl X.R typeS VS t u) ^ 2) J
    refine ⟨sq_of_hasInt l1 (by norm_num) ?_ fun _ _ => le_rfl,
      sq_of_hasInt s1 (by norm_num) ?_ fun _ _ => le_rfl⟩ <;>
    linarith only [this, g0, l0, s0, l3, s3]
  refine ⟨⟨fun c hc => (kLS c hc).1, fun c hc => ?_, fun c hc => (kLS c hc).2⟩, ?_⟩
  --> c : ℝ → ℝ;  hc : Adm X c  ⊢ Sq (fun u => ∑ t ∈ X.T, c t * dl X.R typeM Y t u) (1 * 18e-9)
  · obtain ⟨_, I, _, m1, m2, m3, m4⟩ := kM c hc
    --> I w✝ : ℝ;  m1 : HasInt (fun u => (∑ t ∈ X.T, c t * dl X.R typeM Y⁻¹⁻¹ t u) ^ 2) I;  m2 : HasInt w✝¹ w✝
    --> m3 : w✝ ≤ 25 / 9 * 2 * 52e-11 ^ 2 - 1e-2 / 2 * I
    --> m4 : ∀ (u : ℝ), 0 < u → 0.98 * ((∑ t ∈ X.T, c t * dl X.R typeM Y⁻¹ t u) ^ 2 / envM u) + (∑ t ∈ X.T, c t * dl X.R typeM Y⁻¹ t u) * -∑ t ∈ X.T, c t * dl X.R typeM Y⁻¹⁻¹ t u ≤ w✝¹ u
    obtain ⟨_, g0, g⟩ := gap_M (pair_dl (fun t ht => (M.tame t ht).nice) typeM c) sum_dl_zero
    --> m2 : HasInt w✝² w✝¹;  m3 : w✝¹ ≤ 25 / 9 * 2 * 52e-11 ^ 2 - 1e-2 / 2 * I
    --> m4 : ∀ (u : ℝ), 0 < u → … ≤ w✝² u;  g0 : 0 ≤ w✝
    --> g : HasInt (fun u => 0.98 * ((∑ t ∈ X.T, c t * dl X.R typeM Y⁻¹ t u) ^ 2 / envM u) + (∑ t ∈ X.T, c t * dl X.R typeM Y⁻¹ t u) * -∑ t ∈ X.T, c t * dl X.R typeM Y⁻¹⁻¹ t u) w✝
    rw [inv_inv] at m1
    --> m1 : HasInt (fun u => (∑ t ∈ X.T, c t * dl X.R typeM Y t u) ^ 2) I
    exact sq_of_hasInt m1 (by norm_num) (by linarith only [g.le m2 m4, g0, m3]) fun _ _ => le_rfl
  --> ⊢ N X mass 1
  · refine ((L'.first.add (nt.mul M'.first)).add ((nt.pow 2).mul S'.first)).conv
      (fun t ht => by simp only [inv_inv, mass_eq (X.pos t ht)]) ?_
    --> ⊢ mom typeL (VL⁻¹⁻¹ X.R) 1 + 270000 * 100 * (1.05 * 2e-9) + 26e-13 * (mom typeM (Y⁻¹⁻¹ X.R) 1 + 270000 * 100 * (1.05 * 18e-9)) + 26e-13 ^ 2 * (mom typeS (VS⁻¹⁻¹ X.R) 1 + 270000 * 85 * (1.05 * 54e-10)) ≤ 1
    simp only [inv_inv, mom, pow_one, VL, VS]
    --> ⊢ ∫ (ω : Ω) in typeL, X.R * Y X.R ω ∂P + 270000 * 100 * (1.05 * 2e-9) + 26e-13 * (∫ (ω : Ω) in typeM, Y X.R ω ∂P + 270000 * 100 * (1.05 * 18e-9)) + 26e-13 ^ 2 * (∫ (ω : Ω) in typeS, Y X.R ω / X.R ∂P + 270000 * 85 * (1.05 * 54e-10)) ≤ 1
    linarith only [mean_L R0, mean_S R0, mean_M R0 (G X.mem).le (G X.mem).env, a_le]

theorem bound_of_boundAt (hR : Base X.R) (h : ∀ t ∈ X.T, BoundAt X.R t 1.05) : Bound X 1.05 := by
  obtain ⟨n, hn⟩ := pow_unbounded_of_one_lt X.W (show (1 : ℝ) < 1.05 by norm_num)
  --> n : ℕ;  hn : X.W < 1.05 ^ n
  replace hn := hn.le
  --> hn : X.W ≤ 1.05 ^ n
  induction n generalizing X with
  | zero =>
    --> hn : X.W ≤ 1.05 ^ 0
    refine ⟨(N2.of_sq fun t ht => (h t ht).L).le ?_, (N2.of_sq fun t ht => (h t ht).M).le ?_,
      (N2.of_sq fun t ht => (h t ht).S).le ?_⟩ <;> exact mul_le_of_le_one_left (by norm_num) hn
  | succ n ih =>
    --> ih : ∀ {X : Ctx}, Base X.R → (∀ t ∈ X.T, BoundAt X.R t 1.05) → X.W ≤ 1.05 ^ n → Bound X 1.05
    --> hn : X.W ≤ 1.05 ^ (n + 1)
    have ⟨L, M, S⟩ := ((@ih ⟨X.T, X.R, min X.W (1.05 ^ n), X.mem, X.pos, X.le,
      le_min X.one_le (one_le_pow₀ (by norm_num)), min_le_of_left_le X.W_le⟩ hR h
      (min_le_right _ _)).step hR).1
    --> L : N2 { T := X.T, R := X.R, W := min X.W (1.05 ^ n), mem := ⋯, pos := ⋯, le := ⋯, one_le := ⋯, W_le := ⋯ } (dl { T := X.T, R := X.R, W := min X.W (1.05 ^ n), mem := ⋯, pos := ⋯, le := ⋯, one_le := ⋯, W_le := ⋯ }.R typeL VL) (1 * 2e-9)
    --> M : N2 { T := X.T, R := X.R, W := min X.W (1.05 ^ n), mem := ⋯, pos := ⋯, le := ⋯, one_le := ⋯, W_le := ⋯ } (dl { T := X.T, R := X.R, W := min X.W (1.05 ^ n), mem := ⋯, pos := ⋯, le := ⋯, one_le := ⋯, W_le := ⋯ }.R typeM Y) (1 * 18e-9)
    --> S : N2 { T := X.T, R := X.R, W := min X.W (1.05 ^ n), mem := ⋯, pos := ⋯, le := ⋯, one_le := ⋯, W_le := ⋯ } (dl { T := X.T, R := X.R, W := min X.W (1.05 ^ n), mem := ⋯, pos := ⋯, le := ⋯, one_le := ⋯, W_le := ⋯ }.R typeS VS) (1 * 54e-10)
    have : X.W ≤ 1.05 * min X.W (1.05 ^ n) :=
      min_rec' (X.W ≤ 1.05 * ·) (by linarith only [X.W_pos]) (by rwa [pow_succ'] at hn)
    rw [one_mul] at L M S
    --> L : N2 … … 2e-9;  M : N2 … … 18e-9;  S : N2 … … 54e-10
    exact ⟨L.grow (X := X) rfl rfl (by norm_num) this, M.grow (X := X) rfl rfl (by norm_num) this,
      S.grow (X := X) rfl rfl (by norm_num) this⟩

noncomputable def two (ht : 0 < t) (h : t ≤ R) : Ctx :=
  ⟨{t, R}, R, 1, by simp, by simp [ht, ht.trans_le h], by simpa, le_rfl, by norm_num⟩

theorem boundAt_self (R : ℝ) : BoundAt R R 1.05 := by
  constructor <;> exact (Sq.zero.le (by norm_num)).congr fun _ _ => sub_self _

theorem BoundAt.step (h : BoundAt R t 1.05) (hR : Base R) (ht : 0 < t) (tR : t ≤ R)
    (s0 : 1 - 1e-21 ≤ s) (s1 : s ≤ 1) : BoundAt R (s * t) 1.05 := by
  have ⟨L, M, S⟩ := ((@bound_of_boundAt (two ht tR) hR (by simp [two, h, boundAt_self])).step hR).1
  --> L : N2 (two ht tR) (dl (two ht tR).R typeL VL) (1 * 2e-9)
  --> M : N2 (two ht tR) (dl (two ht tR).R typeM Y) (1 * 18e-9)
  --> S : N2 (two ht tR) (dl (two ht tR).R typeS VS) (1 * 54e-10)
  have hs : 0 < s := by linarith
  have st := mul_pos hs ht
  --> st : 0 < s * t
  have key {A V} {r : ℝ} (h : N2 (two ht tR) (dl R A V) (1 * r)) (hV : ∀ {t}, 0 < t → Nice (V t))
      (hr : 2e-9 ≤ r) (a b : ℝ) (a0 : 0 < a) (b0 : s ≤ b) (b1 : b * s ≤ 1)
      (e : ∀ ω, V t ω = a * Y t ω ∧ V (s * t) ω = a * (b * Y (s * t) ω)) :
      Sq (dl R A V (s * t)) (1.05 * r) := by
    refine (((sq_compare (η := 3e-21) (ε := 1e-10) (hV ht) (hV st) A (by norm_num) (by norm_num)
      (by norm_num) fun ω => ?_).add (h.apply (t := t) (by simp [two]))).le (by linarith)).congr
      fun _ _ => (sub_add_sub_cancel _ _ _).symm
    --> ω : Ω  ⊢ |V (s * t) ω - V t ω| ≤ 3e-21 * V t ω
    rw [(e ω).1, (e ω).2, ← mul_sub, abs_mul, abs_of_pos a0, mul_left_comm]
    --> ⊢ a * |b * Y (s * t) ω - Y t ω| ≤ a * (3e-21 * Y t ω)
    gcongr
    --> ⊢ |b * Y (s * t) ω - Y t ω| ≤ 3e-21 * Y t ω
    obtain ⟨c1, c2⟩ := Y_compare st (mul_le_of_le_one_left ht.le s1) ω
    --> c1 : s * t * Y (s * t) ω ≤ t * Y t ω;  c2 : s * t * Y t ω ≤ t * Y (s * t) ω
    have y0 := (Y_pos ht ω).le
    --> y0 : 0 ≤ Y t ω
    have y1 := (Y_pos st ω).le
    --> y1 : 0 ≤ Y (s * t) ω
    generalize Y (s * t) ω = y at c1 c2 y1
    --> y : ℝ;  c1 : s * t * y ≤ t * Y t ω;  c2 : s * t * Y t ω ≤ t * y;  y1 : 0 ≤ y
    --> ⊢ |b * y - Y t ω| ≤ 3e-21 * Y t ω
    field_simp at c1 c2
    --> c1 : s * y ≤ Y t ω;  c2 : s * Y t ω ≤ y
    grw [← s0] at c1 c2
    --> c1 : (1 - 1e-21) * y ≤ Y t ω;  c2 : (1 - 1e-21) * Y t ω ≤ y
    have b2 := (mul_le_mul_of_nonneg_left s0 (hs.le.trans b0)).trans b1
    --> b2 : b * (1 - 1e-21) ≤ 1
    exact abs_le.2 ⟨by linarith [mul_le_mul_of_nonneg_right (s0.trans b0) y1],
      by linarith [mul_le_mul_of_nonneg_right b2 y1]⟩
  exact ⟨key L nice_X le_rfl t s ht le_rfl (mul_le_one₀ s1 hs.le s1) fun ω => ⟨rfl, by rw [VL]; /-> ω : Ω  ⊢ s * t * Y (s * t) ω = t * (s * Y (s * t) ω) -/ ring⟩,
    key M nice_Y (by norm_num) 1 1 one_pos s1 (by simpa) (by simp),
    key S nice_Z (by norm_num) t⁻¹ s⁻¹ (by simpa) (s1.trans ((one_le_inv₀ hs).2 s1)) inv_mul_le_one
      fun ω => by constructor <;> rw [VS] <;> ring⟩

theorem Base.boundAt (hR : Base R) (ht : 0 < t) (tR : t ≤ R) : BoundAt R t 1.05 := by
  obtain ⟨n, hn⟩ := exists_pow_lt_of_lt_one (div_pos ht (ht.trans_le tR))
    (show (1 - 1e-21 : ℝ) < 1 by norm_num)
  --> n : ℕ;  hn : (1 - 1e-21) ^ n < t / R
  have R0 := ht.trans_le tR
  --> R0 : 0 < R
  replace hn := hn.le
  --> hn : (1 - 1e-21) ^ n ≤ t / R
  induction n generalizing t with
  --> hn : (1 - 1e-21) ^ 0 ≤ t / R
  | zero => exact le_antisymm tR ((one_le_div R0).1 hn) ▸ boundAt_self _
  | succ n ih =>
    --> ih : ∀ {t : ℝ}, 0 < t → t ≤ R → (1 - 1e-21) ^ n ≤ t / R → BoundAt R t 1.05
    --> hn : (1 - 1e-21) ^ (n + 1) ≤ t / R
    rcases le_total (1 - 1e-21) (t / R) with h | h
    --> h : 1 - 1e-21 ≤ t / R
    · simpa [R0.ne'] using (boundAt_self R).step hR R0 le_rfl h ((div_le_one R0).2 tR)
    --> h : t / R ≤ 1 - 1e-21
    obtain ⟨t, rfl⟩ : ∃ s, t = (1 - 1e-21) * s := ⟨_, (mul_div_cancel₀ t (by norm_num)).symm⟩
    --> ⊢ BoundAt R ((1 - 1e-21) * t) 1.05
    rw [div_le_iff₀ R0] at h
    --> h : (1 - 1e-21) * t ≤ (1 - 1e-21) * R
    rw [pow_succ, mul_div_assoc] at hn
    --> hn : (1 - 1e-21) ^ n * (1 - 1e-21) ≤ (1 - 1e-21) * (t / R)
    refine (ih ?_ ?_ ?_).step hR ?_ ?_ le_rfl ?_ <;> linarith

theorem Base.bound (hR : Base X.R) : Bound X 1.05 :=
  bound_of_boundAt hR fun t ht => hR.boundAt (X.pos t ht) (X.le t ht)

theorem Base.inEnv (hR : Base R) (ht : 0 < t) (tR : t ≤ R) : InEnv 1 t :=
  ((@Base.bound (two ht tR) hR).good hR (by simp [two])).env

end ER.Small

end

section -- ER.Small.Primal


/-! Hahn-Banach turns a bound on the dual norm into an analytic approximation. -/

namespace ER.Small

open Finset Metric
open scoped ENNReal

abbrev Seq := lp (fun _ : ℕ => ℝ) ∞

noncomputable def unitSeq (k : ℕ) : Seq := lp.single ∞ k 1

noncomputable def powSeq (x : ℝ) : Seq := ∑' k, x ^ k • unitSeq k

variable {x R W : ℝ} {m : ℝ → ℝ}

theorem hasSum_powSeq (hx : |x| < 1) (g : Seq →ₗ[ℝ] ℝ) (h : ∀ y, |g y| ≤ ‖y‖) :
    HasSum (fun k => x ^ k * g (unitSeq k)) (g (powSeq x)) := by
  have : Summable fun k => x ^ k • unitSeq k :=
    (summable_geometric_of_lt_one (abs_nonneg x) hx).of_norm_bounded (by simp [norm_smul, unitSeq])
  simpa using! (g.mkContinuous 1 (by simpa only [one_mul])).hasSum this.hasSum

theorem powSeq_apply (hx : |x| < 1) (k : ℕ) : powSeq x k = x ^ k := by
  have : ∑' j, x ^ j * unitSeq j k = powSeq x k := (hasSum_powSeq hx
    ⟨⟨fun y => y k, fun _ _ => rfl⟩, fun _ _ => rfl⟩ (lp.norm_apply_le_norm (by simp) · k)).tsum_eq
  simpa [unitSeq, Pi.single_apply] using this.symm

theorem exists_functional (hR : 0 < R) (W1 : 1 ≤ W) (W2 : W ≤ (10 ^ 150) ^ 2)
    (h : ∀ X : Ctx, X.R = R → N X m 1) : ∃ g : Seq →ₗ[ℝ] ℝ, (∀ y, |g y| ≤ ‖y‖) ∧
      ∀ t, 0 < t → t < R → |g (powSeq (t / R)) - m t| ≤ W⁻¹ := by
  have W0 := one_pos.trans_le W1
  --> W0 : 0 < W
  let Φ := Finsupp.linearCombination ℝ fun t => powSeq (t / R)
  let p : Seminorm ℝ (ℝ →₀ ℝ) := .of (fun c => (c.sum fun _ a => |a|) / W)
    (fun c d => by
      --> c d : ℝ →₀ ℝ
      --> ⊢ ((c + d).sum fun x a => |a|) / W ≤ (c.sum fun x a => |a|) / W + (d.sum fun x a => |a|) / W
      rw [← add_div, Finsupp.sum_of_support_subset _ Finsupp.support_add,
        c.sum_of_support_subset subset_union_left, d.sum_of_support_subset subset_union_right,
        ← sum_add_distrib]
      --> ⊢ (∑ x ∈ c.support ∪ d.support, |(c + d) x|) / W ≤ (∑ x ∈ c.support ∪ d.support, (|c x| + |d x|)) / W
      · exact div_le_div_of_nonneg_right (sum_le_sum fun _ _ => abs_add_le _ _) W0.le
      --> ⊢ ∀ i ∈ c.support ∪ d.support, |0| = 0
      all_goals exact fun _ _ => abs_zero)
    fun a c => by simp [Finsupp.sum_smul_index, ← Finsupp.mul_sum, mul_div_assoc]
  let q := p.comp (.fst ℝ _ Seq) ⊔ (normSeminorm ℝ Seq).comp (Φ.coprod .id)
  have hq (c y) : q (c, y) = max ((c.sum fun _ a => |a|) / W) ‖Φ c + y‖ := rfl
  --> hq : ∀ (c : ℝ →₀ ℝ) (y : ↥Seq), q (c, y) = max ((c.sum fun x a => |a|) / W) ‖Φ c + y‖
  obtain ⟨g, g1, g2⟩ := exists_extension_of_le_sublinear
    ((Finsupp.linearCombination ℝ m ∘ₗ .fst ℝ _ Seq).toPMap ((Finsupp.supported ℝ ℝ (.Ioo 0 R)).prod ⊥)) q
    (fun a ha _ => by rw [map_smul_eq_mul, Real.norm_of_nonneg ha.le]) (map_add_le_add q) (by
      --> ⊢ ∀ (x : ↥((Finsupp.linearCombination ℝ m ∘ₗ LinearMap.fst ℝ (ℝ →₀ ℝ) ↥Seq).toPMap ((Finsupp.supported ℝ ℝ (Set.Ioo 0 R)).prod ⊥)).domain), ↑((Finsupp.linearCombination ℝ m ∘ₗ LinearMap.fst ℝ (ℝ →₀ ℝ) ↥Seq).toPMap ((Finsupp.supported ℝ ℝ (Set.Ioo 0 R)).prod ⊥)) x ≤ q ↑x
      rintro ⟨⟨c, y⟩, hc, rfl : y = 0⟩
      --> c : ℝ →₀ ℝ;  hc : (c, 0).1 ∈ ↑(Finsupp.supported ℝ ℝ (Set.Ioo 0 R))  ⊢ … ⟨(c, 0), ⋯⟩ ≤ q ↑⟨(c, 0), ⋯⟩
      refine le_of_forall_gt_imp_ge_of_dense fun n hn => ?_
      --> n : ℝ;  hn : q ↑⟨(c, 0), ⋯⟩ < n
      --> ⊢ ↑((Finsupp.linearCombination ℝ m ∘ₗ LinearMap.fst ℝ (ℝ →₀ ℝ) ↥Seq).toPMap ((Finsupp.supported ℝ ℝ (Set.Ioo 0 R)).prod ⊥)) ⟨(c, 0), ⋯⟩ ≤ n
      have n0 := (apply_nonneg q _).trans_lt hn
      --> n0 : 0 < n
      have e := c.sum_of_support_subset (N := ℝ) (subset_insert R _)
      --> e : ∀ (g : ℝ → ℝ → ℝ), (∀ i ∈ insert R c.support, g i 0 = 0) → c.sum g = ∑ x ∈ insert R c.support, g x (c x)
      rw [hq, max_lt_iff, add_zero, e _ fun _ _ => abs_zero] at hn
      --> hn : (∑ x ∈ insert R c.support, |c x|) / W < n ∧ ‖Φ c‖ < n
      have := le_of_abs_le <| h ⟨insert R c.support, R, W, mem_insert_self _ _,
        (forall_mem_insert ..).2 ⟨hR, fun _ h => (hc h).1⟩,
        (forall_mem_insert ..).2 ⟨le_rfl, fun _ h => (hc h).2.le⟩, W1, W2⟩ rfl (fun t => c t / n)
        ⟨fun k => ?_, ?_⟩
      --> this : ∑ t ∈ { T := insert R c.support, R := R, W := W, mem := ⋯, pos := ⋯, le := ⋯, one_le := W1, W_le := W2 }.T, c t / n * m t ≤ 1
      · simp only [div_mul_eq_mul_div, ← sum_div, div_le_one n0] at this
        --> this : ∑ i ∈ insert R c.support, c i * m i ≤ n
        exact (e _ (by simp)).trans_le this
      --> k : ℕ
      --> ⊢ |∑ t ∈ { T := insert R c.support, R := R, W := W, mem := ⋯, pos := ⋯, le := ⋯, one_le := W1, W_le := W2 }.T, c t / n * (t / { T := insert R c.support, R := R, W := W, mem := ⋯, pos := ⋯, le := ⋯, one_le := W1, W_le := W2 }.R) ^ k| ≤ 1
      all_goals simp only [div_mul_eq_mul_div, abs_div, ← sum_div, abs_of_pos n0]
      --> ⊢ |∑ i ∈ insert R c.support, c i * (i / R) ^ k| / n ≤ 1
      · grw [div_le_one n0, ← hn.2.le, ← lp.norm_apply_le_norm (by simp) _ k,
          ← e (fun t a => a * (t / R) ^ k) (by simp), Finsupp.linearCombination_apply, Finsupp.sum,
          Finsupp.sum, lp.coeFn_sum, Finset.sum_apply]
        --> ⊢ |∑ a ∈ c.support, c a * (a / R) ^ k| ≤ ‖∑ c_1 ∈ c.support, ↑(c c_1 • powSeq (c_1 / R)) k‖
        refine (congrArg abs (sum_congr rfl fun t ht => congrArg _ (powSeq_apply ?_ k))).ge
        --> t : ℝ;  ht : t ∈ c.support  ⊢ |t / R| < 1
        rw [abs_of_pos (div_pos (hc ht).1 hR), div_lt_one hR]
        --> ⊢ t < R
        exact (hc ht).2
      --> ⊢ (∑ i ∈ insert R c.support, |c i|) / n ≤ W
      · exact (div_le_comm₀ W0 n0).1 hn.1.le)
  --> g : (ℝ →₀ ℝ) × ↥Seq →ₗ[ℝ] ℝ
  --> g1 : ∀ (x : ↥((Finsupp.linearCombination ℝ m ∘ₗ LinearMap.fst ℝ (ℝ →₀ ℝ) ↥Seq).toPMap ((Finsupp.supported ℝ ℝ (Set.Ioo 0 R)).prod ⊥)).domain), g ↑x = ↑((Finsupp.linearCombination ℝ m ∘ₗ LinearMap.fst ℝ (ℝ →₀ ℝ) ↥Seq).toPMap ((Finsupp.supported ℝ ℝ (Set.Ioo 0 R)).prod ⊥)) x
  --> g2 : ∀ (x : (ℝ →₀ ℝ) × ↥Seq), g x ≤ q x
  have g3 (v) : |g v| ≤ q v := abs_le'.2 ⟨g2 v, by simpa using g2 (-v)⟩
  refine ⟨g ∘ₗ .inr ℝ _ _, fun y => by simpa [hq] using g3 (0, y), fun t t0 t1 => ?_⟩
  --> t : ℝ;  t0 : 0 < t;  t1 : t < R
  --> ⊢ |(g ∘ₗ LinearMap.inr ℝ (ℝ →₀ ℝ) ↥Seq) (powSeq (t / R)) - m t| ≤ W⁻¹
  have e : g (.single t 1, 0) = m t := by
    simpa using g1 ⟨(.single t 1, 0), Finsupp.single_mem_supported ℝ _ ⟨t0, t1⟩, rfl⟩
  have := g3 ((0, powSeq (t / R)) - (.single t 1, 0))
  --> this : |g ((0, powSeq (t / R)) - (fun₀ | t => 1, 0))| ≤ q ((0, powSeq (t / R)) - (fun₀ | t => 1, 0))
  rw [map_sub, e] at this
  --> this : |g (0, powSeq (t / R)) - m t| ≤ q ((0, powSeq (t / R)) - (fun₀ | t => 1, 0))
  simpa [hq, Φ, Finsupp.sum_neg_index, W0.le] using this

theorem exists_analytic (hR : 0 < R) (W1 : 1 ≤ W) (W2 : W ≤ (10 ^ 150) ^ 2)
    (h : ∀ X : Ctx, X.R = R → N X m 1) : ∃ A : ℂ → ℂ, DifferentiableOn ℂ A (ball 0 1) ∧
      (∀ z ∈ ball (0 : ℂ) 1, ‖A z‖ ≤ 1) ∧ ∀ t, 0 < t → t < R → ‖A (t / R : ℝ) - m t‖ ≤ W⁻¹ := by
  obtain ⟨g, g1, g2⟩ := exists_functional hR W1 W2 h
  --> g : ↥Seq →ₗ[ℝ] ℝ;  g1 : ∀ (y : ↥Seq), |g y| ≤ ‖y‖
  --> g2 : ∀ (t : ℝ), 0 < t → t < R → |g (powSeq (t / R)) - m t| ≤ W⁻¹
  have h1 (s : Finset ℕ) : ∑ k ∈ s, |g (unitSeq k)| ≤ 1 := by
    refine le_trans (by simp) <| (le_of_abs_le <|
      g1 (∑ k ∈ s, (SignType.sign (g (unitSeq k)) : ℝ) • unitSeq k)).trans
        (lp.norm_le_of_forall_le zero_le_one fun k => ?_)
    --> k : ℕ  ⊢ ‖↑(∑ k ∈ s, ↑(SignType.sign (g (unitSeq k))) • unitSeq k) k‖ ≤ 1
    have (a : SignType) : |(a : ℝ)| ≤ 1 := by cases a <;> simp
    rw [lp.coeFn_sum]
    --> ⊢ ‖(∑ i ∈ s, ↑(↑(SignType.sign (g (unitSeq i))) • unitSeq i)) k‖ ≤ 1
    by_cases h : k ∈ s <;> simp [unitSeq, Pi.single_apply, h, this]
  have h2 := summable_of_sum_le (fun _ => abs_nonneg _) h1
  --> h2 : Summable fun x => |g (unitSeq x)|
  have h3 (k) (z : ℂ) (hz : z ∈ ball 0 1) : ‖z ^ k * g (unitSeq k)‖ ≤ |g (unitSeq k)| := by
    grw [norm_mul, norm_pow, (mem_ball_zero_iff.1 hz).le]
    --> ⊢ 1 ^ k * ‖↑(g (unitSeq k))‖ ≤ |g (unitSeq k)|
    simp
  refine ⟨_, Complex.differentiableOn_tsum_of_summable_norm h2 (by fun_prop) isOpen_ball h3,
    fun z hz => (tsum_of_norm_bounded h2.hasSum (h3 · z hz)).trans (h2.tsum_le_of_sum_le h1),
    fun t t0 t1 => le_trans ?_ (g2 t t0 t1)⟩
  --> t : ℝ;  t0 : 0 < t;  t1 : t < R
  --> ⊢ ‖∑' (i : ℕ), ↑(t / R) ^ i * ↑(g (unitSeq i)) - ↑(m t)‖ ≤ |g (powSeq (t / R)) - m t|
  rw [← (hasSum_powSeq (by rwa [abs_of_pos (div_pos t0 hR), div_lt_one hR]) g g1).tsum_eq,
    ← Real.norm_eq_abs, ← Complex.norm_real]
  --> ⊢ ‖∑' (i : ℕ), ↑(t / R) ^ i * ↑(g (unitSeq i)) - ↑(m t)‖ ≤ ‖↑(∑' (b : ℕ), (t / R) ^ b * g (unitSeq b) - m t)‖
  push_cast
  --> ⊢ ‖∑' (i : ℕ), (↑t / ↑R) ^ i * ↑(g (unitSeq i)) - ↑(m t)‖ ≤ ‖∑' (i : ℕ), (↑t / ↑R) ^ i * ↑(g (unitSeq i)) - ↑(m t)‖
  rfl

end ER.Small

end

section -- ER.Small



/-! API, owner helper7: approximate analyticity at `t = 0`. See Small/README.md.
The proofs go through unchanged for `t1 = exp (-c)` with any numeral `c ≥ 26.7`. -/

namespace ER

noncomputable def t1 : ℝ := Real.exp (-26.7)

theorem Small.t1_le : t1 ≤ 2.6e-12 := by
  refine (Real.exp_le_exp.2 (show _ ≤ 0.3 - ((27 : ℕ) : ℝ) by norm_num)).trans ?_
  --> ⊢ Real.exp (0.3 - ↑27) ≤ 26e-13
  grw [Real.exp_sub, ← Real.exp_one_pow, ← show 2.718 ≤ Real.exp 1 by linarith [Real.exp_one_gt_d9],
    Tree.exp_le_cubic (by norm_num) (by norm_num)]
  --> ⊢ (1 + 0.3 + 0.3 ^ 2 / 2 + 0.189 * 0.3 ^ 3) / 2.718 ^ 27 ≤ 26e-13
  norm_num

theorem small_env (h : InEnv 1.001 t1) {t : ℝ} (ht : 0 < t) (ht1 : t ≤ t1) : InEnv 1 t :=
  Small.Base.inEnv ⟨Small.t1_le, h⟩ ht ht1

theorem small_analytic (h : InEnv 1.001 t1) : ∃ A : ℂ → ℂ, DifferentiableOn ℂ A (Metric.ball 0 1) ∧
    (∀ z ∈ Metric.ball (0 : ℂ) 1, ‖A z‖ ≤ 1) ∧
    ∀ t : ℝ, 0 < t → t < t1 → ‖A ((t / t1 : ℝ) : ℂ) - ((mass t : ℝ) : ℂ)‖ ≤ Real.exp (-690) := by
  rw [Real.exp_neg]
  --> ⊢ ∃ A, … ∧ (∀ z ∈ Metric.ball 0 1, ‖A z‖ ≤ 1) ∧ ∀ (t : ℝ), 0 < t → t < t1 → ‖A ↑(t / t1) - ↑(mass t)‖ ≤ (Real.exp 690)⁻¹
  refine Small.exists_analytic (Real.exp_pos _) (by simp) ?_ fun X hX => ?_
  --> ⊢ Real.exp 690 ≤ (10 ^ 150) ^ 2
  · grw [show (690 : ℝ) = (3 : ℕ) * (230 : ℕ) by norm_num, Real.exp_nat_mul, ← Real.exp_one_pow,
      show Real.exp 1 ≤ 2.72 by linarith [Real.exp_one_lt_d9]]
    --> ⊢ (2.72 ^ 230) ^ 3 ≤ (10 ^ 150) ^ 2
    norm_num
  --> X : Small.Ctx;  hX : X.R = t1  ⊢ Small.N X mass 1
  · have hR : Small.Base X.R := hX ▸ ⟨Small.t1_le, h⟩
    exact (hR.bound.step hR).2

end ER

end

section -- ER.Rules






/-! API, owner helper3: what the two assertions of gen/rules.py give. They must come first in `Facts`. -/

namespace ER

open Numerics

theorem q_h_pos (hF : Facts) : 0 < q_h := hF.1.1

theorem inner_rule (hF : Facts) : InnerRule q_h q_V0 q_alpha q_beta q_omega q_inner_err :=
  Quad.innerRule_of_check (c := q_ci) hF.1

theorem outer_rule (hF : Facts) (h1 : InEnv 1.001 t1) :
    |value - ∑ k ∈ Finset.range q_n, q_W k * F (q_t k)| ≤ q_outer_err := by
  have large : Quad.LargeHyp q_t2 12 (Real.exp (-730)) := by
    rw [Quad.LargeHyp, show q_t2 ^ 2 = 900 by norm_num [q_t2]]
    --> ⊢ ∃ A, DifferentiableOn ℂ A (Metric.ball 0 1) ∧ (∀ z ∈ Metric.ball 0 1, ‖A z‖ ≤ 12) ∧ ∀ (t : ℝ), q_t2 < t → ‖A ↑(900 / t ^ 2) - ↑(t ^ 2 * (1 - mass t))‖ ≤ Real.exp (-730)
    exact large_analytic
  exact Quad.outer_of_check (T' := q_t1) (t := q_t) (cl := q_cl) (cs := q_cs) q_off q_m hF.1.1 hF.1.2.1
    (by norm_num [q_t2]) (Real.exp_pos _) large (small_analytic h1) hF.2.1 fun _ => rfl

end ER

end

section -- ER.Hankel.Bethe



/-! The Bethe formula for the free energy. -/

namespace ER.Hankel

open MeasureTheory Set Real Filter Topology

variable {g f g' f' : ℝ → ℝ} {t t' u c V V' : ℝ}

theorem exp_sub_le (a b : ℝ) : exp a - exp b ≤ exp a * (a - b) := by
  have := add_one_le_exp (b - a)
  --> this : b - a + 1 ≤ rexp (b - a)
  rw [exp_sub, le_div_iff₀ (exp_pos a)] at this
  --> this : (b - a + 1) * rexp a ≤ rexp b
  linarith

theorem exists_slope {a b m : ℝ} (ha : exp a ≤ m) (hb : exp b ≤ m) :
    ∃ M, 0 ≤ M ∧ M ≤ m ∧ exp a - exp b = M * (a - b) := by
  wlog h : b ≤ a generalizing a b
  --> this : ∀ {a b : ℝ}, rexp a ≤ m → rexp b ≤ m → b ≤ a → ∃ M, 0 ≤ M ∧ M ≤ m ∧ rexp a - rexp b = M * (a - b)
  --> h : ¬b ≤ a
  · obtain ⟨M, h0, h1, e⟩ := this hb ha (le_of_not_ge h)
    --> M : ℝ;  h0 : 0 ≤ M;  h1 : M ≤ m;  e : rexp b - rexp a = M * (b - a)
    exact ⟨M, h0, h1, by linarith⟩
  --> h : b ≤ a
  rcases h.eq_or_lt with rfl | h
  --> ha : rexp b ≤ m;  h : b ≤ b  ⊢ ∃ M, 0 ≤ M ∧ M ≤ m ∧ rexp b - rexp b = M * (b - b)
  · exact ⟨_, (exp_pos b).le, hb, by ring⟩
  --> h : b < a
  have h' := sub_pos.2 h
  --> h' : 0 < a - b
  exact ⟨(exp a - exp b) / (a - b), div_nonneg (by simpa using h.le) h'.le,
    ((div_le_iff₀ h').2 (exp_sub_le a b)).trans ha, by field_simp⟩

theorem abs_exp_sub_le {a b m : ℝ} (ha : exp a ≤ m) (hb : exp b ≤ m) :
    |exp a - exp b| ≤ m * |a - b| := by
  obtain ⟨M, h0, h1, e⟩ := exists_slope ha hb
  --> M : ℝ;  h0 : 0 ≤ M;  h1 : M ≤ m;  e : rexp a - rexp b = M * (a - b)
  grw [e, abs_mul, abs_of_nonneg h0, h1]

theorem exp_trapezoid (a b : ℝ) :
    |2 * (exp a - exp b) - (exp a + exp b) * (a - b)| ≤ (exp a - exp b) * (a - b) :=
  abs_le.2 ⟨by linarith [exp_sub_le b a], by linarith [exp_sub_le a b]⟩

theorem exp_trapezoid_le {a b m ε : ℝ} (ha : a ≤ m) (hb : b ≤ m) (h : |a - b| ≤ ε) :
    |2 * (exp a - exp b) - (exp a + exp b) * (a - b)| ≤ exp m * ε * ε := by
  have := (abs_nonneg _).trans h
  --> this : 0 ≤ ε
  refine (exp_trapezoid a b).trans ((le_abs_self _).trans ?_)
  --> ⊢ |(rexp a - rexp b) * (a - b)| ≤ rexp m * ε * ε
  grw [abs_mul, abs_exp_sub_le (exp_monotone ha) (exp_monotone hb), h, h]

/-- `f` is bounded by `V`, and `V`-Lipschitz in `log u`. -/
def Slow (f : ℝ → ℝ) (V : ℝ) : Prop :=
  ∀ u, 0 < u → |f u| ≤ V ∧ ∀ v, u ≤ v → |f v - f u| ≤ V * ((v - u) / u)

theorem slow_atom {y : ℝ} (hy : 0 < y) : Slow (fun u => 1 - exp (-(u * y))) 1 := by
  refine fun u hu => ⟨?_, fun v hv => ?_⟩
  --> u : ℝ;  hu : 0 < u  ⊢ |(fun u => 1 - rexp (-(u * y))) u| ≤ 1
  · rw [abs_of_nonneg (by simpa using (mul_pos hu hy).le)]
    --> ⊢ (fun u => 1 - rexp (-(u * y))) u ≤ 1
    exact sub_le_self _ (exp_pos _).le
  --> u : ℝ;  hu : 0 < u;  v : ℝ;  hv : u ≤ v
  --> ⊢ |(fun u => 1 - rexp (-(u * y))) v - (fun u => 1 - rexp (-(u * y))) u| ≤ 1 * ((v - u) / u)
  · rw [sub_sub_sub_cancel_left, abs_of_nonneg (sub_nonneg.2 (by gcongr))]
    --> ⊢ rexp (-(u * y)) - rexp (-(v * y)) ≤ 1 * ((v - u) / u)
    refine (exp_sub_le _ _).trans ?_
    --> ⊢ rexp (-(u * y)) * (-(u * y) - -(v * y)) ≤ 1 * ((v - u) / u)
    rw [exp_neg, inv_mul_eq_div, one_mul, div_le_div_iff₀ (exp_pos _) hu]
    --> ⊢ (-(u * y) - -(v * y)) * u ≤ (v - u) * rexp (u * y)
    linarith [mul_le_mul_of_nonneg_left (add_one_le_exp (u * y)) (sub_nonneg.2 hv)]

theorem integrable_lapF (ht : 0 < t) (hu : 0 < u) : Integrable (fun ω => 1 - exp (-(u * Y t ω))) P :=
  (integrable_const 1).sub
    (integrable_exp_neg ((measurable_Y t).const_mul u) fun ω => mul_pos hu (Y_pos ht ω))

theorem abs_mean_le {φ : Ω → ℝ} (h : ∀ ω, |φ ω| ≤ c) : |∫ ω, φ ω ∂P| ≤ c := by
  simpa using norm_integral_le_of_norm_le_const (μ := P) (f := φ) (.of_forall h)

theorem slow_lapF (ht : 0 < t) : Slow (lapF t) 1 := fun u hu =>
  ⟨abs_mean_le fun ω => (slow_atom (Y_pos ht ω) u hu).1, fun v hv => by
    --> ⊢ |lapF t v - lapF t u| ≤ 1 * ((v - u) / u)
    rw [lapF, lapF, ← integral_sub (integrable_lapF ht (hu.trans_le hv)) (integrable_lapF ht hu)]
    --> ⊢ |∫ (a : Ω), 1 - rexp (-(v * Y t a)) - (1 - rexp (-(u * Y t a))) ∂P| ≤ 1 * ((v - u) / u)
    exact abs_mean_le fun ω => (slow_atom (Y_pos ht ω) u hu).2 v hv⟩

theorem pair_lap (ht : 0 < t) : Pair (lapG t) (lapF t) :=
  .mix P _ (measurable_Y t) (Y_pos ht) (integrable_Y ht) (integrable_inv_Y ht)

theorem hasInt_lapG (ht : 0 < t) :
    HasInt (fun u => u * lapG t u - u * exp (-(t * u))) ((mass t - 1) / t) := by
  have := measurable_Y t
  --> this : Measurable (Y t)
  have := (HasInt.integral (k := fun ω u => u * exp (-(u / Y t ω))) (by fun_prop) (integrable_Y ht) <|
    .of_forall fun ω => ⟨hasInt_exp_div (Y_pos ht ω), hasInt_exp_div (Y_pos ht ω),
      fun u hu => (abs_of_pos (by positivity)).le⟩).2
  --> this : HasInt (fun u => ∫ (a : Ω), u * rexp (-(u / Y t a)) ∂P) (∫ (a : Ω), Y t a ∂P)
  exact (this.sub (hasInt_exp ht)).conv (fun u _ => by rw [integral_const_mul, lapG])
    (by rw [mass]; /-> ⊢ ∫ (a : Ω), Y t a ∂P - t⁻¹ = (t * ∫ (ω : Ω), Y t ω ∂P - 1) / t -/ field_simp)

theorem abs_lapF_sub_le (hc : 0 < c) (ht : c ≤ t) (ht' : c ≤ t') (hu : 0 < u) :
    |lapF t' u - lapF t u| ≤ u * (|t' - t| * c⁻¹ / c) := by
  wlog h : t ≤ t' generalizing t t'
  --> this : ∀ {t t' : ℝ}, c ≤ t → c ≤ t' → t ≤ t' → |lapF t' u - lapF t u| ≤ u * (|t' - t| * c⁻¹ / c)
  --> h : ¬t ≤ t'
  · rw [abs_sub_comm, abs_sub_comm t']
    --> ⊢ |lapF t u - lapF t' u| ≤ u * (|t - t'| * c⁻¹ / c)
    exact this ht' ht (le_of_not_ge h)
  --> h : t ≤ t'
  have h0 := hc.trans_le ht
  --> h0 : 0 < t
  have h0' := hc.trans_le ht'
  --> h0' : 0 < t'
  rw [lapF, lapF, ← integral_sub (integrable_lapF h0' hu) (integrable_lapF h0 hu)]
  --> ⊢ |∫ (a : Ω), 1 - rexp (-(u * Y t' a)) - (1 - rexp (-(u * Y t a))) ∂P| ≤ u * (|t' - t| * c⁻¹ / c)
  refine abs_mean_le fun ω => ?_
  --> ω : Ω  ⊢ |1 - rexp (-(u * Y t' ω)) - (1 - rexp (-(u * Y t ω)))| ≤ u * (|t' - t| * c⁻¹ / c)
  have e {t : ℝ} (ht : 0 < t) : exp (-(u * Y t ω)) ≤ 1 := by simpa using (mul_pos hu (Y_pos ht ω)).le
  have k {s : ℝ} (hs : c ≤ s) : (t' - t) * Y s ω ≤ (t' - t) * c⁻¹ :=
    mul_le_mul_of_nonneg_left ((Y_le (hc.trans_le hs) ω).trans (inv_anti₀ hc hs)) (sub_nonneg.2 h)
  rw [sub_sub_sub_cancel_left]
  --> ⊢ |rexp (-(u * Y t ω)) - rexp (-(u * Y t' ω))| ≤ u * (|t' - t| * c⁻¹ / c)
  refine (abs_exp_sub_le (e h0) (e h0')).trans ?_
  --> ⊢ 1 * |-(u * Y t ω) - -(u * Y t' ω)| ≤ u * (|t' - t| * c⁻¹ / c)
  rw [one_mul, neg_sub_neg, ← mul_sub, abs_mul, abs_of_pos hu, abs_of_nonneg (sub_nonneg.2 h)]
  --> ⊢ u * |Y t' ω - Y t ω| ≤ u * ((t' - t) * c⁻¹ / c)
  refine mul_le_mul_of_nonneg_left ((le_div_iff₀ hc).2 ?_) hu.le
  --> ⊢ |Y t' ω - Y t ω| * c ≤ (t' - t) * c⁻¹
  refine (mul_le_mul_of_nonneg_left ht (abs_nonneg _)).trans ?_
  --> ⊢ |Y t' ω - Y t ω| * t ≤ (t' - t) * c⁻¹
  rcases abs_choice (Y t' ω - Y t ω) with e | e <;> rw [e] <;> linarith [Y_compare h0 h ω, k ht, k ht']

theorem Slow.exp_le (h : Slow f V) (hu : 0 < u) :
    exp (-(t * u) - 3 * f u) ≤ exp (-(t * u)) * exp (3 * V) := by
  rw [← exp_add, exp_le_exp]
  --> ⊢ -(t * u) - 3 * f u ≤ -(t * u) + 3 * V
  linarith [abs_le.1 (h u hu).1]

theorem Slow.integrableOn (h : Slow f V) (ht : 0 < t) (hm : Measurable f) :
    IntegrableOn (fun u => exp (-(t * u) - 3 * f u)) (Ioi 0) :=
  ((hasInt_exp ht).integrableOn.mul_const _).mono' (by fun_prop) <|
    ae_restrict_of_forall_mem measurableSet_Ioi fun _ hu => (abs_exp _).trans_le (h.exp_le hu)

theorem hasInt_bethe (ht : 0 < t) (h : Pair g f) (hV : Slow f V) :
    HasInt (fun u => 2 * exp (-(t * u)) - 2 * exp (-(t * u) - 3 * f u) - 3 * g u * f u)
      (bethe t f g) := by
  obtain ⟨hm, C, hC⟩ := h.basic.2.2
  --> hm : Measurable f;  C : ℝ;  hC : ∀ (u : ℝ), 0 < u → |f u| ≤ C * u
  obtain ⟨I, hI⟩ := ((hasInt_exp ht).mul (exp (3 * V) * (3 * C))).dominate
    (φ := fun u => exp (-(t * u)) - exp (-(t * u) - 3 * f u)) (by fun_prop) fun u hu => by
      --> u : ℝ;  hu : 0 < u
      --> ⊢ |rexp (-(t * u)) - rexp (-(t * u) - 3 * f u)| ≤ rexp (3 * V) * (3 * C) * (u * rexp (-(t * u)))
      have := (abs_nonneg _).trans (hV u hu).1
      --> this : 0 ≤ V
      grw [abs_exp_sub_le (le_mul_of_one_le_right (exp_pos _).le (one_le_exp (by positivity)))
        (hV.exp_le hu), sub_sub_cancel, abs_mul, hC u hu, abs_of_pos three_pos]
      --> ⊢ rexp (-(t * u)) * rexp (3 * V) * (3 * (C * u)) ≤ rexp (3 * V) * (3 * C) * (u * rexp (-(t * u)))
      linarith
  --> I : ℝ;  hI : HasInt (fun u => rexp (-(t * u)) - rexp (-(t * u) - 3 * f u)) I
  obtain ⟨J, hJ⟩ := h.basic.2.2.hasInt h.basic.1
  --> J : ℝ;  hJ : HasInt (fun u => f u * g u) J
  exact ⟨(((hI.mul 2).sub (hJ.mul 3)).congr fun _ _ => by ring).int, rfl⟩

theorem hasInt_bethe_sub (ht : 0 < t) (ht' : 0 < t') (h : Pair g f) (hV : Slow f V) :
    HasInt (fun u => 2 * (lapG t u - exp (-(t' * u) - 3 * f u)) -
        2 * (exp (-(t * u)) - exp (-(t' * u))) - 3 * (lapG t u + g u) * (f u - lapF t u))
      (bethe t' f g - bethe t (lapF t) (lapG t)) := by
  obtain ⟨I, h1, h2⟩ := h.comm (pair_lap ht)
  --> I : ℝ;  h1 : HasInt (fun u => lapF t u * g u) I;  h2 : HasInt (fun u => lapG t u * f u) I
  exact (((hasInt_bethe ht' h hV).sub (hasInt_bethe ht (pair_lap ht) (slow_lapF ht))).add
    ((h1.sub h2).mul 3)).conv (fun u hu => by rw [← lapG_eq ht hu.le]; ring) (by ring)

theorem bethe_trapezoid (hc : 0 < c) : ∃ C, ∀ t t', c ≤ t → c ≤ t' →
    |bethe t' (lapF t') (lapG t') - bethe t (lapF t) (lapG t) -
      (t' - t) * ((mass t - 1) / t + (mass t' - 1) / t')| ≤ |t' - t| ^ 2 * C := by
  obtain ⟨C, hC⟩ : ∃ C, HasInt _ C := ⟨_, (hasInt_pow_exp 1 hc).mul ((1 + 3 * (c⁻¹ / c)) ^ 2 + 1)⟩
  --> C : ℝ;  hC : HasInt (fun u => ((1 + 3 * (c⁻¹ / c)) ^ 2 + 1) * (u ^ (1 + 1) * rexp (-(c * u)))) C
  refine ⟨C, fun t t' ht ht' => ?_⟩
  --> t t' : ℝ;  ht : c ≤ t;  ht' : c ≤ t'
  have h0 := hc.trans_le ht
  --> h0 : 0 < t
  have h0' := hc.trans_le ht'
  --> h0' : 0 < t'
  refine ((hasInt_bethe_sub h0 h0' (pair_lap h0') (slow_lapF h0')).sub
    (((hasInt_lapG h0).add (hasInt_lapG h0')).mul _)).abs_le (hC.mul _) fun u hu => ?_
  --> u : ℝ;  hu : 0 < u
  --> ⊢ |2 * (lapG t u - rexp (-(t' * u) - 3 * lapF t' u)) - 2 * (rexp (-(t * u)) - rexp (-(t' * u))) - 3 * (lapG t u + lapG t' u) * (lapF t' u - lapF t u) - (t' - t) * (u * lapG t u - u * rexp (-(t * u)) + (u * lapG t' u - u * rexp (-(t' * u))))| ≤ |t' - t| ^ 2 * (((1 + 3 * (c⁻¹ / c)) ^ 2 + 1) * (u ^ (1 + 1) * rexp (-(c * u))))
  have k1 {s : ℝ} (hs : c ≤ s) : -(s * u) ≤ -(c * u) := by gcongr
  have k2 {s : ℝ} (hs : c ≤ s) : -(s * u) - 3 * lapF s u ≤ -(c * u) :=
    (exp_le_exp.1 (lapG_eq (hc.trans_le hs) hu.le ▸ lapG_le_exp (hc.trans_le hs) hu.le)).trans (k1 hs)
  have d : |-(t * u) - -(t' * u)| = |t' - t| * u := by
    rw [neg_sub_neg, ← sub_mul, abs_mul, abs_of_pos hu]
  have e1 := abs_le.1 (exp_trapezoid_le (k1 ht) (k1 ht') d.le)
  --> e1 : -(rexp (-(c * u)) * (|t' - t| * u) * (|t' - t| * u)) ≤ 2 * (rexp (-(t * u)) - rexp (-(t' * u))) - (rexp (-(t * u)) + rexp (-(t' * u))) * (-(t * u) - -(t' * u)) ∧ 2 * (rexp (-(t * u)) - rexp (-(t' * u))) - (rexp (-(t * u)) + rexp (-(t' * u))) * (-(t * u) - -(t' * u)) ≤ rexp (-(c * u)) * (|t' - t| * u) * (|t' - t| * u)
  have e2 := abs_le.1 <| exp_trapezoid_le (ε := |t' - t| * u * (1 + 3 * (c⁻¹ / c))) (k2 ht) (k2 ht') <| by
    --> ⊢ |-(t * u) - 3 * lapF t u - (-(t' * u) - 3 * lapF t' u)| ≤ |t' - t| * u * (1 + 3 * (c⁻¹ / c))
    have d := abs_le.1 d.le
    --> d : -(|t' - t| * u) ≤ -(t * u) - -(t' * u) ∧ -(t * u) - -(t' * u) ≤ |t' - t| * u
    have k := abs_le.1 (abs_lapF_sub_le hc ht ht' hu)
    --> k : -(u * (|t' - t| * c⁻¹ / c)) ≤ lapF t' u - lapF t u ∧ lapF t' u - lapF t u ≤ u * (|t' - t| * c⁻¹ / c)
    exact abs_le.2 ⟨by linear_combination d.1 + 3 * k.1, by linear_combination d.2 + 3 * k.2⟩
  rw [lapG_eq h0 hu.le, lapG_eq h0' hu.le]
  --> ⊢ |2 * (rexp (-(t * u) - 3 * lapF t u) - rexp (-(t' * u) - 3 * lapF t' u)) - … - 3 * (rexp (-(t * u) - 3 * lapF t u) + rexp (-(t' * u) - 3 * lapF t' u)) * (lapF t' u - lapF t u) - (t' - t) * (u * rexp (-(t * u) - 3 * lapF t u) - u * rexp (-(t * u)) + (u * rexp (-(t' * u) - 3 * lapF t' u) - u * rexp (-(t' * u))))| ≤ …
  exact abs_le.2 ⟨by linear_combination e2.1 + e1.2, by linear_combination e2.2 + e1.1⟩

theorem hasDerivAt_bethe (ht : 0 < t) :
    HasDerivAt (fun t => bethe t (lapF t) (lapG t)) ((mass t - 1) / t + (mass t - 1) / t) t := by
  obtain ⟨C, hC⟩ := bethe_trapezoid (half_pos ht)
  --> C : ℝ
  --> hC : ∀ (t_1 t' : ℝ), t / 2 ≤ t_1 → t / 2 ≤ t' → |bethe t' (lapF t') (lapG t') - bethe t_1 (lapF t_1) (lapG t_1) - (t' - t_1) * ((mass t_1 - 1) / t_1 + (mass t' - 1) / t')| ≤ |t' - t_1| ^ 2 * C
  have h1 : ContinuousAt (fun s => (mass t - 1) / t + (mass s - 1) / s) t :=
    (((continuousOn_mass.continuousAt (Ioi_mem_nhds ht)).sub continuousAt_const).div continuousAt_id
      ht.ne').const_add _
  have h2 : Tendsto (fun s => |s - t| * C) (𝓝 t) (𝓝 0) :=
    Continuous.tendsto' (by fun_prop) _ _ (by simp)
  rw [hasDerivAt_iff_tendsto_slope]
  --> ⊢ Tendsto (slope (fun t => bethe t (lapF t) (lapG t)) t) (𝓝[≠] t) (𝓝 ((mass t - 1) / t + (mass t - 1) / t))
  refine (h1.tendsto.mono_left nhdsWithin_le_nhds).congr_dist
    (squeeze_zero' (.of_forall fun _ => dist_nonneg) ?_ (h2.mono_left nhdsWithin_le_nhds))
  --> ⊢ ∀ᶠ (t_1 : ℝ) in 𝓝[≠] t, dist ((mass t - 1) / t + (mass t_1 - 1) / t_1) (slope … t t_1) ≤ |t_1 - t| * C
  filter_upwards [self_mem_nhdsWithin, nhdsWithin_le_nhds (Ici_mem_nhds (half_lt_self ht))] with s hs hc
  --> s : ℝ;  hs : s ∈ {t}ᶜ;  hc : s ∈ Ici (t / 2)
  --> ⊢ dist ((mass t - 1) / t + (mass s - 1) / s) (slope (fun t => bethe t (lapF t) (lapG t)) t s) ≤ |s - t| * C
  have hs : s - t ≠ 0 := sub_ne_zero.2 hs
  rw [dist_comm, dist_eq, slope_def_field, div_sub' hs, abs_div, div_le_iff₀ (abs_pos.2 hs)]
  --> ⊢ |bethe s (lapF s) (lapG s) - bethe t (lapF t) (lapG t) - (s - t) * …| ≤ |s - t| * C * |s - t|
  exact (hC t s (half_lt_self ht).le hc).trans_eq (by ring)

theorem abs_bethe_le (ht : 0 < t) : |bethe t (lapF t) (lapG t)| ≤ 9 / t * t⁻¹ := by
  refine (hasInt_bethe ht (pair_lap ht) (slow_lapF ht)).abs_le ((hasInt_exp ht).mul _) fun u hu => ?_
  --> u : ℝ;  hu : 0 < u
  --> ⊢ |2 * rexp (-(t * u)) - 2 * rexp (-(t * u) - 3 * lapF t u) - 3 * lapG t u * lapF t u| ≤ 9 / t * (u * rexp (-(t * u)))
  have h1 : |lapF t u| ≤ u * t⁻¹ := abs_mean_le fun ω =>
    (abs_one_sub_exp_le (mul_pos hu (Y_pos ht ω)).le).trans (by grw [Y_le ht])
  have h2 := lapG_le_exp ht hu.le
  --> h2 : lapG t u ≤ rexp (-(t * u))
  rw [lapG_eq ht hu.le] at h2 ⊢
  --> h2 : rexp (-(t * u) - 3 * lapF t u) ≤ rexp (-(t * u))
  --> ⊢ |… - 3 * rexp (-(t * u) - 3 * lapF t u) * lapF t u| ≤ 9 / t * (u * rexp (-(t * u)))
  grw [abs_sub, ← mul_sub, abs_mul, abs_exp_sub_le le_rfl h2]
  --> ⊢ |2| * (rexp (-(t * u)) * |-(t * u) - (-(t * u) - 3 * lapF t u)|) + |…| ≤ 9 / t * (u * rexp (-(t * u)))
  simp only [sub_sub_cancel, abs_mul, abs_exp, Nat.abs_ofNat]
  --> ⊢ 2 * (rexp (-(t * u)) * (3 * |lapF t u|)) + 3 * rexp (-(t * u) - 3 * lapF t u) * |lapF t u| ≤ 9 / t * (u * rexp (-(t * u)))
  grw [h1, h2]
  --> ⊢ 2 * (rexp (-(t * u)) * (3 * (u * t⁻¹))) + 3 * rexp (-(t * u)) * (u * t⁻¹) ≤ 9 / t * (u * rexp (-(t * u)))
  exact le_of_eq (by ring)

theorem F_eq_bethe (ht : 0 < t) : F t = bethe t (lapF t) (lapG t) := by
  have d (s : ℝ) (hs : 0 < s) : HasDerivAt (fun t => F t - bethe t (lapF t) (lapG t)) 0 s :=
    ((hasDerivAt_F hs).sub (hasDerivAt_bethe hs)).congr_deriv (by ring)
  have h : Tendsto (fun s : ℝ => 12 / s ^ 2) atTop (𝓝 0) :=
    (tendsto_pow_atTop two_ne_zero).const_div_atTop _
  rw [← sub_eq_zero, ← abs_nonpos_iff]
  --> ⊢ |F t - bethe t (lapF t) (lapG t)| ≤ 0
  refine ge_of_tendsto h ((eventually_gt_atTop 0).mono fun s hs => ?_)
  --> s : ℝ;  hs : 0 < s  ⊢ |F t - bethe t (lapF t) (lapG t)| ≤ 12 / s ^ 2
  grw [isOpen_Ioi.is_const_of_deriv_eq_zero isPreconnected_Ioi
    (fun s hs => (d s hs).differentiableAt.differentiableWithinAt) (fun s hs => (d s hs).deriv) ht hs,
    abs_sub, abs_of_nonneg (F_mem hs).1, (F_mem hs).2, abs_bethe_le hs]
  --> ⊢ 3 / s ^ 2 + 9 / s * s⁻¹ ≤ 12 / s ^ 2
  exact le_of_eq (by ring)

end ER.Hankel

end

section -- ER.Stab



/-! API, owner helper4: the Bethe formula and second order stability. -/

namespace ER

open MeasureTheory Set

namespace Hankel

open Real

variable {g f d : ℝ → ℝ} {t u V : ℝ}

theorem cube_le {I : ℝ} (h : HasInt (fun u => d u ^ 2) I) (hV : 0 < V) (hd : Slow d V) (hu : 0 < u) :
    |d u| ^ 3 ≤ 16 * V * I := by
  obtain ⟨h1, h2⟩ := hd u hu
  --> h1 : |d u| ≤ V;  h2 : ∀ (v : ℝ), u ≤ v → |d v - d u| ≤ V * ((v - u) / u)
  obtain ⟨δ, hδ, e⟩ : ∃ δ, 0 ≤ δ ∧ |d u| = 2 * V * δ := ⟨|d u| / (2 * V), by positivity, by field_simp⟩
  have hδ1 : δ ≤ 1 := by nlinarith only [h1, e, hV]
  have hs : Ioc u (u + δ * u) ⊆ Ioi 0 := fun v hv => hu.trans hv.1
  have k := setIntegral_ge_of_const_le_real (c := (V * δ) ^ 2 / (u + 1 * u)) measurableSet_Ioc
    measure_Ioc_lt_top.ne (fun v hv => by
      --> v : ℝ;  hv : v ∈ Ioc u (u + δ * u)  ⊢ (V * δ) ^ 2 / (u + 1 * u) ≤ d v ^ 2 / v
      have h3 : (v - u) / u ≤ δ := (div_le_iff₀ hu).2 (by linarith [hv.2])
      have h4 := (h2 v hv.1.le).trans (mul_le_mul_of_nonneg_left h3 hV.le)
      --> h4 : |d v - d u| ≤ V * δ
      rw [← sq_abs (d v)]
      --> ⊢ (V * δ) ^ 2 / (u + 1 * u) ≤ |d v| ^ 2 / v
      exact div_le_div₀ (sq_nonneg _) (pow_le_pow_left₀ (by positivity)
        (by linarith [abs_sub_abs_le_abs_sub (d u) (d v), abs_sub_comm (d u) (d v)]) 2) (hs hv)
        (hv.2.trans (by gcongr))) (h.int.mono_set hs)
  --> k : (V * δ) ^ 2 / (u + 1 * u) * volume.real (Ioc u (u + δ * u)) ≤ ∫ (x : ℝ) in Ioc u (u + δ * u), d x ^ 2 / x
  have k := k.trans (setIntegral_mono_set h.int (ae_restrict_of_forall_mem measurableSet_Ioi
    fun v hv => div_nonneg (sq_nonneg _) (le_of_lt hv)) hs.eventuallyLE)
  --> k : (V * δ) ^ 2 / (u + 1 * u) * volume.real (Ioc u (u + δ * u)) ≤ ∫ (x : ℝ) in Ioi 0, d x ^ 2 / x
  rw [h.eq, volume_real_Ioc_of_le (le_add_of_nonneg_right (by positivity))] at k
  --> k : (V * δ) ^ 2 / (u + 1 * u) * (u + δ * u - u) ≤ I
  grw [← k, e]
  --> ⊢ (2 * V * δ) ^ 3 ≤ 16 * V * ((V * δ) ^ 2 / (u + 1 * u) * (u + δ * u - u))
  exact le_of_eq (by field_simp; /-> ⊢ 2 ^ 3 * δ ^ 3 * (1 + 1) = δ ^ 2 * 16 * (1 + δ - 1) -/ ring)

theorem stab_point {M m : ℝ} (h0 : 0 ≤ M) (h : M ≤ m) (x y : ℝ) :
    502 * ((1 / (1 + m) - 0.504) * (x - y) ^ 2) + (x ^ 2 + 2 * (x * (M * x))) ≤
      251 * (x ^ 2 - y ^ 2) + 63001 * (y + M * x) ^ 2 := by
  grw [← h]
  --> ⊢ 502 * ((1 / (1 + M) - 0.504) * (x - y) ^ 2) + (x ^ 2 + 2 * (x * (M * x))) ≤ …
  have h1 : (1 / (1 + M)) ^ 2 ≤ 1 := pow_le_one₀ (by positivity) (div_le_self zero_le_one (by linarith))
  have h2 : 1 / (1 + M) * (1 + M) = 1 := by field_simp
  generalize 1 / (1 + M) = N at *
  --> N : ℝ;  h1 : N ^ 2 ≤ 1;  h2 : N * (1 + M) = 1
  --> ⊢ 502 * ((N - 0.504) * (x - y) ^ 2) + (x ^ 2 + 2 * (x * (M * x))) ≤ …
  linear_combination 1.004 * sq_nonneg (x - y + 250 * N * (y + M * x)) + sq_nonneg (M * x) +
    0.004 * sq_nonneg (x - y - 250 * (y + M * x)) + 62750 * (y + M * x) ^ 2 * h1 +
    502 * (x - y) * x * h2

theorem stab_pair (ht : 0 < t) (h : Pair g f) (h0 : g 0 = 1) (hV : Slow f V) (htrue : InEnv 1 t)
    (htrial : ∀ u, 0 < u → 3 * exp (-(t * u) - 3 * f u) ≤ env t u) :
    |F t - bethe t f g| ≤ 10 ^ 5 * resid t f g ∧
      ∃ I ≤ 63001 * resid t f g, HasInt (fun u => (f u - lapF t u) ^ 2) I := by
  have hd := h.sub (pair_lap ht)
  --> hd : Pair (fun u => g u - lapG t u) fun u => f u - lapF t u
  have d0 : g 0 - lapG t 0 = 0 := by simp [h0, lapG]
  obtain ⟨b1, b2, b3⟩ := hd.basic
  --> b1 : IntegrableOn (fun u => g u - lapG t u) (Ioi 0) volume
  --> b2 : Lin fun u => g u - lapG t u - (g 0 - lapG t 0);  b3 : Lin fun u => f u - lapF t u
  have slope (u : ℝ) (hu : 0 < u) : ∃ M, 0 ≤ M ∧ M ≤ env t u ∧
      exp (-(t * u) - 3 * f u) = lapG t u - M * (f u - lapF t u) := by
    have h1 := htrue u hu
    --> h1 : 1 * (3 * lapG t u) ≤ env t u
    rw [lapG_eq ht hu.le] at h1 ⊢
    --> h1 : 1 * (3 * rexp (-(t * u) - 3 * lapF t u)) ≤ env t u
    --> ⊢ ∃ M, 0 ≤ M ∧ M ≤ env t u ∧ rexp (-(t * u) - 3 * f u) = rexp (-(t * u) - 3 * lapF t u) - M * (f u - lapF t u)
    obtain ⟨M, h2, h3, h4⟩ := exists_slope (a := -(t * u) - 3 * lapF t u) (b := -(t * u) - 3 * f u)
      (m := env t u / 3) (by linarith) (by linarith [htrial u hu])
    --> M : ℝ;  h2 : 0 ≤ M;  h3 : M ≤ env t u / 3
    --> h4 : rexp (-(t * u) - 3 * lapF t u) - rexp (-(t * u) - 3 * f u) = M * (-(t * u) - 3 * lapF t u - (-(t * u) - 3 * f u))
    exact ⟨3 * M, by linarith, by linarith, by linarith⟩
  have m1 := h.measurable.2
  --> m1 : Measurable f
  have m2 := (pair_lap ht).measurable.1
  --> m2 : Measurable (lapG t)
  have p1 : IntegrableOn (fun u => lapG t u - exp (-(t * u) - 3 * f u)) (Ioi 0) :=
    (pair_lap ht).basic.1.sub (hV.integrableOn ht m1)
  have p2 : Lin fun u => lapG t u - exp (-(t * u) - 3 * f u) :=
    b3.mono (c := 11.5) (by fun_prop) (by norm_num) fun u hu => by
      --> u : ℝ;  hu : 0 < u  ⊢ |lapG t u - rexp (-(t * u) - 3 * f u)| ≤ 11.5 * |f u - lapF t u|
      obtain ⟨M, h1, h2, e⟩ := slope u hu
      --> M : ℝ;  h1 : 0 ≤ M;  h2 : M ≤ env t u
      --> e : rexp (-(t * u) - 3 * f u) = lapG t u - M * (f u - lapF t u)
      grw [e, sub_sub_cancel, abs_mul, abs_of_nonneg h1, h2, (env_mem ht hu.le).2]
  have hR : HasInt (fun u => (g u - exp (-(t * u) - 3 * f u)) ^ 2) (resid t f g) := by
    obtain ⟨R, hR⟩ := (b2.add p2 1 fun _ => rfl).hasInt (b1.fun_add p1)
    --> R : ℝ
    --> hR : HasInt (fun u => (1 * (g u - lapG t u - (g 0 - lapG t 0)) + (lapG t u - rexp (-(t * u) - 3 * f u))) * (g u - lapG t u + (lapG t u - rexp (-(t * u) - 3 * f u)))) R
    exact ⟨(hR.congr fun u _ => by rw [d0]; ring).int, rfl⟩
  have R0 := hR.nonneg fun _ _ => sq_nonneg _
  --> R0 : 0 ≤ resid t f g
  obtain ⟨I, hg, hf⟩ := hd.iso d0
  --> I : ℝ;  hg : HasInt (fun u => (g u - lapG t u) ^ 2) I;  hf : HasInt (fun u => (f u - lapF t u) ^ 2) I
  have I0 := hf.nonneg fun _ _ => sq_nonneg _
  --> I0 : 0 ≤ I
  obtain ⟨J, hJ⟩ := b3.hasInt p1
  --> J : ℝ;  hJ : HasInt (fun u => (f u - lapF t u) * (lapG t u - rexp (-(t * u) - 3 * f u))) J
  have J0 := hJ.nonneg fun u hu => by
    --> u : ℝ;  hu : 0 < u  ⊢ 0 ≤ (f u - lapF t u) * (lapG t u - rexp (-(t * u) - 3 * f u))
    obtain ⟨M, h1, -, e⟩ := slope u hu
    --> M : ℝ;  h1 : 0 ≤ M;  e : rexp (-(t * u) - 3 * f u) = lapG t u - M * (f u - lapF t u)
    rw [e, sub_sub_cancel, mul_left_comm]
    --> ⊢ 0 ≤ M * ((f u - lapF t u) * (f u - lapF t u))
    exact mul_nonneg h1 (mul_self_nonneg _)
  --> J0 : 0 ≤ J
  obtain ⟨O, O0, hO⟩ := gap_env ht hd d0
  --> O : ℝ;  O0 : 0 ≤ O
  --> hO : HasInt (fun u => (1 / (1 + env t u) - 0.504) * (f u - lapF t u - (g u - lapG t u)) ^ 2) O
  have k1 := ((hO.mul 502).add (hf.add (hJ.mul 2))).le (((hf.sub hg).mul 251).add (hR.mul 63001))
    fun u hu => by
      --> u : ℝ;  hu : 0 < u
      --> ⊢ 502 * ((1 / (1 + env t u) - 0.504) * (f u - lapF t u - (g u - lapG t u)) ^ 2) + ((f u - lapF t u) ^ 2 + 2 * ((f u - lapF t u) * (lapG t u - rexp (-(t * u) - 3 * f u)))) ≤ 251 * ((f u - lapF t u) ^ 2 - (g u - lapG t u) ^ 2) + 63001 * (g u - rexp (-(t * u) - 3 * f u)) ^ 2
      obtain ⟨M, h1, h2, e⟩ := slope u hu
      --> M : ℝ;  h1 : 0 ≤ M;  h2 : M ≤ env t u
      --> e : rexp (-(t * u) - 3 * f u) = lapG t u - M * (f u - lapF t u)
      rw [e, sub_sub_cancel, ← sub_add (g u)]
      --> ⊢ … + ((f u - lapF t u) ^ 2 + 2 * ((f u - lapF t u) * (M * (f u - lapF t u)))) ≤ … + 63001 * (g u - lapG t u + M * (f u - lapF t u)) ^ 2
      exact stab_point h1 h2 _ _
  --> k1 : 502 * O + (I + 2 * J) ≤ 251 * (I - I) + 63001 * resid t f g
  have k2 := (hasInt_bethe_sub ht ht h hV).abs_le (((hJ.mul 3).add hf).add (hR.mul 3)) fun u hu => by
    --> u : ℝ;  hu : 0 < u
    --> ⊢ |2 * (lapG t u - rexp (-(t * u) - 3 * f u)) - 2 * (rexp (-(t * u)) - rexp (-(t * u))) - 3 * (lapG t u + g u) * (f u - lapF t u)| ≤ 3 * ((f u - lapF t u) * (lapG t u - rexp (-(t * u) - 3 * f u))) + (f u - lapF t u) ^ 2 + 3 * (g u - rexp (-(t * u) - 3 * f u)) ^ 2
    have k := abs_le.1 (exp_trapezoid (-(t * u) - 3 * lapF t u) (-(t * u) - 3 * f u))
    rw [← lapG_eq ht hu.le] at k
    generalize exp (-(t * u) - 3 * f u) = G at k ⊢
    --> G : ℝ
    --> k : -((lapG t u - G) * (-(t * u) - 3 * lapF t u - (-(t * u) - 3 * f u))) ≤ 2 * (lapG t u - G) - (lapG t u + G) * (-(t * u) - 3 * lapF t u - (-(t * u) - 3 * f u)) ∧ 2 * (lapG t u - G) - (lapG t u + G) * (-(t * u) - 3 * lapF t u - (-(t * u) - 3 * f u)) ≤ (lapG t u - G) * (-(t * u) - 3 * lapF t u - (-(t * u) - 3 * f u))
    --> ⊢ |2 * (lapG t u - G) - … - …| ≤ 3 * ((f u - lapF t u) * (lapG t u - G)) + (f u - lapF t u) ^ 2 + 3 * (g u - G) ^ 2
    exact abs_le.2
      ⟨by linarith only [k.1, sq_nonneg (g u - G), sq_nonneg (f u - lapF t u - 1.5 * (g u - G))],
        by linarith only [k.2, sq_nonneg (g u - G), sq_nonneg (f u - lapF t u + 1.5 * (g u - G))]⟩
  --> k2 : |bethe t f g - bethe t (lapF t) (lapG t)| ≤ 3 * J + I + 3 * resid t f g
  rw [F_eq_bethe ht, abs_sub_comm]
  --> ⊢ |bethe t f g - bethe t (lapF t) (lapG t)| ≤ 10 ^ 5 * resid t f g ∧ …
  exact ⟨by linarith, I, by linarith, hf⟩

variable {w ζ : ℕ → ℝ}

theorem pair_trial (n : ℕ) (hζ : ∀ j, 0 < ζ j) : Pair (trialG n w ζ) (trialF n w ζ) := by
  have := Pair.sum (Finset.range n) w fun j _ => Pair.atom (inv_pos.2 (hζ j))
  --> this : Pair (fun u => ∑ i ∈ Finset.range n, w i * rexp (-(u / (ζ i)⁻¹))) fun u => ∑ i ∈ Finset.range n, w i * (1 - rexp (-(u * (ζ i)⁻¹)))
  simp only [div_inv_eq_mul] at this
  --> this : Pair (fun u => ∑ x ∈ Finset.range n, w x * rexp (-(u * ζ x))) …
  exact this

theorem slow_trial (n : ℕ) (hζ : ∀ j, 0 < ζ j) :
    Slow (trialF n w ζ) (∑ j ∈ Finset.range n, |w j|) := by
  have k {φ : ℕ → ℝ} {c : ℝ} (h : ∀ j, |φ j| ≤ c) :
      |∑ j ∈ Finset.range n, w j * φ j| ≤ (∑ j ∈ Finset.range n, |w j|) * c := by
    rw [Finset.sum_mul]
    --> ⊢ |∑ j ∈ Finset.range n, w j * φ j| ≤ ∑ i ∈ Finset.range n, |w i| * c
    exact (Finset.abs_sum_le_sum_abs _ _).trans (Finset.sum_le_sum fun j _ => by grw [abs_mul, h j])
  intro u hu
  --> u : ℝ;  hu : 0 < u
  --> ⊢ |trialF n w ζ u| ≤ ∑ j ∈ Finset.range n, |w j| ∧ ∀ (v : ℝ), u ≤ v → |trialF n w ζ v - trialF n w ζ u| ≤ (∑ j ∈ Finset.range n, |w j|) * ((v - u) / u)
  have a (j : ℕ) := slow_atom (inv_pos.2 (hζ j)) u hu
  --> a : ∀ (j : ℕ), |(fun u => 1 - rexp (-(u * (ζ j)⁻¹))) u| ≤ 1 ∧ ∀ (v : ℝ), u ≤ v → |(fun u => 1 - rexp (-(u * (ζ j)⁻¹))) v - (fun u => 1 - rexp (-(u * (ζ j)⁻¹))) u| ≤ 1 * ((v - u) / u)
  refine ⟨(k fun j => (a j).1).trans_eq (mul_one _), fun v hv => ?_⟩
  --> v : ℝ;  hv : u ≤ v
  simp only [trialF, ← Finset.sum_sub_distrib, ← mul_sub]
  --> ⊢ |∑ x ∈ Finset.range n, w x * (1 - rexp (-(v / ζ x)) - (1 - rexp (-(u / ζ x))))| ≤ …
  exact k fun j => ((a j).2 v hv).trans_eq (one_mul _)

end Hankel

open Hankel in
theorem stability {t : ℝ} (ht : 0 < t) {n : ℕ} {w ζ : ℕ → ℝ}
    (hζ : ∀ j, 0 < ζ j) (hw : ∑ j ∈ Finset.range n, w j = 1) (htrue : InEnv 1 t)
    (htrial : ∀ u, 0 < u → 3 * Real.exp (-(t * u) - 3 * trialF n w ζ u) ≤ env t u) :
    |F t - bethe t (trialF n w ζ) (trialG n w ζ)| ≤
        10 ^ 5 * resid t (trialF n w ζ) (trialG n w ζ) ∧
      ∀ u, 0 < u → |trialF n w ζ u - lapF t u| ^ 3 ≤
        10 ^ 8 * (∑ j ∈ Finset.range n, |w j|) * resid t (trialF n w ζ) (trialG n w ζ) := by
  have hs := slow_trial (w := w) n hζ
  --> hs : Slow (trialF n w ζ) (∑ j ∈ Finset.range n, |w j|)
  obtain ⟨h, I, hI, hd⟩ := stab_pair ht (pair_trial n hζ) (by simpa [trialG]) hs htrue htrial
  --> h : |F t - bethe t (trialF n w ζ) (trialG n w ζ)| ≤ 10 ^ 5 * resid t (trialF n w ζ) (trialG n w ζ)
  --> I : ℝ;  hI : I ≤ 63001 * resid t (trialF n w ζ) (trialG n w ζ)
  --> hd : HasInt (fun u => (trialF n w ζ u - lapF t u) ^ 2) I
  have h1 : 1 ≤ ∑ j ∈ Finset.range n, |w j| := hw.ge.trans (Finset.sum_le_sum fun _ _ => le_abs_self _)
  generalize ∑ j ∈ Finset.range n, |w j| = V at hs h1 ⊢
  --> V : ℝ;  hs : Slow (trialF n w ζ) V;  h1 : 1 ≤ V
  --> ⊢ … ∧ ∀ (u : ℝ), 0 < u → |trialF n w ζ u - lapF t u| ^ 3 ≤ 10 ^ 8 * V * …
  refine ⟨h, fun u hu => (cube_le (V := V + 1) hd (by linarith) (fun u hu => ?_) hu).trans ?_⟩
  --> hu✝ : 0 < u✝;  u : ℝ;  hu : 0 < u
  --> ⊢ |trialF n w ζ u - lapF t u| ≤ V + 1 ∧ ∀ (v : ℝ), u ≤ v → |trialF n w ζ v - lapF t v - (trialF n w ζ u - lapF t u)| ≤ (V + 1) * ((v - u) / u)
  · have k := slow_lapF ht u hu
    --> k : |lapF t u| ≤ 1 ∧ ∀ (v : ℝ), u ≤ v → |lapF t v - lapF t u| ≤ 1 * ((v - u) / u)
    refine ⟨(abs_sub _ _).trans (add_le_add (hs u hu).1 k.1), fun v hv => ?_⟩
    --> v : ℝ;  hv : u ≤ v
    rw [sub_sub_sub_comm, add_mul]
    --> ⊢ |trialF n w ζ v - trialF n w ζ u - (lapF t v - lapF t u)| ≤ V * ((v - u) / u) + 1 * ((v - u) / u)
    exact (abs_sub _ _).trans (add_le_add ((hs u hu).2 v hv) (k.2 v hv))
  --> u : ℝ;  hu : 0 < u  ⊢ 16 * (V + 1) * I ≤ 10 ^ 8 * V * resid t (trialF n w ζ) (trialG n w ζ)
  · nlinarith only [hI, h1, hd.nonneg fun _ _ => sq_nonneg _]

end ER

end

section -- ER.Ver.EnvCheck


/-! The envelope check on a subsampled grid, and what it gives at one node. -/

namespace ER.Ver.EnvCheck

open Set

/-- `load t u x < 1` says that `x < env t u`. -/
noncomputable def load (t u x : ℝ) : ℝ :=
  (x + 1) * (0.955 - 0.45 / (1.2 + u) - 0.25 / (1 + 2 * (u / t)) - 0.25 / (1 + 2 * (t * u)))

theorem le_env_of_load {t u x : ℝ} (t0 : 0 < t) (u0 : 0 ≤ u) (h : load t u x < 1) : x ≤ env t u := by
  rw [env, le_sub_iff_add_le, le_div_iff₀, sub_right_comm 0.955]
  --> ⊢ (x + 1) * (0.955 - 0.45 / (1.2 + u) - 0.25 / (1 + 2 * (u / t)) - 0.25 / (1 + 2 * (t * u))) ≤ 1
  · exact h.le
  --> ⊢ 0 < 0.955 - 0.25 / (1 + 2 * (u / t)) - 0.45 / (1.2 + u) - 0.25 / (1 + 2 * (t * u))
  · linarith [(Env.pole_mem (div_nonneg u0 t0.le)).2.1, (Env.pole_mem (mul_nonneg t0.le u0)).2.1,
      (Env.mid_mem u0).2.1]

theorem chord {x q a b : ℝ} (x0 : 0 ≤ x) (q1 : 1 ≤ q) (a0 : 0 ≤ a) (b0 : 0 ≤ b) (ab : a + b = 1) :
    a * Real.exp (-x) + b * Real.exp (-(x * q)) - Real.exp (-(a * x + b * (x * q))) ∈ Icc 0 (0.07 * (q - 1) ^ 2) := by
  constructor
  --> ⊢ 0 ≤ a * Real.exp (-x) + b * Real.exp (-(x * q)) - Real.exp (-(a * x + b * (x * q)))
  · simpa [add_comm] using convexOn_exp.2 (mem_univ (-x)) (mem_univ (-(x * q))) a0 b0 ab
  --> ⊢ a * Real.exp (-x) + b * Real.exp (-(x * q)) - Real.exp (-(a * x + b * (x * q))) ≤ 7e-2 * (q - 1) ^ 2
  have : ConvexOn ℝ (Ici x) fun y => Real.exp (-x) / 2 * y ^ 2 - Real.exp (-y) :=
    convexOn_of_hasDerivWithinAt2_nonneg (convex_Ici x) (by fun_prop) (f' := fun y => Real.exp (-x) * y + Real.exp (-y))
      (fun y _ => ((((hasDerivAt_pow 2 y).const_mul _).sub (hasDerivAt_neg y).exp).congr_deriv
        (by push_cast; ring)).hasDerivWithinAt)
      (fun y _ => ((hasDerivAt_const_mul _).add (hasDerivAt_neg y).exp).hasDerivWithinAt)
      fun y hy => by simpa using interior_subset hy
  have convex := this.2 self_mem_Ici (le_mul_of_one_le_right x0 q1) a0 b0 ab
  --> convex : (fun y => Real.exp (-x) / 2 * y ^ 2 - Real.exp (-y)) (a • x + b • (x * q)) ≤ a • (fun y => Real.exp (-x) / 2 * y ^ 2 - Real.exp (-y)) x + b • (fun y => Real.exp (-x) / 2 * y ^ 2 - Real.exp (-y)) (x * q)
  have peak : (x / 2 * Real.exp (-(x / 2))) ^ 2 ≤ 0.14 := by
    grw [Real.mul_exp_neg_le_exp_neg_one, Real.exp_neg_one_lt_d9]
    --> ⊢ 0.3678794412 ^ 2 ≤ 0.14
    norm_num
  rw [mul_pow, sq (Real.exp _), ← Real.exp_add, ← neg_add, add_halves] at peak
  --> peak : (x / 2) ^ 2 * Real.exp (-x) ≤ 0.14
  have : 0 ≤ Real.exp (-x) * (x * (q - 1) * (a - b)) ^ 2 := by positivity
  obtain rfl := eq_sub_of_add_eq ab
  --> a0 : 0 ≤ 1 - b;  ab : 1 - b + b = 1;  convex : … ((1 - b) • x + b • (x * q)) ≤ (1 - b) • … + …
  --> this : 0 ≤ Real.exp (-x) * (x * (q - 1) * (1 - b - b)) ^ 2
  --> ⊢ (1 - b) * Real.exp (-x) + b * Real.exp (-(x * q)) - Real.exp (-((1 - b) * x + b * (x * q))) ≤ 7e-2 * (q - 1) ^ 2
  simp only [smul_eq_mul] at convex
  --> convex : Real.exp (-x) / 2 * ((1 - b) * x + b * (x * q)) ^ 2 - Real.exp (-((1 - b) * x + b * (x * q))) ≤ (1 - b) * (Real.exp (-x) / 2 * x ^ 2 - Real.exp (-x)) + b * (Real.exp (-x) / 2 * (x * q) ^ 2 - Real.exp (-(x * q)))
  linear_combination convex + (q - 1) ^ 2 / 2 * peak + this / 8

variable {n : ℕ} {w ζ : ℕ → ℝ} {t V : ℝ}

theorem signed_sum (hw : ∑ j ∈ Finset.range n, w j = 1) (hV : ∑ j ∈ Finset.range n, |w j| = V)
    {e : ℕ → ℝ} {δ : ℝ} (he : ∀ j, e j ∈ Icc 0 δ) : -(V * δ / 2) ≤ ∑ j ∈ Finset.range n, w j * e j := by
  have (j : ℕ) : (w j - |w j|) * (δ / 2) ≤ w j * e j := by
    rcases abs_cases (w j) with ⟨a, s⟩ | ⟨a, s⟩ <;> rw [a] <;> nlinarith [(he j).1, (he j).2]
  grw [← Finset.sum_le_sum fun j _ => this j, ← Finset.sum_mul, Finset.sum_sub_distrib, hw, hV]
  --> ⊢ -(V * δ / 2) ≤ (1 - V) * (δ / 2)
  linarith [(he 0).1, (he 0).2]

theorem between (hζ : ∀ j, 0 < ζ j) (hw : ∑ j ∈ Finset.range n, w j = 1) (hV : ∑ j ∈ Finset.range n, |w j| = V)
    (t : ℝ) {v q x : ℝ} (v0 : 0 ≤ v) (q1 : 1 ≤ q) (hx : x ∈ Icc v (v * q)) :
    -(t * x) - 3 * trialF n w ζ x ≤ 0.105 * V * (q - 1) ^ 2 +
      max (-(t * v) - 3 * trialF n w ζ v) (-(t * (v * q)) - 3 * trialF n w ζ (v * q)) := by
  obtain ⟨a, b, a0, b0, ab, rfl⟩ := Icc_subset_segment hx
  --> a b : ℝ;  a0 : 0 ≤ a;  b0 : 0 ≤ b;  ab : a + b = 1;  hx : a • v + b • (v * q) ∈ Icc v (v * q)
  --> ⊢ -(t * (a • v + b • (v * q))) - 3 * trialF n w ζ (a • v + b • (v * q)) ≤ …
  have := signed_sum hw hV fun j => chord (div_nonneg v0 (hζ j).le) q1 a0 b0 ab
  --> this : -(V * (7e-2 * (q - 1) ^ 2) / 2) ≤ ∑ j ∈ Finset.range n, w j * (a * Real.exp (-(v / ζ j)) + b * Real.exp (-(v / ζ j * q)) - Real.exp (-(a * (v / ζ j) + b * (v / ζ j * q))))
  replace this : _ ≤ trialF n w ζ (a * v + b * (v * q)) - a * trialF n w ζ v - b * trialF n w ζ (v * q) :=
    this.trans_eq <| by
      --> ⊢ ∑ j ∈ Finset.range n, w j * (a * Real.exp (-(v / ζ j)) + b * Real.exp (-(v / ζ j * q)) - Real.exp (-(a * (v / ζ j) + b * (v / ζ j * q)))) = trialF n w ζ (a * v + b * (v * q)) - a * trialF n w ζ v - b * trialF n w ζ (v * q)
      simp only [trialF, Finset.mul_sum, ← Finset.sum_sub_distrib, eq_sub_of_add_eq ab]
      --> ⊢ ∑ x ∈ Finset.range n, w x * ((1 - b) * Real.exp (-(v / ζ x)) + b * Real.exp (-(v / ζ x * q)) - Real.exp (-((1 - b) * (v / ζ x) + b * (v / ζ x * q)))) = ∑ x ∈ Finset.range n, (w x * (1 - Real.exp (-(((1 - b) * v + b * (v * q)) / ζ x))) - (1 - b) * (w x * (1 - Real.exp (-(v / ζ x)))) - b * (w x * (1 - Real.exp (-(v * q / ζ x)))))
      exact Finset.sum_congr rfl fun j _ => by ring_nf
  --> this : -(V * (7e-2 * (q - 1) ^ 2) / 2) ≤ trialF n w ζ (a * v + b * (v * q)) - a * trialF n w ζ v - b * trialF n w ζ (v * q)
  grw [← Convex.combo_le_max _ _ a0 b0 ab]
  --> ⊢ … ≤ 0.105 * V * (q - 1) ^ 2 + (a • (-(t * v) - 3 * trialF n w ζ v) + b • …)
  simp only [smul_eq_mul]
  --> ⊢ -(t * (a * v + b * (v * q))) - 3 * trialF n w ζ (a * v + b * (v * q)) ≤ 0.105 * V * (q - 1) ^ 2 + (a * (-(t * v) - 3 * trialF n w ζ v) + b * …)
  linear_combination 3 * this

variable {u : ℕ → ℝ} {h α M : ℝ} {S nc : ℕ}

theorem trial_le (t0 : 0 < t) (h0 : 0 < h) (hζ : ∀ j, 0 < ζ j) (hw : ∑ j ∈ Finset.range n, w j = 1)
    (hV : ∑ j ∈ Finset.range n, |w j| = V) (u0 : 0 < u 0) (hu : ∀ i, u i = u 0 * Real.exp (i * h))
    (hα : ∀ j, u 0 ≤ α * ζ j) (hM : M = 3.004 * Real.exp (0.105 * V * (Real.exp (S * h) - 1) ^ 2))
    (left : load t (u 2) (M * Real.exp (1.5 * V * α)) < 1)
    (right : M * Real.exp (1.5 * V - t * u (nc * S)) < 0.047)
    (grid : ∀ j < nc + 1,
      load t (u (j * S + S + 2)) (M * Real.exp (-(t * u (j * S)) - 3 * trialF n w ζ (u (j * S)))) < 1)
    {x : ℝ} (x0 : 0 < x) :
    3.004 * Real.exp (-(t * x) - 3 * trialF n w ζ x) ≤ env t (x * Real.exp h ^ 2) := by
  have up (i : ℕ) : 0 ≤ u i := by rw [hu]; /-> ⊢ 0 ≤ u 0 * Real.exp (↑i * h) -/ positivity
  have add (i k : ℕ) : u (i + k) = u i * Real.exp h ^ k := by
    rw [hu, hu i, Real.exp_nat_mul, Real.exp_nat_mul, pow_add, mul_assoc]
  have V0 : 0 ≤ V := by rw [← hV]; /-> ⊢ 0 ≤ ∑ j ∈ Finset.range n, |w j| -/ positivity
  have M0 : 3.004 ≤ M := hM ▸ le_mul_of_one_le_right (by norm_num) (Real.one_le_exp (by positivity))
  have key {i : ℕ} {y : ℝ} (le : x ≤ u i) (hy : load t (u (i + 2)) y < 1) : y ≤ env t (x * Real.exp h ^ 2) :=
    (le_env_of_load t0 (up _) hy).trans (env_anti t0 (by positivity) (by grw [add, le]))
  have pos (j : ℕ) : 0 ≤ 1 - Real.exp (-(x / ζ j)) := by simpa using (div_pos x0 (hζ j)).le
  rcases le_total (u (nc * S)) x with far | near
  --> far : u (nc * S) ≤ x
  · have : _ ≤ trialF n w ζ x := signed_sum hw hV fun j => ⟨pos j, sub_le_self _ (Real.exp_nonneg _)⟩
    --> this : -(V * 1 / 2) ≤ trialF n w ζ x
    refine le_trans (le_trans ?_ right.le) (env_mem t0 (by positivity)).1
    --> ⊢ 3.004 * Real.exp (-(t * x) - 3 * trialF n w ζ x) ≤ M * Real.exp (1.5 * V - t * u (nc * S))
    gcongr ?_ * Real.exp ?_
    --> ⊢ -(t * x) - 3 * trialF n w ζ x ≤ 1.5 * V - t * u (nc * S)
    linear_combination 3 * this + t * far
  --> near : x ≤ u (nc * S)
  clear right
  induction nc with
  | zero =>
    --> grid : ∀ j < 0 + 1, load t (u (j * S + S + 2)) (M * Real.exp (-(t * u (j * S)) - 3 * trialF n w ζ (u (j * S)))) < 1
    --> near : x ≤ u (0 * S)
    rw [zero_mul] at near
    --> near : x ≤ u 0
    have : _ ≤ trialF n w ζ x := signed_sum hw hV (δ := α) fun j => ⟨pos j, by
      --> j : ℕ  ⊢ 1 - Real.exp (-(x / ζ j)) ≤ α
      linarith [Real.add_one_le_exp (-(x / ζ j)), (div_le_iff₀ (hζ j)).2 (near.trans (hα j))]⟩
    --> this : -(V * α / 2) ≤ trialF n w ζ x
    refine le_trans ?_ (key near left)
    --> ⊢ 3.004 * Real.exp (-(t * x) - 3 * trialF n w ζ x) ≤ M * Real.exp (1.5 * V * α)
    gcongr ?_ * Real.exp ?_
    --> ⊢ -(t * x) - 3 * trialF n w ζ x ≤ 1.5 * V * α
    linear_combination 3 * this + t * x0
  | succ j ih =>
    --> j : ℕ
    --> ih : (∀ j_1 < j + 1, load t (u (j_1 * S + S + 2)) (M * Real.exp (-(t * u (j_1 * S)) - 3 * trialF n w ζ (u (j_1 * S)))) < 1) → x ≤ u (j * S) → 3.004 * Real.exp (-(t * x) - 3 * trialF n w ζ x) ≤ env t (x * Real.exp h ^ 2)
    --> grid : ∀ j_1 < j + 1 + 1, load t (u (j_1 * S + S + 2)) (M * Real.exp (-(t * u (j_1 * S)) - 3 * trialF n w ζ (u (j_1 * S)))) < 1
    --> near : x ≤ u ((j + 1) * S)
    rcases le_total x (u (j * S)) with le | ge
    --> le : x ≤ u (j * S)
    · exact ih (fun i hi => grid i (by omega)) le
    --> ge : u (j * S) ≤ x
    have g1 := key (add_one_mul j S ▸ near) (grid j (by omega))
    --> g1 : M * Real.exp (-(t * u (j * S)) - 3 * trialF n w ζ (u (j * S))) ≤ env t (x * Real.exp h ^ 2)
    have q1 : 1 ≤ Real.exp h ^ S := one_le_pow₀ (Real.one_le_exp h0.le)
    have g2 := key (near.trans (add _ S ▸ le_mul_of_one_le_right (up _) q1)) (grid (j + 1) (by omega))
    --> g2 : M * Real.exp (-(t * u ((j + 1) * S)) - 3 * trialF n w ζ (u ((j + 1) * S))) ≤ env t (x * Real.exp h ^ 2)
    rw [add_one_mul, add] at near g2
    --> near : x ≤ u (j * S) * Real.exp h ^ S
    --> g2 : M * Real.exp (-(t * (u (j * S) * Real.exp h ^ S)) - 3 * trialF n w ζ (u (j * S) * Real.exp h ^ S)) ≤ env t (x * Real.exp h ^ 2)
    grw [between hζ hw hV t (up _) q1 ⟨ge, near⟩, Real.exp_add, ← mul_assoc]
    --> ⊢ 3.004 * Real.exp (0.105 * V * (Real.exp h ^ S - 1) ^ 2) * Real.exp (max (-(t * u (j * S)) - 3 * trialF n w ζ (u (j * S))) (-(t * (u (j * S) * Real.exp h ^ S)) - 3 * trialF n w ζ (u (j * S) * Real.exp h ^ S))) ≤ env t (x * Real.exp h ^ 2)
    rw [Real.exp_nat_mul] at hM
    --> hM : M = 3.004 * Real.exp (0.105 * V * (Real.exp h ^ S - 1) ^ 2)
    rw [← hM, max_def]
    --> ⊢ M * Real.exp (if -(t * u (j * S)) - 3 * trialF n w ζ (u (j * S)) ≤ -(t * (u (j * S) * Real.exp h ^ S)) - … then -(t * (u (j * S) * Real.exp h ^ S)) - 3 * trialF n w ζ (u (j * S) * Real.exp h ^ S) else -(t * u (j * S)) - 3 * trialF n w ζ (u (j * S))) ≤ env t (x * Real.exp h ^ 2)
    split_ifs <;> assumption

/-- What the checks at one node give. -/
theorem step (t0 : 0 < t) (h0 : 0 < h) (hζ : ∀ j, 0 < ζ j) (hw : ∑ j ∈ Finset.range n, w j = 1)
    (hV : ∑ j ∈ Finset.range n, |w j| = V) (u0 : 0 < u 0) (hu : ∀ i, u i = u 0 * Real.exp (i * h))
    (hα : ∀ j, u 0 ≤ α * ζ j) (hM : M = 3.004 * Real.exp (0.105 * V * (Real.exp (S * h) - 1) ^ 2))
    (left : load t (u 2) (M * Real.exp (1.5 * V * α)) < 1)
    (right : M * Real.exp (1.5 * V - t * u (nc * S)) < 0.047)
    (grid : ∀ j < nc + 1,
      load t (u (j * S + S + 2)) (M * Real.exp (-(t * u (j * S)) - 3 * trialF n w ζ (u (j * S)))) < 1)
    {res : ℝ} (hres : resid t (trialF n w ζ) (trialG n w ζ) ≤ res) (small : 10 ^ 23 * V * res < 1)
    (htrue : InEnv 1 t) :
    |F t - bethe t (trialF n w ζ) (trialG n w ζ)| ≤ 100000 * res ∧
      ∀ t', t * Real.exp (-h) ≤ t' → t' ≤ t → InEnv 1.001 t' := by
  have le {x : ℝ} (x0 : 0 < x) := trial_le t0 h0 hζ hw hV u0 hu hα hM left right grid x0
  --> le : ∀ {x : ℝ}, 0 < x → 3.004 * Real.exp (-(t * x) - 3 * trialF n w ζ x) ≤ env t (x * Real.exp h ^ 2)
  obtain ⟨close, sup⟩ := stability t0 hζ hw htrue fun x x0 => le_trans (by gcongr; /-> x : ℝ;  x0 : 0 < x  ⊢ 3 ≤ 3.004 -/ norm_num)
    ((le x0).trans (env_anti t0 x0.le (le_mul_of_one_le_right x0.le (one_le_pow₀ (Real.one_le_exp h0.le)))))
  --> close : |F t - bethe t (trialF n w ζ) (trialG n w ζ)| ≤ 10 ^ 5 * resid t (trialF n w ζ) (trialG n w ζ)
  --> sup : ∀ (u : ℝ), 0 < u → |trialF n w ζ u - lapF t u| ^ 3 ≤ (10 ^ 8 * ∑ j ∈ Finset.range n, |w j|) * resid t (trialF n w ζ) (trialG n w ζ)
  refine ⟨by grw [close, hres]; norm_num, fun t' lo hi x x0 => ?_⟩
  --> t' : ℝ;  lo : t * Real.exp (-h) ≤ t';  hi : t' ≤ t;  x : ℝ;  x0 : 0 < x
  --> ⊢ 1.001 * (3 * lapG t' x) ≤ env t' x
  have V0 : 0 ≤ V := by rw [← hV]; positivity
  have t0' : 0 < t' := lt_of_lt_of_le (by positivity) lo
  have y0 : 0 < x * t' / t := by positivity
  rw [Real.exp_neg, mul_inv_le_iff₀ (Real.exp_pos h)] at lo
  --> lo : t ≤ t' * Real.exp h
  have : x * t / t' ≤ x * t' / t * Real.exp h ^ 2 := by
    field_simp
    --> ⊢ t ^ 2 ≤ t' ^ 2 * Real.exp h ^ 2
    grw [lo, mul_pow]
  grw [lapG_compare t0' hi x0.le, ← env_compare t0' hi x0.le, ← env_anti t0 (by positivity) this, ← le y0,
    lapG_eq t0 y0.le]
  --> ⊢ 1.001 * (3 * Real.exp (-(t * (x * t' / t)) - 3 * lapF t (x * t' / t))) ≤ 3.004 * Real.exp (-(t * (x * t' / t)) - 3 * trialF n w ζ (x * t' / t))
  generalize x * t' / t = y at y0
  --> y : ℝ;  y0 : 0 < y
  --> ⊢ 1.001 * (3 * Real.exp (-(t * y) - 3 * lapF t y)) ≤ 3.004 * Real.exp (-(t * y) - 3 * trialF n w ζ y)
  have : trialF n w ζ y - lapF t y ≤ 0.00001 := le_of_abs_le <| le_of_pow_le_pow_left₀ three_ne_zero (by norm_num) <| by
    --> ⊢ |trialF n w ζ y - lapF t y| ^ 3 ≤ 1e-5 ^ 3
    grw [sup y y0, hV, hres]
    --> ⊢ 10 ^ 8 * V * res ≤ 1e-5 ^ 3
    linear_combination small / 10 ^ 15
  grw [show -(t * y) - 3 * lapF t y ≤ 0.00003 + (-(t * y) - 3 * trialF n w ζ y) by linear_combination 3 * this,
    Real.exp_add, ← mul_assoc, ← mul_assoc, Real.exp_bound_div_one_sub_of_interval (x := 0.00003) (by norm_num) (by norm_num)]
  --> ⊢ 1.001 * 3 * (1 / (1 - 3e-5)) * … ≤ 3.004 * Real.exp (-(t * y) - 3 * trialF n w ζ y)
  gcongr
  --> ⊢ 1.001 * 3 * (1 / (1 - 3e-5)) ≤ 3.004
  norm_num

end ER.Ver.EnvCheck

end

section -- ER.Ver.Induct


/-! The induction over the nodes, from large `t` down to `t1`. -/

namespace ER.Ver.Induct

theorem inEnv_one {q t : ℝ} (hq : 1 ≤ q) (h : InEnv q t) : InEnv 1 t := fun u hu =>
  le_trans (mul_le_mul_of_nonneg_right hq (by unfold lapG; positivity)) (h u hu)

theorem inEnv_large {t : ℝ} (ht : 3 < t) : InEnv 1 t :=
  inEnv_one (q := 1.01) (by norm_num) fun u hu => by
    --> ⊢ 1.01 * (3 * lapG t u) ≤ env t u
    grw [lapG_le_exp (by linarith) hu.le, exp_le_env ht.le hu.le]

theorem all_nodes {h : ℝ} {t : ℕ → ℝ} {nl nd ns : ℕ} (off : ℕ) (m : ℕ → ℕ) (h0 : 0 < h)
    (ht : ∀ k, t k = Real.exp ((off - m k) * h)) (large : ∀ k < nl + 1, 3 < t k)
    (dense : ∀ i < nd, m (nl + i) = m nl + i) (nd0 : 0 < nd) (small : ∀ j < ns + 1, t (nl + nd - 1 + j) < t1)
    (step : ∀ k < nl + nd + ns, InEnv 1 (t k) → ∀ t', t k * Real.exp (-h) ≤ t' → t' ≤ t k → InEnv 1.001 t') :
    InEnv 1.001 t1 ∧ ∀ k < nl + nd + ns, InEnv 1 (t k) := by
  have t0 (k : ℕ) : 0 < t k := ht k ▸ Real.exp_pos _
  have middle (i : ℕ) (hi : i < nd) : InEnv 1 (t (nl + i)) ∧ (t (nl + i) < t1 → InEnv 1.001 t1) := by
    induction i with
    | zero =>
      --> hi : 0 < nd  ⊢ InEnv 1 (t (nl + 0)) ∧ (t (nl + 0) < t1 → InEnv 1.001 t1)
      have := large (nl + 0) (by omega)
      --> this : 3 < t (nl + 0)
      exact ⟨inEnv_large this, fun lt => by linarith [show t1 ≤ 1 by norm_num [t1]]⟩
    | succ i ih =>
      --> ih : i < nd → InEnv 1 (t (nl + i)) ∧ (t (nl + i) < t1 → InEnv 1.001 t1);  hi : i + 1 < nd
      --> ⊢ InEnv 1 (t (nl + (i + 1))) ∧ (t (nl + (i + 1)) < t1 → InEnv 1.001 t1)
      obtain ⟨inside, past⟩ := ih (by omega)
      --> inside : InEnv 1 (t (nl + i));  past : t (nl + i) < t1 → InEnv 1.001 t1
      have next : t (nl + i) * Real.exp (-h) = t (nl + (i + 1)) := by
        rw [ht, ht, dense _ hi, dense i (by omega), ← Real.exp_add]
        --> ⊢ Real.exp ((↑off - ↑(m nl + i)) * h + -h) = Real.exp ((↑off - ↑(m nl + (i + 1))) * h)
        push_cast
        --> ⊢ Real.exp ((↑off - (↑(m nl) + ↑i)) * h + -h) = Real.exp ((↑off - (↑(m nl) + (↑i + 1))) * h)
        ring_nf
      have s := step _ (by omega) inside
      --> s : ∀ (t' : ℝ), t (nl + i) * Real.exp (-h) ≤ t' → t' ≤ t (nl + i) → InEnv 1.001 t'
      rw [← next]
      --> ⊢ InEnv 1 (t (nl + i) * Real.exp (-h)) ∧ (t (nl + i) * Real.exp (-h) < t1 → InEnv 1.001 t1)
      exact ⟨inEnv_one (by norm_num) (s _ le_rfl (mul_le_of_le_one_right (t0 _).le (by simpa using h0.le))),
        fun lt => (lt_or_ge _ _).elim past (s _ lt.le)⟩
  have h1 := (middle (nd - 1) (by omega)).2 (by rw [← Nat.add_sub_assoc nd0]; /-> ⊢ t (nl + nd - Nat.succ 0) < t1 -/ exact small 0 (by omega))
  --> h1 : InEnv 1.001 t1
  refine ⟨h1, fun k hk => ?_⟩
  --> k : ℕ;  hk : k < nl + nd + ns
  rcases lt_or_ge k nl with lt | ge
  --> lt : k < nl
  · exact inEnv_large (large k (by omega))
  --> ge : nl ≤ k
  obtain ⟨i, rfl⟩ := Nat.exists_eq_add_of_le ge
  --> i : ℕ;  hk : nl + i < nl + nd + ns;  ge : nl ≤ nl + i  ⊢ InEnv 1 (t (nl + i))
  rcases lt_or_ge i nd with lt | ge
  --> lt : i < nd
  · exact (middle i lt).1
  --> ge : nd ≤ i
  · exact small_env h1 (t0 _) (le_of_eq_of_le (congrArg t (by omega)) (small (i + 1 - nd) (by omega)).le)

end ER.Ver.Induct

end

section -- ER.Ver.Finish




/-! The verifier after the convolutions: from the trial functions' values to the bound on `value`. -/

namespace ER.Ver.Finish

open Numerics

/-- What a node's result `x` means, unless it is `FAIL`. -/
def NodeGood (k : ℕ) (x : ℝ) : Prop :=
  InEnv 1 (q_t k) → v_side * q_W k * F (q_t k) ≤ x ∧ ∀ t, q_t k * Real.exp (-q_h) ≤ t → t ≤ q_t k → InEnv 1.001 t

def GroupGood (g : ℕ) (x : ℝ) : Prop :=
  v_end (g + 1) ≤ v_end g ∧ ∃ each : ℕ → ℝ, x = ∑ j ∈ Finset.range (v_end g - v_end (g + 1)), each j ∧
    ∀ j < v_end g - v_end (g + 1), NodeGood (v_end (g + 1) + j) (each j)

noncomputable def weighted (n : ℕ) (f : ℕ → ℝ) : ℝ :=
  ∑ i ∈ Finset.range n, if v_kind i = 1 then f i else if v_kind i = 0 then 0 else v_om i * f i

/-- `FINISH` of gen/verify.py, from `G` on. -/
noncomputable def finish (k z0 nz u0 nu t tu ut : ℕ) (fit1 fit2 : Prop) [Decidable fit1] [Decidable fit2]
    (w yf yg : ℕ → ℝ) : ℝ :=
  let G (i : ℕ) : ℝ := if v_cut ≤ tu + i ∨ v_kind i = 0 ∧ i % v_stride ≠ 0 then 0 else Real.exp (yf i - v_ex (tu + i))
  let s1 := weighted nu fun i => if tu + i < v_cut then v_ee (tu + i) - G i else 0
  let s2 := weighted nu fun i => yg i * yf i
  let s3 := weighted nu fun i => (yg i - G i) ^ 2
  let V := ∑ j ∈ Finset.range nz, |w j|
  let err := q_inner_err nu V
  let res := q_h * s3 + err
  let val := q_h * (2 * s1 + s2)
  let M := 3.004 * Real.exp (0.105 * V * (Real.exp (v_stride * q_h) - 1) ^ 2)
  let nc := (v_const 4 - tu) / v_stride
  let load (x : ℝ) (i : ℕ) := (M * x + 1) * (v_mid (u0 + i) - v_pole (ut + i) - v_pole (tu + i))
  if (t + q_m k = v_off + q_off ∧ tu + v_off = u0 + t ∧ ut + t = u0 + v_off ∧ z0 ≤ t ∧ t < z0 + nz ∧
      fit1 ∧ fit2 ∧ nc * v_stride < nu ∧ tu + nc * v_stride < v_cut) ∧
    (V < q_V0 ∧ v_ex u0 < q_alpha * v_ex z0 ∧ v_ex u0 * v_ex (z0 + nz - 1) < q_beta ∧
      10 < q_h * v_ex z0 * v_ex (u0 + nu) ∧ 10 < q_h * v_ex v_cut ∧ 10 ^ 23 * V * res < 1) ∧
    load (Real.exp (1.5 * V * q_alpha)) 2 < 1 ∧ M * Real.exp (1.5 * V - v_ex (tu + nc * v_stride)) < 0.047 ∧
    ∀ j < nc + 1, load (G (j * v_stride)) (j * v_stride + v_stride + 2) < 1
  then v_side * q_W k * val + |v_side * q_W k| * (100000 * res + err) else 1000000000000000

theorem ex_pos (n : ℕ) : 0 < v_ex n := Real.exp_pos _

theorem ex_le (h0 : 0 < q_h) {a b : ℕ} (h : a ≤ b) : v_ex a ≤ v_ex b := by unfold v_ex; /-> ⊢ Real.exp ((↑a - ↑v_off) * q_h) ≤ Real.exp ((↑b - ↑v_off) * q_h) -/ gcongr

theorem ex_add (n i : ℕ) : v_ex (n + i) = v_ex n * Real.exp (i * q_h) := by
  rw [v_ex, v_ex, ← Real.exp_add, Nat.cast_add]
  --> ⊢ Real.exp ((↑n + ↑i - ↑v_off) * q_h) = Real.exp ((↑n - ↑v_off) * q_h + ↑i * q_h)
  ring_nf

theorem ex_mul {a b c : ℕ} (h : c + v_off = a + b) : v_ex c = v_ex a * v_ex b := by
  rify at h
  --> h : ↑c + ↑v_off = ↑a + ↑b
  simp only [v_ex, ← Real.exp_add, Real.exp_eq_exp]
  --> ⊢ (↑c - ↑v_off) * q_h = (↑a - ↑v_off) * q_h + (↑b - ↑v_off) * q_h
  linear_combination q_h * h

theorem weighted_eq {n : ℕ} {f g : ℕ → ℝ} (h : ∀ i < n, v_kind i ≠ 0 → f i = g i) :
    weighted n f = ∑ i ∈ Finset.range n, q_omega i * g i := by
  refine Finset.sum_congr rfl fun i hi => ?_
  --> i : ℕ;  hi : i ∈ Finset.range n
  --> ⊢ (if v_kind i = 1 then f i else if v_kind i = 0 then 0 else v_om i * f i) = q_omega i * g i
  have := h i (Finset.mem_range.1 hi)
  --> this : v_kind i ≠ 0 → f i = g i
  by_cases a : q_ni ≤ i
  --> a : q_ni ≤ i
  · simpa [v_kind, a, q_omega, a.not_gt] using this
  --> a : ¬q_ni ≤ i
  by_cases b : q_omega i = 0
  --> b : q_omega i = 0
  · simp [v_kind, v_om, a, b]
  --> b : ¬q_omega i = 0
  · simpa [v_kind, v_om, a, b] using this

theorem finish_good (hF : Facts) {k z0 nz u0 nu t tu ut : ℕ} {fit1 fit2 : Prop} [Decidable fit1] [Decidable fit2]
    {raw w yf yg : ℕ → ℝ} (hw : ∀ j, w j = if j = t - z0 then raw j + (1 - ∑ j ∈ Finset.range nz, raw j) else raw j)
    (fft : fit1 → fit2 → ∀ i < nu, yf i = -3 * trialF nz w (fun j => v_ex (z0 + j)) (v_ex (u0 + i)) ∧
      yg i = trialG nz w (fun j => v_ex (z0 + j)) (v_ex (u0 + i))) :
    finish k z0 nz u0 nu t tu ut fit1 fit2 w yf yg < 1000000000000000 →
      NodeGood k (finish k z0 nz u0 nu t tu ut fit1 fit2 w yf yg) := by
  unfold finish
  extract_lets G s1 s2 s3 V err res val M nc load
  --> G : ℕ → ℝ;  s1 s2 s3 V err res val M : ℝ;  nc : ℕ;  load : ℝ → ℕ → ℝ  ⊢ (long)
  refine iteInduction (motive := fun x => x < 1000000000000000 → NodeGood k x) ?_ fun _ h => (lt_irrefl _ h).elim
  rintro ⟨⟨ht, htu, hut, zt, tz, f1, f2, cnu, ccut⟩, ⟨hV, hα, hβ, far, cut, small⟩, left, right, grid⟩ - inside
  --> ht : t + q_m k = v_off + q_off;  htu : tu + v_off = u0 + t;  hut : ut + t = u0 + v_off;  zt : z0 ≤ t
  --> tz : t < z0 + nz;  f1 : fit1;  f2 : fit2;  cnu : nc * v_stride < nu
  --> ccut : tu + nc * v_stride < v_cut;  hV : V < q_V0;  hα : v_ex u0 < q_alpha * v_ex z0
  --> hβ : v_ex u0 * v_ex (z0 + nz - 1) < q_beta;  far : 10 < q_h * v_ex z0 * v_ex (u0 + nu)
  --> cut : 10 < q_h * v_ex v_cut;  small : 10 ^ 23 * V * res < 1
  --> left : load (Real.exp (1.5 * V * q_alpha)) 2 < 1
  --> right : M * Real.exp (1.5 * V - v_ex (tu + nc * v_stride)) < 47e-3
  --> grid : ∀ j < nc + 1, load (G (j * v_stride)) (j * v_stride + v_stride + 2) < 1
  --> inside : InEnv 1 (q_t k)
  --> ⊢ v_side * q_W k * F (q_t k) ≤ v_side * q_W k * val + |v_side * q_W k| * (100000 * res + err) ∧ ∀ (t : ℝ), q_t k * Real.exp (-q_h) ≤ t → t ≤ q_t k → InEnv 1.001 t
  specialize fft f1 f2
  --> fft : ∀ i < nu, yf i = -3 * trialF nz w (fun j => v_ex (z0 + j)) (v_ex (u0 + i)) ∧ yg i = trialG nz w (fun j => v_ex (z0 + j)) (v_ex (u0 + i))
  have h0 := q_h_pos hF
  --> h0 : 0 < q_h
  have et : q_t k = v_ex t := by
    rify at ht
    --> ht : ↑t + ↑(q_m k) = ↑v_off + ↑q_off
    simp only [v_ex, q_t, Real.exp_eq_exp]
    --> ⊢ (↑q_off - ↑(q_m k)) * q_h = (↑t - ↑v_off) * q_h
    linear_combination -q_h * ht
  rw [et] at inside ⊢
  --> inside : InEnv 1 (v_ex t)
  --> ⊢ v_side * q_W k * F (v_ex t) ≤ … ∧ ∀ (t_1 : ℝ), v_ex t * Real.exp (-q_h) ≤ t_1 → t_1 ≤ v_ex t → InEnv 1.001 t_1
  have etu (i : ℕ) : v_ex (tu + i) = v_ex t * v_ex (u0 + i) := ex_mul (by omega)
  have eload (x : ℝ) (i : ℕ) : EnvCheck.load (v_ex t) (v_ex (u0 + i)) (M * x) = load x i := by
    rw [EnvCheck.load, ← etu, div_eq_of_eq_mul (ex_pos t).ne' (ex_mul (a := ut + i) (by omega))]
    --> ⊢ (M * x + 1) * (0.955 - 0.45 / (1.2 + v_ex (u0 + i)) - 0.25 / (1 + 2 * v_ex (ut + i)) - 0.25 / (1 + 2 * v_ex (tu + i))) = load x i
    rfl
  have sum : ∑ j ∈ Finset.range nz, w j = 1 := by
    have (j : ℕ) : w j = raw j + if j = t - z0 then 1 - ∑ j ∈ Finset.range nz, raw j else 0 := by
      rw [hw, add_ite, add_zero]
    simp [this, Finset.sum_add_distrib, show t - z0 < nz by omega]
  have skip (i : ℕ) (x : ℝ) : (if tu + i < v_cut then x else 0) = x ∨
      (if tu + i < v_cut then x else 0) = 0 ∧ 10 ≤ q_h * v_ex t * v_ex (u0 + i) := by
    split_ifs with c
    --> c : tu + i < v_cut  ⊢ x = x ∨ x = 0 ∧ 10 ≤ q_h * v_ex t * v_ex (u0 + i)
    exacts [.inl rfl, .inr ⟨rfl, by grw [cut, mul_assoc, ← etu, ex_le h0 (not_lt.1 c)]⟩]
  obtain ⟨eB, eR⟩ := inner_rule hF (v_ex t) _ _ V nz nu w (fun j => v_ex (z0 + j)) (fun i => v_ex (u0 + i)) _ _
    (ex_pos z0) (ex_le h0 zt) (ex_le h0 (by omega)) (fun j hj => ⟨ex_le h0 (by omega), ex_le h0 (by omega)⟩)
    sum le_rfl hV.le (ex_pos _) (ex_add u0) hα.le hβ.le far.le (fun i _ => skip i _) fun i _ => skip i _
  --> eR : resid (v_ex t) (trialF nz w fun j => v_ex (z0 + j)) (trialG nz w fun j => v_ex (z0 + j)) ≤ q_h * ∑ i ∈ Finset.range nu, q_omega i * (trialG nz w (fun j => v_ex (z0 + j)) (v_ex (u0 + i)) - if tu + i < v_cut then Real.exp (-(v_ex t * v_ex (u0 + i)) - 3 * trialF nz w (fun j => v_ex (z0 + j)) (v_ex (u0 + i))) else 0) ^ 2 + q_inner_err nu V
  have step := EnvCheck.step (u := fun i => v_ex (u0 + i)) (V := V) (M := M) (nc := nc) (res := res) (ex_pos t) h0
    (fun j => ex_pos (z0 + j)) sum rfl (ex_pos _) (ex_add u0)
    (fun j => hα.le.trans (mul_le_mul_of_nonneg_left (ex_le h0 (by omega))
      (pos_of_mul_pos_left ((ex_pos _).trans hα) (ex_pos _).le).le))
    rfl ((eload ..).trans_lt left) (by rwa [← etu])
  generalize trialF nz w (fun j => v_ex (z0 + j)) = f, trialG nz w (fun j => v_ex (z0 + j)) = g at fft eB eR step
  --> f g : ℝ → ℝ;  fft : ∀ i < nu, yf i = -3 * f (v_ex (u0 + i)) ∧ yg i = g (v_ex (u0 + i))
  --> eB : |bethe (v_ex t) f g - q_h * ∑ i ∈ Finset.range nu, q_omega i * (((2 * if tu + i < v_cut then Real.exp (-(v_ex t * v_ex (u0 + i))) else 0) - 2 * if tu + i < v_cut then Real.exp (-(v_ex t * v_ex (u0 + i)) - 3 * f (v_ex (u0 + i))) else 0) - 3 * g (v_ex (u0 + i)) * f (v_ex (u0 + i)))| ≤ q_inner_err nu V
  --> eR : resid (v_ex t) f g ≤ q_h * ∑ i ∈ Finset.range nu, q_omega i * (g (v_ex (u0 + i)) - if tu + i < v_cut then Real.exp (-(v_ex t * v_ex (u0 + i)) - 3 * f (v_ex (u0 + i))) else 0) ^ 2 + q_inner_err nu V
  --> step : (∀ j < nc + 1, EnvCheck.load (v_ex t) (v_ex (u0 + (j * v_stride + v_stride + 2))) (M * Real.exp (-(v_ex t * v_ex (u0 + j * v_stride)) - 3 * f (v_ex (u0 + j * v_stride)))) < 1) → resid (v_ex t) f g ≤ res → 10 ^ 23 * V * res < 1 → InEnv 1 (v_ex t) → |F (v_ex t) - bethe (v_ex t) f g| ≤ 100000 * res ∧ ∀ (t' : ℝ), v_ex t * Real.exp (-q_h) ≤ t' → t' ≤ v_ex t → InEnv 1.001 t'
  have eG {i : ℕ} (hi : i < nu) (use : v_kind i = 0 → i % v_stride = 0) :
      G i = if tu + i < v_cut then Real.exp (-(v_ex t * v_ex (u0 + i)) - 3 * f (v_ex (u0 + i))) else 0 := by
    split_ifs
    --> h✝ : tu + i < v_cut  ⊢ G i = Real.exp (-(v_ex t * v_ex (u0 + i)) - 3 * f (v_ex (u0 + i)))
    · exact (if_neg (by omega)).trans (by rw [etu, (fft i hi).1]; /-> ⊢ Real.exp (-3 * f (v_ex (u0 + i)) - v_ex t * v_ex (u0 + i)) = … -/ ring_nf)
    --> h✝ : ¬tu + i < v_cut  ⊢ G i = 0
    · exact if_pos (by omega)
  obtain ⟨close, next⟩ := step (fun j hj => by
      --> j : ℕ;  hj : j < nc + 1
      --> ⊢ EnvCheck.load (v_ex t) (v_ex (u0 + (j * v_stride + v_stride + 2))) (M * Real.exp (-(v_ex t * v_ex (u0 + j * v_stride)) - 3 * f (v_ex (u0 + j * v_stride)))) < 1
      have : j * v_stride ≤ nc * v_stride := Nat.mul_le_mul_right _ (by omega)
      have := grid j hj
      --> this : load (G (j * v_stride)) (j * v_stride + v_stride + 2) < 1
      rwa [eG (by omega) (by simp), if_pos (by omega), ← eload] at this)
    (eR.trans_eq (congrArg (q_h * · + err) (weighted_eq fun i hi use => by
      --> i : ℕ;  hi : i < nu;  use : v_kind i ≠ 0
      --> ⊢ (yg i - G i) ^ 2 = (g (v_ex (u0 + i)) - if tu + i < v_cut then Real.exp (-(v_ex t * v_ex (u0 + i)) - 3 * f (v_ex (u0 + i))) else 0) ^ 2
      rw [eG hi (absurd · use), (fft i hi).2]).symm)) small inside
  --> close : |F (v_ex t) - bethe (v_ex t) f g| ≤ 100000 * res
  --> next : ∀ (t' : ℝ), v_ex t * Real.exp (-q_h) ≤ t' → t' ≤ v_ex t → InEnv 1.001 t'
  have : |F (v_ex t) - val| ≤ 100000 * res + err := by
    refine (abs_sub_le _ _ _).trans (add_le_add close (le_of_eq_of_le (congrArg (|_ - q_h * ·|) ?_) eB))
    --> ⊢ 2 * s1 + s2 = ∑ i ∈ Finset.range nu, q_omega i * (((2 * if tu + i < v_cut then Real.exp (-(v_ex t * v_ex (u0 + i))) else 0) - 2 * if tu + i < v_cut then Real.exp (-(v_ex t * v_ex (u0 + i)) - 3 * f (v_ex (u0 + i))) else 0) - 3 * g (v_ex (u0 + i)) * f (v_ex (u0 + i)))
    refine .trans ?_ (weighted_eq (f := fun i => 2 * (if tu + i < v_cut then v_ee (tu + i) - G i else 0) + yg i * yf i)
      fun i hi use => ?_)
    --> ⊢ 2 * s1 + s2 = weighted nu fun i => (2 * if tu + i < v_cut then v_ee (tu + i) - G i else 0) + yg i * yf i
    · simp only [s1, s2, weighted, Finset.mul_sum, ← Finset.sum_add_distrib]
      exact Finset.sum_congr rfl fun i _ => by split_ifs <;> ring
    --> i : ℕ;  hi : i < nu;  use : v_kind i ≠ 0
    --> ⊢ (2 * if tu + i < v_cut then v_ee (tu + i) - G i else 0) + yg i * yf i = … - …
    · rw [eG hi (absurd · use), (fft i hi).1, (fft i hi).2, v_ee, etu]
      --> ⊢ (2 * if tu + i < v_cut then … - … else 0) + g (v_ex (u0 + i)) * (-3 * f (v_ex (u0 + i))) = ((2 * if tu + i < v_cut then Real.exp (-(v_ex t * v_ex (u0 + i))) else 0) - 2 * if tu + i < v_cut then Real.exp (-(v_ex t * v_ex (u0 + i)) - 3 * f (v_ex (u0 + i))) else 0) - …
      split_ifs <;> ring
  refine ⟨?_, next⟩
  --> ⊢ v_side * q_W k * F (v_ex t) ≤ v_side * q_W k * val + |v_side * q_W k| * (100000 * res + err)
  grw [← this, ← abs_mul, ← le_abs_self]
  --> ⊢ v_side * q_W k * F (v_ex t) ≤ v_side * q_W k * val + v_side * q_W k * (F (v_ex t) - val)
  exact le_of_eq (by ring)

theorem group_good {g : ℕ} {each : ℕ → ℝ} (le : v_end (g + 1) ≤ v_end g)
    (h : ∀ j < v_end g - v_end (g + 1), NodeGood (v_end (g + 1) + j) (each j)) :
    GroupGood g (∑ j ∈ Finset.range (v_end g - v_end (g + 1)), each j) := ⟨le, each, rfl, h⟩

theorem total (hF : Facts) (good : ∀ g, v_group g < 1000000000000000 → GroupGood g (v_group g)) :
    v_side * value ≤ v_bound := by
  obtain ⟨top, bottom, large, dense, nd0, small, pass, final⟩ := hF.2.2.1
  --> top : v_end 0 = q_n;  bottom : v_end v_ng = 0;  large : ∀ k < q_nl + 1, 3 < q_t k
  --> dense : ∀ i < q_nd, q_m (q_nl + i) = q_m q_nl + i;  nd0 : 0 < q_nd
  --> small : ∀ j < q_ns + 1, q_t (q_nl + q_nd - 1 + j) < q_t1
  --> pass : ∀ g < v_ng, v_group g < 1000000000000000
  --> final : ∑ g ∈ Finset.range v_ng, v_group g + q_outer_err - v_bound < 0
  generalize v_group = x at good pass final
  --> x : ℕ → ℝ;  good : ∀ (g : ℕ), x g < 1000000000000000 → GroupGood g (x g)
  --> pass : ∀ g < v_ng, x g < 1000000000000000
  --> final : ∑ g ∈ Finset.range v_ng, x g + q_outer_err - v_bound < 0
  have key (n : ℕ) (hn : n ≤ v_ng) : v_end n ≤ q_n ∧ (∀ k < q_n, v_end n ≤ k → ∃ y, NodeGood k y) ∧
      ((∀ k < q_n, InEnv 1 (q_t k)) →
        ∑ k ∈ Finset.Ico (v_end n) q_n, v_side * q_W k * F (q_t k) ≤ ∑ g ∈ Finset.range n, x g) := by
    induction n with
    --> hn : 0 ≤ v_ng
    --> ⊢ v_end 0 ≤ q_n ∧ (∀ k < q_n, v_end 0 ≤ k → ∃ y, NodeGood k y) ∧ ((∀ k < q_n, InEnv 1 (q_t k)) → ∑ k ∈ Finset.Ico (v_end 0) q_n, v_side * q_W k * F (q_t k) ≤ ∑ g ∈ Finset.range 0, x g)
    | zero => exact ⟨top.le, by omega, by simp [top]⟩
    | succ n ih =>
      --> ih : n ≤ v_ng → v_end n ≤ q_n ∧ (∀ k < q_n, v_end n ≤ k → ∃ y, NodeGood k y) ∧ ((∀ k < q_n, InEnv 1 (q_t k)) → ∑ k ∈ Finset.Ico (v_end n) q_n, v_side * q_W k * F (q_t k) ≤ ∑ g ∈ Finset.range n, x g)
      --> hn : n + 1 ≤ v_ng
      --> ⊢ v_end (n + 1) ≤ q_n ∧ (∀ k < q_n, v_end (n + 1) ≤ k → ∃ y, NodeGood k y) ∧ ((∀ k < q_n, InEnv 1 (q_t k)) → ∑ k ∈ Finset.Ico (v_end (n + 1)) q_n, v_side * q_W k * F (q_t k) ≤ ∑ g ∈ Finset.range (n + 1), x g)
      obtain ⟨le, nodes, sum⟩ := ih (by omega)
      --> le : v_end n ≤ q_n;  nodes : ∀ k < q_n, v_end n ≤ k → ∃ y, NodeGood k y
      --> sum : (∀ k < q_n, InEnv 1 (q_t k)) → ∑ k ∈ Finset.Ico (v_end n) q_n, v_side * q_W k * F (q_t k) ≤ ∑ g ∈ Finset.range n, x g
      obtain ⟨le', each, e, nodes'⟩ := good n (pass n hn)
      --> le' : v_end (n + 1) ≤ v_end n;  each : ℕ → ℝ
      --> e : x n = ∑ j ∈ Finset.range (v_end n - v_end (n + 1)), each j
      --> nodes' : ∀ j < v_end n - v_end (n + 1), NodeGood (v_end (n + 1) + j) (each j)
      refine ⟨le'.trans le, fun k hk ge => (le_or_gt _ _).elim (nodes k hk) fun lt => ?_, fun inside => ?_⟩
      --> k : ℕ;  hk : k < q_n;  ge : v_end (n + 1) ≤ k;  lt : k < v_end n  ⊢ ∃ y, NodeGood k y
      · obtain ⟨j, rfl⟩ := Nat.exists_eq_add_of_le ge
        --> j : ℕ;  hk : v_end (n + 1) + j < q_n;  ge : v_end (n + 1) ≤ v_end (n + 1) + j
        --> lt : v_end (n + 1) + j < v_end n  ⊢ ∃ y, NodeGood (v_end (n + 1) + j) y
        exact ⟨_, nodes' j (by omega)⟩
      --> inside : ∀ k < q_n, InEnv 1 (q_t k)
      --> ⊢ ∑ k ∈ Finset.Ico (v_end (n + 1)) q_n, v_side * q_W k * F (q_t k) ≤ ∑ g ∈ Finset.range (n + 1), x g
      rw [Finset.sum_range_succ_comm, ← Finset.sum_Ico_consecutive _ le' le, e, Finset.sum_Ico_eq_sum_range]
      --> ⊢ ∑ k ∈ Finset.range (v_end n - v_end (n + 1)), v_side * q_W (v_end (n + 1) + k) * F (q_t (v_end (n + 1) + k)) + ∑ i ∈ Finset.Ico (v_end n) q_n, v_side * q_W i * F (q_t i) ≤ ∑ j ∈ Finset.range (v_end n - v_end (n + 1)), each j + ∑ x_1 ∈ Finset.range n, x x_1
      refine add_le_add (Finset.sum_le_sum fun j hj => ?_) (sum inside)
      --> j : ℕ;  hj : j ∈ Finset.range (v_end n - v_end (n + 1))
      --> ⊢ v_side * q_W (v_end (n + 1) + j) * F (q_t (v_end (n + 1) + j)) ≤ each j
      rw [Finset.mem_range] at hj
      --> hj : j < v_end n - v_end (n + 1)
      exact (nodes' j hj (inside _ (by omega))).1
  obtain ⟨-, nodes, sum⟩ := key v_ng le_rfl
  --> nodes : ∀ k < q_n, v_end v_ng ≤ k → ∃ y, NodeGood k y
  --> sum : (∀ k < q_n, InEnv 1 (q_t k)) → ∑ k ∈ Finset.Ico (v_end v_ng) q_n, v_side * q_W k * F (q_t k) ≤ ∑ g ∈ Finset.range v_ng, x g
  obtain ⟨h1, inside⟩ := Induct.all_nodes (t := q_t) q_off q_m (q_h_pos hF) (fun _ => rfl) large dense nd0 small
    fun k hk h => (nodes k hk (by omega)).elim fun _ g => (g h).2
  --> h1 : InEnv 1.001 t1;  inside : ∀ k < q_nl + q_nd + q_ns, InEnv 1 (q_t k)
  specialize sum inside
  --> sum : ∑ k ∈ Finset.Ico (v_end v_ng) q_n, v_side * q_W k * F (q_t k) ≤ ∑ g ∈ Finset.range v_ng, x g
  simp only [bottom, ← Finset.range_eq_Ico, mul_assoc, ← Finset.mul_sum] at sum
  --> sum : v_side * ∑ i ∈ Finset.range q_n, q_W i * F (q_t i) ≤ ∑ g ∈ Finset.range v_ng, x g
  have : v_side * (value - ∑ k ∈ Finset.range q_n, q_W k * F (q_t k)) ≤ q_outer_err :=
    le_of_abs_le (by simpa only [v_side, abs_mul, abs_neg, abs_one, one_mul] using outer_rule hF h1)
  linear_combination this + sum + final

end ER.Ver.Finish

end

section -- ER.Ver.Eig


/-! Bruun's convolution: sequences that satisfy a three-term recurrence, and the binary splitting of one block. -/

namespace ER.Ver

open Finset

/-- `E` is killed by `z ^ m + z ^ (-m) - c`, where `z` is the shift. -/
def Eig (m : ℤ) (c : ℝ) (E : ℤ → ℝ) : Prop := ∀ J, E (J + m) + E (J - m) = c * E J

/-- `cheb (2 cos θ) q = 2 cos (q θ)`. -/
def cheb (c : ℝ) : ℕ → ℝ
  | 0 => 2
  | 1 => c
  | q + 2 => c * cheb c (q + 1) - cheb c q

theorem cheb_neg (c : ℝ) (q : ℕ) : cheb (-c) q = (-1) ^ q * cheb c q := by
  induction q using Nat.twoStepInduction with
  --> ⊢ cheb (-c) 0 = (-1) ^ 0 * cheb c 0
  | zero => simp [cheb]
  --> ⊢ cheb (-c) 1 = (-1) ^ 1 * cheb c 1
  | one => simp [cheb]
  --> h0 : cheb (-c) q = (-1) ^ q * cheb c q;  h1 : cheb (-c) (q + 1) = (-1) ^ (q + 1) * cheb c (q + 1)
  --> ⊢ cheb (-c) (q + 2) = (-1) ^ (q + 2) * cheb c (q + 2)
  | more q h0 h1 => rw [cheb, cheb, h0, h1]; /-> ⊢ -c * ((-1) ^ (q + 1) * cheb c (q + 1)) - (-1) ^ q * cheb c q = (-1) ^ (q + 2) * (c * cheb c (q + 1) - cheb c q) -/ ring

theorem Eig.at {m : ℤ} {c : ℝ} {E : ℤ → ℝ} (h : Eig m c E) (a b d : ℤ) (ha : a = b + m := by omega)
    (hd : d = b - m := by omega) : E a + E d = c * E b := ha ▸ hd ▸ h b

theorem Eig.mul {m : ℤ} {c : ℝ} {E : ℤ → ℝ} (h : Eig m c E) (q : ℕ) : Eig (q * m) (cheb c q) E := by
  intro J
  --> J : ℤ  ⊢ E (J + ↑q * m) + E (J - ↑q * m) = cheb c q * E J
  induction q using Nat.twoStepInduction with
  --> ⊢ E (J + ↑0 * m) + E (J - ↑0 * m) = cheb c 0 * E J
  | zero => simp [cheb, two_mul]
  --> ⊢ E (J + ↑1 * m) + E (J - ↑1 * m) = cheb c 1 * E J
  | one => simpa [cheb] using h J
  | more q h0 h1 =>
    --> h0 : E (J + ↑q * m) + E (J - ↑q * m) = cheb c q * E J
    --> h1 : E (J + ↑(q + 1) * m) + E (J - ↑(q + 1) * m) = cheb c (q + 1) * E J
    --> ⊢ E (J + ↑(q + 2) * m) + E (J - ↑(q + 2) * m) = cheb c (q + 2) * E J
    rw [cheb]
    --> ⊢ E (J + ↑(q + 2) * m) + E (J - ↑(q + 2) * m) = (c * cheb c (q + 1) - cheb c q) * E J
    push_cast at h1 ⊢
    --> h1 : E (J + (↑q + 1) * m) + E (J - (↑q + 1) * m) = cheb c (q + 1) * E J
    --> ⊢ E (J + (↑q + 2) * m) + E (J - (↑q + 2) * m) = (c * cheb c (q + 1) - cheb c q) * E J
    linear_combination c * h1 - h0 + h.at (J + (q + 2) * m) (J + (q + 1) * m) (J + q * m) (by ring) (by ring)
      + h.at (J - q * m) (J - (q + 1) * m) (J - (q + 2) * m) (by ring) (by ring)

theorem Eig.conv {m : ℤ} {c : ℝ} {E : ℤ → ℝ} (h : Eig m c E) (n : ℕ) (X : ℕ → ℝ) (z : ℕ → ℤ) :
    Eig m c fun J => ∑ j ∈ range n, X j * E (J - z j) := by
  intro J
  --> J : ℤ
  --> ⊢ (fun J => ∑ j ∈ range n, X j * E (J - z j)) (J + m) + (fun J => ∑ j ∈ range n, X j * E (J - z j)) (J - m) = c * (fun J => ∑ j ∈ range n, X j * E (J - z j)) J
  rw [← sum_add_distrib, mul_sum]
  --> ⊢ ∑ x ∈ range n, (X x * E (J + m - z x) + X x * E (J - m - z x)) = ∑ i ∈ range n, c * (X i * E (J - z i))
  exact sum_congr rfl fun j _ => by linear_combination X j * h.at (J + m - z j) (J - z j) (J - m - z j)

open Polynomial Polynomial.Chebyshev in
theorem exists_eig {m : ℕ} (hm : 0 < m) (c : ℝ) (K : ℕ → ℝ) :
    ∃ E, Eig m c E ∧ ∀ i < 2 * m, E (i - m) = K i := by
  have hm' : (m : ℤ) ≠ 0 := by omega
  let E (J : ℤ) := (S ℝ (J / m)).eval c * K ((J % m).toNat + m) - (S ℝ (J / m - 1)).eval c * K (J % m).toNat
  have key (J q : ℤ) : E (J + q * m) =
      (S ℝ (J / m + q)).eval c * K ((J % m).toNat + m) - (S ℝ (J / m - 1 + q)).eval c * K (J % m).toNat := by
    simp only [E, Int.add_mul_ediv_right _ _ hm', Int.add_mul_emod_self_right, add_sub_right_comm]
  refine ⟨E, fun J => ?_, fun i hi => ?_⟩
  --> J : ℤ  ⊢ E (J + ↑m) + E (J - ↑m) = c * E J
  · rw [show J + m = J + 1 * m by ring, show J - m = J + -1 * m by ring, key, key]
    --> ⊢ eval c (S ℝ (J / ↑m + 1)) * K ((J % ↑m).toNat + m) - eval c (S ℝ (J / ↑m - 1 + 1)) * K (J % ↑m).toNat + (eval c (S ℝ (J / ↑m + -1)) * K ((J % ↑m).toNat + m) - eval c (S ℝ (J / ↑m - 1 + -1)) * K (J % ↑m).toNat) = c * E J
    simp only [E, S_add_one, ← sub_eq_add_neg, eval_sub, eval_mul, eval_X]
    --> ⊢ (c * eval c (S ℝ (J / ↑m)) - eval c (S ℝ (J / ↑m - 1))) * K ((J % ↑m).toNat + m) - (c * eval c (S ℝ (J / ↑m - 1)) - eval c (S ℝ (J / ↑m - 1 - 1))) * K (J % ↑m).toNat + (eval c (S ℝ (J / ↑m - 1)) * K ((J % ↑m).toNat + m) - eval c (S ℝ (J / ↑m - 1 - 1)) * K (J % ↑m).toNat) = c * (eval c (S ℝ (J / ↑m)) * K ((J % ↑m).toNat + m) - eval c (S ℝ (J / ↑m - 1)) * K (J % ↑m).toNat)
    ring
  --> i : ℕ;  hi : i < 2 * m
  · obtain h | h := lt_or_ge i m
    --> h : i < m
    · rw [show (i : ℤ) - m = i + -1 * m by ring, key, Int.ediv_eq_zero_of_lt (by omega) (by omega),
        Int.emod_eq_of_lt (by omega) (by omega)]
      --> ⊢ eval c (S ℝ (0 + -1)) * K ((↑i).toNat + m) - eval c (S ℝ (0 - 1 + -1)) * K (↑i).toNat = K i
      simp [S_neg_two]
    --> h : m ≤ i
    · obtain ⟨i, rfl⟩ := Nat.exists_eq_add_of_le' h
      --> hi : i + m < 2 * m;  h : m ≤ i + m  ⊢ E (↑(i + m) - ↑m) = K (i + m)
      rw [show ((i + m : ℕ) : ℤ) - m = i + 0 * m by omega, key, Int.ediv_eq_zero_of_lt (by omega) (by omega),
        Int.emod_eq_of_lt (by omega) (by omega)]
      --> ⊢ eval c (S ℝ (0 + 0)) * K ((↑i).toNat + m) - eval c (S ℝ (0 - 1 + 0)) * K (↑i).toNat = K (i + m)
      simp

/-- `Y` is the convolution of `X` with the sequence that extends `m * K` by the recurrence. -/
def Block (m : ℕ) (c : ℝ) (K X Y : ℕ → ℝ) : Prop :=
  ∀ E, Eig m c E → (∀ i < 2 * m, E (i - m) = m * K i) →
    ∀ i < 2 * m, Y i = ∑ j ∈ range (2 * m), X j * E (i - j)

theorem block_leaf {c : ℝ} {K X Y : ℕ → ℝ} (h0 : Y 0 = K 1 * (X 0 + X 1) + (K 0 - K 1) * X 1)
    (h1 : Y 1 = K 1 * (X 0 + X 1) + ((c - 1) * K 1 - K 0) * X 0) : Block 1 c K X Y := by
  intro E hE hK i hi
  --> E : ℤ → ℝ;  hE : Eig (↑1) c E;  hK : ∀ i < 2 * 1, E (↑i - ↑1) = ↑1 * K i;  i : ℕ;  hi : i < 2 * 1
  --> ⊢ Y i = ∑ j ∈ range (2 * 1), X j * E (↑i - ↑j)
  have k0 : E (-1) = K 0 := by simpa using hK 0 (by omega)
  have k1 : E 0 = K 1 := by simpa using hK 1 (by omega)
  have k2 : E 1 = c * K 1 - K 0 := by rw [← k0, ← k1, ← hE.at 1 0 (-1)]; /-> ⊢ E 1 = E 1 + E (-1) - E (-1) -/ ring
  obtain rfl | rfl : i = 0 ∨ i = 1 := by omega
  --> ⊢ Y 0 = ∑ j ∈ range (2 * 1), X j * E (↑0 - ↑j)
  all_goals simp [sum_range_succ, h0, h1, k0, k1, k2]; ring

/-- The reduction of the kernel and the input to one factor of the modulus. -/
structure Child (m : ℕ) (c σ : ℝ) (K X K' X' : ℕ → ℝ) : Prop where
  ker : ∀ i, K' i = c * K (i + m) + σ * (K i + K (i + 2 * m))
  low : ∀ i < m, X' i = (X (i + m) - X (i + 3 * m)) / c + σ * X i
  high : ∀ i < m, X' (i + m) = (X (i + 2 * m) - X i) / c + σ * X (i + 3 * m)

theorem sum_range_halves (m : ℕ) (f : ℕ → ℝ) : ∑ j ∈ range (2 * m), f j = ∑ j ∈ range m, (f j + f (j + m)) := by
  simp only [two_mul, sum_range_add, sum_add_distrib, add_comm m]

theorem Child.conv {m : ℕ} {c σ : ℝ} {K X K' X' Y' : ℕ → ℝ} (h : Child m c σ K X K' X') (hc : c ≠ 0)
    (hσ : σ = 1 ∨ σ = -1) (hB : Block m (σ * c) K' X' Y') {E : ℤ → ℝ} (hE : Eig (2 * m : ℕ) (c ^ 2 - 2) E)
    (hK : ∀ i < 2 * (2 * m), E (i - (2 * m : ℕ)) = (2 * m : ℕ) * K i) :
    ∃ E', (∀ J, E' J = (E J + σ * (E (J + m) + E (J - m)) / c) / 2) ∧ Eig m (σ * c) E' ∧
      ∀ i < 2 * m, Y' i = ∑ j ∈ range (2 * (2 * m)), X j * E' ((i + m : ℕ) - j) := by
  obtain ⟨E', e⟩ : ∃ E' : ℤ → ℝ, ∀ J, E' J = (E J + σ * (E (J + m) + E (J - m)) / c) / 2 := ⟨_, fun _ => rfl⟩
  have hE' : Eig m (σ * c) E' := fun J => by
    --> J : ℤ  ⊢ E' (J + ↑m) + E' (J - ↑m) = σ * c * E' J
    simp only [e, add_sub_cancel_right, sub_add_cancel, eq_sub_of_add_eq (hE.at (J + m + m) J (J - m - m))]
    --> ⊢ (E (J + ↑m) + σ * ((c ^ 2 - 2) * E J - E (J - ↑m - ↑m) + E J) / c) / 2 + (E (J - ↑m) + σ * (E J + E (J - ↑m - ↑m)) / c) / 2 = σ * c * ((E J + σ * (E (J + ↑m) + E (J - ↑m)) / c) / 2)
    obtain rfl | rfl := hσ <;> field_simp <;> ring
  refine ⟨E', e, hE', fun i hi => ?_⟩
  --> i : ℕ;  hi : i < 2 * m
  rw [hB (fun J => c * E' J) (fun J => by linear_combination c * hE' J) (fun i hi => ?_) i hi]
  --> ⊢ ∑ j ∈ range (2 * m), X' j * (c * E' (↑i - ↑j)) = ∑ j ∈ range (2 * (2 * m)), X j * E' (↑(i + m) - ↑j)
  · simp only [sum_range_halves]
    --> ⊢ ∑ j ∈ range m, (X' j * (c * E' (↑i - ↑j)) + X' (j + m) * (c * E' (↑i - ↑(j + m)))) = ∑ j ∈ range m, (X j * E' (↑(i + m) - ↑j) + X (j + 2 * m) * E' (↑(i + m) - ↑(j + 2 * m)) + (X (j + m) * E' (↑(i + m) - ↑(j + m)) + X (j + m + 2 * m) * E' (↑(i + m) - ↑(j + m + 2 * m))))
    refine sum_congr rfl fun j hj => ?_
    --> j : ℕ;  hj : j ∈ range m  ⊢ X' j * (c * E' (↑i - ↑j)) + … = … + …
    rw [h.low j (mem_range.1 hj), h.high j (mem_range.1 hj), show j + m + 2 * m = j + 3 * m by omega,
      show ((i + m : ℕ) : ℤ) - (j + m : ℕ) = i - j by omega,
      show ((i + m : ℕ) : ℤ) - (j + 2 * m : ℕ) = i - (j + m : ℕ) by omega,
      eq_sub_of_add_eq (hE'.at ((i + m : ℕ) - j) (i - j) (i - (j + m : ℕ))),
      eq_sub_of_add_eq' (hE'.at (i - j) (i - (j + m : ℕ)) ((i + m : ℕ) - (j + 3 * m : ℕ)))]
    --> ⊢ ((X (j + m) - X (j + 3 * m)) / c + σ * X j) * (c * E' (↑i - ↑j)) + ((X (j + 2 * m) - X j) / c + σ * X (j + 3 * m)) * (c * E' (↑i - ↑(j + m))) = X j * (σ * c * E' (↑i - ↑j) - E' (↑i - ↑(j + m))) + X (j + 2 * m) * E' (↑i - ↑(j + m)) + (X (j + m) * E' (↑i - ↑j) + X (j + 3 * m) * (σ * c * E' (↑i - ↑(j + m)) - E' (↑i - ↑j)))
    field_simp
    --> ⊢ (X (j + m) - X (j + 3 * m) + c * σ * X j) * E' (↑i - ↑j) + (X (j + 2 * m) - X j + X (j + 3 * m) * c * σ) * E' (↑i - ↑(j + m)) = X j * (c * σ * E' (↑i - ↑j) - E' (↑i - ↑(j + m))) + X (j + 2 * m) * E' (↑i - ↑(j + m)) + (X (j + m) * E' (↑i - ↑j) + X (j + 3 * m) * (c * σ * E' (↑i - ↑(j + m)) - E' (↑i - ↑j)))
    ring
  --> hi✝ : i✝ < 2 * m  ⊢ c * E' (↑i - ↑m) = ↑m * K' i
  · have k (J : ℤ) (i : ℕ) (h : i < 2 * (2 * m) ∧ J = i - (2 * m : ℕ)) : E J = 2 * m * K i := by
      rw [h.2, hK i h.1]; /-> ⊢ ↑(2 * m) * K i = 2 * ↑m * K i -/ norm_cast
    rw [e, h.ker, k (i - m) (i + m) (by omega), k (i - m + m) (i + 2 * m) (by omega), k _ i (by omega)]
    --> ⊢ c * ((2 * ↑m * K (i + m) + σ * (2 * ↑m * K (i + 2 * m) + 2 * ↑m * K i) / c) / 2) = ↑m * (c * K (i + m) + σ * (K i + K (i + 2 * m)))
    field_simp
    --> ⊢ ↑m * (c * K (i + m) + σ * (K (i + 2 * m) + K i)) = ↑m * (c * K (i + m) + σ * (K i + K (i + 2 * m)))
    ring

theorem block_step {m : ℕ} {c : ℝ} {K X Y K₀ X₀ Y₀ K₁ X₁ Y₁ : ℕ → ℝ} (hc : c ≠ 0)
    (b₀ : Block m (1 * c) K₀ X₀ Y₀) (b₁ : Block m (-1 * c) K₁ X₁ Y₁)
    (c₀ : Child m c 1 K X K₀ X₀) (c₁ : Child m c (-1) K X K₁ X₁)
    (mid : ∀ i < 2 * m, Y (i + m) = Y₀ i + Y₁ i)
    (low : ∀ i < m, Y i = c * (Y₀ i - Y₁ i) - Y (i + m + m))
    (high : ∀ i < m, Y (i + 3 * m) = c * (Y₀ (i + m) - Y₁ (i + m)) - Y (i + m)) :
    Block (2 * m) (c ^ 2 - 2) K X Y := by
  intro E hE hK i hi
  --> E : ℤ → ℝ;  hE : Eig (↑(2 * m)) (c ^ 2 - 2) E
  --> hK : ∀ i < 2 * (2 * m), E (↑i - ↑(2 * m)) = ↑(2 * m) * K i;  i : ℕ;  hi : i < 2 * (2 * m)
  --> ⊢ Y i = ∑ j ∈ range (2 * (2 * m)), X j * E (↑i - ↑j)
  obtain ⟨E₀, e₀, h₀, y₀⟩ := c₀.conv hc (.inl rfl) b₀ hE hK
  --> E₀ : ℤ → ℝ;  e₀ : ∀ (J : ℤ), E₀ J = (E J + 1 * (E (J + ↑m) + E (J - ↑m)) / c) / 2
  --> h₀ : Eig (↑m) (1 * c) E₀
  --> y₀ : ∀ i < 2 * m, Y₀ i = ∑ j ∈ range (2 * (2 * m)), X j * E₀ (↑(i + m) - ↑j)
  obtain ⟨E₁, e₁, h₁, y₁⟩ := c₁.conv hc (.inr rfl) b₁ hE hK
  --> E₁ : ℤ → ℝ;  e₁ : ∀ (J : ℤ), E₁ J = (E J + -1 * (E (J + ↑m) + E (J - ↑m)) / c) / 2
  --> h₁ : Eig (↑m) (-1 * c) E₁
  --> y₁ : ∀ i < 2 * m, Y₁ i = ∑ j ∈ range (2 * (2 * m)), X j * E₁ (↑(i + m) - ↑j)
  have e (J) : E J = E₀ J + E₁ J := by rw [e₀, e₁]; /-> ⊢ E J = (E J + 1 * (E (J + ↑m) + E (J - ↑m)) / c) / 2 + (E J + -1 * (E (J + ↑m) + E (J - ↑m)) / c) / 2 -/ ring
  replace h₀ := h₀.conv (2 * (2 * m)) X (↑)
  --> h₀ : Eig (↑m) (1 * c) fun J => ∑ j ∈ range (2 * (2 * m)), X j * E₀ (J - ↑j)
  replace h₁ := h₁.conv (2 * (2 * m)) X (↑)
  --> h₁ : Eig (↑m) (-1 * c) fun J => ∑ j ∈ range (2 * (2 * m)), X j * E₁ (J - ↑j)
  simp only [e, mul_add, sum_add_distrib]
  --> ⊢ Y i = ∑ x ∈ range (2 * (2 * m)), X x * E₀ (↑i - ↑x) + ∑ x ∈ range (2 * (2 * m)), X x * E₁ (↑i - ↑x)
  obtain h | h := lt_or_ge i m
  --> h : i < m
  · rw [low i h, mid _ (by omega), y₀ _ (by omega), y₀ _ (by omega), y₁ _ (by omega), y₁ _ (by omega)]
    --> ⊢ c * (∑ j ∈ range (2 * (2 * m)), X j * E₀ (↑(i + m) - ↑j) - ∑ j ∈ range (2 * (2 * m)), X j * E₁ (↑(i + m) - ↑j)) - (∑ j ∈ range (2 * (2 * m)), X j * E₀ (↑(i + m + m) - ↑j) + ∑ j ∈ range (2 * (2 * m)), X j * E₁ (↑(i + m + m) - ↑j)) = …
    linear_combination -h₀.at (i + m + m : ℕ) (i + m : ℕ) i - h₁.at (i + m + m : ℕ) (i + m : ℕ) i
  --> h : m ≤ i
  obtain h' | h' := lt_or_ge i (3 * m)
  --> h' : i < 3 * m
  · obtain ⟨i, rfl⟩ := Nat.exists_eq_add_of_le' h
    --> hi : i + m < 2 * (2 * m);  h : m ≤ i + m;  h' : i + m < 3 * m
    --> ⊢ Y (i + m) = ∑ x ∈ range (2 * (2 * m)), X x * E₀ (↑(i + m) - ↑x) + ∑ x ∈ range (2 * (2 * m)), X x * E₁ (↑(i + m) - ↑x)
    rw [mid _ (by omega), y₀ _ (by omega), y₁ _ (by omega)]
  --> h' : 3 * m ≤ i
  · obtain ⟨i, rfl⟩ := Nat.exists_eq_add_of_le' h'
    --> hi : i + 3 * m < 2 * (2 * m);  h : m ≤ i + 3 * m;  h' : 3 * m ≤ i + 3 * m
    --> ⊢ Y (i + 3 * m) = ∑ x ∈ range (2 * (2 * m)), X x * E₀ (↑(i + 3 * m) - ↑x) + ∑ x ∈ range (2 * (2 * m)), X x * E₁ (↑(i + 3 * m) - ↑x)
    rw [high i (by omega), mid _ (by omega), y₀ _ (by omega), y₀ _ (by omega), y₁ _ (by omega), y₁ _ (by omega)]
    --> ⊢ c * (∑ j ∈ range (2 * (2 * m)), X j * E₀ (↑(i + m + m) - ↑j) - ∑ j ∈ range (2 * (2 * m)), X j * E₁ (↑(i + m + m) - ↑j)) - (∑ j ∈ range (2 * (2 * m)), X j * E₀ (↑(i + m) - ↑j) + ∑ j ∈ range (2 * (2 * m)), X j * E₁ (↑(i + m) - ↑j)) = …
    linear_combination -h₀.at (i + 3 * m : ℕ) (i + m + m : ℕ) (i + m : ℕ)
      - h₁.at (i + 3 * m : ℕ) (i + m + m : ℕ) (i + m : ℕ)

end ER.Ver

end

section -- ER.Ver.Top


/-! Bruun's convolution: the dense first and last stages, and the interpolation of the kernel. -/

namespace ER.Ver

open Finset

theorem mul_sum_cheb (a : ℕ → ℝ) (x c : ℝ) (N : ℕ) :
    ∑ q ∈ range (N + 1), (a (q + 1) - c * a q + (if q = 0 then 0 else if q = 1 then 2 else 1 : ℕ) * a (q - 1)) * cheb x q =
      (x - c) * ∑ q ∈ range (N + 1), a q * cheb x q + a (N + 1) * cheb x N
        - (if N = 0 then 2 else 1) * a N * cheb x (N + 1) := by
  induction N with
  --> ⊢ ∑ q ∈ range (0 + 1), … = (x - c) * ∑ q ∈ range (0 + 1), a q * cheb x q + a (0 + 1) * cheb x 0 - (if 0 = 0 then 2 else 1) * a 0 * cheb x (0 + 1)
  | zero => simp [cheb]; /-> ⊢ (a 1 - c * a 0) * 2 = (x - c) * (a 0 * 2) + a 1 * 2 - 2 * a 0 * x -/ ring
  | succ N ih =>
    --> ih : ∑ q ∈ range (N + 1), (a (q + 1) - c * a q + ↑(if q = 0 then 0 else if q = 1 then 2 else 1) * a (q - 1)) * cheb x q = (x - c) * ∑ q ∈ range (N + 1), a q * cheb x q + a (N + 1) * cheb x N - (if N = 0 then 2 else 1) * a N * cheb x (N + 1)
    --> ⊢ ∑ q ∈ range (N + 1 + 1), … = (x - c) * ∑ q ∈ range (N + 1 + 1), a q * cheb x q + a (N + 1 + 1) * cheb x (N + 1) - (if N + 1 = 0 then 2 else 1) * a (N + 1) * cheb x (N + 1 + 1)
    rw [sum_range_succ, ih, sum_range_succ _ (N + 1), cheb]
    --> ⊢ (x - c) * ∑ q ∈ range (N + 1), a q * cheb x q + a (N + 1) * cheb x N - (if N = 0 then 2 else 1) * a N * cheb x (N + 1) + (a (N + 1 + 1) - c * a (N + 1) + ↑(if N + 1 = 0 then 0 else if N + 1 = 1 then 2 else 1) * a (N + 1 - 1)) * cheb x (N + 1) = (x - c) * (∑ x_1 ∈ range (N + 1), a x_1 * cheb x x_1 + a (N + 1) * cheb x (N + 1)) + a (N + 1 + 1) * cheb x (N + 1) - … * (x * cheb x (N + 1) - cheb x N)
    simp only [Nat.succ_ne_zero, if_false, Nat.add_eq_right, Nat.add_sub_cancel]
    --> ⊢ … + (a (N + 1 + 1) - c * a (N + 1) + ↑(if N = 0 then 2 else 1) * a N) * cheb x (N + 1) = (x - c) * (∑ q ∈ range (N + 1), a q * cheb x q + a (N + 1) * cheb x (N + 1)) + a (N + 1 + 1) * cheb x (N + 1) - 1 * a (N + 1) * (x * cheb x (N + 1) - cheb x N)
    push_cast
    --> ⊢ … + (a (N + 1 + 1) - c * a (N + 1) + (if N = 0 then 2 else 1) * a N) * cheb x (N + 1) = …
    ring

/-- `lag b r` has the Chebyshev coefficients of the Lagrange polynomial for `c b`. -/
def IsLag (r : ℕ) (c : ℕ → ℝ) (lag : ℕ → ℕ → ℕ → ℝ) : Prop :=
  ∀ b s q, lag b s q = if r ≤ q then 0 else if s = 0 then ((if q = 0 then 1 else 0 : ℕ) : ℝ)
    else if s - 1 = b then lag b (s - 1) q
    else lag b (s - 1) (q + 1) - c (s - 1) * lag b (s - 1) q +
      (if q = 0 then 0 else if q = 1 then 2 else 1 : ℕ) * lag b (s - 1) (q - 1)

section
variable {r : ℕ} {c : ℕ → ℝ} {lag : ℕ → ℕ → ℕ → ℝ} (h : IsLag r c lag)
include h

theorem IsLag.eq_zero (b s q : ℕ) (hq : s < q ∨ b < s ∧ s ≤ q) : lag b s q = 0 := by
  induction s generalizing q with
  --> hq : 0 < q ∨ b < 0 ∧ 0 ≤ q  ⊢ lag b 0 q = 0
  | zero => rw [h, if_pos rfl, if_neg (show q ≠ 0 by omega), Nat.cast_zero, ite_self]
  | succ s ih =>
    --> ih : ∀ (q : ℕ), s < q ∨ b < s ∧ s ≤ q → lag b s q = 0;  hq : s + 1 < q ∨ b < s + 1 ∧ s + 1 ≤ q
    --> ⊢ lag b (s + 1) q = 0
    rw [h, if_neg s.succ_ne_zero, Nat.add_sub_cancel, ih q (by omega)]
    --> ⊢ (if r ≤ q then 0 else if s = b then 0 else lag b s (q + 1) - c s * 0 + ↑(if q = 0 then 0 else if q = 1 then 2 else 1) * lag b s (q - 1)) = 0
    by_cases e : s = b
    --> e : s = b
    · rw [if_pos e, ite_self]
    --> e : ¬s = b
    · rw [ih _ (by omega), ih _ (by omega)]
      --> ⊢ (if r ≤ q then 0 else if s = b then 0 else 0 - c s * 0 + … * 0) = 0
      simp only [mul_zero, sub_zero, add_zero, ite_self]

theorem IsLag.sum {b : ℕ} (hb : b < r) (x : ℝ) (s : ℕ) (hs : s ≤ r) :
    ∑ q ∈ range r, lag b s q * cheb x q = 2 * ∏ j ∈ range s, if j = b then 1 else x - c j := by
  obtain ⟨N, rfl⟩ : ∃ N, r = N + 1 := ⟨r - 1, by omega⟩
  --> ⊢ ∑ q ∈ range (N + 1), lag b s q * cheb x q = 2 * ∏ j ∈ range s, if j = b then 1 else x - c j
  induction s with
  --> hs : 0 ≤ N + 1
  --> ⊢ ∑ q ∈ range (N + 1), lag b 0 q * cheb x q = 2 * ∏ j ∈ range 0, if j = b then 1 else x - c j
  | zero => simp [sum_range_succ', fun q => h.eq_zero b 0 (q + 1) (by omega), h b 0 0, cheb]
  | succ s ih =>
    --> ih : s ≤ N + 1 → ∑ q ∈ range (N + 1), lag b s q * cheb x q = 2 * ∏ j ∈ range s, if j = b then 1 else x - c j
    --> hs : s + 1 ≤ N + 1
    --> ⊢ ∑ q ∈ range (N + 1), lag b (s + 1) q * cheb x q = 2 * ∏ j ∈ range (s + 1), if j = b then 1 else x - c j
    rw [prod_range_succ, ← mul_assoc, ← ih (by omega), sum_congr rfl fun q hq => by
      --> q : ℕ;  hq : q ∈ range (N + 1)  ⊢ lag b (s + 1) q * cheb x q = ?m.124 q
      rw [h, if_neg (mem_range.1 hq).not_ge, if_neg s.succ_ne_zero, Nat.add_sub_cancel]]
    --> ⊢ ∑ q ∈ range (N + 1), (if s = b then lag b s q else lag b s (q + 1) - c s * lag b s q + ↑(if q = 0 then 0 else if q = 1 then 2 else 1) * lag b s (q - 1)) * cheb x q = (∑ q ∈ range (N + 1), lag b s q * cheb x q) * if s = b then 1 else x - c s
    by_cases e : s = b
    --> e : s = b
    · simp only [if_pos e, mul_one]
    --> e : ¬s = b
    · simp only [if_neg e]
      --> ⊢ ∑ x_1 ∈ range (N + 1), (lag b s (x_1 + 1) - c s * lag b s x_1 + ↑(if x_1 = 0 then 0 else if x_1 = 1 then 2 else 1) * lag b s (x_1 - 1)) * cheb x x_1 = … * (x - c s)
      rw [mul_sum_cheb (lag b s), h.eq_zero b s N (by omega), h.eq_zero b s (N + 1) (by omega)]
      --> ⊢ (x - c s) * ∑ q ∈ range (N + 1), lag b s q * cheb x q + 0 * cheb x N - (if N = 0 then 2 else 1) * 0 * cheb x (N + 1) = …
      ring

theorem IsLag.inverse {m : ℝ} {den : ℕ → ℝ}
    (hden : ∀ b, den b = 2 * m * ∏ s ∈ range r, if s = b then 1 else c b - c s) (h0 : ∀ b < r, den b ≠ 0)
    (v : ℕ → ℝ) {q : ℕ} (hq : q < r) :
    ∑ b ∈ range r, cheb (c b) q * (m * ((∑ j ∈ range r, lag b r j * v j) / den b)) = v q := by
  have : (Matrix.of fun b j : Fin r => m / den b * lag b r j) * (Matrix.of fun j b : Fin r => cheb (c b) j) = 1 := by
    ext a b
    --> a b : Fin r
    --> ⊢ ((Matrix.of fun b j => m / den ↑b * lag (↑b) r ↑j) * Matrix.of fun j b => cheb (c ↑b) ↑j) a b = 1 a b
    simp only [Matrix.mul_apply, Matrix.of_apply, mul_assoc, ← mul_sum]
    --> ⊢ m / den ↑a * ∑ i, lag (↑a) r ↑i * cheb (c ↑b) ↑i = 1 a b
    rw [← sum_range fun j => lag a r j * cheb (c b) j, h.sum a.2 _ r le_rfl]
    --> ⊢ m / den ↑a * (2 * ∏ j ∈ range r, if j = ↑a then 1 else c ↑b - c j) = 1 a b
    obtain rfl | e := eq_or_ne a b
    --> ⊢ m / den ↑a * (2 * ∏ j ∈ range r, if j = ↑a then 1 else c ↑a - c j) = 1 a a
    · rw [Matrix.one_apply_eq, div_mul_eq_mul_div, div_eq_one_iff_eq (h0 a a.2), hden]
      --> ⊢ m * … = 2 * m * ∏ s ∈ range r, if s = ↑a then 1 else c ↑a - c s
      ring
    --> e : a ≠ b
    · rw [Matrix.one_apply_ne e, prod_eq_zero (mem_range.2 b.2), mul_zero, mul_zero]
      --> ⊢ (if ↑b = ↑a then 1 else c ↑b - c ↑b) = 0
      rw [if_neg (Fin.val_ne_of_ne e.symm), sub_self]
  have := congr(($(mul_eq_one_comm.1 this)).mulVec (v ·) ⟨q, hq⟩)
  --> this : ((Matrix.of fun j b => cheb (c ↑b) ↑j) * Matrix.of …).mulVec (fun x => v ↑x) ⟨q, hq⟩ = Matrix.mulVec 1 (fun x => v ↑x) ⟨q, hq⟩
  rw [← Matrix.mulVec_mulVec, Matrix.one_mulVec] at this
  --> this : ….mulVec ((Matrix.of …).mulVec fun x => v ↑x) ⟨q, hq⟩ = v ↑⟨q, hq⟩
  refine Eq.trans ?_ this
  --> ⊢ … = (Matrix.of fun j b => cheb (c ↑b) ↑j).mulVec ((Matrix.of fun b j => m / den ↑b * lag (↑b) r ↑j).mulVec fun x => v ↑x) ⟨q, hq⟩
  simp only [sum_range, Matrix.mulVec, dotProduct, Matrix.of_apply, mul_assoc, ← mul_sum]
  --> ⊢ ∑ i, cheb (c ↑i) q * (m * ((∑ i_1, lag (↑i) r ↑i_1 * v ↑i_1) / den ↑i)) = ∑ i, cheb (c ↑i) q * (m / den ↑i * ∑ i_1, lag (↑i) r ↑i_1 * v ↑i_1)
  exact sum_congr rfl fun _ _ => by ring

end

theorem eq_of_sym {m r : ℕ} {f g : ℤ → ℝ}
    (h : ∀ q < r, ∀ i < 2 * m, f (i - m + q * m) + f (i - m - q * m) = g (i - m + q * m) + g (i - m - q * m))
    (J : ℤ) (h1 : -(r * m) ≤ J) (h2 : J < r * m) : f J = g J := by
  induction r generalizing J with
  --> h : ∀ q < 0, ∀ i < 2 * m, f (↑i - ↑m + ↑q * ↑m) + f (↑i - ↑m - ↑q * ↑m) = g (↑i - ↑m + ↑q * ↑m) + g (↑i - ↑m - ↑q * ↑m)
  --> h1 : -(↑0 * ↑m) ≤ J;  h2 : J < ↑0 * ↑m
  | zero => omega
  | succ r ih =>
    --> ih : (∀ q < r, ∀ i < 2 * m, f (↑i - ↑m + ↑q * ↑m) + f (↑i - ↑m - ↑q * ↑m) = g (↑i - ↑m + ↑q * ↑m) + g (↑i - ↑m - ↑q * ↑m)) → ∀ (J : ℤ), -(↑r * ↑m) ≤ J → J < ↑r * ↑m → f J = g J
    --> h : ∀ q < r + 1, …;  h1 : -(↑(r + 1) * ↑m) ≤ J;  h2 : J < ↑(r + 1) * ↑m
    replace ih := ih fun q hq => h q (by omega)
    --> ih : ∀ (J : ℤ), -(↑r * ↑m) ≤ J → J < ↑r * ↑m → f J = g J
    replace h := h r (by omega)
    --> h : ∀ i < 2 * m, f (↑i - ↑m + ↑r * ↑m) + f (↑i - ↑m - ↑r * ↑m) = g (↑i - ↑m + ↑r * ↑m) + g (↑i - ↑m - ↑r * ↑m)
    rw [Nat.cast_succ, add_one_mul] at h1 h2
    --> h1 : -(↑r * ↑m + ↑m) ≤ J;  h2 : J < ↑r * ↑m + ↑m
    have hr : (r * m : ℤ) = 0 ∨ m ≤ (r * m : ℤ) := by
      obtain rfl | hr := r.eq_zero_or_pos
      --> h1 : -(↑0 * ↑m + ↑m) ≤ J;  h2 : J < ↑0 * ↑m + ↑m
      --> ih : ∀ (J : ℤ), -(↑0 * ↑m) ≤ J → J < ↑0 * ↑m → f J = g J
      --> h : ∀ i < 2 * m, f (↑i - ↑m + ↑0 * ↑m) + f (↑i - ↑m - ↑0 * ↑m) = g (↑i - ↑m + ↑0 * ↑m) + g (↑i - ↑m - ↑0 * ↑m)
      --> ⊢ ↑0 * ↑m = 0 ∨ ↑m ≤ ↑0 * ↑m
      exacts [.inl (zero_mul _), .inr (mod_cast Nat.le_mul_of_pos_left m hr)]
    generalize (r * m : ℤ) = s at *
    --> s : ℤ;  h1 : -(s + ↑m) ≤ J;  h2 : J < s + ↑m;  ih : ∀ (J : ℤ), -s ≤ J → J < s → f J = g J
    --> h : ∀ i < 2 * m, f (↑i - ↑m + s) + f (↑i - ↑m - s) = g (↑i - ↑m + s) + g (↑i - ↑m - s)
    --> hr : s = 0 ∨ ↑m ≤ s
    by_cases h0 : -s ≤ J ∧ J < s
    --> h0 : -s ≤ J ∧ J < s
    · exact ih J h0.1 h0.2
    --> h0 : ¬(-s ≤ J ∧ J < s)
    obtain ⟨J', e, hJ⟩ : ∃ J', f J + f J' = g J + g J' ∧ (J' = J ∨ -s ≤ J' ∧ J' < s) := by
      obtain hJ | hJ := le_or_gt 0 J
      --> hJ : 0 ≤ J
      · obtain ⟨i, rfl⟩ : ∃ i : ℕ, J = i - m + s := ⟨(J + m - s).toNat, by omega⟩
        --> ⊢ ∃ J', f (↑i - ↑m + s) + f J' = g (↑i - ↑m + s) + g J' ∧ (J' = ↑i - ↑m + s ∨ -s ≤ J' ∧ J' < s)
        exact ⟨_, h i (by omega), by omega⟩
      --> hJ : J < 0
      · obtain ⟨i, rfl⟩ : ∃ i : ℕ, J = i - m - s := ⟨(J + m + s).toNat, by omega⟩
        --> ⊢ ∃ J', f (↑i - ↑m - s) + f J' = g (↑i - ↑m - s) + g J' ∧ (J' = ↑i - ↑m - s ∨ -s ≤ J' ∧ J' < s)
        exact ⟨i - m + s, by linear_combination h i (by omega), by omega⟩
    obtain rfl | hJ := hJ
    --> h1 : -(s + ↑m) ≤ J';  h2 : J' < s + ↑m;  h0 : ¬(-s ≤ J' ∧ J' < s);  e : f J' + f J' = g J' + g J'
    --> ⊢ f J' = g J'
    · linear_combination e / 2
    --> hJ : -s ≤ J' ∧ J' < s
    · linear_combination e - ih J' hJ.1 hJ.2

def cheb' (c : ℝ) (q : ℕ) : ℝ := if q = 0 then 1 else cheb c q

theorem cheb'_neg (c : ℝ) (q : ℕ) : cheb' (-c) q = (-1) ^ q * cheb' c q := by
  cases q <;> simp [cheb', cheb_neg]

theorem eq_cheb' {c : ℝ} {T : ℕ → ℝ}
    (h : ∀ q, T q = if q = 0 then 1 else c * T (q - 1) - if q = 1 then 0 else if q = 2 then 2 else T (q - 2)) (q : ℕ) :
    T q = cheb' c q := by
  induction q using Nat.twoStepInduction with
  --> ⊢ T 0 = cheb' c 0
  | zero => exact h 0
  --> ⊢ T 1 = cheb' c 1
  | one => simp [h 1, h 0, cheb', cheb]
  | more q h0 h1 =>
    --> h0 : T q = cheb' c q;  h1 : T (q + 1) = cheb' c (q + 1)  ⊢ T (q + 2) = cheb' c (q + 2)
    rw [h]
    --> ⊢ (if q + 2 = 0 then 1 else c * T (q + 2 - 1) - if q + 2 = 1 then 0 else if q + 2 = 2 then 2 else T (q + 2 - 2)) = cheb' c (q + 2)
    by_cases e : q = 0 <;> simp [h0, h1, cheb', cheb] <;> simp [e, cheb]

theorem sum_range_parity (n : ℕ) (f : ℕ → ℝ) :
    ∑ j ∈ range n, f j = ∑ j ∈ range ((n + 1) / 2), f (2 * j) + ∑ j ∈ range (n / 2), f (2 * j + 1) := by
  induction n generalizing f with
  | zero => simp
  | succ n ih =>
    rw [sum_range_succ', ih, show (n + 1 + 1) / 2 = n / 2 + 1 by omega, sum_range_succ']
    ring_nf

theorem sum_range_pairs (p : ℕ) (f : ℕ → ℝ) : ∑ j ∈ range (2 * p), f j = ∑ j ∈ range p, (f (2 * j) + f (2 * j + 1)) := by
  rw [sum_range_parity, sum_add_distrib, show (2 * p + 1) / 2 = p by omega, show 2 * p / 2 = p by omega]

/-- `xs (A - 1 - q)` is the coefficient of `z ^ (q m) + z ^ (-q m)` in the input. -/
def IsXs (zc m z0 nz A : ℕ) (w : ℕ → ℝ) (xs : ℕ → ℕ → ℝ) : Prop :=
  ∀ d i, xs d i =
    let J := if i < m then zc + i - (A - d) * m else zc + i + (A - d) * m - 2 * m
    if d = 0 then if z0 ≤ J ∧ J < z0 + nz then w (J - z0) else 0
    else (if z0 ≤ J ∧ J < z0 + nz then w (J - z0) else 0) - xs (d - 1) (if i < m then i + m else i - m)

theorem IsXs.sum {zc m z0 nz A : ℕ} {w : ℕ → ℝ} {xs : ℕ → ℕ → ℝ} (h : IsXs zc m z0 nz A w xs)
    (h1 : A * m ≤ zc) (h2 : zc ≤ z0 + A * m) (h3 : z0 + nz ≤ zc + A * m) {c : ℝ} {e : ℤ → ℝ} (he : Eig m c e) :
    ∑ i ∈ range (2 * m), (∑ q ∈ range A, cheb' c q * xs (A - 1 - q) i) * e (i - m) =
      ∑ j ∈ range nz, w j * e ((z0 + j : ℕ) - zc) := by
  let x (J : ℕ) := if z0 ≤ J ∧ J < z0 + nz then w (J - z0) else 0
  let Φ (n : ℕ) := ∑ J ∈ range n, x J * e (J - zc)
  obtain ⟨ξ, hξ⟩ : ∃ ξ : ℕ → ℕ → ℝ, ∀ q i, ξ q i = if q < A then xs (A - 1 - q) i else 0 := ⟨_, fun _ _ => rfl⟩
  have hx (q) (hq : q < A) (i) : x (if i < m then zc + i - (q + 1) * m else zc + i + (q + 1) * m - 2 * m) =
      ξ q i + ξ (q + 1) (if i < m then i + m else i - m) := by
    rw [hξ, hξ, if_pos hq, h (A - 1 - q), show A - (A - 1 - q) = q + 1 by omega]
    --> ⊢ … = (have J := if i < m then zc + i - (q + 1) * m else zc + i + (q + 1) * m - 2 * m; if A - 1 - q = 0 then if z0 ≤ J ∧ J < z0 + nz then w (J - z0) else 0 else (if z0 ≤ J ∧ J < z0 + nz then w (J - z0) else 0) - xs (A - 1 - q - 1) (if i < m then i + m else i - m)) + if q + 1 < A then xs (A - 1 - (q + 1)) (if i < m then i + m else i - m) else 0
    by_cases hq' : q + 1 < A
    --> hq' : q + 1 < A
    · simp only [if_pos hq', if_neg (show A - 1 - q ≠ 0 by omega)]
      --> ⊢ … = (if (z0 ≤ …) ∧ (if i < m then zc + i - (q + 1) * m else zc + i + (q + 1) * m - 2 * m) < z0 + nz then w ((if i < m then zc + i - (q + 1) * m else zc + i + (q + 1) * m - 2 * m) - z0) else 0) - … + …
      exact (sub_add_cancel _ _).symm
    --> hq' : ¬q + 1 < A
    · simp only [if_neg hq', if_pos (show A - 1 - q = 0 by omega), add_zero, x]
  have key (a) (ha : a ≤ A) : ∑ i ∈ range (2 * m), (∑ q ∈ range (a + 1), cheb' c q * ξ q i) * e (i - m) =
      Φ (zc + a * m) - Φ (zc - a * m) + ∑ i ∈ range m, (ξ a i * e (i - m - a * m) + ξ a (i + m) * e (i + a * m)) := by
    induction a with
    --> ha : 0 ≤ A
    --> ⊢ ∑ i ∈ range (2 * m), (∑ q ∈ range (0 + 1), cheb' c q * ξ q i) * e (↑i - ↑m) = Φ (zc + 0 * m) - Φ (zc - 0 * m) + ∑ i ∈ range m, (ξ 0 i * e (↑i - ↑m - ↑0 * ↑m) + ξ 0 (i + m) * e (↑i + ↑0 * ↑m))
    | zero => simp [cheb', sum_range_halves]
    | succ a ih =>
      --> ih : a ≤ A → ∑ i ∈ range (2 * m), (∑ q ∈ range (a + 1), cheb' c q * ξ q i) * e (↑i - ↑m) = Φ (zc + a * m) - Φ (zc - a * m) + ∑ i ∈ range m, (ξ a i * e (↑i - ↑m - ↑a * ↑m) + ξ a (i + m) * e (↑i + ↑a * ↑m))
      --> ha : a + 1 ≤ A
      --> ⊢ ∑ i ∈ range (2 * m), (∑ q ∈ range (a + 1 + 1), cheb' c q * ξ q i) * e (↑i - ↑m) = Φ (zc + (a + 1) * m) - Φ (zc - (a + 1) * m) + ∑ i ∈ range m, (ξ (a + 1) i * e (↑i - ↑m - ↑(a + 1) * ↑m) + ξ (a + 1) (i + m) * e (↑i + ↑(a + 1) * ↑m))
      have hm := Nat.mul_le_mul_right m ha
      --> hm : (a + 1) * m ≤ A * m
      have hs := Nat.add_one_mul a m
      --> hs : (a + 1) * m = a * m + m
      have hs' : ((a + 1 : ℕ) * m : ℤ) = a * m + m := mod_cast hs
      simp only [sum_range_succ _ (a + 1), add_mul (R := ℝ)]
      --> ⊢ ∑ x ∈ range (2 * m), ((∑ q ∈ range (a + 1), cheb' c q * ξ q x) * e (↑x - ↑m) + cheb' c (a + 1) * ξ (a + 1) x * e (↑x - ↑m)) = …
      rw [sum_add_distrib, ih (by omega), show zc + (a + 1) * m = zc + a * m + m by omega,
        show zc - a * m = zc - (a + 1) * m + m by omega, sum_range_halves]
      --> ⊢ Φ (zc + a * m) - Φ (zc - (a + 1) * m + m) + ∑ i ∈ range m, (ξ a i * e (↑i - ↑m - ↑a * ↑m) + ξ a (i + m) * e (↑i + ↑a * ↑m)) + ∑ j ∈ range m, (cheb' c (a + 1) * ξ (a + 1) j * e (↑j - ↑m) + cheb' c (a + 1) * ξ (a + 1) (j + m) * e (↑(j + m) - ↑m)) = Φ (zc + a * m + m) - Φ (zc - (a + 1) * m) + …
      simp only [Φ, sum_range_add _ _ m]
      --> ⊢ ∑ J ∈ range (zc + a * m), x J * e (↑J - ↑zc) - (∑ x_1 ∈ range (zc - (a + 1) * m), x x_1 * e (↑x_1 - ↑zc) + ∑ x_1 ∈ range m, x (zc - (a + 1) * m + x_1) * e (↑(zc - (a + 1) * m + x_1) - ↑zc)) + … + … = ∑ x_1 ∈ range (zc + a * m), x x_1 * e (↑x_1 - ↑zc) + ∑ x_1 ∈ range m, x (zc + a * m + x_1) * e (↑(zc + a * m + x_1) - ↑zc) - ∑ J ∈ range (zc - (a + 1) * m), x J * e (↑J - ↑zc) + …
      have reorder {p q r s t u v : ℝ} (h : s + t - r = u + v) : p - (q + r) + s + t = p + u - q + v := by
        linear_combination h
      apply reorder
      --> ⊢ … + … - ∑ x_1 ∈ range m, x (zc - (a + 1) * m + x_1) * e (↑(zc - (a + 1) * m + x_1) - ↑zc) = … + …
      simp only [← sum_add_distrib, ← sum_sub_distrib]
      --> ⊢ ∑ x_1 ∈ range m, (ξ a x_1 * e (↑x_1 - ↑m - ↑a * ↑m) + ξ a (x_1 + m) * e (↑x_1 + ↑a * ↑m) + (cheb' c (a + 1) * ξ (a + 1) x_1 * e (↑x_1 - ↑m) + cheb' c (a + 1) * ξ (a + 1) (x_1 + m) * e (↑(x_1 + m) - ↑m)) - …) = ∑ x_1 ∈ range m, (… + (ξ (a + 1) x_1 * e (↑x_1 - ↑m - ↑(a + 1) * ↑m) + ξ (a + 1) (x_1 + m) * e (↑x_1 + ↑(a + 1) * ↑m)))
      refine sum_congr rfl fun i hi => ?_
      --> i : ℕ;  hi : i ∈ range m
      --> ⊢ ξ a i * e (↑i - ↑m - ↑a * ↑m) + ξ a (i + m) * e (↑i + ↑a * ↑m) + (cheb' c (a + 1) * ξ (a + 1) i * e (↑i - ↑m) + cheb' c (a + 1) * ξ (a + 1) (i + m) * e (↑(i + m) - ↑m)) - x (zc - (a + 1) * m + i) * e (↑(zc - (a + 1) * m + i) - ↑zc) = x (zc + a * m + i) * e (↑(zc + a * m + i) - ↑zc) + (ξ (a + 1) i * e (↑i - ↑m - ↑(a + 1) * ↑m) + ξ (a + 1) (i + m) * e (↑i + ↑(a + 1) * ↑m))
      replace hi := mem_range.1 hi
      --> hi : i < m
      have x0 := hx a ha i
      --> x0 : x (if i < m then zc + i - (a + 1) * m else zc + i + (a + 1) * m - 2 * m) = ξ a i + ξ (a + 1) (if i < m then i + m else i - m)
      have x1 := hx a ha (i + m)
      --> x1 : x (if i + m < m then zc + (i + m) - (a + 1) * m else zc + (i + m) + (a + 1) * m - 2 * m) = ξ a (i + m) + ξ (a + 1) (if i + m < m then i + m + m else i + m - m)
      simp only [if_pos hi, if_neg (Nat.le_add_left m i).not_gt, Nat.add_sub_cancel] at x0 x1
      --> x0 : x (zc + i - (a + 1) * m) = ξ a i + ξ (a + 1) (i + m)
      --> x1 : x (zc + (i + m) + (a + 1) * m - 2 * m) = ξ a (i + m) + ξ (a + 1) i
      rw [show ((zc - (a + 1) * m + i : ℕ) - zc : ℤ) = i - m - a * m by omega,
        show ((zc + a * m + i : ℕ) - zc : ℤ) = i + a * m by omega,
        show zc - (a + 1) * m + i = zc + i - (a + 1) * m by omega, x0,
        show zc + a * m + i = zc + (i + m) + (a + 1) * m - 2 * m by omega, x1, cheb', if_neg a.succ_ne_zero]
      --> ⊢ … + (cheb c (a + 1) * ξ (a + 1) i * e (↑i - ↑m) + cheb c (a + 1) * ξ (a + 1) (i + m) * e (↑(i + m) - ↑m)) - (ξ a i + ξ (a + 1) (i + m)) * e (↑i - ↑m - ↑a * ↑m) = (ξ a (i + m) + ξ (a + 1) i) * e (↑i + ↑a * ↑m) + …
      linear_combination -ξ (a + 1) i * (he.mul (a + 1)).at (i + a * m) (i - m) (i - m - (a + 1 : ℕ) * m)
        - ξ (a + 1) (i + m) * (he.mul (a + 1)).at (i + (a + 1 : ℕ) * m) ((i + m : ℕ) - m) (i - m - a * m)
  have low (n) (hn : n ≤ z0) : Φ n = 0 :=
    sum_eq_zero fun J hJ => mul_eq_zero_of_left (if_neg (by have := mem_range.1 hJ; omega)) _
  have := key A le_rfl
  --> this : ∑ i ∈ range (2 * m), (∑ q ∈ range (A + 1), cheb' c q * ξ q i) * e (↑i - ↑m) = Φ (zc + A * m) - Φ (zc - A * m) + ∑ i ∈ range m, (ξ A i * e (↑i - ↑m - ↑A * ↑m) + ξ A (i + m) * e (↑i + ↑A * ↑m))
  simp only [sum_range_succ, hξ A, lt_irrefl, if_false, mul_zero, zero_mul, add_zero, sum_const_zero] at this
  --> this : ∑ x ∈ range (2 * m), (∑ q ∈ range A, cheb' c q * ξ q x) * e (↑x - ↑m) = Φ (zc + A * m) - Φ (zc - A * m)
  refine Eq.trans ?_ (this.trans ?_)
  --> ⊢ … = ∑ x ∈ range (2 * m), (∑ q ∈ range A, cheb' c q * ξ q x) * e (↑x - ↑m)
  · congr! 4 with i _ q hq
    --> i : ℕ;  a✝ : i ∈ range (2 * m);  q : ℕ;  hq : q ∈ range A  ⊢ xs (A - 1 - q) i = ξ q i
    rw [hξ, if_pos (mem_range.1 hq)]
  --> ⊢ Φ (zc + A * m) - Φ (zc - A * m) = ∑ j ∈ range nz, w j * e (↑(z0 + j) - ↑zc)
  obtain ⟨n, hn⟩ := Nat.exists_eq_add_of_le h3
  --> n : ℕ;  hn : zc + A * m = z0 + nz + n
  rw [low (zc - A * m) (by omega), sub_zero, hn]
  --> ⊢ Φ (z0 + nz + n) = ∑ j ∈ range nz, w j * e (↑(z0 + j) - ↑zc)
  simp only [Φ, sum_range_add] at low ⊢
  --> low : ∀ n ≤ z0, ∑ J ∈ range n, x J * e (↑J - ↑zc) = 0
  --> ⊢ ∑ x_1 ∈ range z0, x x_1 * e (↑x_1 - ↑zc) + ∑ x_1 ∈ range nz, x (z0 + x_1) * e (↑(z0 + x_1) - ↑zc) + ∑ x_1 ∈ range n, x (z0 + nz + x_1) * e (↑(z0 + nz + x_1) - ↑zc) = …
  rw [low z0 le_rfl, zero_add, sum_eq_zero (s := range n) fun J _ => mul_eq_zero_of_left (if_neg (by omega)) _, add_zero]
  --> ⊢ ∑ x_1 ∈ range nz, x (z0 + x_1) * e (↑(z0 + x_1) - ↑zc) = ∑ j ∈ range nz, w j * e (↑(z0 + j) - ↑zc)
  refine sum_congr rfl fun j hj => ?_
  --> j : ℕ;  hj : j ∈ range nz  ⊢ x (z0 + j) * e (↑(z0 + j) - ↑zc) = w j * e (↑(z0 + j) - ↑zc)
  replace hj := mem_range.1 hj
  --> hj : j < nz
  rw [show x (z0 + j) = _ from if_pos (by omega), Nat.add_sub_cancel_left]

/-- The outputs come in the order `0, -1, 1, -2, ...`. -/
theorem zigzag {m : ℕ} (hm : 0 < m) {S : ℤ → ℝ} {D : ℕ → ℕ → ℝ} {y : ℕ → ℝ}
    (hD : ∀ q, ∀ i < 2 * m, D q i = if q = 0 then S (i - m) else S (i - m + q * m) + S (i - m - q * m))
    (hy : ∀ I, y I = let i := if I % 2 = 0 then m + I % (2 * m) / 2 else m - 1 - I % (2 * m) / 2
      if I ≤ 2 * m - 1 then D (I / (2 * m)) i else D (I / (2 * m)) i - y (I - (2 * (I % (2 * m)) + 1)))
    (I : ℕ) (J : ℤ) (hJ : I = 2 * J ∨ I = -2 * J - 1) : y I = S J := by
  induction I using Nat.strong_induction_on generalizing J with | _ I ih => ?_
  --> ih : ∀ m < I, ∀ (J : ℤ), ↑m = 2 * J ∨ ↑m = -2 * J - 1 → y m = S J
  have h1 := Nat.div_add_mod' I (2 * m)
  --> h1 : I / (2 * m) * (2 * m) + I % (2 * m) = I
  have h2 := Nat.mod_lt I (show 0 < 2 * m by omega)
  --> h2 : I % (2 * m) < 2 * m
  rw [hy]
  --> ⊢ (let i := if I % 2 = 0 then m + I % (2 * m) / 2 else m - 1 - I % (2 * m) / 2; if I ≤ 2 * m - 1 then D (I / (2 * m)) i else D (I / (2 * m)) i - y (I - (2 * (I % (2 * m)) + 1))) = S J
  generalize I / (2 * m) = q at h1 ⊢
  --> q : ℕ;  h1 : q * (2 * m) + I % (2 * m) = I
  --> ⊢ (let i := …; if I ≤ 2 * m - 1 then D q i else D q i - y (I - (2 * (I % (2 * m)) + 1))) = S J
  generalize I % (2 * m) = r at h1 h2 ⊢
  --> r : ℕ;  h1 : q * (2 * m) + r = I;  h2 : r < 2 * m
  --> ⊢ (let i := if I % 2 = 0 then m + r / 2 else m - 1 - r / 2; if I ≤ 2 * m - 1 then D q i else D q i - y (I - (2 * r + 1))) = S J
  rw [mul_left_comm] at h1
  --> h1 : 2 * (q * m) + r = I
  extract_lets i
  --> i : ℕ  ⊢ (if I ≤ 2 * m - 1 then D q i else D q i - y (I - (2 * r + 1))) = S J
  have hi : I % 2 = 0 ∧ m + r / 2 = i ∨ ¬I % 2 = 0 ∧ m - 1 - r / 2 = i := ite_eq_iff.1 rfl
  clear_value i
  rw [hD q i (by omega)]
  --> ⊢ (if I ≤ 2 * m - 1 then if q = 0 then S (↑i - ↑m) else S (↑i - ↑m + ↑q * ↑m) + S (↑i - ↑m - ↑q * ↑m) else (if q = 0 then S (↑i - ↑m) else S (↑i - ↑m + ↑q * ↑m) + S (↑i - ↑m - ↑q * ↑m)) - y (I - (2 * r + 1))) = S J
  obtain rfl | hq := q.eq_zero_or_pos
  --> h1 : 2 * (0 * m) + r = I
  --> ⊢ (if I ≤ 2 * m - 1 then if 0 = 0 then S (↑i - ↑m) else S (↑i - ↑m + ↑0 * ↑m) + S (↑i - ↑m - ↑0 * ↑m) else (if 0 = 0 then S (↑i - ↑m) else S (↑i - ↑m + ↑0 * ↑m) + S (↑i - ↑m - ↑0 * ↑m)) - y (I - (2 * r + 1))) = S J
  · rw [if_pos (by omega), if_pos rfl]
    --> ⊢ S (↑i - ↑m) = S J
    exact congrArg S (by omega)
  --> hq : q > 0
  have := Nat.le_mul_of_pos_left m hq
  --> this : m ≤ q * m
  rw [if_neg (by omega), if_neg hq.ne']
  --> ⊢ S (↑i - ↑m + ↑q * ↑m) + S (↑i - ↑m - ↑q * ↑m) - y (I - (2 * r + 1)) = S J
  obtain hJ | hJ := hJ
  --> hJ : ↑I = 2 * J
  · rw [ih _ (by omega) (i - m - q * m) (by omega), add_sub_cancel_right]
    --> ⊢ S (↑i - ↑m + ↑q * ↑m) = S J
    exact congrArg S (by omega)
  --> hJ : ↑I = -2 * J - 1
  · rw [ih _ (by omega) (i - m + q * m) (by omega), add_sub_cancel_left]
    --> ⊢ S (↑i - ↑m - ↑q * ↑m) = S J
    exact congrArg S (by omega)

end ER.Ver

end

section -- ER.Ver.Flat


/-! Bruun's convolution as laid out in the tables of gen/verify.py. -/

namespace ER.Ver

open Finset

def signed (tw : ℕ → ℝ) (b : ℕ) : ℝ := (-1) ^ (b % 2) * tw (b / 2)

def bfly (Q : ℕ) (Z : ℕ → ℝ) (N : ℕ) : ℝ :=
  if N % 2 = 0 then Z (2 * Q + N / 2) + Z (N / 2) else Z (2 * Q + N / 2) - Z (N / 2)

def slot (Q N : ℕ) : ℕ := if N < Q then N + 2 * Q else if N < 3 * Q then N - Q else N

def leaf (H : ℕ) (c K X : ℕ → ℝ) (N : ℕ) : ℝ :=
  let b := if N < H then N else N - H
  K (H + b) * (X b + X (H + b)) +
    (if N < H then K N - K (H + N) else (c N - 1) * K N - K (N - H)) * X (if N < H then H + N else N - H)

def IsK (p Q : ℕ) (tw K₀ : ℕ → ℝ) (K : ℕ → ℕ → ℝ) : Prop :=
  ∀ l P, K l P = if l = 0 then K₀ P else if P % 2 = 0 then
      tw (p * 2 ^ l + P / 2 % (p * 2 ^ l)) * K (l - 1) (P / 2 + Q) + K (l - 1) (P / 2) + K (l - 1) (P / 2 + 2 * Q)
    else tw (p * 2 ^ l + P / 2 % (p * 2 ^ l)) * K (l - 1) (P / 2 + Q) - K (l - 1) (P / 2) - K (l - 1) (P / 2 + 2 * Q)

def IsZ (p Q : ℕ) (tw Z₀ : ℕ → ℝ) (Z : ℕ → ℕ → ℝ) : Prop :=
  ∀ l P, Z l P =
    let N := if P < Q then P else if P < 2 * Q then P + 2 * Q else P - Q
    if l = 0 then Z₀ P else if P < 2 * Q ∨ Q = 0 then bfly Q (Z (l - 1)) N
    else (bfly Q (Z (l - 1)) N - Z l (P - Q - if P < 3 * Q then 0 else 2 * Q)) *
      (1 / tw (p * 2 ^ l + (P - 2 * Q) % (p * 2 ^ l)))

def IsY (L p Q : ℕ) (tw Y₀ : ℕ → ℝ) (Y : ℕ → ℕ → ℝ) : Prop :=
  ∀ l P, Y l P =
    let a := slot Q (2 * if P < 2 * Q then P else P - 2 * Q)
    if l = 0 then Y₀ (if P < 2 * Q then P + Q else if P < 3 * Q then P - 2 * Q else P)
    else if P < 2 * Q ∨ Q = 0 then Y (l - 1) a + Y (l - 1) (a + 1)
    else if L < l then Y (l - 1) a - Y (l - 1) (a + 1)
    else tw (p * 2 ^ (L + 1 - l) + (P - 2 * Q) % (p * 2 ^ (L + 1 - l))) * (Y (l - 1) a - Y (l - 1) (a + 1))
      - Y l (P - Q - if P < 3 * Q then 0 else 2 * Q)

section
variable {L p Q σ S : ℕ} {tw K₀ Z₀ Y₀ : ℕ → ℝ} {K Z Y : ℕ → ℕ → ℝ}

theorem div_mod_two (hσ : σ < 2) : (2 * S + σ) / 2 = S ∧ (2 * S + σ) % 2 = σ := by omega

theorem signed_eq (hσ : σ < 2) : signed tw (2 * S + σ) = (-1) ^ σ * tw S := by
  simp only [signed, div_mod_two hσ]

theorem bfly_eq (hσ : σ < 2) : bfly Q Z₀ (2 * S + σ) = Z₀ (2 * Q + S) + (-1) ^ σ * Z₀ S := by
  simp only [bfly, div_mod_two hσ]
  --> ⊢ (if σ = 0 then Z₀ (2 * Q + S) + Z₀ S else Z₀ (2 * Q + S) - Z₀ S) = Z₀ (2 * Q + S) + (-1) ^ σ * Z₀ S
  interval_cases σ <;> simp only [if_true, one_ne_zero, if_false] <;> ring

theorem IsK.step (h : IsK p Q tw K₀ K) (l : ℕ) (hσ : σ < 2) : K (l + 1) (2 * S + σ) =
    tw (p * 2 ^ (l + 1) + S % (p * 2 ^ (l + 1))) * K l (S + Q) + (-1) ^ σ * (K l S + K l (S + 2 * Q)) := by
  rw [h, if_neg l.succ_ne_zero]
  --> ⊢ (if (2 * S + σ) % 2 = 0 then tw (p * 2 ^ (l + 1) + (2 * S + σ) / 2 % (p * 2 ^ (l + 1))) * K (l + 1 - 1) ((2 * S + σ) / 2 + Q) + K (l + 1 - 1) ((2 * S + σ) / 2) + K (l + 1 - 1) ((2 * S + σ) / 2 + 2 * Q) else tw (p * 2 ^ (l + 1) + (2 * S + σ) / 2 % (p * 2 ^ (l + 1))) * K (l + 1 - 1) ((2 * S + σ) / 2 + Q) - K (l + 1 - 1) ((2 * S + σ) / 2) - K (l + 1 - 1) ((2 * S + σ) / 2 + 2 * Q)) = …
  simp only [div_mod_two hσ, Nat.add_sub_cancel]
  --> ⊢ (if σ = 0 then … + K l S + K l (S + 2 * Q) else tw (p * 2 ^ (l + 1) + S % (p * 2 ^ (l + 1))) * K l (S + Q) - K l S - K l (S + 2 * Q)) = tw (p * 2 ^ (l + 1) + S % (p * 2 ^ (l + 1))) * K l (S + Q) + …
  interval_cases σ <;> simp only [if_true, one_ne_zero, if_false] <;> ring

theorem IsZ.outer (h : IsZ p Q tw Z₀ Z) (l : ℕ) (hS : S < Q) :
    Z (l + 1) S = bfly Q (Z l) S ∧ Z (l + 1) (S + Q) = bfly Q (Z l) (S + 3 * Q) := by
  rw [h _ S, h _ (S + Q), show S + 3 * Q = S + Q + 2 * Q by omega]
  simp (disch := omega) only [if_pos, if_neg, Nat.add_sub_cancel, and_self]

theorem IsZ.inner (h : IsZ p Q tw Z₀ Z) (l : ℕ) (hS : S < 2 * Q) (S' : ℕ) (hS' : S < Q ∧ S' = S + Q ∨ S = S' + Q) :
    Z (l + 1) (2 * Q + S) = (bfly Q (Z l) (S + Q) - Z (l + 1) S') / tw (p * 2 ^ (l + 1) + S % (p * 2 ^ (l + 1))) := by
  rw [h, show (2 * Q + S - Q - if 2 * Q + S < 3 * Q then 0 else 2 * Q) = S' by split <;> omega,
    show 2 * Q + S - Q = S + Q by omega]
  --> ⊢ (have N := if 2 * Q + S < Q then 2 * Q + S else if 2 * Q + S < 2 * Q then 2 * Q + S + 2 * Q else S + Q; if l + 1 = 0 then Z₀ (2 * Q + S) else if 2 * Q + S < 2 * Q ∨ Q = 0 then bfly Q (Z (l + 1 - 1)) N else (bfly Q (Z (l + 1 - 1)) N - Z (l + 1) S') * (1 / tw (p * 2 ^ (l + 1) + (2 * Q + S - 2 * Q) % (p * 2 ^ (l + 1))))) = …
  simp (disch := omega) only [if_neg, Nat.add_sub_cancel, Nat.add_sub_cancel_left, mul_one_div]

theorem slot_succ (hQ : Q % 2 = 0) : slot Q (2 * S + 1) = slot Q (2 * S) + 1 := by
  unfold slot
  --> ⊢ (if 2 * S + 1 < Q then 2 * S + 1 + 2 * Q else if 2 * S + 1 < 3 * Q then 2 * S + 1 - Q else 2 * S + 1) = (if 2 * S < Q then 2 * S + 2 * Q else if 2 * S < 3 * Q then 2 * S - Q else 2 * S) + 1
  split_ifs <;> omega

theorem IsY.add (h : IsY L p Q tw Y₀ Y) (hQ : Q % 2 = 0) (d : ℕ) (hS : S < 2 * Q) :
    Y (d + 1) S = Y d (slot Q (2 * S)) + Y d (slot Q (2 * S + 1)) := by
  rw [h, slot_succ hQ]
  simp (disch := omega) only [if_pos, if_neg, Nat.add_sub_cancel]

theorem IsY.sub (h : IsY L p Q tw Y₀ Y) (hQ : Q % 2 = 0) (hS : S < 2 * Q) :
    Y (L + 1) (S + 2 * Q) = Y L (slot Q (2 * S)) - Y L (slot Q (2 * S + 1)) := by
  rw [h, slot_succ hQ]
  simp (disch := omega) only [if_pos, if_neg, Nat.add_sub_cancel]

theorem IsY.outer (h : IsY L p Q tw Y₀ Y) (hQ : Q % 2 = 0) {d l : ℕ} (hl : l + 1 + d = L) (hS : S < 2 * Q) (S' : ℕ)
    (hS' : S < Q ∧ S' = S + Q ∨ S = S' + Q) : Y (d + 1) (S + 2 * Q) =
      tw (p * 2 ^ (l + 1) + S % (p * 2 ^ (l + 1))) * (Y d (slot Q (2 * S)) - Y d (slot Q (2 * S + 1)))
        - Y (d + 1) S' := by
  rw [h, slot_succ hQ, show (S + 2 * Q - Q - if S + 2 * Q < 3 * Q then 0 else 2 * Q) = S' by split <;> omega,
    show L + 1 - (d + 1) = l + 1 by omega]
  simp (disch := omega) only [if_neg, Nat.add_sub_cancel]

def Level (m B : ℕ) (c K X Y : ℕ → ℝ) : Prop :=
  ∀ b < B, Block m (c (B + b)) (fun i => K (i * B + b)) (fun i => X (i * B + b)) fun i => Y (i * B + b)

theorem index_lt {i m b B : ℕ} (hi : i < m) (hb : b < B) : i * B + b < m * B := by
  have := Nat.mul_le_mul_right B hi
  rw [Nat.succ_mul] at this
  omega

theorem level_step (hK : IsK p Q tw K₀ K) (hZ : IsZ p Q tw Z₀ Z) (hY : IsY L p Q tw Y₀ Y) (hQ : Q % 2 = 0)
    {d l m B : ℕ} (hl : l + 1 + d = L) (hB : p * 2 ^ (l + 1) = B) (hm : m * B = Q)
    (htw : ∀ b, tw (B + b) ≠ 0 ∧ signed tw (B + b) = tw (B + b) ^ 2 - 2)
    (ih : Level m (2 * B) (signed tw) (K (l + 1)) (bfly Q (Z (l + 1))) fun N => Y d (slot Q N)) :
    Level (2 * m) B (signed tw) (K l) (bfly Q (Z l)) fun N => Y (d + 1) (slot Q N) := by
  intro b hb
  --> b : ℕ;  hb : b < B
  --> ⊢ Block (2 * m) (signed tw (B + b)) (fun i => K l (i * B + b)) (fun i => bfly Q (Z l) (i * B + b)) fun i => (fun N => Y (d + 1) (slot Q N)) (i * B + b)
  have block (σ) (hσ : σ < 2) := ih (2 * b + σ) (by omega)
  --> block : ∀ σ < 2, Block m (signed tw (2 * B + (2 * b + σ))) (fun i => K (l + 1) (i * (2 * B) + (2 * b + σ))) (fun i => bfly Q (Z (l + 1)) (i * (2 * B) + (2 * b + σ))) fun i => (fun N => Y d (slot Q N)) (i * (2 * B) + (2 * b + σ))
  simp +contextual only [mul_left_comm _ 2, ← add_assoc, ← mul_add, signed_eq] at block
  --> block : ∀ σ < 2, Block m ((-1) ^ σ * tw (B + b)) (fun i => K (l + 1) (2 * (i * B + b) + σ)) (fun i => bfly Q (Z (l + 1)) (2 * (i * B + b) + σ)) fun i => Y d (slot Q (2 * (i * B + b) + σ))
  obtain ⟨φ, hφ⟩ : ∃ φ : ℕ → ℕ, ∀ i, i * B + b = φ i := ⟨_, fun _ => rfl⟩
  have add (i a) : φ (i + a * m) = φ i + a * Q := by simp only [← hφ, ← hm]; /-> ⊢ (i + a * m) * B + b = i * B + b + a * (m * B) -/ ring
  have add1 (i) : φ (i + m) = φ i + Q := by simpa only [one_mul] using add i 1
  have mod (i) : φ i % B = b := by rw [← hφ, Nat.mul_add_mod_of_lt hb]
  have mod1 (i) : (φ i + Q) % B = b := by rw [← add1, mod]
  have lt {i} (hi : i < m) : φ i < Q := hφ i ▸ hm ▸ index_lt hi hb
  have child (σ) (hσ : σ < 2) : Child m (tw (B + b)) ((-1) ^ σ) (fun i => K l (φ i)) (fun i => bfly Q (Z l) (φ i))
      (fun i => K (l + 1) (2 * φ i + σ)) fun i => bfly Q (Z (l + 1)) (2 * φ i + σ) := by
    refine ⟨fun i => ?_, fun i hi => ?_, fun i hi => ?_⟩
    --> i : ℕ
    --> ⊢ K (l + 1) (2 * φ i + σ) = tw (B + b) * K l (φ (i + m)) + (-1) ^ σ * (K l (φ i) + K l (φ (i + 2 * m)))
    · rw [hK.step l hσ, hB, mod, add, add1]
    --> i : ℕ;  hi : i < m
    --> ⊢ bfly Q (Z (l + 1)) (2 * φ i + σ) = (bfly Q (Z l) (φ (i + m)) - bfly Q (Z l) (φ (i + 3 * m))) / tw (B + b) + (-1) ^ σ * bfly Q (Z l) (φ i)
    · replace hi := lt hi
      --> hi : φ i < Q
      rw [bfly_eq hσ, hZ.inner l (by omega) (φ i + Q) (by omega)]
      --> ⊢ (bfly Q (Z l) (φ i + Q) - Z (l + 1) (φ i + Q)) / tw (p * 2 ^ (l + 1) + φ i % (p * 2 ^ (l + 1))) + (-1) ^ σ * Z (l + 1) (φ i) = …
      simp only [hZ.outer l hi, hB, mod, add, add1]
    --> i : ℕ;  hi : i < m
    --> ⊢ bfly Q (Z (l + 1)) (2 * φ (i + m) + σ) = (bfly Q (Z l) (φ (i + 2 * m)) - bfly Q (Z l) (φ i)) / tw (B + b) + (-1) ^ σ * bfly Q (Z l) (φ (i + 3 * m))
    · replace hi := lt hi
      --> hi : φ i < Q
      rw [bfly_eq hσ, add1, hZ.inner l (by omega) (φ i) (by omega), add_assoc, ← two_mul]
      --> ⊢ (bfly Q (Z l) (φ i + 2 * Q) - Z (l + 1) (φ i)) / tw (p * 2 ^ (l + 1) + (φ i + Q) % (p * 2 ^ (l + 1))) + (-1) ^ σ * Z (l + 1) (φ i + Q) = …
      simp only [hZ.outer l hi, hB, mod1, add]
  have inner {S} (hS : S < 2 * Q) : slot Q (S + Q) = S := by
    rw [slot, if_neg (by omega), if_pos (by omega), Nat.add_sub_cancel]
  simp only [hφ, Nat.forall_lt_succ_right, pow_zero, pow_one, add_zero] at block child ⊢
  --> ⊢ Block (2 * m) (signed tw (B + b)) (fun i => K l (φ i)) (fun i => bfly Q (Z l) (φ i)) fun i => Y (d + 1) (slot Q (φ i))
  rw [(htw b).2]
  --> ⊢ Block (2 * m) (tw (B + b) ^ 2 - 2) (fun i => K l (φ i)) (fun i => bfly Q (Z l) (φ i)) fun i => Y (d + 1) (slot Q (φ i))
  refine block_step (htw b).1 block.1.2 block.2 child.1.2 child.2 (fun i hi => ?_) (fun i hi => ?_) fun i hi => ?_
  --> i : ℕ;  hi : i < 2 * m
  --> ⊢ Y (d + 1) (slot Q (φ (i + m))) = Y d (slot Q (2 * φ i)) + Y d (slot Q (2 * φ i + 1))
  · replace hi := index_lt hi hb
    --> hi : i * B + b < 2 * m * B
    rw [hφ, mul_assoc, hm] at hi
    --> hi : φ i < 2 * Q
    rw [add1, inner hi, hY.add hQ d hi]
  --> i : ℕ;  hi : i < m
  --> ⊢ Y (d + 1) (slot Q (φ i)) = tw (B + b) * (Y d (slot Q (2 * φ i)) - Y d (slot Q (2 * φ i + 1))) - Y (d + 1) (slot Q (φ (i + m + m)))
  · replace hi := lt hi
    --> hi : φ i < Q
    rw [add1, add1, inner (by omega), slot, if_pos hi, hY.outer hQ hl (by omega) (φ i + Q) (by omega), hB, mod]
  --> i : ℕ;  hi : i < m
  --> ⊢ Y (d + 1) (slot Q (φ (i + 3 * m))) = tw (B + b) * (Y d (slot Q (2 * φ (i + m))) - Y d (slot Q (2 * φ (i + m) + 1))) - Y (d + 1) (slot Q (φ (i + m)))
  · replace hi := lt hi
    --> hi : φ i < Q
    rw [add, add1, inner (by omega), slot, if_neg (by omega), if_neg (by omega),
      show φ i + 3 * Q = φ i + Q + 2 * Q by omega, hY.outer hQ hl (by omega) (φ i) (by omega), hB, mod1]

theorem level_leaf {c X : ℕ → ℝ} (hY : IsY L p Q tw (leaf (2 * Q) c K₀ X) Y) :
    Level 1 (2 * Q) c K₀ X fun N => Y 0 (slot Q N) := by
  have key (N) : Y 0 (slot Q N) = leaf (2 * Q) c K₀ X N := by
    refine (hY _ _).trans ((if_pos rfl).trans (congrArg _ ?_))
    --> ⊢ (if slot Q N < 2 * Q then slot Q N + Q else if slot Q N < 3 * Q then slot Q N - 2 * Q else slot Q N) = N
    unfold slot
    --> ⊢ (if (if N < Q then N + 2 * Q else if N < 3 * Q then N - Q else N) < 2 * Q then (if N < Q then N + 2 * Q else if N < 3 * Q then N - Q else N) + Q else if (if N < Q then N + 2 * Q else if N < 3 * Q then N - Q else N) < 3 * Q then (if N < Q then N + 2 * Q else if N < 3 * Q then N - Q else N) - 2 * Q else if N < Q then N + 2 * Q else if N < 3 * Q then N - Q else N) = N
    split_ifs <;> omega
  refine fun b hb => block_leaf ?_ ?_ <;>
    simp only [key, leaf, zero_mul, zero_add, one_mul, if_pos hb, if_neg (Nat.le_add_right (2 * Q) b).not_gt,
      Nat.add_sub_cancel_left]

theorem level_all (hK : IsK p Q tw K₀ K) (hZ : IsZ p Q tw Z₀ Z)
    (hY : IsY L p Q tw (leaf (2 * Q) (signed tw) (K L) (bfly Q (Z L))) Y) (hQ : Q % 2 = 0) (hL : Q = p * 2 ^ L)
    (htw : ∀ b, 2 * p ≤ b → tw b ≠ 0 ∧ signed tw b = tw b ^ 2 - 2) (d l : ℕ) (hl : l + d = L) :
    Level (2 ^ d) (2 * (p * 2 ^ l)) (signed tw) (K l) (bfly Q (Z l)) fun N => Y d (slot Q N) := by
  induction d generalizing l with
  | zero =>
    --> hl : l + 0 = L
    --> ⊢ Level (2 ^ 0) (2 * (p * 2 ^ l)) (signed tw) (K l) (bfly Q (Z l)) fun N => Y 0 (slot Q N)
    rw [show l = L from hl, ← hL]
    --> ⊢ Level (2 ^ 0) (2 * Q) (signed tw) (K L) (bfly Q (Z L)) fun N => Y 0 (slot Q N)
    exact level_leaf hY
  | succ d ih =>
    --> ih : ∀ (l : ℕ), l + d = L → Level (2 ^ d) (2 * (p * 2 ^ l)) (signed tw) (K l) (bfly Q (Z l)) fun N => Y d (slot Q N)
    --> hl : l + (d + 1) = L
    --> ⊢ Level (2 ^ (d + 1)) (2 * (p * 2 ^ l)) (signed tw) (K l) (bfly Q (Z l)) fun N => Y (d + 1) (slot Q N)
    have e : p * 2 ^ (l + 1) = 2 * (p * 2 ^ l) := by ring
    have := Nat.le_mul_of_pos_right p l.two_pow_pos
    --> this : p ≤ p * 2 ^ l
    rw [pow_succ']
    --> ⊢ Level (2 * 2 ^ d) (2 * (p * 2 ^ l)) (signed tw) (K l) (bfly Q (Z l)) fun N => Y (d + 1) (slot Q N)
    exact level_step hK hZ hY hQ (by omega) e (by rw [hL, ← hl]; ring) (fun b => htw _ (by omega))
      (e ▸ ih (l + 1) (by omega))

end

/-- The moduli. -/
structure Roots (L p : ℕ) (root tw : ℕ → ℝ) (T : ℕ → ℕ → ℝ) : Prop where
  L_pos : 0 < L
  p_pos : 0 < p
  root_mem : ∀ b < p, 0 < root b ∧ root b < 2
  tw_eq : ∀ b, tw b = if b ≤ 2 * p - 1 then root (b - p) else √(2 + signed tw b)
  T_eq : ∀ b q, T b q = if q = 0 then 1 else root b * T b (q - 1) - if q = 1 then 0 else if q = 2 then 2 else T b (q - 2)

/-- The transform `K` of the kernel whose value at `J - 2 Q` is `ker J`. -/
structure Kernel (p m Q : ℕ) (tw den ker : ℕ → ℝ) (lag : ℕ → ℕ → ℕ → ℝ) (K : ℕ → ℕ → ℝ) : Prop where
  den_ne : ∀ b < 2 * p, den b ≠ 0
  den_eq : ∀ b, den b =
    (2 * m : ℕ) * ∏ s ∈ range (2 * p), if s = b then 1 else signed tw (2 * p + b) - signed tw (2 * p + s)
  isLag : IsLag (2 * p) (fun s => signed tw (2 * p + s)) lag
  isK : IsK p Q tw (fun P => (∑ q ∈ range (2 * p), lag (P % (2 * p)) (2 * p) q *
    (ker (2 * Q + P / (2 * p) + q * m - m) + ker (2 * Q + P / (2 * p) - q * m - m))) / den (P % (2 * p))) K

def dense (A : ℕ) (T xs : ℕ → ℕ → ℝ) (e b i : ℕ) : ℝ :=
  ∑ q ∈ range ((A + 1 - e) / 2), T b (2 * q + e) * xs (A - 1 - (2 * q + e)) i

/-- The transform `Z` of the input whose value at `z0 + j - zc` is `w j`. -/
structure Forward (p m Q zc z0 nz A : ℕ) (tw w : ℕ → ℝ) (T xs Z : ℕ → ℕ → ℝ) : Prop where
  A_le : A * m ≤ zc
  A_eq : A = (max (zc - z0) (z0 + nz - zc) + m - 1) / m
  isXs : IsXs zc m z0 nz A w xs
  isZ : IsZ p Q tw (fun P => if P < 2 * Q then dense A T xs 1 (P % p) (P / p)
    else dense A T xs 0 ((P - 2 * Q) % p) ((P - 2 * Q) / p)) Z

structure Backward (L p m Q : ℕ) (tw : ℕ → ℝ) (T K Z Y : ℕ → ℕ → ℝ) (y : ℕ → ℝ) : Prop where
  isY : IsY L p Q tw (leaf (2 * Q) (signed tw) (K L) (bfly Q (Z L))) Y
  y_eq : ∀ I, y I =
    let i := if I % 2 = 0 then m + I % (2 * m) / 2 else m - 1 - I % (2 * m) / 2
    let D := ∑ b ∈ range p, T b (I / (2 * m)) * Y (L + 1) (I / (2 * m) % 2 * (2 * Q) + i * p + b)
    if I ≤ 2 * m - 1 then D else D - y (I - (2 * (I % (2 * m)) + 1))

variable {L p m Q zc z0 nz A : ℕ} {root tw den ker w y : ℕ → ℝ} {lag : ℕ → ℕ → ℕ → ℝ} {T K xs Z Y : ℕ → ℕ → ℝ}

theorem Roots.tw_mem (h : Roots L p root tw T) (b : ℕ) :
    (0 < tw b ∧ tw b < 2) ∧ (2 * p ≤ b → signed tw b = tw b ^ 2 - 2) := by
  have := h.p_pos
  --> this : 0 < p
  induction b using Nat.strong_induction_on with | _ b ih => ?_
  --> ih : ∀ m < b, (0 < tw m ∧ tw m < 2) ∧ (2 * p ≤ m → signed tw m = tw m ^ 2 - 2)
  rw [h.tw_eq]
  --> ⊢ ((0 < if b ≤ 2 * p - 1 then root (b - p) else √(2 + signed tw b)) ∧ (if b ≤ 2 * p - 1 then root (b - p) else √(2 + signed tw b)) < 2) ∧ (2 * p ≤ b → signed tw b = (if b ≤ 2 * p - 1 then root (b - p) else √(2 + signed tw b)) ^ 2 - 2)
  split
  --> h✝ : b ≤ 2 * p - 1
  --> ⊢ (0 < root (b - p) ∧ root (b - p) < 2) ∧ (2 * p ≤ b → signed tw b = root (b - p) ^ 2 - 2)
  · exact ⟨h.root_mem _ (by omega), by omega⟩
  --> h✝ : ¬b ≤ 2 * p - 1
  --> ⊢ (0 < √(2 + signed tw b) ∧ √(2 + signed tw b) < 2) ∧ (2 * p ≤ b → signed tw b = √(2 + signed tw b) ^ 2 - 2)
  obtain ⟨⟨h0, h2⟩, -⟩ := ih (b / 2) (by omega)
  --> h0 : 0 < tw (b / 2);  h2 : tw (b / 2) < 2
  obtain ⟨_, _⟩ := abs_lt.1 (show |signed tw b| < 2 by rwa [signed, abs_mul, abs_neg_one_pow, one_mul, abs_of_pos h0])
  --> left✝ : -2 < signed tw b;  right✝ : signed tw b < 2
  have pos : 0 < 2 + signed tw b := by linarith
  exact ⟨⟨Real.sqrt_pos.2 pos, (Real.sqrt_lt' two_pos).2 (by linarith)⟩, fun _ => by rw [Real.sq_sqrt pos.le]; /-> x✝ : 2 * p ≤ b  ⊢ signed tw b = 2 + signed tw b - 2 -/ ring⟩

theorem Roots.cheb'_eq (h : Roots L p root tw T) {b σ : ℕ} (hb : b < p) (hσ : σ < 2) (q : ℕ) :
    cheb' (signed tw (2 * p + (2 * b + σ))) q = ((-1) ^ q) ^ σ * T b q := by
  rw [← add_assoc, ← mul_add, signed_eq hσ, h.tw_eq, if_pos (by omega), Nat.add_sub_cancel_left, eq_cheb' (h.T_eq b)]
  --> ⊢ cheb' ((-1) ^ σ * root b) q = ((-1) ^ q) ^ σ * cheb' (root b) q
  interval_cases σ <;> simp only [pow_zero, pow_one, one_mul, neg_one_mul, cheb'_neg]

theorem Kernel.sum (h : Kernel p m Q tw den ker lag K) (hQ : Q = p * m) {E : ℕ → ℤ → ℝ}
    (hE : ∀ b, Eig m (signed tw (2 * p + b)) (E b)) (hK : ∀ b, ∀ i < 2 * m, E b (i - m) = m * K 0 (i * (2 * p) + b))
    (J : ℤ) (h1 : -(2 * Q) ≤ J) (h2 : J < 2 * Q) : ∑ b ∈ range (2 * p), E b J = ker (J + 2 * Q).toNat := by
  have e : 2 * p * m = 2 * Q := by rw [hQ, mul_assoc]
  have e' : ((2 * p : ℕ) * m : ℤ) = 2 * Q := mod_cast e
  refine eq_of_sym (f := fun J => ∑ b ∈ range (2 * p), E b J) (g := fun J => ker (J + 2 * Q).toNat)
    (fun q hq i hi => ?_) J (e' ▸ h1) (e' ▸ h2)
  --> q : ℕ;  hq : q < 2 * p;  i : ℕ;  hi : i < 2 * m
  --> ⊢ ∑ b ∈ range (2 * p), E b (↑i - ↑m + ↑q * ↑m) + ∑ b ∈ range (2 * p), E b (↑i - ↑m - ↑q * ↑m) = ker (↑i - ↑m + ↑q * ↑m + 2 * ↑Q).toNat + ker (↑i - ↑m - ↑q * ↑m + 2 * ↑Q).toNat
  rw [show (i - m + q * m + 2 * Q : ℤ).toNat = 2 * Q + i + q * m - m by omega,
    show (i - m - q * m + 2 * Q : ℤ).toNat = 2 * Q + i - q * m - m by omega, ← sum_add_distrib,
    ← h.isLag.inverse (m := m) (fun b => by rw [h.den_eq]; norm_cast) h.den_ne
      (fun q => ker (2 * Q + i + q * m - m) + ker (2 * Q + i - q * m - m)) hq]
  --> ⊢ ∑ x ∈ range (2 * p), (E x (↑i - ↑m + ↑q * ↑m) + E x (↑i - ↑m - ↑q * ↑m)) = ∑ b ∈ range (2 * p), cheb (signed tw (2 * p + b)) q * (↑m * ((∑ j ∈ range (2 * p), lag b (2 * p) j * (ker (2 * Q + i + j * m - m) + ker (2 * Q + i - j * m - m))) / den b))
  refine sum_congr rfl fun b hb => ?_
  --> b : ℕ;  hb : b ∈ range (2 * p)  ⊢ E b (↑i - ↑m + ↑q * ↑m) + E b (↑i - ↑m - ↑q * ↑m) = …
  replace hb := mem_range.1 hb
  --> hb : b < 2 * p
  rw [(hE b).mul q, hK b i hi, h.isK, if_pos rfl]
  --> ⊢ cheb (signed tw (2 * p + b)) q * (↑m * (fun P => (∑ q ∈ range (2 * p), lag (P % (2 * p)) (2 * p) q * (ker (2 * Q + P / (2 * p) + q * m - m) + ker (2 * Q + P / (2 * p) - q * m - m))) / den (P % (2 * p))) (i * (2 * p) + b)) = …
  simp only [(Nat.div_mod_unique (a := i * (2 * p) + b) (d := i) (by omega)).2 ⟨by ring, hb⟩]

theorem Forward.sum (h : Forward p m Q zc z0 nz A tw w T xs Z) (hR : Roots L p root tw T) (hm : 0 < m) (hQ : Q = p * m)
    {b : ℕ} (hb : b < 2 * p) {E : ℤ → ℝ} (hE : Eig m (signed tw (2 * p + b)) E) (J : ℤ) :
    ∑ j ∈ range (2 * m), bfly Q (Z 0) (j * (2 * p) + b) * E (J - j) =
      ∑ j ∈ range nz, w j * E (J - m - ((z0 + j : ℕ) - zc)) := by
  have hA := h.A_eq ▸ Nat.lt_div_mul_add hm
  --> hA : max (zc - z0) (z0 + nz - zc) + m - 1 < A * m + m
  rw [← h.isXs.sum h.A_le (by omega) (by omega) (e := fun n => E (J - m - n))
    fun n => (add_comm _ _).trans (hE.at _ _ _)]
  --> ⊢ … = ∑ i ∈ range (2 * m), (∑ q ∈ range A, cheb' (signed tw (2 * p + b)) q * xs (A - 1 - q) i) * E (J - ↑m - (↑i - ↑m))
  refine sum_congr rfl fun i hi => ?_
  --> i : ℕ;  hi : i ∈ range (2 * m)  ⊢ bfly Q (Z 0) (i * (2 * p) + b) * E (J - ↑i) = …
  obtain ⟨b, σ, hσ, rfl⟩ : ∃ a σ, σ < 2 ∧ b = 2 * a + σ := ⟨b / 2, b % 2, by omega⟩
  --> ⊢ bfly Q (Z 0) (i * (2 * p) + (2 * b + σ)) * E (J - ↑i) = (∑ q ∈ range A, cheb' (signed tw (2 * p + (2 * b + σ))) q * xs (A - 1 - q) i) * E (J - ↑m - (↑i - ↑m))
  replace hb : b < p := by omega
  have lt : i * p + b < 2 * Q := (index_lt (mem_range.1 hi) hb).trans_eq (by rw [hQ]; /-> ⊢ 2 * m * p = 2 * (p * m) -/ ring)
  rw [sub_sub_sub_cancel_right, show i * (2 * p) + (2 * b + σ) = 2 * (i * p + b) + σ by ring, bfly_eq hσ,
    h.isZ 0 (2 * Q + _), h.isZ 0 (i * p + b), sum_range_parity]
  congr 1
  simp only [if_true, if_pos lt, if_neg (Nat.le_add_right (2 * Q) _).not_gt, Nat.add_sub_cancel_left,
    (Nat.div_mod_unique (a := i * p + b) (d := i) hR.p_pos).2 ⟨by ring, hb⟩, dense, hR.cheb'_eq hb hσ, Nat.sub_zero,
    Nat.add_sub_cancel, add_zero, (even_two_mul _).neg_one_pow, (odd_two_mul_add_one _).neg_one_pow, one_pow, one_mul,
    mul_sum, mul_assoc]

/-- `y` is the convolution of `w` with `ker`, in the order `0, -1, 1, -2, ...`, as far as the kernel reaches. -/
def Conv (Q zc z0 nz : ℕ) (w ker y : ℕ → ℝ) : Prop :=
  ∀ (I : ℕ) (J : ℤ), I = 2 * J ∨ I = -2 * J - 1 → max (zc - z0) (z0 + nz - zc) + I / 2 < 2 * Q →
    y I = ∑ j ∈ range nz, w j * ker (J - ((z0 + j : ℕ) - zc) + 2 * Q).toNat

theorem Backward.conv (hR : Roots L p root tw T) (hK : Kernel p m Q tw den ker lag K)
    (hF : Forward p m Q zc z0 nz A tw w T xs Z) (hL : m = 2 ^ L) (hQ : Q = p * m) (h : Backward L p m Q tw T K Z Y y) :
    Conv Q zc z0 nz w ker y := by
  intro I J hJ hI
  --> I : ℕ;  J : ℤ;  hJ : ↑I = 2 * J ∨ ↑I = -2 * J - 1;  hI : max (zc - z0) (z0 + nz - zc) + I / 2 < 2 * Q
  --> ⊢ y I = ∑ j ∈ range nz, w j * ker (J - (↑(z0 + j) - ↑zc) + 2 * ↑Q).toNat
  have hm : 0 < m := hL ▸ L.two_pow_pos
  have even : Q % 2 = 0 := Nat.mod_eq_zero_of_dvd (hQ ▸ hL ▸ (dvd_pow_self 2 hR.L_pos.ne').mul_left p)
  have top := level_all hK.isK hF.isZ h.isY even (hL ▸ hQ)
    (fun b hb => ⟨(hR.tw_mem b).1.1.ne', (hR.tw_mem b).2 hb⟩) L 0 (zero_add L)
  --> top : Level (2 ^ L) (2 * (p * 2 ^ 0)) (signed tw) (K 0) (bfly Q (Z 0)) fun N => Y L (slot Q N)
  rw [← hL, pow_zero, mul_one] at top
  --> top : Level m (2 * p) (signed tw) (K 0) (bfly Q (Z 0)) fun N => Y L (slot Q N)
  choose E hE hEK using fun b => exists_eig hm (signed tw (2 * p + b)) fun i => m * K 0 (i * (2 * p) + b)
  --> E : ℕ → ℤ → ℝ;  hE : ∀ (b : ℕ), Eig (↑m) (signed tw (2 * p + b)) (E b)
  --> hEK : ∀ (b i : ℕ), i < 2 * m → E b (↑i - ↑m) = ↑m * K 0 (i * (2 * p) + b)
  let W (b : ℕ) (J : ℤ) := ∑ j ∈ range nz, w j * E b (J - ((z0 + j : ℕ) - zc))
  have hW (b) : Eig m _ (W b) := (hE b).conv nz w _
  --> hW : ∀ (b : ℕ), Eig (↑m) (signed tw (2 * p + b)) (W b)
  have hY {b i σ} (hb : b < p) (hi : i < 2 * m) (hσ : σ < 2) : W (2 * b + σ) (i - m) = Y L (slot Q (2 * (i * p + b) + σ)) := by
    rw [show 2 * (i * p + b) + σ = i * (2 * p) + (2 * b + σ) by ring]
    --> ⊢ W (2 * b + σ) (↑i - ↑m) = Y L (slot Q (i * (2 * p) + (2 * b + σ)))
    exact ((top _ (by omega) _ (hE _) (hEK _) i hi).trans (hF.sum hR hm hQ (by omega) (hE _) i)).symm
  rw [zigzag hm (S := fun J => ∑ b ∈ range (2 * p), W b J)
    (D := fun q i => ∑ b ∈ range p, T b q * Y (L + 1) (q % 2 * (2 * Q) + i * p + b)) (fun q i hi => ?_) h.y_eq I J hJ]
  --> ⊢ ∑ b ∈ range (2 * p), W b J = ∑ j ∈ range nz, w j * ker (J - (↑(z0 + j) - ↑zc) + 2 * ↑Q).toNat
  · rw [sum_comm]
    --> ⊢ ∑ y ∈ range nz, ∑ x ∈ range (2 * p), w y * E x (J - (↑(z0 + y) - ↑zc)) = …
    refine sum_congr rfl fun j hj => ?_
    --> j : ℕ;  hj : j ∈ range nz
    --> ⊢ ∑ x ∈ range (2 * p), w j * E x (J - (↑(z0 + j) - ↑zc)) = w j * ker (J - (↑(z0 + j) - ↑zc) + 2 * ↑Q).toNat
    replace hj := mem_range.1 hj
    --> hj : j < nz
    rw [← mul_sum, hK.sum hQ hE hEK _ (by omega) (by omega)]
  --> q i : ℕ;  hi : i < 2 * m
  --> ⊢ ∑ b ∈ range p, T b q * Y (L + 1) (q % 2 * (2 * Q) + i * p + b) = if q = 0 then ∑ b ∈ range (2 * p), W b (↑i - ↑m) else ∑ b ∈ range (2 * p), W b (↑i - ↑m + ↑q * ↑m) + ∑ b ∈ range (2 * p), W b (↑i - ↑m - ↑q * ↑m)
  trans ∑ b ∈ range (2 * p), cheb' (signed tw (2 * p + b)) q * W b (i - m)
  --> ⊢ … = ∑ b ∈ range (2 * p), cheb' (signed tw (2 * p + b)) q * W b (↑i - ↑m)
  · rw [sum_range_pairs]
    --> ⊢ … = ∑ j ∈ range p, (cheb' (signed tw (2 * p + 2 * j)) q * W (2 * j) (↑i - ↑m) + cheb' (signed tw (2 * p + (2 * j + 1))) q * W (2 * j + 1) (↑i - ↑m))
    refine sum_congr rfl fun b hb => ?_
    --> b : ℕ;  hb : b ∈ range p
    --> ⊢ … = cheb' (signed tw (2 * p + 2 * b)) q * W (2 * b) (↑i - ↑m) + cheb' (signed tw (2 * p + (2 * b + 1))) q * W (2 * b + 1) (↑i - ↑m)
    replace hb := mem_range.1 hb
    --> hb : b < p
    have lt : i * p + b < 2 * Q := (index_lt hi hb).trans_eq (by rw [hQ]; ring)
    rw [hY hb hi one_lt_two, hR.cheb'_eq hb one_lt_two, ← add_zero (2 * b), hY hb hi two_pos, hR.cheb'_eq hb two_pos,
      neg_one_pow_eq_pow_mod_two (R := ℝ) q, add_assoc, add_zero]
    --> ⊢ T b q * Y (L + 1) (q % 2 * (2 * Q) + (i * p + b)) = ((-1) ^ (q % 2)) ^ 0 * T b q * Y L (slot Q (2 * (i * p + b))) + ((-1) ^ (q % 2)) ^ 1 * T b q * Y L (slot Q (2 * (i * p + b) + 1))
    obtain e | e := q.mod_two_eq_zero_or_one
    --> e : q % 2 = 0
    · rw [e, zero_mul, zero_add, h.isY.add even L lt]
      --> ⊢ T b q * (Y L (slot Q (2 * (i * p + b))) + Y L (slot Q (2 * (i * p + b) + 1))) = ((-1) ^ 0) ^ 0 * T b q * Y L (slot Q (2 * (i * p + b))) + ((-1) ^ 0) ^ 1 * T b q * Y L (slot Q (2 * (i * p + b) + 1))
      ring
    --> e : q % 2 = 1
    · rw [e, one_mul, add_comm (2 * Q), h.isY.sub even lt]
      --> ⊢ T b q * (Y L (slot Q (2 * (i * p + b))) - Y L (slot Q (2 * (i * p + b) + 1))) = ((-1) ^ 1) ^ 0 * T b q * Y L (slot Q (2 * (i * p + b))) + ((-1) ^ 1) ^ 1 * T b q * Y L (slot Q (2 * (i * p + b) + 1))
      ring
  --> ⊢ ∑ b ∈ range (2 * p), cheb' (signed tw (2 * p + b)) q * W b (↑i - ↑m) = …
  · simp only [cheb', ← sum_add_distrib, (hW _).mul q _]
    --> ⊢ ∑ b ∈ range (2 * p), (if q = 0 then 1 else cheb (signed tw (2 * p + b)) q) * W b (↑i - ↑m) = if q = 0 then ∑ b ∈ range (2 * p), W b (↑i - ↑m) else ∑ x ∈ range (2 * p), cheb (signed tw (2 * p + x)) q * W x (↑i - ↑m)
    split <;> simp only [one_mul]

end ER.Ver

end

section -- ER.Glue



/-! Owner helper6: the program of gen/verify.py is sound, whatever the fragments that define the weights. -/

namespace ER.Ver

open Numerics Finish

theorem trial_eq {Q zc uc kf kg z0 nz u0 nu i : ℕ} {w y0 y1 : ℕ → ℝ}
    (c0 : Conv Q zc z0 nz w (fun J => 3 * (v_ee (kf + J) - 1)) y0) (c1 : Conv Q zc z0 nz w (fun J => v_ee (kg - J)) y1)
    (hf : kf + zc + 2 * Q = v_off + uc) (hg : kg + v_off + 1 = uc + zc + 2 * Q) (hg' : 2 * (2 * Q) ≤ kg)
    (fit : max (zc - z0) (z0 + nz - zc) + max (uc - u0) (u0 + nu - uc) ≤ 2 * Q) (hi : i < nu) :
    y0 (if uc ≤ u0 + i then 2 * (u0 + i - uc) else 2 * (uc - (u0 + i)) - 1) =
        -3 * trialF nz w (fun j => v_ex (z0 + j)) (v_ex (u0 + i)) ∧
      y1 (if uc ≤ u0 + i then 2 * (u0 + i - uc) + 1 else 2 * (uc - (u0 + i)) - 2) =
        trialG nz w (fun j => v_ex (z0 + j)) (v_ex (u0 + i)) := by
  rw [c0 _ (u0 + i - uc) (by split <;> omega) (by split <;> omega),
    c1 _ (uc - 1 - (u0 + i)) (by split <;> omega) (by split <;> omega), trialF, Finset.mul_sum]
  --> ⊢ ∑ j ∈ Finset.range nz, w j * (fun J => 3 * (v_ee (kf + J) - 1)) (↑u0 + ↑i - ↑uc - (↑(z0 + j) - ↑zc) + 2 * ↑Q).toNat = ∑ i_1 ∈ Finset.range nz, -3 * (w i_1 * (1 - Real.exp (-(v_ex (u0 + i) / v_ex (z0 + i_1))))) ∧ ∑ j ∈ Finset.range nz, w j * (fun J => v_ee (kg - J)) (↑uc - 1 - (↑u0 + ↑i) - (↑(z0 + j) - ↑zc) + 2 * ↑Q).toNat = …
  constructor <;> refine Finset.sum_congr rfl fun j hj => ?_ <;> replace hj := Finset.mem_range.1 hj <;>
    simp only [v_ee]
  --> j : ℕ;  hj : j < nz
  --> ⊢ w j * (3 * (Real.exp (-v_ex (kf + …)) - 1)) = -3 * (w j * (1 - Real.exp (-(v_ex (u0 + i) / v_ex (z0 + j)))))
  · rw [eq_div_of_mul_eq (ex_pos _).ne' (ex_mul (a := kf + _) (b := z0 + j) (c := u0 + i) ?_).symm]
    --> ⊢ w j * (3 * (… - 1)) = -3 * (w j * (1 - Real.exp (-(v_ex (u0 + i) / v_ex (z0 + j)))))
    · ring
    --> ⊢ u0 + i + v_off = kf + (↑u0 + ↑i - ↑uc - (↑(z0 + j) - ↑zc) + 2 * ↑Q).toNat + (z0 + j)
    · omega
  --> j : ℕ;  hj : j < nz
  --> ⊢ w j * Real.exp (-v_ex (kg - …)) = w j * Real.exp (-(v_ex (u0 + i) * v_ex (z0 + j)))
  · rw [ex_mul (a := u0 + i) (b := z0 + j) (c := kg - _)]
    --> ⊢ kg - (↑uc - 1 - (↑u0 + ↑i) - (↑(z0 + j) - ↑zc) + 2 * ↑Q).toNat + v_off = u0 + i + (z0 + j)
    omega

theorem unless_fail {c : Prop} [Decidable c] {x fail : ℝ} {P : ℝ → Prop} (h : c → P x) :
    (if c then x else fail) < fail → P (if c then x else fail) := by
  split
  --> h✝ : c  ⊢ x < fail → P x
  exacts [fun _ => h ‹_›, fun h => (lt_irrefl _ h).elim]

/-- This mentions the program only once. -/
def Sound (P : ℝ → Prop) (x : ℝ) : Prop := x < 1000000000000000 → P x

theorem group_sound (hF : Facts) (g : ℕ) : Sound (GroupGood g) (v_group g) := by
  delta v_group
  beta_reduce
  extract_lets -merge
  --> v_nb✝ : ℕ → ℕ;  v_itw✝ v_c✝ v_den✝ : ℕ → ℝ;  v_ker✝ : ℕ → ℕ → ℝ;  v_sym✝ : ℕ → ℕ → ℕ → ℝ
  --> v_ka✝ v_kb✝ : ℕ → ℕ → ℝ;  v_node✝ v_each✝ : ℕ → ℝ
  --> ⊢ Sound (GroupGood g) (if (0 < v_L✝ ∧ 0 < v_p✝ ∧ v_kf✝ + v_zc✝ + v_H✝ = v_off + v_uc✝ ∧ v_kg✝ + v_off + 1 = v_uc✝ + v_zc✝ + v_H✝ ∧ 2 * v_H✝ ≤ v_kg✝ ∧ v_end (g + 1) ≤ v_end g) ∧ (∀ b < v_p✝, 0 < v_root v_p✝ b ∧ v_root v_p✝ b < 2) ∧ (∀ b < 2 * v_p✝, v_den✝ b ≠ 0) ∧ ∀ j < v_end g - v_end (g + 1), v_each✝ j < 1000000000000000 then ∑ j ∈ Finset.range (v_end g - v_end (g + 1)), v_each✝ j else 1000000000000000)
  expose_names
  --> v_L v_p v_zc v_uc v_m v_n v_Q v_H v_kf v_kg : ℕ;  v_nb : ℕ → ℕ;  v_itw v_c v_den : ℕ → ℝ
  --> v_ker : ℕ → ℕ → ℝ;  v_sym : ℕ → ℕ → ℕ → ℝ;  v_ka v_kb : ℕ → ℕ → ℝ;  sv_o_rho : ℕ
  --> v_node v_each : ℕ → ℝ
  --> ⊢ Sound (GroupGood g) (if (0 < v_L ∧ 0 < v_p ∧ v_kf + v_zc + v_H = v_off + v_uc ∧ v_kg + v_off + 1 = v_uc + v_zc + v_H ∧ 2 * v_H ≤ v_kg ∧ v_end (g + 1) ≤ v_end g) ∧ (∀ b < v_p, 0 < v_root v_p b ∧ v_root v_p b < 2) ∧ (∀ b < 2 * v_p, v_den b ≠ 0) ∧ ∀ j < v_end g - v_end (g + 1), v_each j < 1000000000000000 then ∑ j ∈ …, v_each j else 1000000000000000)
  refine unless_fail fun ⟨⟨hL, hp, hf, hg, hg', le⟩, hroot, hden, pass⟩ => group_good le fun j hj => ?_
  --> x✝ : (0 < v_L ∧ 0 < v_p ∧ v_kf + v_zc + v_H = v_off + v_uc ∧ v_kg + v_off + 1 = v_uc + v_zc + v_H ∧ 2 * v_H ≤ v_kg ∧ v_end (g + 1) ≤ v_end g) ∧ (∀ b < v_p, 0 < v_root v_p b ∧ v_root v_p b < 2) ∧ (∀ b < 2 * v_p, v_den b ≠ 0) ∧ ∀ j < v_end g - v_end (g + 1), v_each j < 1000000000000000
  --> hL : 0 < v_L;  hp : 0 < v_p;  hf : v_kf + v_zc + v_H = v_off + v_uc
  --> hg : v_kg + v_off + 1 = v_uc + v_zc + v_H;  hg' : 2 * v_H ≤ v_kg;  le : v_end (g + 1) ≤ v_end g
  --> hroot : ∀ b < v_p, 0 < v_root v_p b ∧ v_root v_p b < 2;  hden : ∀ b < 2 * v_p, v_den b ≠ 0
  --> pass : ∀ j < v_end g - v_end (g + 1), v_each j < 1000000000000000;  j : ℕ
  --> hj : j < v_end g - v_end (g + 1)  ⊢ NodeGood (v_end (g + 1) + j) (v_each j)
  suffices ∀ k, Sound (NodeGood k) (v_node k) from this _ (pass j hj)
  --> ⊢ ∀ (k : ℕ), Sound (NodeGood k) (v_node k)
  clear pass
  intro k
  --> k : ℕ
  unfold v_node
  extract_lets -merge
  --> sv_pair✝ : ℕ → ℕ → ℕ;  v_rest✝ v_s1✝ v_s2✝ v_s3✝ v_V✝ v_err✝ v_res✝ v_val✝ v_M✝ : ℝ
  --> v_load✝ : ℝ → ℕ → ℝ  ⊢ (long)
  expose_names
  --> h : (0 < v_L ∧ 0 < v_p ∧ v_kf + v_zc + v_H = v_off + v_uc ∧ v_kg + v_off + 1 = v_uc + v_zc + v_H ∧ 2 * v_H ≤ v_kg ∧ v_end (g + 1) ≤ v_end g) ∧ (∀ b < v_p, 0 < v_root v_p b ∧ v_root v_p b < 2) ∧ (∀ b < 2 * v_p, v_den b ≠ 0) ∧ ∀ j < v_end g - v_end (g + 1), v_each j < 1000000000000000
  --> lg_n lg_r lg_row lg_at lg_zlo lg_nz : ℕ;  lg_v : ℕ → ℝ;  lg_place : ℕ → ℕ;  lg_w : ℕ → ℝ
  --> sv_nout sv_rn sv_rc sv_bw sv_po sv_mq sv_mr sv_xo sv_eo sv_kb sv_ks sv_db sv_ds sv_nz sv_kc sv_nin sv_nn sv_nc sv_ns sv_kr : ℕ
  --> sv_g1 sv_g2 sv_a0 sv_wv sv_wave sv_qs : ℕ → ℕ;  sv_qm : ℕ;  sv_qh sv_qt sv_qi sv_cf : ℕ → ℕ
  --> sv_fl sv_fd sv_fs sv_fb sv_o_fin sv_o_fo sv_o_f1 sv_o_f2 sv_o_f3 sv_o_fs sv_o_bs sv_o_g0 sv_o_g1 sv_o_g2 sv_o_g3 sv_o_dig sv_o_no sv_o_n1 sv_o_n2 sv_o_n3 sv_o_pw sv_o_m1 sv_o_m2 sv_o_m3 sv_o_zz sv_o_gh sv_S sv_ua sv_ub sv_uc sv_ud : ℕ
  --> sv_pair : ℕ → ℕ → ℕ;  sv_w : ℕ → ℝ;  dc_b dc_r : ℕ;  dc_x : ℕ → ℕ → ℝ;  dc_w v_raw : ℕ → ℝ
  --> v_z0 v_nz v_u0 v_nu v_t v_tu v_ut v_hz v_hu v_A : ℕ;  v_rest : ℝ;  v_w : ℕ → ℝ;  v_top : ℕ → ℕ → ℕ → ℝ
  --> v_X v_U0 v_leaf0 : ℕ → ℝ;  v_dot0 : ℕ → ℕ → ℝ;  v_U1 v_leaf1 : ℕ → ℝ;  v_dot1 : ℕ → ℕ → ℝ
  --> v_fi v_gi : ℕ → ℕ;  v_G : ℕ → ℝ;  v_s1 v_s2 v_s3 v_V v_err v_res v_val v_M : ℝ;  v_nc : ℕ
  --> v_load : ℝ → ℕ → ℝ  ⊢ (long)
  have roots : Roots v_L v_p (v_root v_p) (v_group.v_tw v_p) (v_group.v_cheb v_p) :=
    ⟨hL, hp, hroot, v_group.v_tw.eq_def _, v_group.v_cheb.eq_def _⟩
  have kernel (e) : Kernel v_p v_m v_Q (v_group.v_tw v_p) v_den (v_ker e) (v_group.v_lag v_p v_c)
      (v_group.v_K v_p v_Q v_H v_nb v_c v_den v_sym e) :=
    ⟨hden, fun _ => rfl, v_group.v_lag.eq_def _ _, fun _ _ => v_group.v_K.eq_def ..⟩
  refine finish_good hF (raw := v_raw) (w := v_w) (t := v_t) (z0 := v_z0) (nz := v_nz) (u0 := v_u0) (nu := v_nu)
    (tu := v_tu) (ut := v_ut) (fit1 := v_hz + v_hu ≤ v_H) (fit2 := v_A * v_m ≤ v_zc)
    (yf := fun i => v_group.v_y0 v_p v_m v_n v_H v_dot0 (v_fi i))
    (yg := fun i => v_group.v_y1 v_p v_m v_n v_H v_dot1 (v_gi i)) (fun _ => rfl) fun fit hA i hi => ?_
  --> fit : v_hz + v_hu ≤ v_H;  hA : v_A * v_m ≤ v_zc;  i : ℕ;  hi : i < v_nu
  --> ⊢ v_group.v_y0 v_p v_m v_n v_H v_dot0 (v_fi i) = -3 * trialF v_nz v_w (fun j => v_ex (v_z0 + j)) (v_ex (v_u0 + i)) ∧ v_group.v_y1 v_p v_m v_n v_H v_dot1 (v_gi i) = trialG v_nz v_w (fun j => v_ex (v_z0 + j)) (v_ex (v_u0 + i))
  have forward : Forward v_p v_m v_Q v_zc v_z0 v_nz v_A (v_group.v_tw v_p) v_w (v_group.v_cheb v_p)
      (v_group.v_xs v_zc v_m v_n v_z0 v_nz v_A v_w) (v_group.v_Z v_p v_Q v_H v_nb v_itw v_top) :=
    ⟨hA, rfl, fun _ _ => v_group.v_xs.eq_def .., fun _ _ => v_group.v_Z.eq_def ..⟩
  refine trial_eq (Q := v_Q) ?_ ?_ hf hg hg' fit hi
  --> ⊢ Conv v_Q v_zc v_z0 v_nz v_w (fun J => 3 * (v_ee (v_kf + J) - 1)) (v_group.v_y0 v_p v_m v_n v_H v_dot0)
  · exact Backward.conv (Y := v_group.v_Y0 v_L v_p v_Q v_H v_nb v_leaf0) roots (kernel 0) forward rfl rfl
      ⟨fun _ _ => v_group.v_Y0.eq_def .., fun _ => v_group.v_y0.eq_def ..⟩
  --> ⊢ Conv v_Q v_zc v_z0 v_nz v_w (fun J => v_ee (v_kg - J)) (v_group.v_y1 v_p v_m v_n v_H v_dot1)
  · exact Backward.conv (Y := v_group.v_Y1 v_L v_p v_Q v_H v_nb v_leaf1) roots (kernel 1) forward rfl rfl
      ⟨fun _ _ => v_group.v_Y1.eq_def .., fun _ => v_group.v_y1.eq_def ..⟩

theorem upper_of_facts (hF : Facts) {b : ℝ} (side : v_side = 1) (bound : v_bound = b) : Upper b := by
  simpa only [side, bound, one_mul, Upper] using total hF (group_sound hF)

theorem lower_of_facts (hF : Facts) {b : ℝ} (side : v_side = -1) (bound : v_bound = -b) : Lower b := by
  simpa only [side, bound, neg_one_mul, neg_le_neg_iff, Lower] using total hF (group_sound hF)

end ER.Ver

end

theorem main : Facts → Lower (1.39733359205994118963670905028618156293194767380243260066237104828486588063752718172606184325107124283378300133067963791832056708859195387049177816497580384851913473897930040185382823104266034616267820803502229132408451071904919090846727318804652035154145281248858056039959964622952382205394000677367702362) :=
  fun h => ER.Ver.lower_of_facts h rfl rfl
```

## Numerical facts for the upper bound

The proof assumes some finite numerical facts, as the proposition `Facts`, with their definitions in the namespace `Numerics`. They were checked in ball arithmetic by a generated program, which isn't shown.

## Proof for the upper bound

What is the same as in the lower bound's proof, or nearly so, is left out.

```lean
-- Left out here: 806 repetitive declarations (Strip, integrable_exp_neg_abs, continuous, …, lower_of_facts).

theorem main : Facts → Upper (1.39733359205994118963670905028618156293194767380243260066237104828486588063752718172606184325107124283378300133067963791832056708859195387049177816497580384851913473897930040185382823104266034616267820803502229132408451071904919090846727318804652035154145281248858056039959964622952382205394000677367709162) :=
  fun h => ER.Ver.upper_of_facts h rfl rfl
```
